# H₃F²⁺ near the united atom: bounds proved in Lean

## Problem

I want rigorous lower and upper bounds on the amount by which the electrons' ground-state energy in H₃F²⁺ exceeds that in its united atom, Mg²⁺, in hartree. The nuclei are caught in a close collision, and span only about 0.1 bohr. In the united atom they are merged into one of charge 12. Both systems have 10 electrons. The Hamiltonian is the nonrelativistic Coulomb one, with fixed point nuclei, and their repulsion is left out. The Lean file below gives their positions in bohr. Each energy is the infimum over states of every spin.

## Result

The exact value is between 9.8064 and 10.86725. The bounds differ by 9.8% of the upper one.

## The claim in Lean 4

```lean
import Mathlib

open MeasureTheory

abbrev Space := EuclideanSpace ℝ (Fin 3)

/-- `N` quantum particles: their masses, their potential energy, and a condition on their wave function. -/
structure Particles (N : ℕ) where
  mass : Fin N → ℝ
  potential : (Fin N → Space) → ℝ
  Allowed : ((Fin N → Space) → ℝ) → Prop

def Particles.IsState {N : ℕ} (S : Particles N) (ψ : (Fin N → Space) → ℝ) : Prop :=
  ContDiff ℝ (⊤ : ℕ∞) ψ ∧ HasCompactSupport ψ ∧ S.Allowed ψ ∧ ∫ x, ψ x ^ 2 = 1

noncomputable def kinetic {N : ℕ} (mass : Fin N → ℝ) (ψ : (Fin N → Space) → ℝ)
    (x : Fin N → Space) : ℝ :=
  ∑ i, ∑ k, fderiv ℝ ψ x (Pi.single i (EuclideanSpace.single k 1)) ^ 2 / (2 * mass i)

noncomputable def Particles.energy {N : ℕ} (S : Particles N) (ψ : (Fin N → Space) → ℝ) : ℝ :=
  ∫ x, (kinetic S.mass ψ x + S.potential x * ψ x ^ 2)

noncomputable def Particles.groundEnergy {N : ℕ} (S : Particles N) : ℝ :=
  sInf (S.energy '' {ψ | S.IsState ψ})

/-- The Pauli principle for electrons, of which the first `up` have spin up and the rest spin down. -/
def Pauli {N : ℕ} (up : ℕ) (ψ : (Fin N → Space) → ℝ) : Prop :=
  ∀ i j : Fin N, i ≠ j → (i.val < up ↔ j.val < up) → ∀ x, ψ (x ∘ Equiv.swap i j) = -ψ x

/-- The Coulomb energy of electrons at `x`, among nuclei given as (charge, position). -/
noncomputable def coulomb {N : ℕ} (nuclei : List (ℝ × Space)) (x : Fin N → Space) : ℝ :=
  ∑ i, ((∑ j ∈ Finset.Iio i, 1 / ‖x i - x j‖) - (nuclei.map fun n => n.1 / ‖x i - n.2‖).sum)

/-- The Coulomb repulsion of the nuclei, with each pair counted once. -/
noncomputable def nuclearRepulsion : List (ℝ × Space) → ℝ
  | [] => 0
  | n :: rest => (rest.map fun m => n.1 * m.1 / ‖n.2 - m.2‖).sum + nuclearRepulsion rest

/-- `N` electrons, `up` of them with spin up, among fixed nuclei. -/
noncomputable def molecule (N up : ℕ) (nuclei : List (ℝ × Space)) : Particles N where
  mass _ := 1
  potential x := coulomb nuclei x + nuclearRepulsion nuclei
  Allowed := Pauli up

/-- The same particles, with a further condition on their wave function. -/
def Particles.restrict {N : ℕ} (S : Particles N) (P : ((Fin N → Space) → ℝ) → Prop) : Particles N :=
  { S with Allowed := fun ψ => S.Allowed ψ ∧ P ψ }

/-- The same particles, with `V` added to their potential energy. -/
def Particles.perturb {N : ℕ} (S : Particles N) (V : (Fin N → Space) → ℝ) : Particles N :=
  { S with potential := fun x => S.potential x + V x }

/-- The energy levels, by the min-max principle. They are counted from 0, with multiplicity. -/
noncomputable def Particles.level {N : ℕ} (S : Particles N) (k : ℕ) : ℝ :=
  sInf {E | ∃ ψ : Fin (k + 1) → (Fin N → Space) → ℝ, ∀ c : Fin (k + 1) → ℝ, ∑ a, c a ^ 2 = 1 →
    S.IsState (∑ a, c a • ψ a) ∧ S.energy (∑ a, c a • ψ a) ≤ E}

noncomputable def mean {N : ℕ} (f ψ : (Fin N → Space) → ℝ) : ℝ :=
  ∫ x, f x * ψ x ^ 2

/-- The value of `A` in the ground state, or its least value if there are several: the lower limit of
`A ψ` as the energy of `ψ` tends to the lowest. -/
noncomputable def Particles.groundValue {N : ℕ} (S : Particles N) (A : ((Fin N → Space) → ℝ) → ℝ) : ℝ :=
  sSup {a | ∃ ε > 0, ∀ ψ, S.IsState ψ → S.energy ψ ≤ S.groundEnergy + ε → a ≤ A ψ}

noncomputable def nuclei : List (ℝ × Space) :=
  [(9, !₂[0, 0, 0]), (1, !₂[0.0412, -0.0412, 0]), (1, !₂[-0.0412, 0, 0.0412]),
   (1, !₂[0, 0.0412, -0.0412])]

noncomputable def united : List (ℝ × Space) :=
  [(12, !₂[0, 0, 0])]

noncomputable def quantity : ℝ :=
  (molecule 10 5 nuclei).groundEnergy - nuclearRepulsion nuclei
    - (molecule 10 5 united).groundEnergy

def Claim (bound : ℝ) : Prop :=
  bound ≤ quantity
```

## Numerical facts

These assertions were checked in ball arithmetic. The proof assumes them, as the proposition `Facts` about exact real numbers, with their definitions in the namespace `Numerics`. A body of `...` stands for an array in the certificate.

```python
bits = 128
def sz(i: Nat) -> Nat: ...
def ls(p: Nat) -> Nat: ...
def ix(p: Nat) -> Nat: ...
def nb(l: Nat) -> Nat: ...
def sh(a: Nat) -> Nat: ...
def mm(a: Nat) -> Nat: ...
def nod(l: Nat, x: Nat) -> Real: ...
def cf0(l: Nat, i: Nat, x: Nat) -> Real: ...
def zcf(s: Nat, l: Nat, k: Nat, x: Nat) -> Real: ...
def par(s: Nat, i: Nat) -> Real: ...
def kkd(s: Nat, j: Nat, p: Nat, q: Nat) -> Real: ...
def Fda(j: Nat, c: Nat, b: Nat) -> Real: ...
def Fdb(j: Nat, c: Nat, b: Nat) -> Real: ...
def Um(s: Nat, p: Nat, q: Nat) -> Real: ...
def Ud(s: Nat, l: Nat) -> Real: ...
def Yd(s: Nat, a: Nat, b: Nat) -> Real: ...
def tax(s: Nat, p: Nat) -> Real: ...
SZ = sz(0)
SP = sz(1)
SB = sz(2)
N0 = sz(3)
NP = sz(4)
NB = sz(5)
@table(SB+1)
def off(p: Nat) -> Nat:
    return sum(2*ls(q)+1 for q in range(p))
assert off(SZ) == N0 and off(SP) == NP and off(SB) == NB and SZ <= SP and SP <= SB and N0 <= NP and NP <= NB # siz
assert all(sh(off(p)+m) == p and mm(off(p)+m) == m for p in range(SB) for m in range(2*ls(p)+1)) # idx
assert all(sh(a) < SB and mm(a) < 2*ls(sh(a))+1 and off(sh(a))+mm(a) == a and (a < NP and sh(a) < SP or NP <= a and SP <= sh(a)) and (a < N0 and sh(a) < SZ or N0 <= a and SZ <= sh(a)) for a in range(NB)) # orb
assert all(ls(p) < 15 and ix(p) < nb(ls(p)) for p in range(SB)) # shl
assert all(p == q or ls(p) != ls(q) or ix(p) != ix(q) for p in range(SB) for q in range(SB)) # inj
def ndl(a: Nat, b: Nat) -> Real:
    return 1 if a == b else 0
def nqa(N: Nat, i: Nat) -> Real:
    return pi*(2*real(i)+1)/(2*real(N))
@table(321, 320)
def nqt(N: Nat, i: Nat) -> Real:
    return 1 if N == 0 else (1+cos(nqa(N, i)))/2
def ncI(k: Nat) -> Real:
    return 1/(1-real(k)*real(k)) if k % 2 == 0 else 0
def nqw(N: Nat, i: Nat) -> Real:
    return sum((1 if k == 0 else 2)*ncI(k)*cos(real(k)*nqa(N, i)) for k in range(N))/real(N)
def gn(n: Nat) -> Nat:
    return 320 if n == 0 else 139 if n == 1 else 159 if n == 2 else 318 if n == 3 else 58
@table(5, 320)
def tqw(n: Nat, i: Nat) -> Real:
    return nqw(gn(n), i)
def nLp(N: Nat, x: Nat, t: Real) -> Real:
    return prod(1 if y == x else t-nqt(N, y) for y in range(N))
@table(3, 320)
def tLp(n: Nat, x: Nat) -> Real:
    return nLp(gn(n), x, nqt(gn(n), x))
def nLg(n: Nat, x: Nat, t: Real) -> Real:
    return nLp(gn(n), x, t)/tLp(n, x)
def dex(l: Nat) -> Nat:
    return 4-l
def nno(l: Nat) -> Nat:
    return 77-2*l-dex(l) if l < 15 else 100
@table(17, 3, 320, 100)
def LN(l: Nat, n: Nat, j: Nat, x: Nat) -> Real:
    return prod(1 if y == x else (nqt(gn(n), j)-nod(l, y))/(nod(l, x)-nod(l, y)) for y in range(nno(l)))
@table(15, 74, 3, 320)
def gv0(l: Nat, i: Nat, n: Nat, j: Nat) -> Real:
    return sum(cf0(l, i, x)*LN(l, n, j, x) for x in range(nno(l)))
def pre(l: Nat, t: Real) -> Real:
    return t**l*(1-t)**(l+1)*(1-t)**dex(l)
@table(15, 74, 74)
def Gr(l: Nat, i: Nat, j: Nat) -> Real:
    return sum(tqw(0, k)*((nqt(320, k)*pre(l, nqt(320, k))*(1-nqt(320, k)))**2*(gv0(l, i, 0, k)*gv0(l, j, 0, k))) for k in range(320))
@table(15, 74, 74)
def Cho(l: Nat, i: Nat, j: Nat) -> Real:
    return (Gr(l, i, j)-sum(Cho(l, k, i)*Cho(l, k, j) for k in range(i)))/sqrt(Gr(l, i, i)-sum(Cho(l, k, i)*Cho(l, k, i) for k in range(i))) if i < nb(l) else 0
@table(15, 74)
def Chd(l: Nat, i: Nat) -> Real:
    return Gr(l, i, i)-sum(Cho(l, k, i)*Cho(l, k, i) for k in range(i))
assert all(0 < Chd(l, i) for l in range(15) for i in range(nb(l))) # chd
@table(15, 74, 3, 320)
def gv(l: Nat, i: Nat, n: Nat, j: Nat) -> Real:
    return (gv0(l, i, n, j)-sum(Cho(l, k, i)*gv(l, k, n, j) for k in range(i)))/sqrt(Chd(l, i)) if i < nb(l) else 0
def mulf(i: Nat, t: Real) -> Real:
    return 1-t if i == 0 else 1+9*t if i == 1 else sum((1-t)**(j+1) for j in range(24))*(1+9*t)
@table(SB, 3, 3, 320)
def pv(p: Nat, i: Nat, n: Nat, j: Nat) -> Real:
    return mulf(i, nqt(gn(n), j))*(pre(ls(p), nqt(gn(n), j))*gv(ls(p), ix(p), n, j))
@table(139+SB, 2, 320)
def fv(i: Nat, n: Nat, k: Nat) -> Real:
    return nLg(1, i, nqt(gn(n), k)) if i < 139 else pv(i-139, 0, n, k)
assert all(0 < abs(nqt(320, k)-nqt(139, y)) for k in range(320) for y in range(139)) # qne
@table(320, 139)
def DLg(k: Nat, x: Nat) -> Real:
    return nLg(1, x, nqt(320, k))*sum(0 if y == x else 1/(nqt(320, k)-nqt(139, y)) for y in range(139))
@table(139+SB, 320)
def fd(i: Nat, k: Nat) -> Real:
    return sum(fv(i, 1, x)*DLg(k, x) for x in range(139))
@table(139+SB, 139+SB)
def nJA(i: Nat, j: Nat) -> Real:
    return sum(tqw(0, k)*(nqt(320, k)**2*(1-nqt(320, k))**4*(fd(i, k)*fd(j, k))) for k in range(320))
def lam(s: Nat) -> Real:
    return par(s, 0)
def eta(s: Nat) -> Real:
    return par(s, 1)
def mu(s: Nat) -> Real:
    return par(s, 2)
def Zt(s: Nat) -> Real:
    return par(s, 5)
def zz(s: Nat) -> Real:
    return 1+lam(s) if s == 0 else -lam(s)
def cc(s: Nat) -> Real:
    return lam(s)*(1+lam(s))
def nLt(s: Nat) -> Real:
    return 3*(par(s, 4)+2.55*max(zz(s), 0))
def aa(s: Nat) -> Real:
    return 1-par(s, 3)
def wj(s: Nat, j: Nat) -> Real:
    return par(s, 6) if j == 0 else 1-par(s, 6)
assert all(0 < lam(s) and 0 < eta(s) and 0 < mu(s) and 0 < par(s, 3) and 0 < par(s, 4) and 0 < Zt(s) and 0 < aa(s) and 0 < par(s, 6) and par(s, 6) < 1 and 0 < par(s, 7) and par(s, 7) <= aa(s)*10008 for s in range(2)) # par
def nWT(s: Nat, t: Real, u: Real) -> Real:
    return (12+Zt(s)+0.09*abs(zz(s)))*u+nLt(s)**2/(2*par(s, 3))*t*(u**4*(0.8*u**32+0.165*u**16+0.0423*u**6+0.000453))+(0.17*nLt(s)+3.75*abs(zz(s)))*u**3
def gd(i: Nat) -> Real:
    return real(i)/200000
assert all(1 <= (1+9*gd(i))**4*(0.8*(1-gd(i+1))**32+0.165*(1-gd(i+1))**16+0.0423*(1-gd(i+1))**6+0.000453) for i in range(200000)) # maj
assert all(nWT(s, gd(i+1), 1-gd(i))+aa(s)*gd(i+1)*(1-gd(i))**2 <= mu(s)*gd(i)+(par(s, 7)+2*aa(s))*(1-gd(i+1))**3 and gd(i+1)*nWT(s, gd(i+1), 1-gd(i)) <= mu(s)*gd(i)**2+119*aa(s)*(1-gd(i+1))**2 for s in range(2) for i in range(200000)) # grd
def nVV(a: Real, W: Real, l: Nat, t: Real) -> Real:
    return t*W+a*(2*t*(1-t)**3-t**2*(1-t)**2+real(l)*(real(l)+1)/2*(1-t)**2)
@table(15, 2, 320)
def nG(l: Nat, s: Nat, k: Nat) -> Real:
    return nVV(aa(s), mu(s)*nqt(320, k)-nWT(s, nqt(320, k), 1-nqt(320, k)), l, nqt(320, k))+par(s, 7)*(nqt(320, k)*(1-nqt(320, k))**3)
@table(15, 2, 100, 320)
def zv(l: Nat, s: Nat, i: Nat, k: Nat) -> Real:
    return nqt(320, k)**min(l, 1)*(1-nqt(320, k))**3*sum(zcf(s, l, i, x)*LN(15+min(l, 1), 0, k, x) for x in range(nno(15+min(l, 1))))
assert all(psd(100, lambda i, j: ndl(i, j)-sum(tqw(0, k)*(nG(l, s, k)*(zv(l, s, i, k)*zv(l, s, j, k))) for k in range(320))) for l in range(15) for s in range(2)) # zps
@table(15, 2, 100, 139)
def ZG(l: Nat, s: Nat, i: Nat, j: Nat) -> Real:
    return sum(tqw(0, k)*(nG(l, s, k)*(zv(l, s, i, k)*fv(j, 0, k))) for k in range(320))
@table(139+SB, 139+SB)
def nOv(i: Nat, j: Nat) -> Real:
    return sum(tqw(0, k)*(nqt(320, k)**2*(fv(i, 0, k)*fv(j, 0, k))) for k in range(320))
@table(139, 139, 2)
def nJJ(i: Nat, j: Nat, s: Nat) -> Real:
    return aa(s)/2*nJA(i, j)+sum(tqw(0, k)*(-par(s, 7)*(nqt(320, k)*(1-nqt(320, k))**3)*(fv(i, 0, k)*fv(j, 0, k))) for k in range(320))
@table(15, 2, 139, 139)
def nTH(l: Nat, s: Nat, i: Nat, j: Nat) -> Real:
    return nJJ(i, j, s)+sum(ZG(l, s, k, i)*ZG(l, s, k, j) for k in range(100))
@table(15, 139, 139)
def Pen(l: Nat, i: Nat, j: Nat) -> Real:
    return sum(nOv(139+p, i)*nOv(139+p, j) if ls(p) == l else 0 for p in range(SB))
def nU(s: Nat, j: Nat, p: Nat, t: Real) -> Real:
    return -(12+(0 if p < SP else Zt(s)))*(1-t) if j == 0 else 3*zz(s)*(1-t)**25
@table(SB, 2, 2, 320)
def nUV(p: Nat, s: Nat, j: Nat, k: Nat) -> Real:
    return nVV(ndl(j, 0), nU(s, j, p, nqt(320, k)), ls(p), nqt(320, k))
@table(SB, 2, 2, 139)
def Src(p: Nat, s: Nat, j: Nat, i: Nat) -> Real:
    return ndl(j, 0)/2*nJA(139+p, i)+sum(tqw(0, k)*(nUV(p, s, j, k)*(fv(139+p, 0, k)*fv(i, 0, k))) for k in range(320))
def TA(l: Nat, s: Nat, j: Nat, a: Nat, b: Nat) -> Real:
    return wj(s, j)*nTH(l, s, a, b)+par(s, 8)*Pen(l, a, b)
def TB(l: Nat, s: Nat, j: Nat, p: Nat, b: Nat) -> Real:
    return Src(p, s, j, b) if ls(p) == l else 0
def TD(l: Nat, s: Nat, j: Nat, p: Nat, q: Nat) -> Real:
    return kkd(s, j, p, q) if ls(p) == l and ls(q) == l else ndl(p, q)
assert all(psd(139+SB, lambda a, b: (TA(l, s, j, a, b) if b < 139 else TB(l, s, j, b-139, a)) if a < 139 else TB(l, s, j, a-139, b) if b < 139 else TD(l, s, j, a-139, b-139)) for l in range(15) for s in range(2) for j in range(2)) # tps
def dirc(j: Nat, k: Nat) -> Real:
    return sqrt(2)/2 if (j+k) % 3 == 0 else -(sqrt(2)/2) if (j+k) % 3 == 1 else 0
def gzz(i: Nat) -> Real:
    return 2*nqt(58, i)-1 if i < 58 else dirc(i-58, 2)
@table(29, 61, 29)
def Gg(m: Nat, i: Nat, n: Nat) -> Real:
    return 1 if n == 0 else (2*real(m)+1)*gzz(i) if n == 1 else ((2*real(m)+2*real(n-2)+3)*gzz(i)*Gg(m, i, n-1)-(2*real(m)+real(n-2)+1)*Gg(m, i, n-2))/(real(n-2)+2)
def nma(m: Nat) -> Nat:
    return (m+1)//2
def nsn(m: Nat) -> Nat:
    return 0 if m == 0 else (m+1) % 2
def nph(a: Nat, b: Nat, c: Nat) -> Real:
    return ((1-real(nsn(a)))*(1-real(nsn(b)))-real(nsn(a))*real(nsn(b)))*(1-real(nsn(c)))+(real(nsn(a))*(1-real(nsn(b)))+(1-real(nsn(a)))*real(nsn(b)))*real(nsn(c)) if nma(a)+nma(b) == nma(c) else 0
@table(58, 60)
def gpw(i: Nat, e: Nat) -> Real:
    return (1-gzz(i)*gzz(i))**e
def nG0(l: Nat, a: Nat, k: Nat, b: Nat, n: Nat, c: Nat) -> Real:
    x = nma(a)
    y = nma(b)
    z = nma(c)
    return (ndl(a+b+c, 0)+nph(a, b, c)+nph(a, c, b)+nph(b, c, a))/4*sum(tqw(4, i)*(Gg(x, i, l-x)*Gg(y, i, k-y)*Gg(z, i, n-z)*gpw(i, (x+y+z)//2)) for i in range(58))
@table(29, 57)
def nrm(l: Nat, a: Nat) -> Real:
    return 1/sqrt(nG0(l, a, l, a, 0, 0)) if a < 2*l+1 else 0
def ntri(l: Nat, k: Nat, n: Nat) -> Nat:
    return 1 if n <= l+k and l <= k+n and k <= l+n and (l+k+n) % 2 == 0 else 0
def nGt(l: Nat, a: Nat, k: Nat, b: Nat, n: Nat, c: Nat) -> Real:
    return nrm(l, a)*nrm(k, b)*nrm(n, c)*nG0(l, a, k, b, n, c) if ntri(l, k, n) == 1 and (nma(a)+nma(b) == nma(c) or nma(a)+nma(c) == nma(b) or nma(b)+nma(c) == nma(a)) else 0
@table(3, 29, 2)
def cw(j: Nat, n: Nat, e: Nat) -> Real:
    return ndl(e, 0) if n == 0 else cw(j, n-1, 0)*dirc(j, 0)-cw(j, n-1, 1)*dirc(j, 1) if e == 0 else cw(j, n-1, 0)*dirc(j, 1)+cw(j, n-1, 1)*dirc(j, 0)
@table(3, 29, 57)
def nY(j: Nat, n: Nat, c: Nat) -> Real:
    return nrm(n, c)*(Gg(nma(c), 58+j, n-nma(c))*((1-real(nsn(c)))*cw(j, nma(c), 0)+real(nsn(c))*cw(j, nma(c), 1)))
@table(29, 15, 15, 29, 3, 29)
def AN(a: Nat, l: Nat, k: Nat, b: Nat, j: Nat, n: Nat) -> Real:
    return sum(nGt(l, a, k, b, n, c)*nY(j, n, c) for c in range(2*n+1))/(2*real(n)+1) if a < 2*l+1 and b < 2*k+1 and ntri(l, k, n) == 1 else 0
@table(29, 15, 15, 29, 29)
def AN3(a: Nat, l: Nat, k: Nat, b: Nat, n: Nat) -> Real:
    return sum(AN(a, l, k, b, j, n) for j in range(3))
def nrr(t: Real) -> Real:
    return t/(1-t)
def nkf(e: Nat, l: Nat, a: Real, b: Real) -> Real:
    return a**l/b**(l+1) if e == 0 else a**l/b**(l+1)*(a**2/(2*real(l)+3)-b**2/(2*real(l)-1))
uP = 0.0412*sqrt(2)/(1+0.0412*sqrt(2))
@table(320, 320, 2)
def LgU(y: Nat, j: Nat, e: Nat) -> Real:
    return nLg(0, y, uP*nqt(320, j) if e == 0 else (1-uP)*nqt(320, j)+uP)
@table(29, 2, 320)
def nZW(n: Nat, e: Nat, y: Nat) -> Real:
    return nqt(320, y)**2*sum(uP*tqw(0, j)*nkf(e, n, nrr(uP*nqt(320, j)), nrr(uP))*LgU(y, j, 0)+(1-uP)*tqw(0, j)*nkf(e, n, nrr(uP), nrr((1-uP)*nqt(320, j)+uP))*LgU(y, j, 1) for j in range(320))
def ya(y: Nat) -> Nat:
    return y if y < 3 else 1
def yb(y: Nat) -> Nat:
    return y if y < 3 else 5-y
def ye(y: Nat) -> Nat:
    return 0 if y < 2 else 1
@table(SB, 5, SB, 29)
def RL(p: Nat, y: Nat, q: Nat, n: Nat) -> Real:
    i = ya(y)
    j = yb(y)
    e = ye(y)
    return sum(pv(p, i, 0, k)*pv(q, j, 0, k)*nZW(n, e, k) for k in range(320)) if ntri(ls(p), ls(q), n) == 1 else 0
def LM(y: Nat, j: Nat, p: Nat, l: Nat, a: Nat, q: Nat, k: Nat, b: Nat) -> Real:
    return sum(AN(a, l, k, b, j, n)*RL(p, y, q, n) for n in range(l+k+1))
def LM3(y: Nat, p: Nat, l: Nat, a: Nat, q: Nat, k: Nat, b: Nat) -> Real:
    return sum(AN3(a, l, k, b, n)*RL(p, y, q, n) for n in range(l+k+1))
def LS(y: Nat, a: Nat, b: Nat) -> Real:
    return LM3(y, sh(a), ls(sh(a)), mm(a), sh(b), ls(sh(b)), mm(b))
@table(SB, SB, 2)
def OvR(p: Nat, q: Nat, i: Nat) -> Real:
    return sum(tqw(0, k)*(nqt(320, k)**2*(pv(p, i+1, 0, k)*pv(q, 1, 0, k))) for k in range(320))
def OvM(i: Nat, a: Nat, b: Nat) -> Real:
    return OvR(sh(a), sh(b), i) if ls(sh(a)) == ls(sh(b)) and mm(a) == mm(b) else 0
def fr(b: Nat) -> Nat:
    return (NB if b < 10 else NP) if b < NP else 0
@table(NP, 3, NB)
def Fd(b: Nat, j: Nat, c: Nat) -> Real:
    return Fda(j, c, b) if b < 10 else Fdb(j, c, b) if c < NP else 0
@table(NB, 2, 3, NB)
def LT2(b: Nat, y: Nat, j: Nat, a: Nat) -> Real:
    return LM(y+3, j, sh(a), ls(sh(a)), mm(a), sh(b), ls(sh(b)), mm(b))
@table(NB, 3, 3, NP)
def FRt(b: Nat, y: Nat, j: Nat, a: Nat) -> Real:
    return sum(Fd(a, j, c)*LT2(b, y, j, c) for c in range(fr(a))) if y < 2 else sum(Fd(a, j, c)*OvM(0, c, b) for c in range(fr(a)))
def FR(y: Nat, j: Nat, a: Nat, b: Nat) -> Real:
    return FRt(b, y, j, a) if a < NP else 0
@table(SB, SB, 2)
def H0R(p: Nat, q: Nat, e: Nat) -> Real:
    return ndl(e, 0)/2*nJA(139+p, 139+q)+sum(tqw(0, k)*(nVV(ndl(e, 0), (1-13*ndl(e, 0))*(1-nqt(320, k)), ls(p), nqt(320, k))*(fv(139+p, 0, k)*fv(139+q, 0, k))) for k in range(320)) if ls(p) == ls(q) else 0
def H0M(e: Nat, a: Nat, b: Nat) -> Real:
    return H0R(sh(a), sh(b), e) if ls(sh(a)) == ls(sh(b)) and mm(a) == mm(b) else 0
def KM(s: Nat, j: Nat, a: Nat, b: Nat) -> Real:
    return kkd(s, j, sh(a), sh(b)) if ls(sh(a)) == ls(sh(b)) and mm(a) == mm(b) else 0
def DVM(a: Nat, b: Nat) -> Real:
    return 3*H0M(1, a, b)-LS(0, a, b)
def NXM(a: Nat, b: Nat) -> Real:
    return LS(1, a, b)+LS(2, a, b)+sum((sum(Fd(a, j, c)*FR(1, j, b, c) for c in range(fr(a))) if b < NP else 0)-FR(0, j, a, b)-FR(0, j, b, a)+2*(FR(2, j, a, b)-OvM(1, a, b)) for j in range(3))
def ng(s: Nat) -> Nat:
    return 1 if s == 0 else 8
def nsg(e: Nat, k: Nat) -> Real:
    return (-1)**(e//2**k)
@table(NB, 8)
def sgo(a: Nat, e: Nat) -> Real:
    return nsg(e, 0)**(nma(mm(a))+nsn(mm(a)))*nsg(e, 1)**nsn(mm(a))*nsg(e, 2)**(ls(sh(a))-nma(mm(a)))
def KX(s: Nat, j: Nat, a: Nat, b: Nat) -> Real:
    return H0M(0, a, b)-KM(s, 0, a, b)-Zt(s)*(0 if a < NP or b < NP else H0M(1, a, b)) if j == 0 else sum(sgo(a, e)*sgo(b, e) for e in range(ng(s)))/real(ng(s))*(zz(s)*DVM(a, b)-zz(s)**2/par(s, 4)*NXM(a, b)-KM(s, 1, a, b))
def Un(s: Nat, q: Nat) -> Real:
    return Ud(s, ls(q)) if ls(q) < 2 else 1
def Di(s: Nat, p: Nat, q: Nat) -> Real:
    return Um(s, p, q) if p < SZ and q < SZ else 0
def Ds(s: Nat, p: Nat, q: Nat) -> Real:
    return Di(s, p, q)/Un(s, q) if ls(p) == ls(q) else 0
def Dj(s: Nat, a: Nat, b: Nat) -> Real:
    return Di(s, sh(a), sh(b)) if ls(sh(a)) == ls(sh(b)) and mm(a) == mm(b) else 0
def Do(s: Nat, a: Nat, b: Nat) -> Real:
    return Dj(s, a, b)/Un(s, sh(b)) if a < N0 and b < N0 else 0
assert all(all(0 < Ud(s, l) for l in range(2)) for s in range(2))  # udp
assert all(all(all(sum(Dj(s, c, a)*Dj(s, c, b) for c in range(N0))+Dj(s, a, b)*Un(s, sh(a))+Dj(s, b, a)*Un(s, sh(b)) == 0 for b in range(N0)) for a in range(N0)) for s in range(2))  # uor
def tj(s: Nat, j: Nat) -> Real:
    return -lam(s) if j == 0 else real(s)
def KY(s: Nat, j: Nat, a: Nat, b: Nat) -> Real:
    return KX(s, j, a, b)+(tj(s, j)*sum(KX(s, j, a, c)*Do(s, c, b) for c in range(N0)) if b < N0 else 0)
def KZ(s: Nat, j: Nat, a: Nat, b: Nat) -> Real:
    return KY(s, j, a, b)+(tj(s, j)*sum(KY(s, j, c, b)*Do(s, c, a) for c in range(N0)) if a < N0 else 0)
def KD(s: Nat, a: Nat, b: Nat) -> Real:
    return sum(sum(H0M(0, c, d)*Do(s, d, b) for d in range(N0))*Do(s, c, a) for c in range(N0)) if a < N0 and b < N0 else 0
def HM(s: Nat, a: Nat, b: Nat) -> Real:
    return KZ(s, 0, a, b)+KZ(s, 1, a, b)-cc(s)*KD(s, a, b)+(mu(s)-tax(s, sh(a)) if a == b else 0)-(Yd(s, a, b) if a < NP and b < NP else 0)
assert all(psd(NB, lambda a, b: HM(s, a, b)) for s in range(2))  # hps
def vl(B: Nat, l: Nat, k: Nat) -> Nat: ...
def cnd(J: Nat, l: Nat, k: Nat) -> Nat: ...
def cof(J: Nat, l: Nat, k: Nat) -> Nat: ...
def cad(t: Nat) -> Nat: ...
def cbd(t: Nat) -> Nat: ...
def cvd(u: Nat, t: Nat) -> Real: ...
def azd(a: Nat, b: Nat, m: Nat) -> Nat: ...
def sqd(t: Nat) -> Nat: ...
def knd(u: Nat, l1: Nat, l2: Nat, l3: Nat, l4: Nat) -> Nat: ...
def kld(u: Nat, l1: Nat, l2: Nat, l3: Nat, l4: Nat, j: Nat) -> Nat: ...
def gid(l: Nat, k: Nat) -> Nat: ...
def gdl(u: Nat, g: Nat) -> Nat: ...
def chn(B: Nat) -> Nat: ...
def ch0(B: Nat) -> Nat: ...
def cho(B: Nat) -> Nat: ...
def cp(B: Nat, i: Nat) -> Nat: ...
def cq(B: Nat, i: Nat) -> Nat: ...
def cid(B: Nat, p: Nat, q: Nat) -> Nat: ...
def ro(B: Nat) -> Nat: ...
def rB(t: Nat) -> Nat: ...
def gnb(B: Nat) -> Nat: ...
def gl1(B: Nat, g: Nat) -> Nat: ...
def gl2(B: Nat, g: Nat) -> Nat: ...
def gp(B: Nat, l: Nat, k: Nat) -> Nat: ...
def sid(l: Nat, i: Nat) -> Nat: ...
def vid(s: Nat, e: Nat, B: Nat, j: Nat) -> Nat: ...
def vB(v: Nat) -> Nat: ...
def aof(v: Nat, g: Nat) -> Nat: ...
def Ad(t: Nat) -> Real: ...
def ee(s: Nat, p: Nat) -> Real: ...
def ww(s: Nat, p: Nat) -> Real: ...
def zn(B: Nat, u: Nat) -> Nat: ...
def zof(B: Nat, u: Nat) -> Nat: ...
def zi(B: Nat, u: Nat, k: Nat) -> Nat: ...
def zc(B: Nat, u: Nat, k: Nat) -> Real: ...
def Zd(t: Nat) -> Real: ...
def mid(kb: Nat, p: Nat, q: Nat) -> Nat: ...
def mdn(kb: Nat) -> Nat: ...
def mrk(s: Nat, f: Nat, kb: Nat) -> Nat: ...
def mof(s: Nat, f: Nat, kb: Nat) -> Nat: ...
def Md(t: Nat) -> Real: ...
def gcs(s: Nat, kb: Nat, r: Nat) -> Real: ...
def msi(p: Nat) -> Nat: ...
def msl(i: Nat) -> Nat: ...
def MC(s: Nat, p: Nat, q: Nat) -> Real: ...
def MS(s: Nat) -> Real: ...
def MX(s: Nat, a: Nat, b: Nat) -> Real: ...
def hv(s: Nat, n: Nat, a: Nat) -> Real: ...
def res(s: Nat) -> Real: ...
def ml(B: Nat) -> Nat:
    return 2*(B//2)+1
def cj(B: Nat, M: Nat) -> Nat:
    return (B//2)*(B//2)+M
def cn(B: Nat, M: Nat, l: Nat, k: Nat) -> Nat:
    return cnd(cj(B,M),l,k) if vl(B,l,k) == 1 else 0
def co(B: Nat, M: Nat, l: Nat, k: Nat) -> Nat:
    return cof(cj(B,M),l,k)
@table(cof(225,0,0))
def cv(t: Nat) -> Real:
    return cvd(0,t)+cvd(1,t)
def Cd(B: Nat, M: Nat, l: Nat, k: Nat, a: Nat, b: Nat) -> Real:
    return sum(cv(co(B,M,l,k)+t) if a == cad(co(B,M,l,k)+t) and b == cbd(co(B,M,l,k)+t) else 0 for t in range(cn(B,M,l,k)))
def sgB(B: Nat) -> Real:
    return 1-2*real(B%2)
assert all(all(all(vl(B,l,k) == vl(B,k,l) and all(all(cad(co(B,M,l,k)+t) < 2*l+1 and cbd(co(B,M,l,k)+t) < 2*k+1 for t in range(cn(B,M,l,k))) for M in range(ml(B))) for k in range(15)) for l in range(15)) for B in range(29)) # cgr
assert all(all(all(vl(B,l,k) != 1 or all(all(all(Cd(B,M,l,k,a,b) == sgB(B)*Cd(B,M,k,l,b,a) for b in range(2*k+1)) for a in range(2*l+1)) for M in range(ml(B))) for k in range(15)) for l in range(15)) for B in range(29)) # cgs
assert all(all(sqd(l*l+a) == l for a in range(2*l+1)) for l in range(29)) # sqr
@table(58,15,15)
def vg(kb: Nat, l: Nat, k: Nat) -> Nat:
    return 1 if kb//2 <= l+k and l <= k+kb//2 and k <= l+kb//2 and (l+k+kb//2)%2 == kb%2 else 0
assert all(all(all(all(all(all(kld(u,l1,l2,l3,l4,j) < 58 for j in range(knd(u,l1,l2,l3,l4))) and all(sum(1 if kld(u,l1,l2,l3,l4,j) == kb else 0 for j in range(knd(u,l1,l2,l3,l4))) == (1 if (vg(kb,l3,l1) == 1 and vg(kb,l2,l4) == 1) and kb%2 <= u else 0) for kb in range(58)) for u in range(2)) for l4 in range(15)) for l3 in range(15)) for l2 in range(15)) for l1 in range(15)) # kls
assert all(all(cp(B,i) < SP and cq(B,i) < SP and vl(B,ls(cp(B,i)),ls(cq(B,i))) == 1 and cid(B,cp(B,i),cq(B,i)) == i and ((i < cho(B) and cp(B,i) < 3 and cq(B,i) < 3) or (cho(B) <= i and (3 <= cp(B,i) or 3 <= cq(B,i)))) for i in range(chn(B))) for B in range(29)) # ch1
assert all(all(all(vl(B,ls(p),ls(q)) != 1 or (cid(B,p,q) < chn(B) and cp(B,cid(B,p,q)) == p and cq(B,cid(B,p,q)) == q) for q in range(SP)) for p in range(SP)) for B in range(29)) # ch2
assert sum(ml(B)*chn(B) for B in range(29)) == NP*NP and sum(ml(B)*(chn(B)+cho(B)) for B in range(29)) <= 100000 and N0 == 10 and all((a < 5 and sh(a) < 3) or (5 <= a and 3 <= sh(a)) for a in range(NB)) # cnt
assert all(cho(B) <= ch0(B) and ch0(B) <= chn(B) and all(rB(ro(B)+k) == B for k in range(chn(B)+cho(B))) and all(all(all(vB(vid(s,e,B,j)) == B and vid(s,e,B,j) < 44 for j in range(cho(B))) for e in range(2)) for s in range(2)) for B in range(29)) # row
assert all(all(sid(l,i) < SB and ls(sid(l,i)) == l and ix(sid(l,i)) == i for i in range(nb(l))) for l in range(15)) # sdx
assert all(all(gl1(B,g) < 15 and gl2(B,g) < 15 and gp(B,gl1(B,g),gl2(B,g)) == g and vl(B,gl1(B,g),gl2(B,g)) == 1 for g in range(gnb(B))) for B in range(29)) # gls
def cgi(B: Nat, k: Nat) -> Nat:
    return gp(B,ls(cp(B,k)),ls(cq(B,k)))
assert all(cho(B) == 0 or all(cgi(B,k) < gnb(B) and ix(cp(B,k)) < nb(gl1(B,cgi(B,k))) and ix(cq(B,k)) < nb(gl2(B,cgi(B,k))) and sid(gl1(B,cgi(B,k)),ix(cp(B,k))) == cp(B,k) and sid(gl2(B,cgi(B,k)),ix(cq(B,k))) == cq(B,k) for k in range(chn(B))) for B in range(29)) # cgl
def Gq(l: Nat, a: Nat, k: Nat, b: Nat, n: Nat, m: Nat) -> Real:
    return nGt(l,a,k,b,n,m) if (l+k+n)%2 == 0 else (Cd(2*n+1,m,l,k,a,b) if l < 8 and k < 8 and n < 14 else 0)
@table(225,225,841)
def Gw(x: Nat, y: Nat, z: Nat) -> Real:
    return Gq(sqd(x),x-sqd(x)*sqd(x),sqd(y),y-sqd(y)*sqd(y),sqd(z),z-sqd(z)*sqd(z))
assert all(all(all(all(all(all(azd(a,b,m) == 1 or Gw(l*l+a,k*k+b,n*n+m) == 0 or (l+k+n)%2 == 1 for m in range(2*n+1)) for n in range(29)) for b in range(2*k+1)) for a in range(2*l+1)) for k in range(15)) for l in range(15)) # azz
@table(29,29,29,29)
def kz(a: Nat, b: Nat, c: Nat, d: Nat) -> Nat:
    return sum(azd(c,a,m)*azd(b,d,m) for m in range(57))
def kr(kb: Nat, l1: Nat, l2: Nat, l3: Nat, l4: Nat, a: Nat, b: Nat, c: Nat, d: Nat) -> Real:
    return 0 if kb%2 == 0 and kz(a,b,c,d) == 0 else sum(Gw(l3*l3+c,l1*l1+a,(kb//2)*(kb//2)+m)*Gw(l2*l2+b,l4*l4+d,(kb//2)*(kb//2)+m) for m in range(ml(kb)))
def Rc(kb: Nat, l1: Nat, l2: Nat, l3: Nat, l4: Nat, J: Nat, K: Nat) -> Real:
    return sum(cv(cof(J,l1,l2)+t)*sum(cv(cof(K,l3,l4)+u)*kr(kb,l1,l2,l3,l4,cad(cof(J,l1,l2)+t),cbd(cof(J,l1,l2)+t),cad(cof(K,l3,l4)+u),cbd(cof(K,l3,l4)+u)) for u in range(cnd(K,l3,l4))) for t in range(cnd(J,l1,l2)))
def Xq(L: Nat, k: Nat, l1: Nat, l2: Nat, l3: Nat, l4: Nat) -> Real:
    return Rc(2*k+(l1+l3+k)%2,l1,l2,l3,l4,L*L,L*L) if vg(2*k+(l1+l3+k)%2,l3,l1) == 1 and vg(2*k+(l1+l3+k)%2,l2,l4) == 1 else 0
@table(15,99,99,29)
def Xt(L: Nat, g: Nat, h: Nat, k: Nat) -> Real:
    return Xq(L,k,gdl(0,g),gdl(1,g),gdl(0,h),gdl(1,h))
def Xv(B: Nat, kb: Nat, l1: Nat, l2: Nat, l3: Nat, l4: Nat) -> Real:
    return 1 if kb == 0 else Xt(B//2,gid(l1,l2),gid(l3,l4),kb//2)
def Ra0(kb: Nat, l1: Nat, l2: Nat, l3: Nat, l4: Nat) -> Nat:
    @table(2*l1+1,2*l2+1,2*l3+1,2*l4+1)
    def k4(a: Nat, b: Nat, c: Nat, d: Nat) -> Real:
        return kr(kb,l1,l2,l3,l4,a,b,c,d)
    @table((l3+l4+1)*(l3+l4+1),2*l1+1,2*l2+1)
    def k3(K: Nat, a: Nat, b: Nat) -> Real:
        o = cof(K,l3,l4)
        return sum(cv(o+u)*k4(a,b,cad(o+u),cbd(o+u)) for u in range(cnd(K,l3,l4)))
    def k2(J: Nat, K: Nat) -> Real:
        o = cof(J,l1,l2)
        return sum(cv(o+t)*k3(K,cad(o+t),cbd(o+t)) for t in range(cnd(J,l1,l2)))
    return 1 if all(vl(B,l1,l2) != 1 or all(vl(C,l3,l4) != 1 or all(all(abs(k2(cj(B,M),cj(C,N))-(Xv(B,kb,l1,l2,l3,l4) if B == C and M == N else 0)) <= 0.0000000000000000000000001 for N in range(ml(C))) for M in range(ml(B))) for C in range(29)) for B in range(29)) else 0
def Ra1(kb: Nat, l1: Nat, l2: Nat, l3: Nat, l4: Nat) -> Nat:
    def k4(a: Nat, b: Nat, c: Nat, d: Nat) -> Real:
        return kr(kb,l1,l2,l3,l4,a,b,c,d)
    @table(9,2*l1+1,2*l2+1)
    def k3(K: Nat, a: Nat, b: Nat) -> Real:
        o = cof(K,l3,l4)
        return sum(cv(o+u)*k4(a,b,cad(o+u),cbd(o+u)) for u in range(cnd(K,l3,l4)))
    def k2(J: Nat, K: Nat) -> Real:
        o = cof(J,l1,l2)
        return sum(cv(o+t)*k3(K,cad(o+t),cbd(o+t)) for t in range(cnd(J,l1,l2)))
    return 1 if all(vl(B,l1,l2) != 1 or all(vl(C,l3,l4) != 1 or all(all(abs(k2(cj(B,M),cj(C,N))-(Xv(B,kb,l1,l2,l3,l4) if B == C and M == N else 0)) <= 0.0000000000000000000000001 for N in range(ml(C))) for M in range(ml(B))) for C in range(29)) for B in range(29)) else 0
def Ra2(kb: Nat, l1: Nat, l2: Nat, l3: Nat, l4: Nat) -> Nat:
    def k4(a: Nat, b: Nat, c: Nat, d: Nat) -> Real:
        return kr(kb,l1,l2,l3,l4,a,b,c,d)
    def k3(K: Nat, a: Nat, b: Nat) -> Real:
        o = cof(K,l3,l4)
        return sum(cv(o+u)*k4(a,b,cad(o+u),cbd(o+u)) for u in range(cnd(K,l3,l4)))
    def k2(J: Nat, K: Nat) -> Real:
        o = cof(J,l1,l2)
        return sum(cv(o+t)*k3(K,cad(o+t),cbd(o+t)) for t in range(cnd(J,l1,l2)))
    return 1 if all(vl(B,l1,l2) != 1 or all(vl(C,l3,l4) != 1 or all(all(abs(k2(cj(B,M),cj(C,N))-(Xv(B,kb,l1,l2,l3,l4) if B == C and M == N else 0)) <= 0.0000000000000000000000001 for N in range(ml(C))) for M in range(ml(B))) for C in range(29)) for B in range(29)) else 0
@table(159)
def q2(j: Nat) -> Real:
    return nqt(159,j)
@table(318)
def q3(j: Nat) -> Real:
    return nqt(318,j)
@table(2,318,159)
def gu(h: Nat, i: Nat, j: Nat) -> Real:
    return q3(i)*q2(j) if h == 0 else (1-q3(i))*q2(j)+q3(i)
@table(2,318,159)
def gPr(h: Nat, i: Nat, j: Nat) -> Real:
    return prod(gu(h,i,j)-q2(k) for k in range(159))
@table(159)
def gD(y: Nat) -> Real:
    return prod(1 if k == y else q2(y)-q2(k) for k in range(159))
@table(318,2,159,159)
def gL(i: Nat, h: Nat, y: Nat, j: Nat) -> Real:
    return gPr(h,i,j)/(gu(h,i,j)-q2(y))/gD(y) if 0.000000000001 < abs(gu(h,i,j)-q2(y)) else nLg(2,y,gu(h,i,j))
@table(29,2,318,159)
def gf0(n: Nat, e: Nat, i: Nat, j: Nat) -> Real:
    return q3(i)*tqw(2,j)*nkf(e,n,nrr(gu(0,i,j)),nrr(q3(i)))
@table(29,2,318,159)
def gf1(n: Nat, e: Nat, i: Nat, j: Nat) -> Real:
    return (1-q3(i))*tqw(2,j)*nkf(e,n,nrr(q3(i)),nrr(gu(1,i,j)))
@table(29,2,159,318)
def gZ(n: Nat, e: Nat, y: Nat, i: Nat) -> Real:
    return sum(gf0(n,e,i,j)*gL(i,0,y,j) for j in range(159))+sum(gf1(n,e,i,j)*gL(i,1,y,j) for j in range(159))
@table(159,318)
def gOu(x: Nat, i: Nat) -> Real:
    return tqw(3,i)*nLg(2,x,q3(i))
@table(159,159,2,29)
def gK(x: Nat, y: Nat, e: Nat, n: Nat) -> Real:
    return sum(gOu(x,i)*gZ(n,e,y,i) for i in range(318))/(2*real(n)+1)
@table(SB,159)
def tv(p: Nat, x: Nat) -> Real:
    return q2(x)*pv(p,0,2,x)
@table(159)
def tm(x: Nat) -> Real:
    return sqrt(sqrt(sqrt(sum(tv(p,x)**8 for p in range(SB))+0.000000000001)))*1.01
assert all(all(abs(tv(p,x)) <= tm(x) for x in range(159)) for p in range(SB)) # tmb
assert all(all(sum(sum(tm(x)*tm(x)*(abs(gK(x,y,e,n))*(tm(y)*tm(y))) for y in range(159)) for x in range(159)) <= 100000 for e in range(2)) for n in range(29)) # rmb
def Rq(e: Nat, n: Nat, p: Nat, q: Nat, r: Nat, t: Nat) -> Real:
    return sum(tv(p,x)*tv(r,x)*sum(gK(x,y,e,n)*(tv(q,y)*tv(t,y)) for y in range(159)) for x in range(159))
@table(15,720,159)
def tp(n: Nat, i: Nat, x: Nat) -> Real:
    return tv(cp(2*n,i),x)*tv(cq(2*n,i),x)
@table(720,15,2,159)
def Rp(j: Nat, n: Nat, e: Nat, x: Nat) -> Real:
    return sum(gK(x,y,e,n)*tp(n,j,y) for y in range(159)) if j < chn(2*n) else 0
@table(720,15,2,720)
def Rt(i: Nat, n: Nat, e: Nat, j: Nat) -> Real:
    return sum(tp(n,i,x)*Rp(j,n,e,x) for x in range(159)) if i < chn(2*n) and j < chn(2*n) else 0
def Ru(e: Nat, n: Nat, p: Nat, q: Nat, r: Nat, t: Nat, i: Nat, j: Nat) -> Real:
    return Rt(i,n,e,j) if i < chn(2*n) and j < chn(2*n) and cp(2*n,i) == p and cq(2*n,i) == r and cp(2*n,j) == q and cq(2*n,j) == t else Rq(e,n,p,q,r,t)
def RC(e: Nat, kb: Nat, p: Nat, q: Nat, r: Nat, t: Nat) -> Real:
    return Ru(e,kb//2,p,q,r,t,cid(kb,p,r),cid(kb,q,t)) if kb%2 == 0 else 0
def GF(s: Nat, f: Nat, kb: Nat, i: Nat, r: Nat) -> Real:
    return Md(mof(s,f,kb)+i*mrk(s,f,kb)+r) if i < mdn(kb) else 0
@table(mdn(29),2,3,29,mdn(29))
def MG(i: Nat, s: Nat, f: Nat, kb: Nat, j: Nat) -> Real:
    return sum(GF(s,f,kb,i,r)*GF(s,f,kb,j,r) for r in range(mrk(s,f,kb))) if i < mdn(kb) and j < mdn(kb) else 0
def RG(s: Nat, f: Nat, kb: Nat, p: Nat, q: Nat, r: Nat, t: Nat) -> Real:
    return MG(mid(kb,r,p),s,f,kb,mid(kb,q,t))
def Xw(B: Nat, kb: Nat, p: Nat, q: Nat, r: Nat, t: Nat) -> Real:
    return Xv(B,kb,ls(p),ls(q),ls(r),ls(t)) if vl(B,ls(p),ls(q)) == 1 and vl(B,ls(r),ls(t)) == 1 else 0
def Qq(s: Nat, kb: Nat, p: Nat, q: Nat, r: Nat, t: Nat) -> Real:
    return sum(real(ml(B))*Xw(B,kb,p,q,r,t)*MG(mid(B,p,q),s,2,B,mid(B,r,t)) for B in range(14))/sum(real(ml(B))*Xw(B,kb,p,q,r,t)**2 for B in range(14)) if vg(kb,ls(r),ls(p)) == 1 and vg(kb,ls(q),ls(t)) == 1 else 0
@table(20,20,20,20,2,14)
def Qt(p: Nat, q: Nat, r: Nat, t: Nat, s: Nat, kb: Nat) -> Real:
    return Qq(s,kb,msl(p),msl(q),msl(r),msl(t))
def RQ(s: Nat, kb: Nat, p: Nat, q: Nat, r: Nat, t: Nat) -> Real:
    return (Qt(msi(p),msi(q),msi(r),msi(t),s,kb) if msi(p) < 20 and msi(q) < 20 and msi(r) < 20 and msi(t) < 20 else 0)+(0.0000000011 if kb == 0 and p == r and q == t else 0)
def RD(s: Nat, kb: Nat, p: Nat, q: Nat, r: Nat, t: Nat) -> Real:
    return RG(s,0,kb,p,q,r,t)-RG(s,1,kb,p,q,r,t)+RQ(s,kb,p,q,r,t)+((MS(s)*ndl(p,r)-MC(s,p,r))*ndl(q,t) if kb == 0 else 0)
def Rf(f: Nat, s: Nat, kb: Nat, p: Nat, q: Nat, r: Nat, t: Nat) -> Real:
    return RG(s,f,kb,p,q,r,t) if f < 2 else (RQ(s,kb,p,q,r,t) if f == 2 else (RD(s,kb,p,q,r,t) if f == 3 else RC(s,kb,p,q,r,t)))
assert all(all(all(vg(kb,ls(r),ls(p)) != 1 or all(all(vg(kb,ls(q),ls(t)) != 1 or all(all(abs(Rf(f,s,kb,p,q,r,t)) <= 1000000000 for f in range(4)) for s in range(2)) for t in range(SP)) for q in range(SP)) for kb in range(58)) for r in range(SP)) for p in range(SP)) # mrb
def TKq(f: Nat, s: Nat, p: Nat, q: Nat, r: Nat, t: Nat, l1: Nat, l2: Nat, l3: Nat, l4: Nat, a: Nat, b: Nat, c: Nat, d: Nat) -> Real:
    return sum(Rf(f,s,kld(1,l1,l2,l3,l4,j),p,q,r,t)*kr(kld(1,l1,l2,l3,l4,j),l1,l2,l3,l4,a,b,c,d) for j in range(knd(1,l1,l2,l3,l4)))
def nTK(f: Nat, s: Nat, a: Nat, b: Nat, c: Nat, d: Nat) -> Real:
    return TKq(f,s,sh(a),sh(b),sh(c),sh(d),ls(sh(a)),ls(sh(b)),ls(sh(c)),ls(sh(d)),mm(a),mm(b),mm(c),mm(d))
def TBq(f: Nat, s: Nat, B: Nat, p: Nat, q: Nat, r: Nat, t: Nat, l1: Nat, l2: Nat, l3: Nat, l4: Nat) -> Real:
    return sum(Rf(f,s,kld(1,l1,l2,l3,l4,j),p,q,r,t)*Xv(B,kld(1,l1,l2,l3,l4,j),l1,l2,l3,l4) for j in range(knd(1,l1,l2,l3,l4)))
def nTB(f: Nat, s: Nat, B: Nat, p: Nat, q: Nat, r: Nat, t: Nat) -> Real:
    return TBq(f,s,B,p,q,r,t,ls(p),ls(q),ls(r),ls(t))
@table(6,2,10,10)
def hh(n: Nat, s: Nat, i: Nat, a: Nat) -> Real:
    return ndl(i,a) if n == 0 else hh(n-1,s,i,a)-2*sum(hv(s,n-1,b)*hh(n-1,s,i,b) for b in range(10))/sum(hv(s,n-1,b)*hv(s,n-1,b) for b in range(10))*hv(s,n-1,a)
@table(2,10,10)
def hD(s: Nat, a: Nat, b: Nat) -> Real:
    return sum(hh(5,s,i,a)*hh(5,s,i,b) for i in range(5))
@table(2)
def Eup(s: Nat) -> Real:
    return 2*sum(sum((H0M(0,a,b)+(1-real(s))*DVM(a,b))*hD(s,a,b) for b in range(10)) for a in range(10))+sum(sum(sum(sum(nTK(4,0,a,b,c,d)*(2*(hD(s,a,c)*hD(s,b,d))-hD(s,a,d)*hD(s,b,c)) for d in range(10)) for c in range(10)) for b in range(10)) for a in range(10))
@table(NP,2,NP)
def YQ(a: Nat, s: Nat, c: Nat) -> Real:
    return sum(nTK(2,s,b,a,c,b)+nTK(2,s,a,b,b,c)-2*nTK(2,s,b,a,b,c)-2*nTK(2,s,a,b,c,b) for b in range(NP))
def YG(f: Nat, s: Nat, a: Nat, c: Nat) -> Real:
    return sum(nTK(f,s,a,b,b,c) for b in range(NP))
def same(a: Nat, c: Nat) -> Real:
    return 1.0 if ls(sh(a)) == ls(sh(c)) and mm(a) == mm(c) else 0
def YL(s: Nat, a: Nat, c: Nat) -> Real:
    return same(a,c)*sum(gcs(s,0,r)*GF(s,0,0,mid(0,sh(a),sh(c)),r) for r in range(mrk(s,0,0)))
def MCo(s: Nat, a: Nat, c: Nat) -> Real:
    return same(a,c)*MC(s,sh(a),sh(c))
@table(NP,2,NP)
def Y1(a: Nat, s: Nat, c: Nat) -> Real:
    return YG(0,s,a,c)-2*YL(s,a,c)+3*YG(1,s,a,c)+YQ(a,s,c)+9*MCo(s,a,c)-18*MS(s)*ndl(a,c)
def Elow(s: Nat) -> Real:
    return sum(YQ(a,s,a) for a in range(NP))-2*sum(MX(s,a,a) for a in range(NP))-sum(gcs(s,0,r)**2 for r in range(mrk(s,0,0)))-90*MS(s)-10*mu(s)
assert all((9.6753 if s == 0 else -11.0034)*lam(s) < Elow(s)-Eup(s) and 0 <= MS(s) for s in range(2)) # fin
assert all(psd(NP, lambda a, c: MCo(s,a,c)) for s in range(2)) # mcp
assert all(psd(NP, lambda a, c: MX(s,a,c)) for s in range(2)) # mxp
assert all(psd(NP, lambda a, c: Yd(s,a,c)-Y1(a,s,c)+MX(s,a,c)) for s in range(2)) # y1p
assert all(4*cc(s)*(1+eta(s))*sum(sum(Do(s,a,b)*Do(s,a,b) for a in range(N0)) for b in range(N0)) <= Zt(s) for s in range(2)) # ztb
def Ao(v: Nat, g: Nat, i: Nat, j: Nat, p: Nat, q: Nat) -> Real:
    return 0 if p < SZ or q < SZ or (p < SP and q < SP) else Ad(aof(v,g)+i*nb(ls(q))+j)
def Aw(v: Nat, g: Nat, i: Nat, j: Nat) -> Real:
    return Ao(v,g,i,j,sid(gl1(vB(v),g),i),sid(gl2(vB(v),g),j))
assert all(sum(sum(sum(abs(Aw(v,g,i,j)) for j in range(nb(gl2(vB(v),g)))) for i in range(nb(gl1(vB(v),g)))) for g in range(gnb(vB(v)))) <= 100 for v in range(44)) # al1
def wt(s: Nat, u: Nat, p: Nat, q: Nat) -> Real:
    return 0 if p < SZ or q < SZ or (p < SP and q < SP) else (1/(ee(s,p)+ee(s,q)) if u == 0 else (ee(s,p)/ww(s,q)+ee(s,q)/ww(s,p))/(ee(s,p)+ee(s,q))**2)
def AWt(s: Nat, u: Nat, B: Nat, j: Nat, k: Nat) -> Real:
    return sum(sum(sum(wt(s,u,sid(gl1(B,g),x),sid(gl2(B,g),y))*(Aw(vid(s,0,B,j),g,x,y)*Aw(vid(s,0,B,k),g,x,y)) for y in range(nb(gl2(B,g)))) for x in range(nb(gl1(B,g)))) for g in range(gnb(B)))
@table(2)
def kap(s: Nat) -> Real:
    return 10.1*sum(real(ml(B))*sum(AWt(s,1,B,j,j)+0.000000001 for j in range(cho(B))) for B in range(29))
assert all(all(0 < ee(s,p) and 0 < ww(s,p) and ee(s,p)+kap(s)*ww(s,p) <= tax(s,p) and all(abs(wt(s,0,p,q)) <= 100000 and abs(wt(s,1,p,q)) <= 10000000000 for q in range(SB)) for s in range(2)) for p in range(SB)) # txb
@table(2,SP,SP)
def Sf(s: Nat, p: Nat, q: Nat) -> Real:
    return ndl(p,q)+(Ds(s,p,q) if p < SZ and q < SZ else 0)
def dm(s: Nat, B: Nat, k: Nat, j: Nat) -> Real:
    return Sf(s,cp(B,k),cp(B,j))*Sf(s,cq(B,k),cq(B,j))-ndl(k,j)
def Wm(s: Nat, e: Nat, B: Nat, k: Nat, j: Nat) -> Real:
    return ndl(k,j)-lam(s)*dm(s,B,k,j) if e == 0 else dm(s,B,k,j)
assert all(all(all(all(sum(abs(Wm(s,e,B,k,j)) for k in range(chn(B))) <= 100 for e in range(2)) and (j < ch0(B) or all(dm(s,B,k,j) == 0 for k in range(chn(B)))) for j in range(chn(B))) for s in range(2)) for B in range(29)) # wl1
assert all(all(psd(chn(B), lambda i, j: nTB(2,s,B,cp(B,i),cq(B,i),cp(B,j),cq(B,j))-0.000000001*ndl(i,j)) for s in range(2)) for B in range(29)) # qps
@table(15,159,74)
def tw(l: Nat, x: Nat, i: Nat) -> Real:
    return tv(sid(l,i),x)
@table(44,43,159,74)
def A1(v: Nat, g: Nat, y: Nat, i: Nat) -> Real:
    return sum(Aw(v,g,i,j)*tw(gl2(vB(v),g),y,j) for j in range(nb(gl2(vB(v),g)))) if g < gnb(vB(v)) and i < nb(gl1(vB(v),g)) else 0
def A2q(v: Nat, g: Nat, x: Nat, y: Nat, l: Nat) -> Real:
    return sum(tw(l,x,i)*A1(v,g,y,i) for i in range(nb(l)))
@table(159,44,159,43)
def A2(x: Nat, v: Nat, y: Nat, g: Nat) -> Real:
    return A2q(v,g,x,y,gl1(vB(v),g)) if g < gnb(vB(v)) else 0
@table(5,43,43)
def xn(B: Nat, g: Nat, h: Nat) -> Nat:
    return knd(0,gl1(B,g),gl2(B,g),gl1(B,h),gl2(B,h))
@table(5,43,43,15)
def xk(B: Nat, g: Nat, h: Nat, j: Nat) -> Nat:
    return kld(0,gl1(B,g),gl2(B,g),gl1(B,h),gl2(B,h),j)//2
@table(5,43,43,15)
def xv(B: Nat, g: Nat, h: Nat, j: Nat) -> Real:
    return Xv(B,kld(0,gl1(B,g),gl2(B,g),gl1(B,h),gl2(B,h),j),gl1(B,g),gl2(B,g),gl1(B,h),gl2(B,h))
def A3q(v: Nat, B: Nat, g: Nat, x: Nat, y: Nat) -> Real:
    return sum(A2(x,v,y,h)*sum(xv(B,g,h,j)*gK(x,y,1,xk(B,g,h,j)) for j in range(xn(B,g,h))) for h in range(gnb(B)))
@table(159,44,43,159)
def A3(x: Nat, v: Nat, g: Nat, y: Nat) -> Real:
    return A3q(v,vB(v),g,x,y) if g < gnb(vB(v)) else 0
def A4q(v: Nat, g: Nat, x: Nat, q: Nat) -> Real:
    return sum(A3(x,v,g,y)*tv(q,y) for y in range(159))
@table(44,43,74,159)
def A4(v: Nat, g: Nat, j: Nat, x: Nat) -> Real:
    return A4q(v,g,x,sid(gl2(vB(v),g),j)) if g < gnb(vB(v)) and j < nb(gl2(vB(v),g)) else 0
@table(44,43,74,74)
def A5(v: Nat, g: Nat, i: Nat, j: Nat) -> Real:
    return sum(tv(sid(gl1(vB(v),g),i),x)*A4(v,g,j,x) for x in range(159)) if g < gnb(vB(v)) and i < nb(gl1(vB(v),g)) and j < nb(gl2(vB(v),g)) else 0
def ARA(B: Nat, u: Nat, v: Nat) -> Real:
    return sum(sum(sum(Aw(u,g,x,y)*A5(v,g,x,y) for y in range(nb(gl2(B,g)))) for x in range(nb(gl1(B,g)))) for g in range(gnb(B)))
def RAk(B: Nat, v: Nat, k: Nat) -> Real:
    return A5(v,cgi(B,k),ix(cp(B,k)),ix(cq(B,k)))
def Rbq(e: Nat, B: Nat, k: Nat, l: Nat) -> Real:
    return nTB(4,e,B,cp(B,k),cq(B,k),cp(B,l),cq(B,l)) if k < chn(B) and l < chn(B) else 0
@table(ro(29),2,720)
def Rb(t: Nat, e: Nat, l: Nat) -> Real:
    return Rbq(e,rB(t),t-ro(rB(t)),l)
def che(B: Nat) -> Nat:
    return chn(B)+cho(B)
def REq(s: Nat, e: Nat, B: Nat, k: Nat, l: Nat) -> Real:
    return (Rb(ro(B)+k,1,l) if l < chn(B) else RAk(B,vid(s,e,B,l-chn(B)),k)) if k < chn(B) else (RAk(B,vid(s,e,B,k-chn(B)),l) if l < chn(B) else ARA(B,vid(s,e,B,k-chn(B)),vid(s,e,B,l-chn(B))))
@table(ro(29),2,2,720)
def RE(t: Nat, s: Nat, e: Nat, l: Nat) -> Real:
    return REq(s,e,rB(t),t-ro(rB(t)),l)+0.000000002*ndl(t-ro(rB(t)),l) if l < che(rB(t)) else 0
def Zq(B: Nat, u: Nat, i: Nat, j: Nat) -> Real:
    return sum(Zd(zof(B,u)+i*(i+1)//2+r)*Zd(zof(B,u)+j*(j+1)//2+r) for r in range(min(i,j)+1)) if i < zn(B,u) and j < zn(B,u) else 0
@table(ro(29),2,400)
def Zb(t: Nat, u: Nat, j: Nat) -> Real:
    return Zq(rB(t),u,t-ro(rB(t)),j)
def Bq(B: Nat, k: Nat, l: Nat) -> Real:
    return sum(zc(B,u,k)*zc(B,u,l)*Zb(ro(B)+zi(B,u,k),u,zi(B,u,l)) for u in range(2)) if k < chn(B) and l < chn(B) else 0
@table(ro(29),720)
def Bz(t: Nat, l: Nat) -> Real:
    return Bq(rB(t),t-ro(rB(t)),l)
def W1q(s: Nat, e: Nat, B: Nat, j: Nat, l: Nat) -> Real:
    return Wm(s,e,B,l,j)-(RAk(B,vid(s,e,B,j),l) if j < cho(B) else 0) if j < ch0(B) and l < chn(B) else 0
@table(ro(29),2,2,720)
def W1(t: Nat, s: Nat, e: Nat, l: Nat) -> Real:
    return W1q(s,e,rB(t),t-ro(rB(t)),l)
def Kp(s: Nat, e: Nat, t: Nat, u: Nat, n: Nat) -> Real:
    return sum(Bz(t,l)*W1(u,s,e,l) for l in range(n))
def Ka(s: Nat, e: Nat, B: Nat, k: Nat, j: Nat) -> Real:
    return Kp(s,e,ro(B)+k,ro(B)+j,chn(B) if j < cho(B) else ch0(B)) if j < ch0(B) else Bz(ro(B)+k,j)
def chc(e: Nat, B: Nat) -> Nat:
    return chn(B) if e == 0 else ch0(B)
def KAq(s: Nat, e: Nat, B: Nat, k: Nat, j: Nat) -> Real:
    return (Ka(s,e,B,k,j) if k < chn(B) else ndl(k-chn(B),j)) if j < chc(e,B) else 0
@table(ro(29),2,2,720)
def KA(t: Nat, s: Nat, e: Nat, k: Nat) -> Real:
    return KAq(s,e,rB(t),k,t-ro(rB(t)))
def RKp(s: Nat, e: Nat, t: Nat, u: Nat, n: Nat) -> Real:
    return sum(RE(t,s,e,l)*KA(u,s,e,l) for l in range(n))
def RKq(s: Nat, e: Nat, B: Nat, k: Nat, j: Nat) -> Real:
    return 2*(Wm(s,e,B,k,j) if k < chn(B) else 0)-(RKp(s,e,ro(B)+k,ro(B)+j,che(B)) if j < chc(e,B) else 0) if k < che(B) and j < chn(B) else 0
@table(ro(29),2,2,720)
def RK(t: Nat, s: Nat, e: Nat, k: Nat) -> Real:
    return RKq(s,e,rB(t),k,t-ro(rB(t)))
def BZp(s: Nat, e: Nat, t: Nat, u: Nat, n: Nat) -> Real:
    return sum(KA(t,s,e,k)*RK(u,s,e,k) for k in range(n))
def BZ(s: Nat, e: Nat, B: Nat, i: Nat, j: Nat) -> Real:
    return BZp(s,e,ro(B)+i,ro(B)+j,che(B)) if i < chc(e,B) else 0
@table(ro(29),2,720)
def dT(t: Nat, s: Nat, k: Nat) -> Real:
    return dm(s,rB(t),k,t-ro(rB(t)))
def VDp(s: Nat, t: Nat, u: Nat, n: Nat) -> Real:
    return sum(Rb(t,0,l)*dT(u,s,l) for l in range(n))
def VDq(s: Nat, B: Nat, k: Nat, j: Nat) -> Real:
    return VDp(s,ro(B)+k,ro(B)+j,chn(B)) if k < chn(B) and j < ch0(B) else 0
@table(ro(29),2,720)
def VD(t: Nat, s: Nat, k: Nat) -> Real:
    return VDq(s,rB(t),k,t-ro(rB(t)))
def dVp(s: Nat, t: Nat, u: Nat, n: Nat) -> Real:
    return sum(dT(t,s,k)*VD(u,s,k) for k in range(n))
def dVd(s: Nat, B: Nat, i: Nat, j: Nat) -> Real:
    return dVp(s,ro(B)+i,ro(B)+j,chn(B)) if i < ch0(B) and j < ch0(B) else 0
def Mu(s: Nat, B: Nat, p: Nat, q: Nat, r: Nat, t: Nat) -> Real:
    return nTB(3,s,B,p,q,r,t)+nTB(3,s,B,q,p,t,r)-2*(sgB(B)*nTB(1,s,B,p,q,t,r))-2*(sgB(B)*nTB(1,s,B,q,p,r,t))
def WBq(s: Nat, B: Nat, i: Nat, j: Nat) -> Real:
    return BZ(s,0,B,i,j)+cc(s)/eta(s)*BZ(s,1,B,i,j)-(cc(s)+cc(s)/eta(s))*dVd(s,B,i,j)-(AWt(s,0,B,i,j) if i < cho(B) and j < cho(B) else 0)-Mu(s,B,cp(B,i),cq(B,i),cp(B,j),cq(B,j))-(10+cc(s)+2*(cc(s)/eta(s)))*0.000000001*ndl(i,j)
@table(ro(29),2,720)
def WB(t: Nat, s: Nat, j: Nat) -> Real:
    return WBq(s,rB(t),t-ro(rB(t)),j) if t-ro(rB(t)) < chn(rB(t)) and j < chn(rB(t)) else 0
assert all(all(psd(chn(B), lambda i, j: WB(ro(B)+i,s,j)) for s in range(2)) for B in range(29)) # wps
assert all(all(all(all(gid(l1,l2) == 99 or gid(l3,l4) == 99 or all(vg(kb,l3,l1) != 1 or vg(kb,l2,l4) != 1 or (kb%2 == 1 and (8 <= l1 or 8 <= l2 or 8 <= l3 or 8 <= l4)) or (Ra2(kb,l1,l2,l3,l4) if 8 <= l1 or 8 <= l2 else (Ra1(kb,l1,l2,l3,l4) if 8 <= l3 or 8 <= l4 else Ra0(kb,l1,l2,l3,l4))) == 1 for kb in range(58)) for l2 in range(15)) for l1 in range(15)) for l3 in range(15)) for l4 in range(15)) # rac
assert all(all(all(vl(B,l,k) != 1 or gid(l,k) != 99 for k in range(15)) for l in range(15)) for B in range(29)) and all(ls(p) < 8 for p in range(SP)) # gdv

def cin(w: Nat, s: Nat, p: Nat, q: Nat) -> Nat: ...
def cix(w: Nat, s: Nat, p: Nat, q: Nat, u: Nat) -> Nat: ...
def ciT(s: Nat, a: Nat, b: Nat, i: Nat, j: Nat) -> Real: ...
def civ(s: Nat, n: Nat, a: Nat) -> Real: ...
def ciC(w: Nat, s: Nat, p: Nat, q: Nat, a: Nat) -> Nat:
    return sum(1 if cix(w,s,p,q,u) == a else 0 for u in range(cin(w,s,p,q)))
@table(2,5)
def ciB(s: Nat, n: Nat) -> Real:
    return sum(civ(s,n,b)*civ(s,n,b) for b in range(238))
@table(6,2,238,238)
def ciH(n: Nat, s: Nat, i: Nat, a: Nat) -> Real:
    return ndl(i,a) if n == 0 else ciH(n-1,s,i,a)-2*sum(civ(s,n-1,b)*ciH(n-1,s,i,b) for b in range(238))/ciB(s,n-1)*civ(s,n-1,a)
assert 238 <= NP and all(all(all(all(all(cix(w,s,p,q,u) < (233 if w == 1 or w == 2 else 238) for u in range(cin(w,s,p,q))) for q in range(25)) for p in range(238)) for s in range(2)) for w in range(4)) # rng
assert all(all(all(ciC(0,s,p,0,a) == 1 or abs(ciH(5,s,p,a)) <= 0 for a in range(238)) and all(ciC(1,s,p,0,a) == 1 or abs(ciH(5,s,5+a,p)) <= 0 for a in range(233)) for p in range(238)) for s in range(2)) # spu
assert all(all(all(all(all(ciT(s,a,b,i,l) == ciT(s,b,a,l,i) for i in range(5)) and (ciC(2,s,a,l,b) == 1 or all(ciT(s,a,b,i,l) == 0 and ciT(s,a,b,l,i) == 0 for i in range(5))) for l in range(5)) for b in range(233)) for a in range(233)) for s in range(2)) # spt
@table(2,233,233,5,5)
def ciW(s: Nat, a: Nat, b: Nat, i: Nat, j: Nat) -> Real:
    return 2*ciT(s,a,b,i,j)-ciT(s,a,b,j,i)
@table(2,5,5,233,238)
def ciP(s: Nat, i: Nat, j: Nat, a: Nat, y: Nat) -> Real:
    return sum(ciH(5,s,5+cix(1,s,y,0,u),y)*ciT(s,a,cix(1,s,y,0,u),i,j) for u in range(cin(1,s,y,0)))
@table(2,5,5,238,238)
def ciQ(s: Nat, i: Nat, j: Nat, x: Nat, y: Nat) -> Real:
    return sum(ciH(5,s,5+cix(1,s,x,0,u),x)*ciP(s,i,j,cix(1,s,x,0,u),y) for u in range(cin(1,s,x,0)))
assert all(all(all(all(all(ciC(3,s,x,5*i+j,y) == 1 or (abs(ciQ(s,i,j,x,y)) <= 0 and abs(ciQ(s,j,i,x,y)) <= 0) for y in range(238)) for x in range(238)) for j in range(5)) for i in range(5)) for s in range(2)) # spq
@table(2,5,5,238,238)
def ciZ(s: Nat, i: Nat, j: Nat, a: Nat, b: Nat) -> Real:
    return sum(sum(nTK(4,0,a,b,c,cix(3,s,c,5*i+j,u))*ciQ(s,i,j,c,cix(3,s,c,5*i+j,u)) if kz(mm(a),mm(b),mm(c),mm(cix(3,s,c,5*i+j,u))) != 0 else 0 for u in range(cin(3,s,c,5*i+j))) for c in range(238)) if j <= i and ciC(3,s,a,5*i+j,b) == 1 else 0
@table(2,5,5)
def ciL(s: Nat, i: Nat, j: Nat) -> Real:
    return sum(sum((2*ciQ(s,i,j,a,b)-ciQ(s,j,i,a,b))*ciZ(s,i,j,a,b) for b in range(238)) for a in range(238))
@table(2,2,5,5,238,238)
def ciA(w: Nat, s: Nat, i: Nat, k: Nat, b: Nat, d: Nat) -> Real:
    return sum(ciH(5,s,i,cix(0,s,i,0,u))*sum(ciH(5,s,k,cix(0,s,k,0,v))*(nTK(4,0,cix(0,s,i,0,u),b,cix(0,s,k,0,v),d) if w == 0 else nTK(4,0,cix(0,s,i,0,u),cix(0,s,k,0,v),b,d)) for v in range(cin(0,s,k,0))) for u in range(cin(0,s,i,0)))
@table(2,2,5,5,238,238)
def ciI(w: Nat, s: Nat, i: Nat, k: Nat, b: Nat, r: Nat) -> Real:
    return sum(ciH(5,s,r,cix(0,s,r,0,u))*ciA(w,s,i,k,b,cix(0,s,r,0,u)) for u in range(cin(0,s,r,0)))
def ciJ(w: Nat, s: Nat, i: Nat, k: Nat, p: Nat, r: Nat) -> Real:
    return sum(ciH(5,s,p,cix(0,s,p,0,u))*ciI(w,s,i,k,cix(0,s,p,0,u),r) for u in range(cin(0,s,p,0)))
@table(2,238,238)
def cih(s: Nat, a: Nat, b: Nat) -> Real:
    return H0M(0,a,b)+ndl(s,0)*DVM(a,b)
def ciF(s: Nat, p: Nat, r: Nat) -> Real:
    return sum(ciH(5,s,p,cix(0,s,p,0,u))*sum(ciH(5,s,r,cix(0,s,r,0,v))*cih(s,cix(0,s,p,0,u),cix(0,s,r,0,v)) for v in range(cin(0,s,r,0))) for u in range(cin(0,s,p,0)))
@table(2,233,5,233,5)
def ciS(s: Nat, a: Nat, l: Nat, c: Nat, j: Nat) -> Real:
    return sum(sum(ciW(s,a,cix(2,s,a,l,u),l,i)*ciW(s,c,cix(2,s,a,l,u),j,i) for i in range(5)) for u in range(cin(2,s,a,l)))
@table(2,233,5,233,5)
def ciR(s: Nat, a: Nat, l: Nat, c: Nat, j: Nat) -> Real:
    return ciS(s,a,l,c,j)+3*sum(sum(ciT(s,a,cix(2,s,a,l,u),i,l)*ciT(s,c,cix(2,s,a,l,u),i,j) for i in range(5)) for u in range(cin(2,s,a,l)))
@table(2,233,233)
def ciD(s: Nat, a: Nat, c: Nat) -> Real:
    return sum(sum(sum(ciW(s,a,cix(2,s,a,i,u),i,j)*ciT(s,c,cix(2,s,a,i,u),i,j) for j in range(5)) for u in range(cin(2,s,a,i))) for i in range(5))
@table(2)
def ciN(s: Nat) -> Real:
    return 1+sum(ciD(s,a,a) for a in range(233))
@table(2,5,5)
def ciO(s: Nat, k: Nat, i: Nat) -> Real:
    return sum(ciR(s,a,k,a,i) for a in range(233))/4
def ciG(s: Nat, i: Nat, j: Nat, k: Nat, l: Nat) -> Real:
    return (4*ndl(i,k)*ndl(j,l)-2*ndl(i,l)*ndl(j,k))*ciN(s)-4*ndl(j,l)*ciO(s,k,i)-4*ndl(i,k)*ciO(s,l,j)+2*ndl(j,k)*ciO(s,l,i)+2*ndl(i,l)*ciO(s,k,j)+sum(sum(ciW(s,a,b,k,l)*ciT(s,a,b,i,j)+ciW(s,a,b,l,k)*ciT(s,a,b,j,i) for b in range(233)) for a in range(233))
@table(2)
def ciE(s: Nat) -> Real:
    return sum(sum(ciF(s,i,k)*(2*ndl(i,k)*ciN(s)-2*ciO(s,k,i)) for k in range(5)) for i in range(5))+sum(sum(ciF(s,5+a,5+c)*(2*ciD(s,a,c)) for c in range(233)) for a in range(233))+sum(sum(sum(sum(ciJ(1,s,i,j,k,l)*ciG(s,i,j,k,l) for l in range(5)) for j in range(5)) for k in range(5)) for i in range(5))/2+sum(sum(sum(sum(ciJ(1,s,i,j,5+a,5+b)*(2*ciW(s,a,b,i,j)) for b in range(233)) for j in range(5)) for a in range(233)) for i in range(5))+sum(sum(sum(sum(ciJ(0,s,j,l,5+a,5+c)*(4*ndl(j,l)*ciD(s,a,c)-ciR(s,a,l,c,j)) for l in range(5)) for j in range(5)) for c in range(233)) for a in range(233))+sum(sum(sum(sum(ciJ(1,s,l,j,5+a,5+c)*(2*ciS(s,a,l,c,j)-2*ndl(j,l)*ciD(s,a,c)) for c in range(233)) for j in range(5)) for l in range(5)) for a in range(233))+sum(sum(ciL(s,i,j) if j <= i else ciL(s,j,i) for j in range(5)) for i in range(5))
assert all(0 < ciN(s) and (9.8064 if s == 0 else -10.86725)*lam(s) < Elow(s)-ciE(s)/ciN(s) for s in range(2)) # fin
```

The certificate's arrays, by value or by size: vl: 29 × 15 × 15; cnd: 225 × 15 × 15; cof: 226 × 15 × 15; cad: 49576; cbd: 49576; cvd: 2 × 49576; gid: 15 × 15; gdl: 2 × 99; sqd: 841; azd: 29 × 29 × 57; knd: 2 × 15 × 15 × 15 × 15; kld: 2 × 15 × 15 × 15 × 15 × 29; chn: 29; ch0 = [128, 0, 156, 40, 128, 32, 96, 24, 68, 16, 48, 12, 32, 8, 16, 4, 4, 0, 0, 0, 0, 0, 0, 0, 0, 0, 0, 0, 0]; cho = [5, 0, 4, 1, 1, 0, 0, 0, 0, 0, 0, 0, 0, 0, 0, 0, 0, 0, 0, 0, 0, 0, 0, 0, 0, 0, 0, 0, 0]; cp: 29 × 720; cq: 29 × 720; cid: 29 × 48 × 48; gnb = [15, 0, 28, 14, 40, 0, 0, 0, 0, 0, 0, 0, 0, 0, 0, 0, 0, 0, 0, 0, 0, 0, 0, 0, 0, 0, 0, 0, 0]; gl1: 29 × 43; gl2: 29 × 43; gp: 29 × 15 × 15; sid: 15 × 74; vid: 2 × 2 × 29 × 5; vB: 44; zn: 29 × 2; zi: 29 × 2 × 720; mid: 29 × 48 × 48; mdn = [150, 0, 198, 66, 178, 72, 128, 52, 74, 24, 40, 10, 20, 4, 8, 2, 2, 0, 0, 0, 0, 0, 0, 0, 0, 0, 0, 0, 0, 199]; mrk: 2 × 3 × 29; msi: 48; aof: 44 × 43; zof: 29 × 2; mof: 2 × 3 × 29; zc: 29 × 2 × 720; gcs: 2 × 1 × 400; MC: 2 × 48 × 48; Ad: 678308; Zd: 766095; ro: 30; rB: 6721; msl = [0, 1, 2, 3, 5, 6, 7, 8, 9, 10, 15, 16, 17, 18, 24, 25, 26, 27, 32, 33]; Md: 153970; MS = [0.7271341256208208, 0.7288595774792823]; MX: 2 × 238 × 238; hv: 2 × 5 × 10; res = [9.677001953125, -11.002716064453125]; ee: 2 × 387; ww: 2 × 387; sz = [6, 48, 387, 10, 238, 4985]; ls: 387; ix: 387; nb = [34, 33, 33, 32, 31, 30, 29, 27, 25, 23, 22, 20, 18, 16, 14]; sh: 4985; mm: 4985; nod: 17 × 100; cf0: 15 × 74 × 77; zcf: 2 × 15 × 100 × 100; par: 2 × 9; kkd: 2 × 2 × 387 × 387; Fda: 3 × 4985 × 10; Fdb: 3 × 238 × 238; Um: 2 × 6 × 6; Ud = [[1289821265164458.0, 50439245.0], [1289821265164458.0, 50439245.0]]; tax: 2 × 387; Yd: 2 × 238 × 238; cin: 4 × 2 × 238 × 25; cix: 4 × 2 × 238 × 25 × 107; ciT: 2 × 233 × 233 × 5 × 5; civ: 2 × 5 × 238.

## Proof

Comments that start with `-->` or `/->` are Lean's own output: what is new in the first goal and its hypotheses before the next tactic, apart from very long entries. In them, … is a subterm that hasn't changed since that goal or hypothesis was last shown.

```lean
set_option autoImplicit false
section
class Fa1 : Prop where
  siz : (((Numerics.«off» Numerics.«SZ») = Numerics.«N0») ∧ (((Numerics.«off» Numerics.«SP») = Numerics.«NP») ∧ (((Numerics.«off» Numerics.«SB») = Numerics.«NB») ∧ ((Numerics.«SZ» ≤ Numerics.«SP») ∧ ((Numerics.«SP» ≤ Numerics.«SB») ∧ ((Numerics.«N0» ≤ Numerics.«NP») ∧ … (the rest restates the numerics in Lean)
end
section
open MeasureTheory Filter Topology Finset
noncomputable section
section Wei
open scoped Convolution
variable {F : Type} [NormedAddCommGroup F] [NormedSpace ℝ F] [FiniteDimensional ℝ F] {κ : Type} (L : κ → F →L[ℝ] ℝ)
def PolyL : Subalgebra ℝ (F → ℝ) := Algebra.adjoin ℝ (Set.range fun k => ⇑(L k))
lemma PolyL_smooth {p} (h : p ∈ PolyL L) : ContDiff ℝ (⊤:ℕ∞) p := by
  induction h using Algebra.adjoin_induction with
  --> x : F → ℝ;  h : x ∈ Set.range fun k => ⇑(L k)  ⊢ ContDiff ℝ (↑⊤) x
  | mem x h => obtain ⟨k, rfl⟩ := h; /-> k : κ  ⊢ ContDiff ℝ (↑⊤) ((fun k => ⇑(L k)) k) -/ exact (L k).contDiff
  --> r : ℝ  ⊢ ContDiff ℝ (↑⊤) ((algebraMap ℝ (F → ℝ)) r)
  | algebraMap r => exact contDiff_const
  --> x y : F → ℝ;  hx✝ : x ∈ Algebra.adjoin ℝ (Set.range fun k => ⇑(L k))
  --> hy✝ : y ∈ Algebra.adjoin ℝ (Set.range fun k => ⇑(L k));  a : ContDiff ℝ (↑⊤) x;  b : ContDiff ℝ (↑⊤) y
  --> ⊢ ContDiff ℝ (↑⊤) (x + y)
  | add x y _ _ a b => exact a.add b
  --> x y : F → ℝ;  hx✝ : x ∈ Algebra.adjoin ℝ (Set.range fun k => ⇑(L k))
  --> hy✝ : y ∈ Algebra.adjoin ℝ (Set.range fun k => ⇑(L k));  a : ContDiff ℝ (↑⊤) x;  b : ContDiff ℝ (↑⊤) y
  --> ⊢ ContDiff ℝ (↑⊤) (x * y)
  | mul x y _ _ a b => exact a.mul b
lemma PolyL_split {p} (h : p ∈ PolyL L) : ∃ (ι : Type) (_ : Fintype ι) (a b : ι → F → ℝ), (∀ i, a i ∈ PolyL L) ∧ (∀ i, Continuous (b i)) ∧ ∀ x y, p (x - y) = ∑ i, a i x * b i y := by
  induction h using Algebra.adjoin_induction with
  | mem x h =>
    --> x : F → ℝ;  h : x ∈ Set.range fun k => ⇑(L k)
    --> ⊢ ∃ ι x_1 a b, (∀ (i : ι), a i ∈ PolyL L) ∧ … ∧ ∀ (x_2 y : F), x (x_2 - y) = ∑ i, a i x_2 * b i y
    obtain ⟨k, rfl⟩ := h
    --> k : κ
    --> ⊢ ∃ ι x a b, (∀ (i : ι), a i ∈ PolyL L) ∧ … ∧ ∀ (x_1 y : F), (fun k => ⇑(L k)) k (x_1 - y) = ∑ i, a i x_1 * b i y
    refine ⟨Fin 2, inferInstance, ![L k, 1], ![1, -L k], Fin.forall_fin_two.2 ⟨Algebra.subset_adjoin ⟨k, rfl⟩, one_mem _⟩, Fin.forall_fin_two.2 ⟨continuous_const, (L k).continuous.neg⟩, by simp [sub_eq_add_neg]⟩
  --> r : ℝ
  --> ⊢ ∃ ι x a b, (∀ (i : ι), a i ∈ PolyL L) ∧ … ∧ ∀ (x_1 y : F), (algebraMap ℝ (F → ℝ)) r (x_1 - y) = ∑ i, a i x_1 * b i y
  | algebraMap r => exact ⟨Unit, inferInstance, fun _ => 1, fun _ _ => r, fun _ => one_mem _, fun _ => continuous_const, by simp⟩
  | add x y _ _ a b =>
    --> x y : F → ℝ;  hx✝ : x ∈ Algebra.adjoin ℝ (Set.range fun k => ⇑(L k))
    --> hy✝ : y ∈ Algebra.adjoin ℝ (Set.range fun k => ⇑(L k))
    --> a : ∃ ι x_1 a b, (∀ (i : ι), a i ∈ PolyL L) ∧ (∀ (i : ι), Continuous[PseudoMetricSpace.toUniformSpace.toTopologicalSpace, _] (b i)) ∧ ∀ (x_2 y : F), x (x_2 - y) = ∑ i, a i x_2 * b i y
    --> b : ∃ ι x a b, (∀ (i : ι), a i ∈ PolyL L) ∧ (∀ (i : ι), Continuous[PseudoMetricSpace.toUniformSpace.toTopologicalSpace, _] (b i)) ∧ ∀ (x_1 y_1 : F), y (x_1 - y_1) = ∑ i, a i x_1 * b i y_1
    --> ⊢ ∃ ι x_1 a b, (∀ (i : ι), a i ∈ PolyL L) ∧ … ∧ ∀ (x_2 y_1 : F), (x + y) (x_2 - y_1) = ∑ i, a i x_2 * b i y_1
    obtain ⟨ι, _, a1, a2, a3, a4, a5⟩ := a
    --> ι : Type;  w✝ : Fintype ι;  a1 a2 : ι → F → ℝ;  a3 : ∀ (i : ι), a1 i ∈ PolyL L
    --> a4 : ∀ (i : ι), Continuous[PseudoMetricSpace.toUniformSpace.toTopologicalSpace, _] (a2 i)
    --> a5 : ∀ (x_1 y : F), x (x_1 - y) = ∑ i, a1 i x_1 * a2 i y
    obtain ⟨ι', _, b1, b2, b3, b4, b5⟩ := b
    --> ι' : Type;  w✝ : Fintype ι';  b1 b2 : ι' → F → ℝ;  b3 : ∀ (i : ι'), b1 i ∈ PolyL L
    --> b4 : ∀ (i : ι'), Continuous[PseudoMetricSpace.toUniformSpace.toTopologicalSpace, _] (b2 i)
    --> b5 : ∀ (x y_1 : F), y (x - y_1) = ∑ i, b1 i x * b2 i y_1
    exact ⟨ι ⊕ ι', inferInstance, Sum.elim a1 b1, Sum.elim a2 b2, by simp [a3, b3], by simp [a4, b4], by simp [a5, b5]⟩
  | mul x y _ _ a b =>
    --> x y : F → ℝ;  hx✝ : x ∈ Algebra.adjoin ℝ (Set.range fun k => ⇑(L k))
    --> hy✝ : y ∈ Algebra.adjoin ℝ (Set.range fun k => ⇑(L k))
    --> a : ∃ ι x_1 a b, (∀ (i : ι), a i ∈ PolyL L) ∧ (∀ (i : ι), Continuous[PseudoMetricSpace.toUniformSpace.toTopologicalSpace, _] (b i)) ∧ ∀ (x_2 y : F), x (x_2 - y) = ∑ i, a i x_2 * b i y
    --> b : ∃ ι x a b, (∀ (i : ι), a i ∈ PolyL L) ∧ (∀ (i : ι), Continuous[PseudoMetricSpace.toUniformSpace.toTopologicalSpace, _] (b i)) ∧ ∀ (x_1 y_1 : F), y (x_1 - y_1) = ∑ i, a i x_1 * b i y_1
    --> ⊢ ∃ ι x_1 a b, (∀ (i : ι), a i ∈ PolyL L) ∧ … ∧ ∀ (x_2 y_1 : F), (x * y) (x_2 - y_1) = ∑ i, a i x_2 * b i y_1
    obtain ⟨ι, _, a1, a2, a3, a4, a5⟩ := a
    --> ι : Type;  w✝ : Fintype ι;  a1 a2 : ι → F → ℝ;  a3 : ∀ (i : ι), a1 i ∈ PolyL L
    --> a4 : ∀ (i : ι), Continuous[PseudoMetricSpace.toUniformSpace.toTopologicalSpace, _] (a2 i)
    --> a5 : ∀ (x_1 y : F), x (x_1 - y) = ∑ i, a1 i x_1 * a2 i y
    obtain ⟨ι', _, b1, b2, b3, b4, b5⟩ := b
    --> ι' : Type;  w✝ : Fintype ι';  b1 b2 : ι' → F → ℝ;  b3 : ∀ (i : ι'), b1 i ∈ PolyL L
    --> b4 : ∀ (i : ι'), Continuous[PseudoMetricSpace.toUniformSpace.toTopologicalSpace, _] (b2 i)
    --> b5 : ∀ (x y_1 : F), y (x - y_1) = ∑ i, b1 i x * b2 i y_1
    refine ⟨ι × ι', inferInstance, fun i => a1 i.1 * b1 i.2, fun i => a2 i.1 * b2 i.2, fun i => mul_mem (a3 _) (b3 _), fun i => (a4 _).mul (b4 _), fun x y => ?_⟩
    --> hx✝ : x✝ ∈ Algebra.adjoin ℝ (Set.range fun k => ⇑(L k))
    --> hy✝ : y✝ ∈ Algebra.adjoin ℝ (Set.range fun k => ⇑(L k))
    --> a5 : ∀ (x y : F), x✝ (x - y) = ∑ i, a1 i x * a2 i y
    --> b5 : ∀ (x y : F), y✝ (x - y) = ∑ i, b1 i x * b2 i y;  x y : F
    --> ⊢ (x✝ * y✝) (x - y) = ∑ i, (fun i => a1 i.1 * b1 i.2) i x * (fun i => a2 i.1 * b2 i.2) i y
    simp only [Pi.mul_apply, a5, b5, sum_mul_sum, Fintype.sum_prod_type]
    --> ⊢ ∑ i, ∑ j, a1 i x * a2 i y * (b1 j x * b2 j y) = ∑ x_1, ∑ x_2, a1 x_1 x * b1 x_2 x * (a2 x_1 y * b2 x_2 y)
    congr! 2; /-> hx✝ : x✝² ∈ Algebra.adjoin ℝ (Set.range fun k => ⇑(L k));  a5 : ∀ (x y : F), x✝² (x - y) = ∑ i, a1 i x * a2 i y;  x✝¹ : ι;  a✝¹ : x✝¹ ∈ univ;  x✝ : ι';  a✝ : x✝ ∈ univ  ⊢ a1 x✝¹ x * a2 x✝¹ y * (b1 x✝ x * b2 x✝ y) = a1 x✝¹ x * b1 x✝ x * (a2 x✝¹ y * b2 x✝ y) -/ ring
lemma PolyL_dense (hL : ∀ x y, (∀ k, L k x = L k y) → x = y) {f : F → ℝ} (hf : Continuous f) (R : ℝ) {ε : ℝ} (he : 0 < ε) : ∃ p ∈ PolyL L, ∀ x, ‖x‖ ≤ R → |p x - f x| ≤ ε := by
  have : ((PolyL L).comap (ContinuousMap.coeFnAlgHom ℝ)).SeparatesPoints := by
    intro x y h
    --> x y : F;  h : x ≠ y
    --> ⊢ ∃ f ∈ (fun f => ⇑f) '' ↑(Subalgebra.comap (ContinuousMap.coeFnAlgHom ℝ) (PolyL L)), f x ≠ f y
    obtain ⟨k, hk⟩ := not_forall.1 (mt (hL x y) h)
    --> k : κ;  hk : ¬(L k) x = (L k) y
    exact ⟨L k, ⟨⟨L k, (L k).continuous⟩, Algebra.subset_adjoin ⟨k, rfl⟩, rfl⟩, hk⟩
  obtain ⟨g, h1, h2⟩ := ContinuousMap.exists_mem_subalgebra_near_continuous_of_isCompact_of_separatesPoints this ⟨f, hf⟩ (isCompact_closedBall 0 R) he
  --> g : C(F, ℝ);  h1 : g ∈ Subalgebra.comap (ContinuousMap.coeFnAlgHom ℝ) (PolyL L)
  --> h2 : ∀ x ∈ Metric.closedBall 0 R, ‖g x - { toFun := f, continuous_toFun := hf } x‖ < ε
  exact ⟨g, h1, fun x hx => (h2 x (by simpa)).le⟩
lemma conv_near [MeasurableSpace F] [BorelSpace F] (μ : Measure F) [μ.IsAddHaarMeasure] {E : Type} [NormedAddCommGroup E] [NormedSpace ℝ E] [CompleteSpace E] {g : F → E} (hg : Continuous g) (hc : HasCompactSupport g) (h3 : ∀ x, g x ≠ 0 → ‖x‖ ≤ 3) {ε : ℝ} (he : 0 < ε) :
    ∃ δ > 0, ∀ b : ContDiffBump (0:F), b.rOut ≤ δ → ∀ q : F → ℝ, Continuous q → (∀ x, ‖x‖ ≤ 4 → |q x - b.normed μ x| ≤ δ) → ∀ x, ‖x‖ ≤ 1 → ‖(q ⋆[ContinuousLinearMap.lsmul ℝ ℝ, μ] g) x - g x‖ ≤ ε := by
  obtain ⟨d, d0, hd⟩ := Metric.uniformContinuous_iff.1 (hc.uniformContinuous_of_continuous hg) (ε/2) (by positivity)
  --> d : ℝ;  d0 : d > 0;  hd : ∀ ⦃a b : F⦄, dist a b < d → dist (g a) (g b) < ε / 2
  obtain ⟨e, e0, e1⟩ := exists_pos_mul_lt (half_pos he) (∫ x, ‖g x‖ ∂μ)
  --> e : ℝ;  e0 : 0 < e;  e1 : (∫ (x : F), ‖g x‖ ∂μ) * e < ε / 2
  refine ⟨min d e, by positivity, fun b hb q hq h x hx => ?_⟩
  --> b : ContDiffBump 0;  hb : b.rOut ≤ min d e;  q : F → ℝ
  --> hq : Continuous[PseudoMetricSpace.toUniformSpace.toTopologicalSpace, _] q
  --> h : ∀ (x : F), ‖x‖ ≤ 4 → |q x - b.normed μ x| ≤ min d e;  x : F;  hx : ‖x‖ ≤ 1
  have A := b.dist_normed_convolution_le (μ := μ) (x₀ := x) (ε := ε/2) hg.aestronglyMeasurable (fun y hy => (hd (lt_of_lt_of_le hy (hb.trans (min_le_left _ _)))).le)
  --> A : dist ((b.normed μ ⋆[ContinuousLinearMap.lsmul ℝ ℝ, μ] g) x) (g x) ≤ ε / 2
  have I : ∀ q : F → ℝ, Continuous q → Integrable (fun t => q (x - t) • g t) μ := fun q hq => Continuous.integrable_of_hasCompactSupport (by fun_prop) (hc.smul_left (f := fun t => q (x - t)))
  have B : dist ((q ⋆[ContinuousLinearMap.lsmul ℝ ℝ, μ] g) x) ((b.normed μ ⋆[ContinuousLinearMap.lsmul ℝ ℝ, μ] g) x) ≤ (∫ x, ‖g x‖ ∂μ) * e := by
    rw [dist_eq_norm, convolution_lsmul_swap, convolution_lsmul_swap, ← integral_sub (I _ hq) (I _ b.continuous_normed), ← integral_mul_const]
    --> ⊢ ‖∫ (a : F), q (x - a) • g a - b.normed μ (x - a) • g a ∂μ‖ ≤ ∫ (a : F), ‖g a‖ * e ∂μ
    refine norm_integral_le_of_norm_le ((hg.integrable_of_hasCompactSupport hc).norm.mul_const _) (ae_of_all _ fun t => ?_)
    --> t : F  ⊢ ‖q (x - t) • g t - b.normed μ (x - t) • g t‖ ≤ ‖g t‖ * e
    by_cases z : g t = 0
    --> z : g t = 0
    · simp [z]
    --> z : ¬g t = 0
    rw [← sub_smul, norm_smul, mul_comm]
    --> ⊢ ‖g t‖ * ‖q (x - t) - b.normed μ (x - t)‖ ≤ ‖g t‖ * e
    gcongr
    --> ⊢ ‖q (x - t) - b.normed μ (x - t)‖ ≤ e
    exact (h _ (by linarith [norm_sub_le x t, h3 t z])).trans (min_le_right _ _)
  rw [← dist_eq_norm]
  --> ⊢ dist ((q ⋆[ContinuousLinearMap.lsmul ℝ ℝ, μ] g) x) (g x) ≤ ε
  exact (dist_triangle _ _ _).trans ((add_le_add B A).trans (by linarith))
lemma weier (hL : ∀ x y, (∀ k, L k x = L k y) → x = y) {G : F → ℝ} (hG : ContDiff ℝ 1 G) {ε : ℝ} (he : 0 < ε) : ∃ p ∈ PolyL L, ∀ x, ‖x‖ ≤ 1 → |p x - G x| ≤ ε ∧ ‖fderiv ℝ p x - fderiv ℝ G x‖ ≤ ε := by
  borelize F
  --> this✝¹ : MeasurableSpace F;  this✝ : BorelSpace F
  let μ : Measure F := Measure.addHaar
  let b : ContDiffBump (0:F) := ⟨2, 3, by norm_num, by norm_num⟩
  let g := fun x => b x * G x
  have g1 : ContDiff ℝ 1 g := b.contDiff.mul hG
  have g2 : HasCompactSupport g := b.hasCompactSupport.mul_right
  have g3 : ∀ x ∈ tsupport g, ‖x‖ ≤ 3 := fun x hx => by
    --> x : F;  hx : x ∈ tsupport g  ⊢ ‖x‖ ≤ 3
    have := tsupport_mul_subset_left hx
    --> this : x ∈ tsupport ↑b
    rwa [b.tsupport_eq, mem_closedBall_zero_iff] at this
  obtain ⟨d, d0, hd⟩ := conv_near μ g1.continuous g2 (fun x h => g3 x (subset_tsupport _ h)) he
  --> d : ℝ;  d0 : d > 0
  --> hd : ∀ (b : ContDiffBump 0), b.rOut ≤ d → ∀ (q : F → ℝ), Continuous[PseudoMetricSpace.toUniformSpace.toTopologicalSpace, _] q → (∀ (x : F), ‖x‖ ≤ 4 → |q x - b.normed μ x| ≤ d) → ∀ (x : F), ‖x‖ ≤ 1 → ‖(q ⋆[ContinuousLinearMap.lsmul ℝ ℝ, μ] g) x - g x‖ ≤ ε
  obtain ⟨e, e0, hE⟩ := conv_near μ (g1.continuous_fderiv one_ne_zero) (g2.fderiv ℝ) (fun x h => g3 x (support_fderiv_subset ℝ h)) he
  --> e : ℝ;  e0 : e > 0
  --> hE : ∀ (b : ContDiffBump 0), b.rOut ≤ e → ∀ (q : F → ℝ), Continuous[PseudoMetricSpace.toUniformSpace.toTopologicalSpace, _] q → (∀ (x : F), ‖x‖ ≤ 4 → |q x - b.normed μ x| ≤ e) → ∀ (x : F), ‖x‖ ≤ 1 → ‖(q ⋆[ContinuousLinearMap.lsmul ℝ ℝ, μ] fderiv ℝ g) x - fderiv ℝ g x‖ ≤ ε
  have m0 := lt_min d0 e0
  --> m0 : 0 < min d e
  let c : ContDiffBump (0:F) := ⟨min d e / 2, min d e, half_pos m0, half_lt_self m0⟩
  obtain ⟨q, q1, q2⟩ := PolyL_dense L hL (c.continuous_normed (μ := μ)) 4 m0
  --> q : F → ℝ;  q1 : q ∈ PolyL L;  q2 : ∀ (x : F), ‖x‖ ≤ 4 → |q x - c.normed μ x| ≤ min d e
  have qc := (PolyL_smooth L q1).continuous
  --> qc : Continuous[PseudoMetricSpace.toUniformSpace.toTopologicalSpace, _] q
  refine ⟨q ⋆[ContinuousLinearMap.lsmul ℝ ℝ, μ] g, ?_, fun x hx => ?_⟩
  --> ⊢ q ⋆[ContinuousLinearMap.lsmul ℝ ℝ, μ] g ∈ PolyL L
  · obtain ⟨ι, _, a1, a2, a3, a4, a5⟩ := PolyL_split L q1
    --> ι : Type;  w✝ : Fintype ι;  a1 a2 : ι → F → ℝ;  a3 : ∀ (i : ι), a1 i ∈ PolyL L
    --> a4 : ∀ (i : ι), Continuous[PseudoMetricSpace.toUniformSpace.toTopologicalSpace, _] (a2 i)
    --> a5 : ∀ (x y : F), q (x - y) = ∑ i, a1 i x * a2 i y
    have : q ⋆[ContinuousLinearMap.lsmul ℝ ℝ, μ] g = ∑ i, (∫ t, a2 i t * g t ∂μ) • a1 i := by
      ext x
      --> x : F  ⊢ (q ⋆[ContinuousLinearMap.lsmul ℝ ℝ, μ] g) x = (∑ i, (∫ (t : F), a2 i t * g t ∂μ) • a1 i) x
      simp only [convolution_lsmul_swap, a5, smul_eq_mul, sum_mul, mul_assoc, Finset.sum_apply, Pi.smul_apply]
      --> ⊢ ∫ (t : F), ∑ x_1, a1 x_1 x * (a2 x_1 t * g t) ∂μ = ∑ x_1, (∫ (t : F), a2 x_1 t * g t ∂μ) * a1 x_1 x
      rw [integral_finset_sum]
      --> ⊢ ∑ i, ∫ (a : F), a1 i x * (a2 i a * g a) ∂μ = ∑ x_1, (∫ (t : F), a2 x_1 t * g t ∂μ) * a1 x_1 x
      · exact sum_congr rfl fun i _ => by rw [integral_const_mul, mul_comm]
      --> ⊢ ∀ i ∈ univ, Integrable (fun t => a1 i x * (a2 i t * g t)) μ
      · exact fun i _ => (((a4 i).mul g1.continuous).integrable_of_hasCompactSupport g2.mul_left).const_mul _
    rw [this]; /-> ⊢ ∑ i, (∫ (t : F), a2 i t * g t ∂μ) • a1 i ∈ PolyL L -/ exact sum_mem fun i _ => Subalgebra.smul_mem _ (a3 i) _
  --> x : F;  hx : ‖x‖ ≤ 1
  --> ⊢ |(q ⋆[ContinuousLinearMap.lsmul ℝ ℝ, μ] g) x - G x| ≤ ε ∧ ‖fderiv ℝ (q ⋆[ContinuousLinearMap.lsmul ℝ ℝ, μ] g) x - fderiv ℝ G x‖ ≤ ε
  have E : g =ᶠ[𝓝 x] G := (b.eventuallyEq_one_of_mem_ball (x := x) (by simp [b]; linarith)).mono fun y hy => by simp [g, hy]
  rw [← E.eq_of_nhds, ← E.fderiv_eq, (g2.hasFDerivAt_convolution_right _ qc.locallyIntegrable g1 x).fderiv]
  --> ⊢ |… - g x| ≤ ε ∧ ‖(q ⋆[ContinuousLinearMap.precompR F (ContinuousLinearMap.lsmul ℝ ℝ), μ] fderiv ℝ g) x - fderiv ℝ g x‖ ≤ ε
  refine ⟨hd c (min_le_left _ _) q qc (fun x h => (q2 x h).trans (min_le_left _ _)) x hx, ?_⟩
  --> ⊢ ‖(q ⋆[ContinuousLinearMap.precompR F (ContinuousLinearMap.lsmul ℝ ℝ), μ] fderiv ℝ g) x - fderiv ℝ g x‖ ≤ ε
  exact hE c (min_le_right _ _) q qc (fun x h => (q2 x h).trans (min_le_right _ _)) x hx
end Wei

section Ctl
variable {E : Type} [NormedAddCommGroup E] [NormedSpace ℝ E]
def Ctl (U : E → Prop) (D w : E → ℝ) (C : ℝ) (f : E → ℝ) : Prop := ∀ x, U x → ContDiffAt ℝ (⊤:ℕ∞) f x ∧ |f x| ≤ C * w x ∧ ‖fderiv ℝ f x‖ ≤ C * w x * D x
variable {U : E → Prop} {D w v f g : E → ℝ} {C K : ℝ}
lemma Ctl.df (h : Ctl U D w C f) {x} (hx : U x) : DifferentiableAt ℝ f x := (h x hx).1.differentiableAt (by simp)
lemma Ctl.add (a : Ctl U D w C f) (b : Ctl U D w K g) : Ctl U D w (C + K) (f + g) := fun x hx => by
  --> ⊢ ContDiffAt ℝ (↑⊤) (f + g) x ∧ |(f + g) x| ≤ (C + K) * w x ∧ ‖fderiv ℝ (f + g) x‖ ≤ (C + K) * w x * D x
  obtain ⟨a1, a2, a3⟩ := a x hx; obtain ⟨b1, b2, b3⟩ := b x hx
  --> a1 : ContDiffAt ℝ (↑⊤) f x;  a2 : |f x| ≤ C * w x;  a3 : ‖fderiv ℝ f x‖ ≤ C * w x * D x
  --> b1 : ContDiffAt ℝ (↑⊤) g x;  b2 : |g x| ≤ K * w x;  b3 : ‖fderiv ℝ g x‖ ≤ K * w x * D x
  refine ⟨a1.add b1, (abs_add_le _ _).trans (by linarith), ?_⟩
  --> ⊢ ‖fderiv ℝ (f + g) x‖ ≤ (C + K) * w x * D x
  rw [fderiv_add (a.df hx) (b.df hx)]; /-> ⊢ ‖fderiv ℝ f x + fderiv ℝ g x‖ ≤ (C + K) * w x * D x -/ exact (norm_add_le _ _).trans (by linarith)
lemma Ctl.mul (a : Ctl U D w C f) (b : Ctl U D v K g) : Ctl U D (w * v) (2 * C * K) (f * g) := fun x hx => by
  --> ⊢ ContDiffAt ℝ (↑⊤) (f * g) x ∧ |(f * g) x| ≤ 2 * C * K * (w * v) x ∧ ‖fderiv ℝ (f * g) x‖ ≤ 2 * C * K * (w * v) x * D x
  obtain ⟨a1, a2, a3⟩ := a x hx; obtain ⟨b1, b2, b3⟩ := b x hx
  --> a1 : ContDiffAt ℝ (↑⊤) f x;  a2 : |f x| ≤ C * w x;  a3 : ‖fderiv ℝ f x‖ ≤ C * w x * D x
  --> b1 : ContDiffAt ℝ (↑⊤) g x;  b2 : |g x| ≤ K * v x;  b3 : ‖fderiv ℝ g x‖ ≤ K * v x * D x
  have a0 := (abs_nonneg _).trans a2; have b0 := (abs_nonneg _).trans b2
  --> a0 : 0 ≤ C * w x;  b0 : 0 ≤ K * v x
  refine ⟨a1.mul b1, ?_, ?_⟩
  --> ⊢ |(f * g) x| ≤ 2 * C * K * (w * v) x
  · simp only [Pi.mul_apply, abs_mul]; /-> ⊢ |f x| * |g x| ≤ 2 * C * K * (w x * v x) -/ nlinarith [mul_le_mul a2 b2 (abs_nonneg _) a0, mul_nonneg a0 b0]
  --> ⊢ ‖fderiv ℝ (f * g) x‖ ≤ 2 * C * K * (w * v) x * D x
  rw [fderiv_mul (a.df hx) (b.df hx)]; refine (norm_add_le _ _).trans ?_
  --> ⊢ ‖f x • fderiv ℝ g x‖ + ‖g x • fderiv ℝ f x‖ ≤ 2 * C * K * (w * v) x * D x
  simp only [norm_smul, Pi.mul_apply, Real.norm_eq_abs]
  --> ⊢ |f x| * ‖fderiv ℝ g x‖ + |g x| * ‖fderiv ℝ f x‖ ≤ 2 * C * K * (w x * v x) * D x
  nlinarith [mul_le_mul a2 b3 (norm_nonneg _) a0, mul_le_mul b2 a3 (norm_nonneg _) b0]
lemma Ctl.smul (a : Ctl U D w C f) (c : ℝ) : Ctl U D w (|c| * C) (c • f) := fun x hx => by
  --> ⊢ ContDiffAt ℝ (↑⊤) (c • f) x ∧ |(c • f) x| ≤ |c| * C * w x ∧ ‖fderiv ℝ (c • f) x‖ ≤ |c| * C * w x * D x
  obtain ⟨a1, a2, a3⟩ := a x hx
  --> a1 : ContDiffAt ℝ (↑⊤) f x;  a2 : |f x| ≤ C * w x;  a3 : ‖fderiv ℝ f x‖ ≤ C * w x * D x
  rw [fderiv_const_smul (a.df hx)]
  --> ⊢ ContDiffAt ℝ (↑⊤) (c • f) x ∧ |(c • f) x| ≤ |c| * C * w x ∧ ‖c • fderiv ℝ f x‖ ≤ |c| * C * w x * D x
  simp only [norm_smul, Pi.smul_apply, smul_eq_mul, abs_mul, mul_assoc, Real.norm_eq_abs] at *
  --> a3 : ‖fderiv ℝ f x‖ ≤ C * (w x * D x)
  --> ⊢ ContDiffAt ℝ (↑⊤) (c • f) x ∧ |c| * |f x| ≤ |c| * (C * w x) ∧ |c| * ‖fderiv ℝ f x‖ ≤ |c| * (C * (w x * D x))
  exact ⟨a1.const_smul c, by gcongr, by gcongr⟩
lemma Ctl.const (hD : ∀ x, 0 ≤ D x) (c : ℝ) : Ctl U D 1 |c| (fun _ => c) := fun x _ => ⟨contDiffAt_const, by simp, by simpa using mul_nonneg (abs_nonneg c) (hD x)⟩
lemma Ctl.sum {ι} (s : Finset ι) {f : ι → E → ℝ} {C : ι → ℝ} (h : ∀ i, Ctl U D w (C i) (f i)) : Ctl U D w (∑ i ∈ s, C i) (∑ i ∈ s, f i) := by
  induction s using Finset.cons_induction with
  --> ⊢ Ctl U D w (∑ i ∈ ∅, C i) (∑ i ∈ ∅, f i)
  | empty => exact fun x _ => ⟨contDiffAt_const (c := (0:ℝ)), by simp⟩
  --> a : ι;  h✝ : a ∉ s;  ih : Ctl U D w (∑ i ∈ s, C i) (∑ i ∈ s, f i)
  --> ⊢ Ctl U D w (∑ i ∈ cons a s h✝, C i) (∑ i ∈ cons a s h✝, f i)
  | cons a s _ ih => simpa only [sum_cons] using (h a).add ih
lemma Ctl.prod (hD : ∀ x, 0 ≤ D x) {ι} (s : Finset ι) {f w : ι → E → ℝ} {C : ι → ℝ} (h : ∀ i, Ctl U D (w i) (C i) (f i)) : Ctl U D (∏ i ∈ s, w i) (∏ i ∈ s, 2 * C i) (∏ i ∈ s, f i) := by
  induction s using Finset.cons_induction with
  --> ⊢ Ctl U D (∏ i ∈ ∅, w i) (∏ i ∈ ∅, 2 * C i) (∏ i ∈ ∅, f i)
  | empty => have := Ctl.const (U := U) hD 1; /-> this : Ctl U D 1 |1| fun x => 1 -/ rwa [abs_one] at this
  --> a : ι;  h✝ : a ∉ s;  ih : Ctl U D (∏ i ∈ s, w i) (∏ i ∈ s, 2 * C i) (∏ i ∈ s, f i)
  --> ⊢ Ctl U D (∏ i ∈ cons a s h✝, w i) (∏ i ∈ cons a s h✝, 2 * C i) (∏ i ∈ cons a s h✝, f i)
  | cons a s _ ih => simpa only [prod_cons] using (h a).mul ih
lemma Ctl.comp {F : Type} [NormedAddCommGroup F] [NormedSpace ℝ F] (a : Ctl U D w C f) (L : F →L[ℝ] E) (hL : ∀ x, ‖L x‖ ≤ ‖x‖) {U' : F → Prop} {D' : F → ℝ} (h : ∀ x, U' x → U (L x) ∧ D (L x) ≤ D' x) : Ctl U' D' (w ∘ L) C (f ∘ L) := fun x hx => by
  --> ⊢ ContDiffAt ℝ (↑⊤) (f ∘ ⇑L) x ∧ |(f ∘ ⇑L) x| ≤ C * (w ∘ ⇑L) x ∧ ‖fderiv ℝ (f ∘ ⇑L) x‖ ≤ C * (w ∘ ⇑L) x * D' x
  obtain ⟨a1, a2, a3⟩ := a _ (h x hx).1
  --> a1 : ContDiffAt ℝ (↑⊤) f (L x);  a2 : |f (L x)| ≤ C * w (L x)
  --> a3 : ‖fderiv ℝ f (L x)‖ ≤ C * w (L x) * D (L x)
  refine ⟨a1.comp x L.contDiff.contDiffAt, a2, ?_⟩
  --> ⊢ ‖fderiv ℝ (f ∘ ⇑L) x‖ ≤ C * (w ∘ ⇑L) x * D' x
  rw [fderiv_comp x (a.df (h x hx).1) L.differentiableAt, L.fderiv]
  --> ⊢ ‖fderiv ℝ f (L x) ∘SL L‖ ≤ C * (w ∘ ⇑L) x * D' x
  refine (ContinuousLinearMap.opNorm_comp_le _ _).trans ((mul_le_of_le_one_right (norm_nonneg _) (L.opNorm_le_bound zero_le_one (by simpa))).trans (a3.trans ?_))
  --> ⊢ C * w (L x) * D (L x) ≤ C * (w ∘ ⇑L) x * D' x
  exact mul_le_mul_of_nonneg_left (h x hx).2 ((abs_nonneg _).trans a2)
lemma Ctl.congr (a : Ctl U D w C f) (hU : IsOpen {x | U x}) (h : ∀ x, U x → g x = f x) : Ctl U D w C g := fun x hx => by
  --> ⊢ ContDiffAt ℝ (↑⊤) g x ∧ |g x| ≤ C * w x ∧ ‖fderiv ℝ g x‖ ≤ C * w x * D x
  have e : g =ᶠ[𝓝 x] f := eventually_of_mem (hU.mem_nhds hx) h
  rw [e.fderiv_eq, h x hx]; /-> ⊢ ContDiffAt ℝ (↑⊤) g x ∧ |f x| ≤ C * w x ∧ ‖fderiv ℝ f x‖ ≤ C * w x * D x -/ exact ⟨(a x hx).1.congr_of_eventuallyEq e, (a x hx).2⟩
end Ctl
end

end
section
open MeasureTheory Filter Topology Finset
noncomputable section
open Classical in
def sf (x : Space) : ℝ := if x = 0 then 0 else (1 + ‖x‖)⁻¹
def xh (x : Space) (k : Fin 3) : ℝ := x k / ‖x‖
def Alg : Subalgebra ℝ (Space → ℝ) := Algebra.adjoin ℝ (insert sf (Set.range fun k x => xh x k))
def Orb : Submodule ℝ (Space → ℝ) := Alg.toSubmodule.map (LinearMap.mulLeft ℝ (sf * sf))
def pd (k : Fin 3) (f : Space → ℝ) (x : Space) : ℝ := fderiv ℝ f x (EuclideanSpace.single k 1)
def Loc (w f g : Space → ℝ) : ℝ := ∫ x, w x * (f x * g x)
def Kin (f g : Space → ℝ) : ℝ := (∑ k, ∫ x, pd k f x * pd k g x) / 2
def cou (y x : Space) : ℝ := ‖x - y‖⁻¹
lemma sf_eq {x : Space} (h : x ≠ 0) : sf x = (1 + ‖x‖)⁻¹ := if_neg h
lemma sf0 (x) : 0 ≤ sf x := by unfold sf; /-> ⊢ 0 ≤ if x = 0 then 0 else (1 + ‖x‖)⁻¹ -/ positivity
lemma sf_le (x) : sf x ≤ (1 + ‖x‖)⁻¹ := by unfold sf; split_ifs; positivity; /-> h✝ : ¬x = 0  ⊢ (1 + ‖x‖)⁻¹ ≤ (1 + ‖x‖)⁻¹ -/ rfl
lemma sf1 (x) : sf x ≤ 1 := (sf_le x).trans (inv_le_one_of_one_le₀ (by simp))
@[fun_prop] lemma sf_meas : Measurable sf := Measurable.ite (measurableSet_singleton 0) measurable_const (by fun_prop)
lemma sf_alg : sf ∈ Alg := Algebra.subset_adjoin (Or.inl rfl)
lemma xh_alg (k) : (fun x => xh x k) ∈ Alg := Algebra.subset_adjoin (Or.inr ⟨k, rfl⟩)
lemma ae_ne' (y : Space) : ∀ᵐ x : Space, x ≠ y := by simp [ae_iff]
abbrev Ct1 := Ctl (fun x : Space => x ≠ 0) (fun x => ‖x‖⁻¹)
lemma norm_der {x : Space} (h : x ≠ 0) : ∃ L : Space →L[ℝ] ℝ, HasFDerivAt (fun x : Space => ‖x‖) L x ∧ ‖L‖ = 1 := by
  have := (contDiffAt_norm ℝ (n := 1) h).differentiableAt one_ne_zero
  --> this : DifferentiableAt ℝ norm x
  exact ⟨_, this.hasFDerivAt, norm_fderiv_norm this⟩
lemma sf_ctl : Ct1 sf 1 sf := by
  refine Ctl.congr (f := fun x => (1 + ‖x‖)⁻¹) (fun x hx => ?_) isOpen_ne fun x => sf_eq
  --> x : Space;  hx : x ≠ 0
  --> ⊢ ContDiffAt ℝ (↑⊤) (fun x => (1 + ‖x‖)⁻¹) x ∧ |(fun x => (1 + ‖x‖)⁻¹) x| ≤ 1 * sf x ∧ ‖fderiv ℝ (fun x => (1 + ‖x‖)⁻¹) x‖ ≤ 1 * sf x * ‖x‖⁻¹
  obtain ⟨L, h1, h2⟩ := norm_der hx
  --> L : Space →L[ℝ] ℝ;  h1 : HasFDerivAt (fun x => ‖x‖) L x;  h2 : ‖L‖ = 1
  have p : 0 < 1 + ‖x‖ := by positivity
  have q := norm_pos_iff.2 hx
  --> q : 0 < ‖x‖
  have d : HasFDerivAt (fun x : Space => (1 + ‖x‖)⁻¹) _ x := (hasDerivAt_inv p.ne').comp_hasFDerivAt x (h1.const_add 1)
  --> d : HasFDerivAt (fun x => (1 + ‖x‖)⁻¹) (-((1 + ‖x‖) ^ 2)⁻¹ • L) x
  refine ⟨(contDiffAt_const.add (contDiffAt_norm ℝ hx)).inv p.ne', by simp [sf_eq hx, abs_of_pos p], ?_⟩
  --> ⊢ ‖fderiv ℝ (fun x => (1 + ‖x‖)⁻¹) x‖ ≤ 1 * sf x * ‖x‖⁻¹
  rw [d.fderiv, norm_smul, h2, sf_eq hx, norm_neg, Real.norm_of_nonneg (by positivity)]
  --> ⊢ ((1 + ‖x‖) ^ 2)⁻¹ * 1 ≤ 1 * (1 + ‖x‖)⁻¹ * ‖x‖⁻¹
  field_simp; /-> ⊢ ‖x‖ ≤ 1 + ‖x‖ -/ linarith
lemma Alg_ctl {g} (h : g ∈ Alg) : ∃ C, Ct1 1 C g := by
  induction h using Algebra.adjoin_induction with
  | mem x h =>
    --> x : Space → ℝ;  h : x ∈ insert sf (Set.range fun k x => xh x k)  ⊢ ∃ C, Ct1 1 C x
    obtain rfl | ⟨k, rfl⟩ := h
    --> ⊢ ∃ C, Ct1 1 C sf
    · refine ⟨1, fun x hx => ?_⟩
      --> x : Space;  hx : (fun x => x ≠ 0) x
      --> ⊢ ContDiffAt ℝ (↑⊤) sf x ∧ |sf x| ≤ 1 * 1 x ∧ ‖fderiv ℝ sf x‖ ≤ 1 * 1 x * (fun x => ‖x‖⁻¹) x
      obtain ⟨a, b, c⟩ := sf_ctl x hx
      --> a : ContDiffAt ℝ (↑⊤) sf x;  b : |sf x| ≤ 1 * sf x
      --> c : ‖fderiv ℝ sf x‖ ≤ 1 * sf x * (fun x => ‖x‖⁻¹) x
      exact ⟨a, b.trans (by simpa using sf1 x), c.trans (by gcongr; /-> ⊢ sf x ≤ 1 x -/ exact sf1 x)⟩
    --> k : Fin 3  ⊢ ∃ C, Ct1 1 C ((fun k x => xh x k) k)
    refine ⟨2, fun x hx => ?_⟩
    --> x : Space;  hx : (fun x => x ≠ 0) x
    --> ⊢ ContDiffAt ℝ (↑⊤) ((fun k x => xh x k) k) x ∧ |(fun k x => xh x k) k x| ≤ 2 * 1 x ∧ ‖fderiv ℝ ((fun k x => xh x k) k) x‖ ≤ 2 * 1 x * (fun x => ‖x‖⁻¹) x
    obtain ⟨L, h1, h2⟩ := norm_der hx
    --> L : Space →L[ℝ] ℝ;  h1 : HasFDerivAt (fun x => ‖x‖) L x;  h2 : ‖L‖ = 1
    have q := norm_pos_iff.2 hx
    --> q : 0 < ‖x‖
    let P : Space →L[ℝ] ℝ := EuclideanSpace.proj k
    have P1 : ‖P‖ ≤ 1 := P.opNorm_le_bound zero_le_one fun x => by rw [one_mul]; /-> hx : (fun x => x ≠ 0) x✝;  h1 : HasFDerivAt (fun x => ‖x‖) L x✝;  q : 0 < ‖x✝‖  ⊢ ‖P x‖ ≤ ‖x‖ -/ exact PiLp.norm_apply_le x k
    have b : |x k| ≤ ‖x‖ := PiLp.norm_apply_le x k
    have d : HasFDerivAt (fun x : Space => xh x k) (x k • (-(‖x‖^2)⁻¹) • L + ‖x‖⁻¹ • P) x := P.hasFDerivAt.mul ((hasDerivAt_inv q.ne').comp_hasFDerivAt x h1)
    refine ⟨P.contDiff.contDiffAt.div (contDiffAt_norm ℝ hx) q.ne', ?_, ?_⟩
    --> ⊢ |(fun k x => xh x k) k x| ≤ 2 * 1 x
    · simp [xh, abs_div, div_le_iff₀ q]; /-> ⊢ |x.ofLp k| ≤ 2 * ‖x‖ -/ linarith
    --> ⊢ ‖fderiv ℝ ((fun k x => xh x k) k) x‖ ≤ 2 * 1 x * (fun x => ‖x‖⁻¹) x
    rw [d.fderiv]; refine (norm_add_le _ _).trans ?_
    --> ⊢ ‖x.ofLp k • -(‖x‖ ^ 2)⁻¹ • L‖ + ‖‖x‖⁻¹ • P‖ ≤ 2 * 1 x * (fun x => ‖x‖⁻¹) x
    simp [norm_smul, h2]
    --> ⊢ |x.ofLp k| * (‖x‖ ^ 2)⁻¹ + ‖x‖⁻¹ * ‖P‖ ≤ 2 * ‖x‖⁻¹
    calc _ ≤ ‖x‖ * (‖x‖^2)⁻¹ + ‖x‖⁻¹ * 1 := by gcongr
      _ = _ := by field_simp; /-> ⊢ 1 + 1 = 2 -/ ring
  --> r : ℝ  ⊢ ∃ C, Ct1 1 C ((algebraMap ℝ (Space → ℝ)) r)
  | algebraMap r => exact ⟨_, Ctl.const (fun x => by positivity) r⟩
  --> x y : Space → ℝ;  hx✝ : x ∈ Algebra.adjoin ℝ (insert sf (Set.range fun k x => xh x k))
  --> hy✝ : y ∈ Algebra.adjoin ℝ (insert sf (Set.range fun k x => xh x k));  a : ∃ C, Ct1 1 C x
  --> b : ∃ C, Ct1 1 C y  ⊢ ∃ C, Ct1 1 C (x + y)
  | add x y _ _ a b => exact ⟨_, a.choose_spec.add b.choose_spec⟩
  --> x y : Space → ℝ;  hx✝ : x ∈ Algebra.adjoin ℝ (insert sf (Set.range fun k x => xh x k))
  --> hy✝ : y ∈ Algebra.adjoin ℝ (insert sf (Set.range fun k x => xh x k));  a : ∃ C, Ct1 1 C x
  --> b : ∃ C, Ct1 1 C y  ⊢ ∃ C, Ct1 1 C (x * y)
  | mul x y _ _ a b => have := a.choose_spec.mul b.choose_spec; rw [mul_one] at this; /-> this : Ctl (fun x => x ≠ 0) (fun x => ‖x‖⁻¹) 1 (2 * a.choose * b.choose) (x * y) -/ exact ⟨_, this⟩
section
variable {f g w v : Space → ℝ}
lemma Orb_ctl (h : f ∈ Orb) : ∃ C, Ct1 (sf * sf) C f := by
  obtain ⟨g, hg, rfl⟩ := h
  --> g : Space → ℝ;  hg : g ∈ ↑(Subalgebra.toSubmodule Alg)
  --> ⊢ ∃ C, Ct1 (sf * sf) C ((LinearMap.mulLeft ℝ (sf * sf)) g)
  have := (sf_ctl.mul sf_ctl).mul (Alg_ctl hg).choose_spec
  --> this : Ctl (fun x => x ≠ 0) (fun x => ‖x‖⁻¹) (sf * sf * 1) (2 * (2 * 1 * 1) * ⋯.choose) (sf * sf * g)
  rw [mul_one] at this; /-> this : Ctl (fun x => x ≠ 0) (fun x => ‖x‖⁻¹) (sf * sf) (2 * (2 * 1 * 1) * ⋯.choose) (sf * sf * g) -/ exact ⟨_, this⟩
lemma Orb_zero (h : f ∈ Orb) : f 0 = 0 := by obtain ⟨g, hg, rfl⟩ := h; /-> g : Space → ℝ;  hg : g ∈ ↑(Subalgebra.toSubmodule Alg)  ⊢ (LinearMap.mulLeft ℝ (sf * sf)) g 0 = 0 -/ simp [sf]
lemma Orb_mul (hg : g ∈ Alg) (h : f ∈ Orb) : g * f ∈ Orb := by
  obtain ⟨f, hf, rfl⟩ := h; /-> hf : f ∈ ↑(Subalgebra.toSubmodule Alg)  ⊢ g * (LinearMap.mulLeft ℝ (sf * sf)) f ∈ Orb -/ exact ⟨g * f, Alg.mul_mem hg hf, by simp only [LinearMap.mulLeft_apply]; /-> ⊢ sf * sf * (g * f) = g * (sf * sf * f) -/ ring⟩
lemma Orb_df (h : f ∈ Orb) {x} (hx : x ≠ 0) : DifferentiableAt ℝ f x := (Orb_ctl h).choose_spec.df hx
lemma Orb_meas (h : f ∈ Orb) : Measurable f := measurable_of_continuousOn_compl_singleton 0 fun x hx => (Orb_df h hx).continuousAt.continuousWithinAt
lemma Orb_bd (h : f ∈ Orb) : ∃ C, ∀ x, |f x| ≤ C * sf x ^ 2 := by
  obtain ⟨C, hC⟩ := Orb_ctl h
  --> C : ℝ;  hC : Ct1 (sf * sf) C f
  refine ⟨C, fun x => ?_⟩
  --> x : Space
  by_cases hx : x = 0
  --> hx : x = 0
  · simp [hx, Orb_zero h, sf]
  --> hx : ¬x = 0
  · rw [sq]; /-> ⊢ |f x| ≤ C * (sf x * sf x) -/ exact (hC x hx).2.1
@[fun_prop] lemma pd_meas (k f) : Measurable (pd k f) := measurable_fderiv_apply_const ℝ f _
def Pot (w : Space → ℝ) : Prop := Measurable w ∧ Integrable fun x => w x * sf x ^ 4
lemma sf_int : Integrable fun x => sf x ^ 4 := by
  refine (integrable_one_add_norm (E := Space) (r := 4) (by simp; norm_num)).mono' (by fun_prop) (ae_of_all _ fun x => ?_)
  --> x : Space  ⊢ ‖sf x ^ 4‖ ≤ (1 + ‖x‖) ^ (-4)
  rw [Real.rpow_neg (by positivity), Real.norm_of_nonneg (by positivity), Real.rpow_ofNat, ← inv_pow]
  --> ⊢ sf x ^ 4 ≤ (1 + ‖x‖)⁻¹ ^ 4
  gcongr; /-> ⊢ 0 ≤ sf x -/ exacts [sf0 x, sf_le x]
def sing (x : Space) : ℝ := (Metric.ball 0 1).indicator (fun x : Space => ‖x‖⁻¹ ^ 2) x
lemma sing_int : Integrable sing := by
  refine IntegrableOn.integrable_indicator ?_ measurableSet_ball
  refine integrableOn_ball_of_norm_le_rpow (C := 1) (α := 2) (by simp) (by simp; norm_num) (ae_of_all _ fun x => ?_) (by fun_prop)
  rw [Real.rpow_neg (by positivity)]; simp
lemma cou0 (y x) : 0 ≤ cou y x := by unfold cou; positivity
lemma cou_le (y x) {n} (hn : n ≤ 2) : cou y x ^ n * sf x ^ 4 ≤ sf x ^ 4 + sing (x - y) := by
  have s0 : 0 ≤ sing (x - y) := Set.indicator_nonneg (fun _ _ => by positivity) _
  have s4 : 0 ≤ sf x ^ 4 := by positivity
  by_cases h : cou y x ≤ 1
  --> h : cou y x ≤ 1
  · nlinarith [pow_le_one₀ (n := n) (cou0 y x) h]
  --> h : ¬cou y x ≤ 1
  rw [not_le] at h
  --> h : 1 < cou y x
  have : sing (x - y) = cou y x ^ 2 := Set.indicator_of_mem (mem_ball_zero_iff.2 (one_lt_inv_iff₀.1 h).2) _
  nlinarith [pow_le_pow_right₀ h.le hn, pow_le_one₀ (n := 4) (sf0 x) (sf1 x)]
@[fun_prop] lemma cou_meas (y) : Measurable (cou y) := by unfold cou; fun_prop
lemma Pot.pow (y) {n} (hn : n ≤ 2) : Pot fun x => cou y x ^ n := ⟨by fun_prop, (sf_int.add (sing_int.comp_sub_right y)).mono' (by fun_prop) (ae_of_all _ fun x => by
  --> ⊢ ‖(fun x => cou y x ^ n) x * sf x ^ 4‖ ≤ ((fun x => sf x ^ 4) + fun t => sing (t - y)) x
  rw [Real.norm_of_nonneg (by have := cou0 y x; positivity)]; /-> ⊢ (fun x => cou y x ^ n) x * sf x ^ 4 ≤ ((fun x => sf x ^ 4) + fun t => sing (t - y)) x -/ exact cou_le y x hn)⟩
lemma Pot_cou (y) : Pot (cou y) := by simpa using Pot.pow y (n := 1) (by simp)
lemma Pot_one : Pot 1 := ⟨measurable_const, by simpa using sf_int⟩
lemma Pot.add (a : Pot w) (b : Pot v) : Pot fun x => w x + v x := ⟨a.1.add b.1, by simp only [add_mul]; /-> ⊢ Integrable (fun x => w x * sf x ^ 4 + v x * sf x ^ 4) volume -/ exact a.2.add b.2⟩
lemma Pot.bdd (a : Pot w) (hv : Measurable v) {C} (b : ∀ x, x ≠ 0 → |v x| ≤ C) : Pot fun x => v x * w x := ⟨hv.mul a.1, by simp only [mul_assoc]; /-> ⊢ Integrable (fun x => v x * (w x * sf x ^ 4)) volume -/ exact a.2.bdd_mul hv.aestronglyMeasurable ((ae_ne' 0).mono b)⟩
lemma Pot.cmul (a : Pot w) (c : ℝ) : Pot fun x => c * w x := a.bdd measurable_const fun _ _ => le_rfl
lemma Pot.int (a : Pot w) (hf : f ∈ Orb) (hg : g ∈ Orb) : Integrable fun x => w x * (f x * g x) := by
  obtain ⟨C, hC⟩ := Orb_bd hf; obtain ⟨K, hK⟩ := Orb_bd hg
  --> C : ℝ;  hC : ∀ (x : Space), |f x| ≤ C * sf x ^ 2;  K : ℝ;  hK : ∀ (x : Space), |g x| ≤ K * sf x ^ 2
  refine (a.2.abs.const_mul (C * K)).mono' (a.1.mul ((Orb_meas hf).mul (Orb_meas hg))).aestronglyMeasurable (ae_of_all _ fun x => ?_)
  --> x : Space  ⊢ ‖w x * (f x * g x)‖ ≤ C * K * |w x * sf x ^ 4|
  simp only [Real.norm_eq_abs, abs_mul, abs_pow, abs_of_nonneg (sf0 x)]
  --> ⊢ |w x| * (|f x| * |g x|) ≤ C * K * (|w x| * sf x ^ 4)
  exact (mul_le_mul_of_nonneg_left (mul_le_mul (hC x) (hK x) (abs_nonneg _) ((abs_nonneg _).trans (hC x))) (abs_nonneg _)).trans (le_of_eq (by ring))
lemma pd_L2 (hf : f ∈ Orb) (k) : MemLp (pd k f) 2 := by
  obtain ⟨C, hC⟩ := Orb_ctl hf
  --> C : ℝ;  hC : Ct1 (sf * sf) C f
  have : MemLp (fun x => cou 0 x * sf x ^ 2) 2 := (memLp_two_iff_integrable_sq (by fun_prop)).2 ((Pot.pow 0 le_rfl).2.congr (ae_of_all _ fun x => by ring))
  refine (this.const_mul C).mono' (by fun_prop) ((ae_ne' 0).mono fun x hx => ?_)
  --> x : Space;  hx : x ≠ 0  ⊢ ‖pd k f x‖ ≤ C * (cou 0 x * sf x ^ 2)
  refine (ContinuousLinearMap.le_of_opNorm_le _ (hC x hx).2.2 _).trans (le_of_eq ?_)
  --> ⊢ C * (sf * sf) x * (fun x => ‖x‖⁻¹) x * ‖EuclideanSpace.single k 1‖ = C * (cou 0 x * sf x ^ 2)
  simp [cou]; /-> ⊢ C * (sf x * sf x) * ‖x‖⁻¹ = C * (‖x‖⁻¹ * sf x ^ 2) -/ ring
lemma pd_int (hf : f ∈ Orb) (hg : g ∈ Orb) (k) : Integrable fun x => pd k f x * pd k g x := (pd_L2 hf k).integrable_mul (pd_L2 hg k)
lemma Orb_int (hf : f ∈ Orb) (hg : g ∈ Orb) : Integrable fun x => f x * g x := by simpa using Pot_one.int hf hg
lemma Orb_def (hf : f ∈ Orb) (h : ∫ x, f x * f x = 0) : f = 0 := by
  have a := (integral_eq_zero_iff_of_nonneg (fun x => mul_self_nonneg (f x)) (Orb_int hf hf)).1 h
  --> a : (fun x => f x * f x) =ᵐ[volume] 0
  have b : f =ᵐ[volume] 0 := a.mono fun x hx => by simpa using hx
  ext x
  --> x : Space  ⊢ f x = 0 x
  by_cases hx : x = 0
  --> hx : x = 0
  · simp [hx, Orb_zero hf]
  --> hx : ¬x = 0
  exact Measure.eqOn_open_of_ae_eq (U := {x | x ≠ 0}) (ae_restrict_of_ae b) isOpen_ne (fun x hx => (Orb_df hf hx).continuousAt.continuousWithinAt) continuousOn_const hx
lemma pair_int0 : Integrable (fun z : Space × Space => sf z.1 ^ 4 * (cou z.1 z.2 * sf z.2 ^ 4)) := by
  have a := (sf_int.mul_prod sf_int).add (sf_int.convolution_integrand (ContinuousLinearMap.mul ℝ ℝ) sing_int).swap
  --> a : Integrable ((fun z => sf z.1 ^ 4 * sf z.2 ^ 4) + (fun p => ((ContinuousLinearMap.mul ℝ ℝ) (sf p.2 ^ 4)) (sing (p.1 - p.2))) ∘ Prod.swap) (volume.prod volume)
  refine a.mono' (by unfold cou; fun_prop) (ae_of_all _ fun z => ?_)
  --> z : Space × Space
  --> ⊢ ‖…‖ ≤ ((fun z => sf z.1 ^ 4 * sf z.2 ^ 4) + (fun p => ((ContinuousLinearMap.mul ℝ ℝ) (sf p.2 ^ 4)) (sing (p.1 - p.2))) ∘ Prod.swap) z
  rw [Real.norm_of_nonneg (by have := cou0 z.1 z.2; /-> this : 0 ≤ cou z.1 z.2  ⊢ 0 ≤ sf z.1 ^ 4 * (cou z.1 z.2 * sf z.2 ^ 4) -/ positivity)]
  --> ⊢ sf z.1 ^ 4 * (cou z.1 z.2 * sf z.2 ^ 4) ≤ ((fun z => sf z.1 ^ 4 * sf z.2 ^ 4) + (fun p => ((ContinuousLinearMap.mul ℝ ℝ) (sf p.2 ^ 4)) (sing (p.1 - p.2))) ∘ Prod.swap) z
  simpa [mul_add] using mul_le_mul_of_nonneg_left (cou_le z.1 z.2 (n := 1) (by simp)) (by positivity : 0 ≤ sf z.1 ^ 4)
lemma pair_int {a b c d : Space → ℝ} (ha : a ∈ Orb) (hb : b ∈ Orb) (hc : c ∈ Orb) (hd : d ∈ Orb) : Integrable (fun z : Space × Space => a z.1 * c z.1 * (cou z.1 z.2 * (b z.2 * d z.2))) := by
  obtain ⟨A, hA⟩ := Orb_bd ha; obtain ⟨B, hB⟩ := Orb_bd hb; obtain ⟨C, hC⟩ := Orb_bd hc; obtain ⟨D, hD⟩ := Orb_bd hd
  --> A : ℝ;  hA : ∀ (x : Space), |a x| ≤ A * sf x ^ 2;  B : ℝ;  hB : ∀ (x : Space), |b x| ≤ B * sf x ^ 2
  --> C : ℝ;  hC : ∀ (x : Space), |c x| ≤ C * sf x ^ 2;  D : ℝ;  hD : ∀ (x : Space), |d x| ≤ D * sf x ^ 2
  have := Orb_meas ha; have := Orb_meas hb; have := Orb_meas hc; have := Orb_meas hd
  --> this✝² : Measurable a;  this✝¹ : Measurable b;  this✝ : Measurable c;  this : Measurable d
  have M : ∀ {x y X Y : ℝ}, |x| ≤ X → |y| ≤ Y → |x * y| ≤ X * Y := fun h k => by rw [abs_mul]; /-> h : |x✝| ≤ X✝;  k : |y✝| ≤ Y✝  ⊢ |x✝| * |y✝| ≤ X✝ * Y✝ -/ exact mul_le_mul h k (abs_nonneg _) ((abs_nonneg _).trans h)
  refine (pair_int0.const_mul (A * B * C * D)).mono' (by unfold cou; fun_prop) (ae_of_all _ fun z => ?_)
  --> z : Space × Space
  --> ⊢ ‖a z.1 * c z.1 * (cou z.1 z.2 * (b z.2 * d z.2))‖ ≤ A * B * C * D * (sf z.1 ^ 4 * (cou z.1 z.2 * sf z.2 ^ 4))
  exact (M (M (hA _) (hC _)) (M (abs_of_nonneg (cou0 _ _)).le (M (hB _) (hD _)))).trans (le_of_eq (by ring))
end
/-- two-body matrix element `⟨ab|w|cd⟩` -/
def Eri (w : Space → Space → ℝ) (a b c d : Space → ℝ) : ℝ := ∫ x, a x * c x * Loc (w x) b d
def Ham (nu : List (ℝ × Space)) (f g : Space → ℝ) : ℝ := Kin f g - ∑ j : Fin nu.length, nu[j.1].1 * Loc (cou nu[j.1].2) f g
end

end
section
open MeasureTheory Filter Topology Finset
noncomputable section
abbrev XN := Fin 10 → Space
lemma cns {x : XN} (t : ℝ) (i : Fin 10) : ContinuousAt (fun y : XN => ‖t • y i‖) x := by
  have : Continuous fun y : XN => y i := continuous_apply i
  exact (this.const_smul t).norm.continuousAt
def Reg (x : XN) : Prop := ∀ i, x i ≠ 0
def WW (x : XN) : ℝ := ∏ i, (sf (x i) * sf (x i))
def DD (x : XN) : ℝ := ∑ i, ‖x i‖⁻¹
lemma DD0 (x) : 0 ≤ DD x := by unfold DD; /-> ⊢ 0 ≤ ∑ i, ‖x i‖⁻¹ -/ positivity
lemma WW0 (x) : 0 ≤ WW x := prod_nonneg fun _ _ => mul_self_nonneg _
abbrev Nice := Ctl Reg DD WW
lemma Reg_open : IsOpen {x | Reg x} := by
  simp only [Reg, Set.setOf_forall]
  --> ⊢ IsOpen (⋂ i, {x | x i ≠ 0})
  exact isOpen_iInter_of_finite fun i => isOpen_ne.preimage (continuous_apply i)
lemma Reg_ae : ∀ᵐ x, Reg x := ae_all_iff.2 fun i => Measure.ae_eval_ne (fun _ : Fin 10 => (volume : Measure Space)) i 0
lemma Ctl.pr {w C f} (h : Ct1 w C f) (i) : Ctl Reg DD (fun x => w (x i)) C (fun x => f (x i)) :=
  h.comp (ContinuousLinearMap.proj i : XN →L[ℝ] Space) (fun x => norm_le_pi_norm x i) fun x hx =>
    ⟨hx i, single_le_sum (f := fun i => ‖x i‖⁻¹) (fun _ _ => by positivity) (mem_univ i)⟩
lemma Ctl.tp {w} {C : Fin 10 → ℝ} {f : Fin 10 → Space → ℝ} (h : ∀ i, Ct1 w (C i) (f i)) :
    Ctl Reg DD (fun x => ∏ i, w (x i)) (∏ i, 2 * C i) (fun x => ∏ i, f i (x i)) := by
  have := Ctl.prod DD0 univ fun i => (h i).pr i
  --> this : Ctl Reg DD (∏ i, fun x => w (x i)) (∏ i, 2 * C i) (∏ i, fun x => f i (x i))
  simpa only [Finset.prod_fn] using this
lemma Ctl.up {C K f} (h : Nice C f) (hk : C ≤ K) : Nice K f := fun x hx => by
  --> ⊢ ContDiffAt ℝ (↑⊤) f x ∧ |f x| ≤ K * WW x ∧ ‖fderiv ℝ f x‖ ≤ K * WW x * DD x
  obtain ⟨a, b, c⟩ := h x hx
  --> a : ContDiffAt ℝ (↑⊤) f x;  b : |f x| ≤ C * WW x;  c : ‖fderiv ℝ f x‖ ≤ C * WW x * DD x
  have := WW0 x; have := DD0 x
  --> this✝ : 0 ≤ WW x;  this : 0 ≤ DD x
  exact ⟨a, b.trans (by gcongr), c.trans (by gcongr)⟩
lemma one_prod (i : Fin 10) (w : Space → ℝ) (f : Fin 10 → Space → ℝ) (hf : ∀ k, Integrable (f k)) (hw : Integrable w) :
    Integrable (fun x : XN => w (x i) * ∏ k ∈ univ.erase i, f k (x k)) ∧
    ∫ x : XN, w (x i) * ∏ k ∈ univ.erase i, f k (x k) = (∫ x, w x) * ∏ k ∈ univ.erase i, ∫ x, f k x := by
  have e (F : Fin 10 → (Space → ℝ) → ℝ) : F i w * ∏ k ∈ univ.erase i, F k (f k) = ∏ k, F k (Function.update f i w k) := by
    rw [← mul_prod_erase _ _ (mem_univ i), Function.update_self]
    --> ⊢ F i w * ∏ k ∈ univ.erase i, F k (f k) = F i w * ∏ x ∈ univ.erase i, F x (Function.update f i w x)
    congr 1; /-> ⊢ ∏ k ∈ univ.erase i, F k (f k) = ∏ x ∈ univ.erase i, F x (Function.update f i w x) -/ exact prod_congr rfl fun k hk => by rw [Function.update_of_ne (ne_of_mem_erase hk)]
  rw [e fun _ f => ∫ x, f x]
  --> ⊢ … ∧ … = ∏ k, ∫ (x : Space), Function.update f i w k x
  simp only [fun x : XN => e fun k f => f (x k)]
  --> ⊢ Integrable (fun x => ∏ k, Function.update f i w k (x k)) volume ∧ ∫ (x : XN), ∏ k, Function.update f i w k (x k) = …
  refine ⟨Integrable.fintype_prod fun k => ?_, integral_fintype_prod_eq_prod _⟩
  --> k : Fin 10  ⊢ Integrable (Function.update f i w k) volume
  by_cases h : k = i <;> simp [*]
lemma two_prod {i j : Fin 10} (h : j ≠ i) (f : Fin 10 → Space → ℝ) (hf : ∀ k, Integrable (f k))
    (hw : Integrable fun z : Space × Space => f i z.1 * (cou z.1 z.2 * f j z.2)) :
    Integrable (fun x : XN => cou (x i) (x j) * ∏ k, f k (x k)) ∧
    ∫ x : XN, cou (x i) (x j) * ∏ k, f k (x k) = (∫ x, f i x * ∫ y, cou x y * f j y) * ∏ k, if k = i ∨ k = j then 1 else ∫ x, f k x := by
  obtain ⟨j, rfl⟩ := Fin.exists_succAbove_eq h
  --> j : Fin 9;  h : i.succAbove j ≠ i
  --> hw : Integrable (fun z => f i z.1 * (cou z.1 z.2 * f (i.succAbove j) z.2)) volume
  --> ⊢ Integrable (fun x => cou (x i) (x (i.succAbove j)) * ∏ k, f k (x k)) volume ∧ ∫ (x : XN), cou (x i) (x (i.succAbove j)) * ∏ k, f k (x k) = (∫ (x : Space), f i x * ∫ (y : Space), cou x y * f (i.succAbove j) y) * ∏ k, if k = i ∨ k = i.succAbove j then 1 else ∫ (x : Space), f k x
  let e : XN ≃ᵐ (Space × Space) × (Fin 8 → Space) := (MeasurableEquiv.piFinSuccAbove (fun _ => Space) i).trans
    (((MeasurableEquiv.refl Space).prodCongr (MeasurableEquiv.piFinSuccAbove (fun _ => Space) j)).trans MeasurableEquiv.prodAssoc.symm)
  have m : MeasurePreserving e := ((volume_preserving_prodAssoc.symm _).comp ((MeasurePreserving.id (volume : Measure Space)).prod
    (volume_preserving_piFinSuccAbove (fun _ => Space) j))).comp (volume_preserving_piFinSuccAbove (fun _ => Space) i)
  let G (z : (Space × Space) × (Fin 8 → Space)) := f i z.1.1 * (cou z.1.1 z.1.2 * f (i.succAbove j) z.1.2) * ∏ k, f (i.succAbove (j.succAbove k)) (z.2 k)
  have q (x : XN) : cou (x i) (x (i.succAbove j)) * ∏ k, f k (x k) = G (e x) := by
    rw [Fin.prod_univ_succAbove _ i, Fin.prod_univ_succAbove _ j]
    --> ⊢ cou (x i) (x (i.succAbove j)) * (f i (x i) * (f (i.succAbove j) (x (i.succAbove j)) * ∏ i_1, f (i.succAbove (j.succAbove i_1)) (x (i.succAbove (j.succAbove i_1))))) = G (e x)
    change _ = f i (x i) * (cou (x i) (x (i.succAbove j)) * f _ (x (i.succAbove j))) * ∏ k, f _ (x (i.succAbove (j.succAbove k)))
    --> ⊢ … = f i (x i) * (cou (x i) (x (i.succAbove j)) * f (i.succAbove j) (x (i.succAbove j))) * ∏ k, f (i.succAbove (j.succAbove k)) (x (i.succAbove (j.succAbove k)))
    ring
  simp only [q]
  --> ⊢ Integrable (fun x => G (e x)) volume ∧ ∫ (x : XN), G (e x) = …
  refine ⟨(m.integrable_comp_emb e.measurableEmbedding (g := G)).2 (hw.mul_prod (Integrable.fintype_prod fun k => hf _)), ?_⟩
  --> ⊢ ∫ (x : XN), G (e x) = (∫ (x : Space), f i x * ∫ (y : Space), cou x y * f (i.succAbove j) y) * ∏ k, if k = i ∨ k = i.succAbove j then 1 else ∫ (x : Space), f k x
  rw [m.integral_comp' G]
  --> ⊢ ∫ (y : (Space × Space) × (Fin 8 → Space)), G y ∂volume = …
  refine (integral_prod_mul (fun z : Space × Space => f i z.1 * (cou z.1 z.2 * f (i.succAbove j) z.2)) (fun z : Fin 8 → Space => ∏ k, f (i.succAbove (j.succAbove k)) (z k))).trans ?_
  --> ⊢ (∫ (x : Space × Space), f i x.1 * (cou x.1 x.2 * f (i.succAbove j) x.2) ∂volume) * ∫ (y : Fin 8 → Space), ∏ k, f (i.succAbove (j.succAbove k)) (y k) ∂volume = …
  congr 1
  --> ⊢ ∫ (x : Space × Space), … ∂volume = ∫ (x : Space), …
  · rw [Measure.volume_eq_prod, integral_prod _ hw]; /-> ⊢ ∫ (x : Space) (y : Space), f i (x, y).1 * (cou (x, y).1 (x, y).2 * f (i.succAbove j) (x, y).2) = … -/ simp only [integral_const_mul]
  --> ⊢ ∫ (y : Fin 8 → Space), ∏ k, f (i.succAbove (j.succAbove k)) (y k) ∂volume = ∏ k, if k = i ∨ k = i.succAbove j then 1 else ∫ (x : Space), f k x
  · rw [integral_fintype_prod_volume_eq_prod, Fin.prod_univ_succAbove _ i, Fin.prod_univ_succAbove _ j]; /-> ⊢ ∏ i_1, ∫ (x : Space), f (i.succAbove (j.succAbove i_1)) x = (if i = i ∨ i = i.succAbove j then 1 else ∫ (x : Space), f i x) * ((if i.succAbove j = i ∨ i.succAbove j = i.succAbove j then 1 else ∫ (x : Space), f (i.succAbove j) x) * ∏ i_1, if i.succAbove (j.succAbove i_1) = i ∨ i.succAbove (j.succAbove i_1) = i.succAbove j then 1 else ∫ (x : Space), f (i.succAbove (j.succAbove i_1)) x) -/ simp
def PotN (V : XN → ℝ) : Prop := Measurable V ∧ Integrable fun x => V x * WW x ^ 2
lemma WW2 (x) : WW x ^ 2 = ∏ i, sf (x i) ^ 4 := by rw [WW, ← prod_pow]; /-> ⊢ ∏ x_1, (sf (x x_1) * sf (x x_1)) ^ 2 = ∏ i, sf (x i) ^ 4 -/ exact prod_congr rfl fun _ _ => by ring
lemma Pot.N {w} (h : Pot w) (i) : Integrable fun x : XN => w (x i) * WW x ^ 2 := by
  refine (one_prod i _ _ (fun _ => sf_int) h.2).1.congr (ae_of_all _ fun x => ?_)
  --> x : XN
  --> ⊢ (fun x => w (x i) * sf (x i) ^ 4 * ∏ k ∈ univ.erase i, sf (x k) ^ 4) x = (fun x => w (x i) * WW x ^ 2) x
  dsimp only; /-> ⊢ w (x i) * sf (x i) ^ 4 * ∏ k ∈ univ.erase i, sf (x k) ^ 4 = w (x i) * WW x ^ 2 -/ rw [WW2, ← mul_prod_erase _ _ (mem_univ i), mul_assoc]
lemma coul_eq (nu) (x : XN) : coulomb nu x = ∑ i, ∑ j ∈ Iio i, cou (x i) (x j) - ∑ i, ∑ j : Fin nu.length, nu[j.1].1 * cou nu[j.1].2 (x i) := by
  rw [coulomb, sum_sub_distrib]; congr 1
  --> ⊢ ∑ x_1, ∑ j < x_1, 1 / ‖x x_1 - x j‖ = ∑ i, ∑ j < i, cou (x i) (x j)
  · simp [cou, norm_sub_rev]
  --> ⊢ ∑ x_1, (List.map (fun n => n.1 / ‖x x_1 - n.2‖) nu).sum = ∑ i, ∑ j, nu[↑j].1 * cou nu[↑j].2 (x i)
  · exact sum_congr rfl fun i _ => (Fin.sum_univ_fun_getElem _ _).symm
lemma PotN_c (nu) (E : ℝ) : PotN fun x => coulomb nu x - E := by
  simp only [coul_eq]
  --> ⊢ PotN fun x => ∑ i, ∑ j < i, cou (x i) (x j) - ∑ i, ∑ j, nu[↑j].1 * cou nu[↑j].2 (x i) - E
  refine ⟨by unfold cou; fun_prop, ?_⟩
  --> ⊢ Integrable (fun x => (fun x => …) x * WW x ^ 2) volume
  simp only [sub_mul, sum_mul]
  --> ⊢ Integrable (fun x => ∑ x_1, ∑ i < x_1, cou (x x_1) (x i) * WW x ^ 2 - ∑ x_1, ∑ i, nu[↑i].1 * cou nu[↑i].2 (x x_1) * WW x ^ 2 - E * WW x ^ 2) volume
  refine ((integrable_finset_sum _ fun i _ => integrable_finset_sum _ fun j hj => ?_).sub
    (integrable_finset_sum _ fun i _ => integrable_finset_sum _ fun j _ => ((Pot_cou _).cmul _).N i)).sub (by simpa using (Pot_one.cmul E).N 0)
  --> i : Fin 10;  x✝ : i ∈ univ;  j : Fin 10;  hj : j ∈ Iio i
  --> ⊢ Integrable (fun a => cou (a i) (a j) * WW a ^ 2) volume
  simp only [WW2]; /-> ⊢ Integrable (fun a => cou (a i) (a j) * ∏ i, sf (a i) ^ 4) volume -/ exact (two_prod (mem_Iio.1 hj).ne _ (fun _ => sf_int) pair_int0).1
def QQ (V ψ : XN → ℝ) : ℝ := ∫ x, kinetic (fun _ => 1) ψ x + V x * ψ x ^ 2
lemma QQ_lim {V} (hV : PotN V) {f : ℕ → XN → ℝ} {ψ C} (h : ∀ n, Nice C (f n))
    (l : ∀ x, Reg x → Tendsto (f · x) atTop (𝓝 (ψ x)) ∧ Tendsto (fun n => fderiv ℝ (f n) x) atTop (𝓝 (fderiv ℝ ψ x)))
    (p : ∀ n, 0 ≤ QQ V (f n)) : 0 ≤ QQ V ψ := by
  refine ge_of_tendsto' (tendsto_integral_of_dominated_convergence (fun x => 150 * C ^ 2 * (∑ i, cou 0 (x i) ^ 2 * WW x ^ 2) + C ^ 2 * |V x * WW x ^ 2|) (fun n => ?_)
    (((integrable_finset_sum _ fun i _ => (Pot.pow 0 le_rfl).N i).const_mul _).add (hV.2.abs.const_mul _)) (fun n => Reg_ae.mono fun x hx => ?_) (Reg_ae.mono fun x hx => ?_)) p
  --> n : ℕ  ⊢ AEStronglyMeasurable (fun a => kinetic (fun x => 1) (f n) a + V a * f n a ^ 2) volume
  · have c : ContinuousOn (f n) {x | Reg x} := fun x hx => ((h n).df hx).continuousAt.continuousWithinAt
    have m := c.aestronglyMeasurable (μ := volume) Reg_open.measurableSet
    --> m : AEStronglyMeasurable (f n) (volume.restrict {x | Reg x})
    rw [Measure.restrict_eq_self_of_ae_mem (s := {x | Reg x}) Reg_ae] at m
    --> m : AEStronglyMeasurable (f n) volume
    refine (Measurable.aestronglyMeasurable ?_).add (hV.1.aestronglyMeasurable.mul (m.pow 2))
    --> ⊢ Measurable (kinetic (fun x => 1) (f n))
    exact Finset.measurable_sum _ fun i _ => Finset.measurable_sum _ fun k _ => ((measurable_fderiv_apply_const _ _ _).pow_const 2).div_const _
  --> n : ℕ;  x : XN;  hx : Reg x
  --> ⊢ ‖kinetic (fun x => 1) (f n) x + V x * f n x ^ 2‖ ≤ 150 * C ^ 2 * ∑ i, cou 0 (x i) ^ 2 * WW x ^ 2 + C ^ 2 * |V x * WW x ^ 2|
  · obtain ⟨-, a, b⟩ := h n x hx
    --> a : |f n x| ≤ C * WW x;  b : ‖fderiv ℝ (f n) x‖ ≤ C * WW x * DD x
    refine (abs_add_le _ _).trans (add_le_add ?_ ?_)
    --> ⊢ |kinetic (fun x => 1) (f n) x| ≤ 150 * C ^ 2 * ∑ i, cou 0 (x i) ^ 2 * WW x ^ 2
    · have d : DD x ^ 2 ≤ 10 * ∑ i, cou 0 (x i) ^ 2 := by simpa [cou, DD] using sq_sum_le_card_mul_sum_sq (s := univ) (f := fun i => ‖x i‖⁻¹)
      unfold kinetic
      --> ⊢ |∑ i, ∑ k, (fderiv ℝ (f n) x) (Pi.single i (EuclideanSpace.single k 1)) ^ 2 / (2 * (fun x => 1) i)| ≤ …
      rw [abs_of_nonneg (by positivity), ← sum_mul]
      --> ⊢ … ≤ 150 * C ^ 2 * ((∑ i, cou 0 (x i) ^ 2) * WW x ^ 2)
      calc _ ≤ ∑ i : Fin 10, ∑ k : Fin 3, (C * WW x * DD x) ^ 2 / (2 * 1) := by
            refine sum_le_sum fun i _ => sum_le_sum fun k _ => ?_
            --> i : Fin 10;  x✝¹ : i ∈ univ;  k : Fin 3;  x✝ : k ∈ univ  ⊢ … ≤ (C * WW x * DD x) ^ 2 / (2 * 1)
            rw [← sq_abs]; gcongr
            --> ⊢ |(fderiv ℝ (f n) x) (Pi.single i (EuclideanSpace.single k 1))| ≤ C * WW x * DD x
            exact ((fderiv ℝ (f n) x).le_opNorm _).trans (by simpa [Pi.norm_single] using b)
        _ ≤ _ := by simp only [sum_const, card_univ, Fintype.card_fin, nsmul_eq_mul]; push_cast; /-> ⊢ 10 * (3 * ((C * WW x * DD x) ^ 2 / (2 * 1))) ≤ 150 * C ^ 2 * ((∑ i, cou 0 (x i) ^ 2) * WW x ^ 2) -/ nlinarith [mul_le_mul_of_nonneg_left d (sq_nonneg (C * WW x))]
    --> ⊢ |V x * f n x ^ 2| ≤ C ^ 2 * |V x * WW x ^ 2|
    · simp only [abs_mul, abs_pow, abs_of_nonneg (WW0 x)]
      --> ⊢ |V x| * |f n x| ^ 2 ≤ C ^ 2 * (|V x| * WW x ^ 2)
      grw [a]; /-> ⊢ |V x| * (C * WW x) ^ 2 ≤ C ^ 2 * (|V x| * WW x ^ 2) -/ exact le_of_eq (by ring)
  --> x : XN;  hx : Reg x
  --> ⊢ Tendsto (fun n => kinetic (fun x => 1) (f n) x + V x * f n x ^ 2) atTop (𝓝 (kinetic (fun x => 1) ψ x + V x * ψ x ^ 2))
  · refine Tendsto.add (tendsto_finset_sum _ fun i _ => tendsto_finset_sum _ fun k _ => ?_) (((l x hx).1.pow 2).const_mul _)
    --> i : Fin 10;  x✝¹ : i ∈ univ;  k : Fin 3;  x✝ : k ∈ univ
    --> ⊢ Tendsto (fun n => (fderiv ℝ (f n) x) (Pi.single i (EuclideanSpace.single k 1)) ^ 2 / (2 * (fun x => 1) i)) atTop (𝓝 ((fderiv ℝ ψ x) (Pi.single i (EuclideanSpace.single k 1)) ^ 2 / (2 * (fun x => 1) i)))
    exact (((l x hx).2.eval_const _).pow 2).div_const _
def LBs (V : XN → ℝ) : Prop := ∀ ψ : XN → ℝ, ContDiff ℝ (⊤:ℕ∞) ψ → HasCompactSupport ψ → Pauli 5 ψ → 0 ≤ QQ V ψ
lemma LBs.nice {V} (L : LBs V) (hV : PotN V) {C ψ} (h : Nice C ψ) (hp : Pauli 5 ψ) : 0 ≤ QQ V ψ := by
  let b : ContDiffBump (0 : Space) := ⟨1, 2, by simp, by simp⟩
  have bs : ContDiff ℝ (⊤:ℕ∞) b := b.contDiff
  have b1 (y) (h : ‖y‖ < 1) : b y = 1 := b.one_of_mem_closedBall (by simpa using h.le)
  have b0 (y) (h : 2 < ‖y‖) : b y = 0 := b.zero_of_le_dist (by simpa using h.le)
  obtain ⟨K, hK⟩ := ((bs.continuous_fderiv (by simp)).norm.mul continuous_norm).bounded_above_of_compact_support (b.hasCompactSupport.fderiv ℝ).norm.mul_right
  --> K : ℝ;  hK : ∀ (x : Space), ‖((fun x => ‖fderiv ℝ (↑b) x‖) * fun a => ‖a‖) x‖ ≤ K
  have c (t : ℝ) : Ct1 1 (max 1 K) fun y => b (t • y) := fun y hy => by
    --> t : ℝ;  y : Space;  hy : (fun x => x ≠ 0) y
    --> ⊢ ContDiffAt ℝ (↑⊤) (fun y => ↑b (t • y)) y ∧ |(fun y => ↑b (t • y)) y| ≤ max 1 K * 1 y ∧ ‖fderiv ℝ (fun y => ↑b (t • y)) y‖ ≤ max 1 K * 1 y * (fun x => ‖x‖⁻¹) y
    refine ⟨by fun_prop, by simp [abs_of_nonneg b.nonneg, b.le_one], ?_⟩
    --> ⊢ ‖fderiv ℝ (fun y => ↑b (t • y)) y‖ ≤ max 1 K * 1 y * (fun x => ‖x‖⁻¹) y
    have := hK (t • y)
    --> this : ‖((fun x => ‖fderiv ℝ (↑b) x‖) * fun a => ‖a‖) (t • y)‖ ≤ K
    simp [norm_smul] at this
    --> this : ‖fderiv ℝ (↑b) (t • y)‖ * (|t| * ‖y‖) ≤ K
    rw [fderiv_comp_smul, norm_smul, le_mul_inv_iff₀ (norm_pos_iff.2 hy)]
    --> ⊢ ‖t‖ * ‖fderiv ℝ (↑b) (t • y)‖ * ‖y‖ ≤ max 1 K * 1 y
    simp; right; /-> ⊢ |t| * ‖fderiv ℝ (↑b) (t • y)‖ * ‖y‖ ≤ K -/ linarith
  let u (n : ℕ) (y : Space) := b ((n + 1 : ℝ)⁻¹ • y) + -1 * b ((n + 1 : ℝ) • y)
  have us (n) : ContDiff ℝ (⊤:ℕ∞) (u n) := by fun_prop
  let f (n) (x : XN) := (∏ i, u n (x i)) * ψ x
  obtain ⟨C', hC⟩ : ∃ C', ∀ n, Nice C' (f n) := ⟨_, fun n => by
    --> n : ℕ  ⊢ Nice ?m.543 (f n)
    have := (Ctl.tp fun _ => (c (n + 1)⁻¹).add ((c (n + 1)).smul (-1))).mul h
    --> this : Ctl Reg DD ((fun x => ∏ i, 1 (x i)) * WW) ((2 * ∏ i, 2 * (max 1 K + |(-1)| * max 1 K)) * C) ((fun x => ∏ i, ((fun y => ↑b ((↑n + 1)⁻¹ • y)) + -1 • fun y => ↑b ((↑n + 1) • y)) (x i)) * ψ)
    rwa [show (fun x : XN => ∏ i, (1 : Space → ℝ) (x i)) * WW = WW by ext; simp] at this⟩
  refine QQ_lim hV hC (fun x hx => ?_) fun n => L _ (contDiff_iff_contDiffAt.2 fun x => ?_) ?_ ?_
  --> x : XN;  hx : Reg x
  --> ⊢ Tendsto (fun x_1 => f x_1 x) atTop (𝓝 (ψ x)) ∧ Tendsto (fun n => fderiv ℝ (f n) x) atTop (𝓝 (fderiv ℝ ψ x))
  · have t : Tendsto (fun n : ℕ => (n + 1 : ℝ)) atTop atTop := tendsto_natCast_atTop_atTop.atTop_add tendsto_const_nhds
    have e (i) : ∀ᶠ n in atTop, ∀ᶠ y in 𝓝 x, u n (y i) = 1 := by
      filter_upwards [t.eventually_gt_atTop ‖x i‖, (t.atTop_mul_const (norm_pos_iff.2 (hx i))).eventually_gt_atTop 2] with n p q
      --> n : ℕ;  p : ‖x i‖ < ↑n + 1;  q : 2 < (↑n + 1) * ‖x i‖
      have n0 : (0:ℝ) < n + 1 := by positivity
      filter_upwards [ContinuousAt.eventually_lt (x₀ := x) (f := fun y : XN => ‖(n + 1 : ℝ)⁻¹ • y i‖) (g := fun _ => 1) (cns _ i) (by fun_prop) (by rwa [norm_smul_of_nonneg (by positivity), inv_mul_lt_one₀ n0]),
        ContinuousAt.eventually_lt (x₀ := x) (g := fun y : XN => ‖(n + 1 : ℝ) • y i‖) (f := fun _ => 2) (by fun_prop) (cns _ i) (by rwa [norm_smul_of_nonneg n0.le])] with y p q
      --> y : XN;  p : ‖(↑n + 1)⁻¹ • y i‖ < 1;  q : 2 < ‖(↑n + 1) • y i‖
      simp [u, b1 _ p, b0 _ q]
    have e : ∀ᶠ n in atTop, ψ =ᶠ[𝓝 x] f n := (eventually_all.2 e).mono fun n e => (eventually_all.2 e).mono fun y e => by simp [f, e]
    exact ⟨tendsto_const_nhds.congr' (e.mono fun n e => e.eq_of_nhds), tendsto_const_nhds.congr' (e.mono fun n e => e.fderiv_eq)⟩
  --> n : ℕ;  x : XN  ⊢ ContDiffAt ℝ (↑⊤) (f n) x
  · by_cases hx : Reg x
    --> hx : Reg x
    · exact (hC n x hx).1
    --> hx : ¬Reg x
    obtain ⟨i, hi⟩ : ∃ i, x i = 0 := by simpa [Reg] using hx
    have e (t : ℝ) := ContinuousAt.eventually_lt (x₀ := x) (f := fun y : XN => ‖t • y i‖) (g := fun _ => 1) (cns _ i) (by fun_prop) (by simp [hi])
    --> e : ∀ (t : ℝ), ∀ᶠ (x : XN) in 𝓝 x, ‖t • x i‖ < 1
    refine (contDiffAt_const (c := (0:ℝ))).congr_of_eventuallyEq ?_
    --> ⊢ f n =ᶠ[𝓝 x] fun x => 0
    filter_upwards [e (n + 1), e (n + 1)⁻¹] with y p q
    --> y : XN;  p : ‖(↑n + 1) • y i‖ < 1;  q : ‖(↑n + 1)⁻¹ • y i‖ < 1  ⊢ f n y = 0
    exact mul_eq_zero_of_left (prod_eq_zero (mem_univ i) (by simp [u, b1 _ p, b1 _ q])) _
  --> n : ℕ  ⊢ HasCompactSupport (f n)
  · refine HasCompactSupport.intro (isCompact_closedBall 0 (2 * (n + 1))) fun x hx => ?_
    --> x : XN;  hx : x ∉ Metric.closedBall 0 (2 * (↑n + 1))  ⊢ f n x = 0
    rw [mem_closedBall_zero_iff, pi_norm_le_iff_of_nonneg (by positivity)] at hx
    --> hx : ¬∀ (i : Fin 10), ‖x i‖ ≤ 2 * (↑n + 1)
    push Not at hx; obtain ⟨i, hi⟩ := hx
    --> i : Fin 10;  hi : 2 * (↑n + 1) < ‖x i‖
    refine mul_eq_zero_of_left (prod_eq_zero (mem_univ i) ?_) _
    --> ⊢ u n (x i) = 0
    have n0 : (0:ℝ) ≤ n := by positivity
    dsimp only [u]; rw [b0, b0]; /-> ⊢ 0 + -1 * 0 = 0 -/ simp
    --> ⊢ 2 < ‖(↑n + 1) • x i‖
    · rw [norm_smul_of_nonneg (by positivity)]; /-> ⊢ 2 < (↑n + 1) * ‖x i‖ -/ nlinarith
    --> ⊢ 2 < ‖(↑n + 1)⁻¹ • x i‖
    · rw [norm_smul_of_nonneg (by positivity), lt_inv_mul_iff₀ (by positivity)]; /-> ⊢ (↑n + 1) * 2 < ‖x i‖ -/ linarith
  --> n : ℕ  ⊢ Pauli 5 (f n)
  · intro i j a b x
    --> bs : ContDiff ℝ ↑⊤ ↑b✝;  b1 : ∀ (y : Space), ‖y‖ < 1 → ↑b✝ y = 1
    --> b0 : ∀ (y : Space), 2 < ‖y‖ → ↑b✝ y = 0
    --> hK : ∀ (x : Space), ‖((fun x => ‖fderiv ℝ (↑b✝) x‖) * fun a => ‖a‖) x‖ ≤ K
    --> c : ∀ (t : ℝ), Ct1 1 (max 1 K) fun y => ↑b✝ (t • y);  i j : Fin 10;  a : i ≠ j;  b : ↑i < 5 ↔ ↑j < 5
    --> x : Fin 10 → Space  ⊢ f n (x ∘ ⇑(Equiv.swap i j)) = -f n x
    simp only [f, hp i j a b x, Function.comp_apply, Equiv.prod_comp (Equiv.swap i j) (fun i => u n (x i)), mul_neg]
def Tn (W : Submodule ℝ (Space → ℝ)) : Submodule ℝ (XN → ℝ) := Submodule.span ℝ {g | ∃ f : Fin 10 → Space → ℝ, (∀ i, f i ∈ W) ∧ g = fun x => ∏ i, f i (x i)}
lemma Tn_nice {g} (h : g ∈ Tn Orb) : ∃ C, Nice C g := by
  induction h using Submodule.span_induction with
  --> h : g ∈ {g | ∃ f, (∀ (i : Fin 10), f i ∈ Orb) ∧ g = fun x => ∏ i, f i (x i)}
  | mem g h => obtain ⟨f, h, rfl⟩ := h; choose C h using fun i => Orb_ctl (h i); /-> f : Fin 10 → Space → ℝ;  h✝ : ∀ (i : Fin 10), f i ∈ Orb;  C : Fin 10 → ℝ;  h : ∀ (i : Fin 10), Ct1 (sf * sf) (C i) (f i)  ⊢ ∃ C, Nice C fun x => ∏ i, f i (x i) -/ exact ⟨_, Ctl.tp h⟩
  --> ⊢ ∃ C, Nice C 0
  | zero => exact ⟨0, fun x _ => ⟨contDiffAt_const, by simp, by simp⟩⟩
  --> f : XN → ℝ
  --> hx✝ : f ∈ Submodule.span ℝ {g | ∃ f, (∀ (i : Fin 10), f i ∈ Orb) ∧ g = fun x => ∏ i, f i (x i)}
  --> hy✝ : g ∈ Submodule.span ℝ {g | ∃ f, (∀ (i : Fin 10), f i ∈ Orb) ∧ g = fun x => ∏ i, f i (x i)}
  --> a : ∃ C, Nice C f;  b : ∃ C, Nice C g  ⊢ ∃ C, Nice C (f + g)
  | add f g _ _ a b => exact ⟨_, a.choose_spec.add b.choose_spec⟩
  --> c : ℝ;  f : XN → ℝ
  --> hx✝ : f ∈ Submodule.span ℝ {g | ∃ f, (∀ (i : Fin 10), f i ∈ Orb) ∧ g = fun x => ∏ i, f i (x i)}
  --> a : ∃ C, Nice C f  ⊢ ∃ C, Nice C (c • f)
  | smul c f _ a => exact ⟨_, a.choose_spec.smul c⟩
lemma WW_Tn : WW ∈ Tn Orb := Submodule.subset_span ⟨fun _ => sf * sf, fun _ => ⟨1, Alg.one_mem, by simp⟩, rfl⟩
lemma Tn_mul {a} (ha : a ∈ Alg) (i) {g} (h : g ∈ Tn Orb) : (fun x => a (x i)) * g ∈ Tn Orb := by
  refine (Submodule.span_le (p := (Tn Orb).comap (LinearMap.mulLeft ℝ fun x : XN => a (x i)))).2 ?_ h
  --> ⊢ {g | ∃ f, (∀ (i : Fin 10), f i ∈ Orb) ∧ g = fun x => ∏ i, f i (x i)} ⊆ ↑(Submodule.comap (LinearMap.mulLeft ℝ fun x => a (x i)) (Tn Orb))
  rintro _ ⟨f, h, rfl⟩
  --> f : Fin 10 → Space → ℝ;  h : ∀ (i : Fin 10), f i ∈ Orb
  --> ⊢ (fun x => ∏ i, f i (x i)) ∈ ↑(Submodule.comap (LinearMap.mulLeft ℝ fun x => a (x i)) (Tn Orb))
  refine Submodule.subset_span ⟨fun k => (if k = i then a else 1) * f k, fun k => Orb_mul (by split_ifs <;> simp [ha]) (h k), ?_⟩
  --> ⊢ (… fun x => ∏ i, f i (x i)) = fun x => ∏ i_1, (fun k => (if k = i then a else 1) * f k) i_1 (x i_1)
  ext x; simp only [Pi.mul_apply, prod_mul_distrib]; /-> x : XN  ⊢ … (fun x => ∏ i, f i (x i)) x = (∏ x_1, (if x_1 = i then a else 1) (x x_1)) * ∏ x_1, f x_1 (x x_1) -/ simp [ite_apply]
lemma Tn_perm (p : Equiv.Perm (Fin 10)) {g} (h : g ∈ Tn Orb) : (fun x => g (x ∘ p)) ∈ Tn Orb := by
  refine (Submodule.span_le (p := (Tn Orb).comap (LinearMap.funLeft ℝ ℝ fun x : XN => x ∘ p))).2 ?_ h
  --> ⊢ {g | ∃ f, (∀ (i : Fin 10), f i ∈ Orb) ∧ g = fun x => ∏ i, f i (x i)} ⊆ ↑(Submodule.comap (LinearMap.funLeft ℝ ℝ fun x => x ∘ ⇑p) (Tn Orb))
  rintro _ ⟨f, h, rfl⟩
  --> f : Fin 10 → Space → ℝ;  h : ∀ (i : Fin 10), f i ∈ Orb
  --> ⊢ (fun x => ∏ i, f i (x i)) ∈ ↑(Submodule.comap (LinearMap.funLeft ℝ ℝ fun x => x ∘ ⇑p) (Tn Orb))
  refine Submodule.subset_span ⟨fun k => f (p.symm k), fun k => h _, ?_⟩
  --> ⊢ (… fun x => ∏ i, f i (x i)) = fun x => ∏ i, (fun k => f ((Equiv.symm p) k)) i (x i)
  ext x; rw [← Equiv.prod_comp p]; /-> x : XN  ⊢ … (fun x => ∏ i, f i (x i)) x = ∏ i, (fun k => f ((Equiv.symm p) k)) (p i) (x (p i)) -/ simp
lemma sm_inv {d : ℝ} (h : 0 < d) : ∃ u : ℝ → ℝ, ContDiff ℝ (⊤:ℕ∞) u ∧ (∀ s, 2 * d ≤ s → u s = s⁻¹) ∧ ∀ s, s ≤ d → u s = 0 := by
  have z (s) (a : s ≤ d) : Real.smoothTransition (s / d - 1) * s⁻¹ = 0 := by rw [Real.smoothTransition.zero_of_nonpos (by simpa [div_le_one h]), zero_mul]
  refine ⟨fun s => Real.smoothTransition (s / d - 1) * s⁻¹, contDiff_iff_contDiffAt.2 fun s => ?_, fun s a => ?_, z⟩
  --> s : ℝ  ⊢ ContDiffAt ℝ (↑⊤) (fun s => (s / d - 1).smoothTransition * s⁻¹) s
  · by_cases a : s < d
    --> a : s < d
    · exact contDiffAt_const.congr_of_eventuallyEq ((eventually_le_nhds a).mono z)
    --> a : ¬s < d
    · exact (Real.smoothTransition.contDiffAt.comp s (by fun_prop)).mul (contDiffAt_inv _ (by linarith : 0 < s).ne')
  --> s : ℝ;  a : 2 * d ≤ s  ⊢ (fun s => (s / d - 1).smoothTransition * s⁻¹) s = s⁻¹
  · dsimp only; /-> ⊢ (s / d - 1).smoothTransition * s⁻¹ = s⁻¹ -/ rw [Real.smoothTransition.one_of_one_le (by linarith [(le_div_iff₀ h).2 a]), one_mul]
lemma Tn_dense {ψ : XN → ℝ} (hs : ContDiff ℝ (⊤:ℕ∞) ψ) (hc : HasCompactSupport ψ) : ∃ K, ∀ ε > 0, ∃ g ∈ Tn Orb, Nice (ε * K) (g - ψ) := by
  obtain ⟨R, R0, hR⟩ := hc.exists_pos_le_norm
  --> R : ℝ;  R0 : 0 < R;  hR : ∀ (x : XN), R ≤ ‖x‖ → ψ x = 0
  obtain ⟨u, us, u1, u0⟩ := sm_inv (d := (1 + R)⁻¹ / 2) (by positivity)
  --> u : ℝ → ℝ;  us : ContDiff ℝ (↑⊤) u;  u1 : ∀ (s : ℝ), 2 * ((1 + R)⁻¹ / 2) ≤ s → u s = s⁻¹
  --> u0 : ∀ s ≤ (1 + R)⁻¹ / 2, u s = 0
  obtain ⟨v, vs, v1, -⟩ := sm_inv (d := (1 + R)⁻¹ / 4) (by positivity)
  --> v : ℝ → ℝ;  vs : ContDiff ℝ (↑⊤) v;  v1 : ∀ (s : ℝ), 2 * ((1 + R)⁻¹ / 4) ≤ s → v s = s⁻¹
  let a (o : Option (Fin 3)) : Space → ℝ := o.elim sf fun k => (1 - sf) * fun x => xh x k
  have aA (o) : a o ∈ Alg := by cases o; /-> ⊢ a none ∈ Alg -/ exacts [sf_alg, mul_mem (sub_mem (one_mem _) sf_alg) (xh_alg _)]
  have ae (k) (x : Space) (h : x ≠ 0) : a (some k) x = sf x * x k := by
    have := norm_pos_iff.2 h
    --> this : 0 < ‖x‖
    simp [a, xh, sf_eq h]; field_simp; /-> ⊢ (1 + ‖x‖ - 1) * x.ofLp k = ‖x‖ * x.ofLp k -/ ring
  let T (x : XN) (k : Fin 10 × Option (Fin 3)) := a k.2 (x k.1)
  let G (z : Fin 10 × Option (Fin 3) → ℝ) := ψ (fun i => WithLp.toLp 2 fun k => v (z (i, none)) * z (i, some k)) * ∏ i, u (z (i, none)) ^ 2
  have Gs : ContDiff ℝ (⊤:ℕ∞) G := (hs.comp (contDiff_pi.2 fun i => (contDiff_piLp 2).2 fun k => by dsimp; fun_prop)).mul (by fun_prop)
  have Ge (x) (hx : Reg x) : ψ x = G (T x) * WW x := by
    have sp (i) : 0 < sf (x i) := by rw [sf_eq (hx i)]; /-> ⊢ 0 < (1 + ‖x i‖)⁻¹ -/ positivity
    have R1 : 0 < (1 + R)⁻¹ := by positivity
    have z (i) (h : sf (x i) < (1 + R)⁻¹) : ψ x = 0 := hR _ (by
      --> i : Fin 10;  h : sf (x i) < (1 + R)⁻¹  ⊢ R ≤ ‖x‖
      rw [sf_eq (hx i), inv_lt_inv₀ (by positivity) (by positivity)] at h; /-> h : 1 + R < 1 + ‖x i‖ -/ linarith [norm_le_pi_norm x i])
    change _ = ψ (fun i => WithLp.toLp 2 fun k => v (sf (x i)) * a (some k) (x i)) * (∏ i, u (sf (x i)) ^ 2) * _
    --> ⊢ ψ x = ((ψ fun i => WithLp.toLp 2 fun k => v (sf (x i)) * a (some k) (x i)) * ∏ i, u (sf (x i)) ^ 2) * WW x
    by_cases! h : ∃ i, sf (x i) ≤ (1 + R)⁻¹ / 2
    --> h : ∃ i, sf (x i) ≤ (1 + R)⁻¹ / 2
    · obtain ⟨i, h⟩ := h; rw [z i (by linarith), prod_eq_zero (mem_univ i) (by simp [u0 _ h])]; /-> i : Fin 10;  h : sf (x i) ≤ (1 + R)⁻¹ / 2  ⊢ 0 = (ψ fun i => WithLp.toLp 2 fun k => v (sf (x i)) * a (some k) (x i)) * 0 * WW x -/ simp
    --> h : ∀ (i : Fin 10), (1 + R)⁻¹ / 2 < sf (x i)
    rw [show (fun i => WithLp.toLp 2 fun k => v (sf (x i)) * a (some k) (x i)) = x by
      ext i k; /-> i : Fin 10;  k : Fin 3  ⊢ (WithLp.toLp 2 fun k => v (sf (x i)) * a (some k) (x i)).ofLp k = (x i).ofLp k -/ simp [ae k _ (hx i), v1 (sf (x i)) (by linarith [h i]), (sp i).ne']]
    --> ⊢ ψ x = (ψ x * ∏ i, u (sf (x i)) ^ 2) * WW x
    by_cases! h : ∃ i, sf (x i) < (1 + R)⁻¹
    --> h : ∃ i, sf (x i) < (1 + R)⁻¹
    · simp [z _ h.choose_spec]
    --> h : ∀ (i : Fin 10), (1 + R)⁻¹ ≤ sf (x i)
    rw [mul_assoc, WW, ← prod_mul_distrib, prod_eq_one, mul_one]
    --> ⊢ ∀ x_1 ∈ univ, u (sf (x x_1)) ^ 2 * (sf (x x_1) * sf (x x_1)) = 1
    intro i _; have := sp i; rw [u1 _ (by linarith [h i])]; /-> i : Fin 10;  a✝ : i ∈ univ;  this : 0 < sf (x i)  ⊢ (sf (x i))⁻¹ ^ 2 * (sf (x i) * sf (x i)) = 1 -/ field_simp
  have T1 (x) (hx : Reg x) : ‖T x‖ ≤ 1 := (pi_norm_le_iff_of_nonneg zero_le_one).2 fun ⟨i, o⟩ => by
    --> x : XN;  hx : Reg x;  x✝ : Fin 10 × Option (Fin 3);  i : Fin 10;  o : Option (Fin 3)
    --> ⊢ ‖T x (i, o)‖ ≤ 1
    cases o with
    --> ⊢ ‖T x (i, none)‖ ≤ 1
    | none => exact (abs_of_nonneg (sf0 _)).trans_le (sf1 _)
    | some k =>
      --> k : Fin 3  ⊢ ‖T x (i, some k)‖ ≤ 1
      simp only [T, ae k _ (hx i), norm_mul, Real.norm_of_nonneg (sf0 _)]
      --> ⊢ sf (x i) * ‖(x i).ofLp k‖ ≤ 1
      rw [sf_eq (hx i), inv_mul_le_one₀ (by positivity)]; /-> ⊢ ‖(x i).ofLp k‖ ≤ 1 + ‖x i‖ -/ linarith [PiLp.norm_apply_le (x i) k]
  choose C hC using fun o => Alg_ctl (aA o)
  --> C : Option (Fin 3) → ℝ;  hC : ∀ (o : Option (Fin 3)), Ct1 1 (C o) (a o)
  obtain ⟨W, hW⟩ := Tn_nice WW_Tn
  --> W : ℝ;  hW : Nice W WW
  refine ⟨2 * (1 + ‖C‖) * W, fun ε he => ?_⟩
  --> ε : ℝ;  he : ε > 0  ⊢ ∃ g ∈ Tn Orb, Nice (ε * (2 * (1 + ‖C‖) * W)) (g - ψ)
  obtain ⟨p, hp, hq⟩ := weier (fun k : Fin 10 × Option (Fin 3) => ContinuousLinearMap.proj (R := ℝ) (φ := fun _ => ℝ) k) (fun x y h => funext h) (Gs.of_le (by simp)) he
  --> p : (Fin 10 × Option (Fin 3) → ℝ) → ℝ;  hp : p ∈ PolyL fun k => ContinuousLinearMap.proj k
  --> hq : ∀ (x : Fin 10 × Option (Fin 3) → ℝ), ‖x‖ ≤ 1 → |p x - G x| ≤ ε ∧ ‖fderiv ℝ p x - fderiv ℝ G x‖ ≤ ε
  have ps := PolyL_smooth _ hp
  --> ps : ContDiff ℝ (↑⊤) p
  refine ⟨(p ∘ T) * WW, ?_, ?_⟩
  --> ⊢ p ∘ T * WW ∈ Tn Orb
  · suffices ∀ g ∈ Tn Orb, (p ∘ T) * g ∈ Tn Orb from this _ WW_Tn
    --> ⊢ ∀ g ∈ Tn Orb, p ∘ T * g ∈ Tn Orb
    clear hq ps
    induction hp using Algebra.adjoin_induction with
    --> h : p ∈ Set.range fun k => ⇑((fun k => ContinuousLinearMap.proj k) k)
    | mem p h => obtain ⟨k, rfl⟩ := h; /-> k : Fin 10 × Option (Fin 3)  ⊢ ∀ g ∈ Tn Orb, (fun k => ⇑((fun k => ContinuousLinearMap.proj k) k)) k ∘ T * g ∈ Tn Orb -/ exact fun g h => Tn_mul (aA k.2) k.1 h
    --> r : ℝ  ⊢ ∀ g ∈ Tn Orb, (algebraMap ℝ ((Fin 10 × Option (Fin 3) → ℝ) → ℝ)) r ∘ T * g ∈ Tn Orb
    | algebraMap r => exact fun g h => (Tn Orb).smul_mem r h
    --> aA : ∀ (o : Option (Fin 3)), a✝ o ∈ Alg
    --> ae : ∀ (k : Fin 3) (x : Space), x ≠ 0 → a✝ (some k) x = sf x * x.ofLp k
    --> hC : ∀ (o : Option (Fin 3)), Ct1 1 (C o) (a✝ o);  q : (Fin 10 × Option (Fin 3) → ℝ) → ℝ
    --> hx✝ : p ∈ Algebra.adjoin ℝ (Set.range fun k => ⇑((fun k => ContinuousLinearMap.proj k) k))
    --> hy✝ : q ∈ Algebra.adjoin ℝ (Set.range fun k => ⇑((fun k => ContinuousLinearMap.proj k) k))
    --> a : ∀ g ∈ Tn Orb, p ∘ T * g ∈ Tn Orb;  b : ∀ g ∈ Tn Orb, q ∘ T * g ∈ Tn Orb
    --> ⊢ ∀ g ∈ Tn Orb, (p + q) ∘ T * g ∈ Tn Orb
    | add p q _ _ a b => intro g h; have := add_mem (a g h) (b g h); /-> g : XN → ℝ;  h : g ∈ Tn Orb;  this : p ∘ T * g + q ∘ T * g ∈ Tn Orb -/ rwa [← add_mul] at this
    --> aA : ∀ (o : Option (Fin 3)), a✝ o ∈ Alg
    --> ae : ∀ (k : Fin 3) (x : Space), x ≠ 0 → a✝ (some k) x = sf x * x.ofLp k
    --> hC : ∀ (o : Option (Fin 3)), Ct1 1 (C o) (a✝ o);  q : (Fin 10 × Option (Fin 3) → ℝ) → ℝ
    --> hx✝ : p ∈ Algebra.adjoin ℝ (Set.range fun k => ⇑((fun k => ContinuousLinearMap.proj k) k))
    --> hy✝ : q ∈ Algebra.adjoin ℝ (Set.range fun k => ⇑((fun k => ContinuousLinearMap.proj k) k))
    --> a : ∀ g ∈ Tn Orb, p ∘ T * g ∈ Tn Orb;  b : ∀ g ∈ Tn Orb, q ∘ T * g ∈ Tn Orb
    --> ⊢ ∀ g ∈ Tn Orb, (p * q) ∘ T * g ∈ Tn Orb
    | mul p q _ _ a b => intro g h; have := a _ (b g h); /-> g : XN → ℝ;  h : g ∈ Tn Orb;  this : p ∘ T * (q ∘ T * g) ∈ Tn Orb -/ rwa [← mul_assoc] at this
  --> ⊢ Nice (ε * (2 * (1 + ‖C‖) * W)) (p ∘ T * WW - ψ)
  have c : Ctl Reg DD 1 (ε * (1 + ‖C‖)) ((p - G) ∘ T) := fun x hx => by
    --> x : XN;  hx : Reg x
    --> ⊢ ContDiffAt ℝ (↑⊤) ((p - G) ∘ T) x ∧ |((p - G) ∘ T) x| ≤ ε * (1 + ‖C‖) * 1 x ∧ ‖fderiv ℝ ((p - G) ∘ T) x‖ ≤ ε * (1 + ‖C‖) * 1 x * DD x
    have Ts : ContDiffAt ℝ (⊤:ℕ∞) T x := contDiffAt_pi.2 fun k => ((hC k.2).pr k.1 x hx).1
    obtain ⟨q1, q2⟩ := hq _ (T1 x hx)
    --> q1 : |p (T x) - G (T x)| ≤ ε;  q2 : ‖fderiv ℝ p (T x) - fderiv ℝ G (T x)‖ ≤ ε
    have := DD0 x
    --> this : 0 ≤ DD x
    have Td : ‖fderiv ℝ T x‖ ≤ (1 + ‖C‖) * DD x := by
      rw [show fderiv ℝ T x = _ from fderiv_pi fun k : Fin 10 × Option (Fin 3) => ((hC k.2).pr k.1).df hx]
      --> ⊢ ‖ContinuousLinearMap.pi fun i => fderiv ℝ (fun x => a i.2 (x i.1)) x‖ ≤ (1 + ‖C‖) * DD x
      refine ContinuousLinearMap.norm_pi_le_of_le (fun k => ((hC k.2).pr k.1 x hx).2.2.trans ?_) (by positivity)
      --> k : Fin 10 × Option (Fin 3)  ⊢ C k.2 * (fun x => 1 (x k.1)) x * DD x ≤ (1 + ‖C‖) * DD x
      gcongr; simp; /-> ⊢ C k.2 ≤ 1 + ‖C‖ -/ linarith [norm_le_pi_norm C k.2, Real.le_norm_self (C k.2)]
    refine ⟨(ps.sub Gs).contDiffAt.comp x Ts, q1.trans (by simp [he]), ?_⟩
    --> ⊢ ‖fderiv ℝ ((p - G) ∘ T) x‖ ≤ ε * (1 + ‖C‖) * 1 x * DD x
    have d1 := ps.differentiable (by simp) (T x)
    --> d1 : DifferentiableAt ℝ p (T x)
    have d2 := Gs.differentiable (by simp) (T x)
    --> d2 : DifferentiableAt ℝ G (T x)
    rw [fderiv_comp x (d1.sub d2) (Ts.differentiableAt (by simp)), fderiv_sub d1 d2]
    --> ⊢ ‖(fderiv ℝ p (T x) - fderiv ℝ G (T x)) ∘SL fderiv ℝ T x‖ ≤ ε * (1 + ‖C‖) * 1 x * DD x
    refine (ContinuousLinearMap.opNorm_comp_le _ _).trans ?_
    --> ⊢ ‖fderiv ℝ p (T x) - fderiv ℝ G (T x)‖ * ‖fderiv ℝ T x‖ ≤ ε * (1 + ‖C‖) * 1 x * DD x
    grw [q2, Td]; /-> ⊢ ε * ((1 + ‖C‖) * DD x) ≤ ε * (1 + ‖C‖) * 1 x * DD x -/ simp [mul_assoc]
  have := c.mul hW
  --> this : Ctl Reg DD (1 * WW) (2 * (ε * (1 + ‖C‖)) * W) ((p - G) ∘ T * WW)
  rw [one_mul, show 2 * (ε * (1 + ‖C‖)) * W = ε * (2 * (1 + ‖C‖) * W) by ring] at this
  --> this : Ctl Reg DD WW (ε * (2 * (1 + ‖C‖) * W)) ((p - G) ∘ T * WW)
  exact this.congr Reg_open fun x hx => by simp [Ge x hx, sub_mul]
lemma Tn_anti {ψ g C} (hp : Pauli 5 ψ) (hg : g ∈ Tn Orb) (h : Nice C (g - ψ)) : ∃ g ∈ Tn Orb, Pauli 5 g ∧ Nice C (g - ψ) := by
  classical
  let G := Subgroup.closure {p : Equiv.Perm (Fin 10) | ∃ i j : Fin 10, i ≠ j ∧ (i.1 < 5 ↔ j.1 < 5) ∧ p = Equiv.swap i j}
  obtain ⟨s, s1, s2⟩ : ∃ s : Equiv.Perm (Fin 10) →* ℝ, (∀ p, |s p| = 1) ∧ ∀ i j, i ≠ j → s (Equiv.swap i j) = -1 :=
    ⟨(Int.castRingHom ℝ).toMonoidHom.comp ((Units.coeHom ℤ).comp Equiv.Perm.sign), fun p => by rcases Int.units_eq_one_or (Equiv.Perm.sign p) with h | h <;> simp [h], fun i j h => by simp [h]⟩
  have e (p) (h : p ∈ G) : ∀ x, s p * ψ (x ∘ p) = ψ x := by
    induction h using Subgroup.closure_induction'' with
    --> h : p ∈ {p | ∃ i j, i ≠ j ∧ (↑i < 5 ↔ ↑j < 5) ∧ p = Equiv.swap i j}
    | mem p h => obtain ⟨i, j, a, b, rfl⟩ := h; /-> h : Nice C (g - ψ);  i j : Fin 10;  a : i ≠ j;  b : ↑i < 5 ↔ ↑j < 5  ⊢ ∀ (x : Fin 10 → Space), s (Equiv.swap i j) * ψ (x ∘ ⇑(Equiv.swap i j)) = ψ x -/ simp [s2 _ _ a, hp i j a b]
    --> h : p ∈ {p | ∃ i j, i ≠ j ∧ (↑i < 5 ↔ ↑j < 5) ∧ p = Equiv.swap i j}
    --> ⊢ ∀ (x : Fin 10 → Space), s p⁻¹ * ψ (x ∘ ⇑p⁻¹) = ψ x
    | inv_mem p h => obtain ⟨i, j, a, b, rfl⟩ := h; /-> h : Nice C (g - ψ);  i j : Fin 10;  a : i ≠ j;  b : ↑i < 5 ↔ ↑j < 5  ⊢ ∀ (x : Fin 10 → Space), s (Equiv.swap i j)⁻¹ * ψ (x ∘ ⇑(Equiv.swap i j)⁻¹) = ψ x -/ simp [s2 _ _ a, hp i j a b]
    --> h : Nice C (g - ψ)  ⊢ ∀ (x : Fin 10 → Space), s 1 * ψ (x ∘ ⇑1) = ψ x
    | one => simp
    --> h : Nice C (g - ψ);  q : Equiv.Perm (Fin 10)
    --> hx✝ : p ∈ Subgroup.closure {p | ∃ i j, i ≠ j ∧ (↑i < 5 ↔ ↑j < 5) ∧ p = Equiv.swap i j}
    --> hy✝ : q ∈ Subgroup.closure {p | ∃ i j, i ≠ j ∧ (↑i < 5 ↔ ↑j < 5) ∧ p = Equiv.swap i j}
    --> a : ∀ (x : Fin 10 → Space), s p * ψ (x ∘ ⇑p) = ψ x
    --> b : ∀ (x : Fin 10 → Space), s q * ψ (x ∘ ⇑q) = ψ x
    --> ⊢ ∀ (x : Fin 10 → Space), s (p * q) * ψ (x ∘ ⇑(p * q)) = ψ x
    | mul p q _ _ a b => intro x; rw [← a x, ← b (x ∘ p), map_mul, mul_assoc]; /-> x : Fin 10 → Space  ⊢ s p * (s q * ψ (x ∘ ⇑(p * q))) = s p * (s q * ψ ((x ∘ ⇑p) ∘ ⇑q)) -/ rfl
  have : Fintype G := Fintype.ofFinite _
  let n : ℝ := Fintype.card G
  have n0 : 0 < n := by simp [n, Fintype.card_pos]
  refine ⟨∑ p : G, (n⁻¹ * s p) • fun x => g (x ∘ p.1), sum_mem fun p _ => Submodule.smul_mem _ _ (Tn_perm _ hg), fun i j a b x => ?_, ?_⟩
  --> i j : Fin 10;  a : i ≠ j;  b : ↑i < 5 ↔ ↑j < 5;  x : Fin 10 → Space
  --> ⊢ (∑ p, (n⁻¹ * s ↑p) • fun x => g (x ∘ ⇑↑p)) (x ∘ ⇑(Equiv.swap i j)) = -(∑ p, (n⁻¹ * s ↑p) • fun x => g (x ∘ ⇑↑p)) x
  · simp only [Finset.sum_apply, ← sum_neg_distrib]
    --> ⊢ ∑ c, ((n⁻¹ * s ↑c) • fun x => g (x ∘ ⇑↑c)) (x ∘ ⇑(Equiv.swap i j)) = ∑ x_1, -((n⁻¹ * s ↑x_1) • fun x => g (x ∘ ⇑↑x_1)) x
    refine Fintype.sum_equiv (Equiv.mulLeft ⟨_, Subgroup.subset_closure ⟨i, j, a, b, rfl⟩⟩) _ _ fun p => ?_
    --> p : ↥G
    --> ⊢ ((n⁻¹ * s ↑p) • fun x => g (x ∘ ⇑↑p)) (x ∘ ⇑(Equiv.swap i j)) = -((n⁻¹ * s ↑((Equiv.mulLeft ⟨Equiv.swap i j, ⋯⟩) p)) • fun x => g (x ∘ ⇑↑((Equiv.mulLeft ⟨Equiv.swap i j, ⋯⟩) p))) x
    simp [s2 _ _ a, Function.comp_assoc]
  --> ⊢ Nice C ((∑ p, (n⁻¹ * s ↑p) • fun x => g (x ∘ ⇑↑p)) - ψ)
  have c (p : Equiv.Perm (Fin 10)) : Nice C fun x => (g - ψ) (x ∘ p) := by
    have : Ctl Reg DD (fun x => WW (x ∘ p)) C fun x => (g - ψ) (x ∘ p) := h.comp (ContinuousLinearMap.pi fun i => ContinuousLinearMap.proj (p i) : XN →L[ℝ] XN)
      (fun x => (pi_norm_le_iff_of_nonneg (norm_nonneg _)).2 fun i => norm_le_pi_norm x _) fun x hx => ⟨fun i => hx _, (Equiv.sum_comp p fun i => ‖x i‖⁻¹).le⟩
    rwa [show (fun x => WW (x ∘ p)) = WW from funext fun x => Equiv.prod_comp p fun i => sf (x i) * sf (x i)] at this
  have := Ctl.sum univ fun p : G => (c p).smul (n⁻¹ * s p)
  --> this : Ctl Reg DD WW (∑ i, |n⁻¹ * s ↑i| * C) (∑ i, (n⁻¹ * s ↑i) • fun x => (g - ψ) (x ∘ ⇑↑i))
  unfold Nice; convert this using 1
  --> ⊢ C = ∑ i, |n⁻¹ * s ↑i| * C
  · simp [s1, n]
  --> ⊢ (∑ p, (n⁻¹ * s ↑p) • fun x => g (x ∘ ⇑↑p)) - ψ = ∑ i, (n⁻¹ * s ↑i) • fun x => (g - ψ) (x ∘ ⇑↑i)
  · ext x; /-> x : XN  ⊢ ((∑ p, (n⁻¹ * s ↑p) • fun x => g (x ∘ ⇑↑p)) - ψ) x = (∑ i, (n⁻¹ * s ↑i) • fun x => (g - ψ) (x ∘ ⇑↑i)) x -/ simp [mul_sub, mul_assoc, e _ (Subtype.prop _), n]
lemma LBs_of {V} (hV : PotN V) (L : ∀ g ∈ Tn Orb, Pauli 5 g → 0 ≤ QQ V g) : LBs V := fun ψ hs hc hp => by
  --> ⊢ 0 ≤ QQ V ψ
  obtain ⟨K, hK⟩ := Tn_dense hs hc
  --> K : ℝ;  hK : ∀ ε > 0, ∃ g ∈ Tn Orb, Nice (ε * K) (g - ψ)
  choose g a b c using fun n : ℕ => (hK (1 / (n + 1)) (by positivity)).elim fun g h => Tn_anti hp h.1 h.2
  --> g : ℕ → XN → ℝ;  a : ∀ (n : ℕ), g n ∈ Tn Orb;  b : ∀ (n : ℕ), Pauli 5 (g n)
  --> c : ∀ (n : ℕ), Nice (1 / (↑n + 1) * K) (g n - ψ)
  obtain ⟨C, hC⟩ : ∃ C, Nice C ψ := ⟨_, ((Tn_nice (a 0)).choose_spec.add ((c 0).smul (-1))).congr Reg_open (by simp)⟩
  refine QQ_lim hV (f := g) (C := |K| + C) (fun n => ?_) (fun x hx => ?_) fun n => L _ (a n) (b n)
  --> n : ℕ  ⊢ Nice (|K| + C) (g n)
  · refine (((c n).up ?_).add hC).congr Reg_open (by simp)
    --> ⊢ 1 / (↑n + 1) * K ≤ |K|
    exact (mul_le_mul_of_nonneg_left (le_abs_self K) (by positivity)).trans (mul_le_of_le_one_left (abs_nonneg _) (div_le_self zero_le_one (by simp)))
  --> x : XN;  hx : Reg x
  --> ⊢ Tendsto (fun x_1 => g x_1 x) atTop (𝓝 (ψ x)) ∧ Tendsto (fun n => fderiv ℝ (g n) x) atTop (𝓝 (fderiv ℝ ψ x))
  have t := ((tendsto_one_div_add_atTop_nhds_zero_nat (𝕜 := ℝ)).mul_const K).mul_const (WW x)
  --> t : Tendsto (fun x_1 => 1 / (↑x_1 + 1) * K * WW x) atTop (𝓝 (0 * K * WW x))
  constructor <;> rw [← tendsto_sub_nhds_zero_iff]
  --> ⊢ Tendsto (fun x_1 => g x_1 x - ψ x) atTop (𝓝 0)
  · exact squeeze_zero_norm (fun n => (c n x hx).2.1) (by simpa using t)
  --> ⊢ Tendsto (fun x_1 => fderiv ℝ (g x_1) x - fderiv ℝ ψ x) atTop (𝓝 0)
  · refine squeeze_zero_norm (fun n => le_trans ?_ (c n x hx).2.2) (by simpa using t.mul_const (DD x))
    --> n : ℕ  ⊢ ‖fderiv ℝ (g n) x - fderiv ℝ ψ x‖ ≤ ‖fderiv ℝ (g n - ψ) x‖
    rw [fderiv_sub ((Tn_nice (a n)).choose_spec.df hx) (hC.df hx)]
end

end
section
open MeasureTheory Filter Topology Finset
noncomputable section
def HI {α} [MeasureSpace α] (f : α → ℝ) (v : ℝ) : Prop := Integrable f ∧ ∫ x, f x = v
section
variable {α : Type} [MeasureSpace α] {f g : α → ℝ} {u v : ℝ}
lemma HI.add (a : HI f u) (b : HI g v) : HI (fun x => f x + g x) (u + v) := ⟨a.1.add b.1, by rw [integral_add a.1 b.1, a.2, b.2]⟩
lemma HI.sub (a : HI f u) (b : HI g v) : HI (fun x => f x - g x) (u - v) := ⟨a.1.sub b.1, by rw [integral_sub a.1 b.1, a.2, b.2]⟩
lemma HI.mul (a : HI f u) (c : ℝ) : HI (fun x => c * f x) (c * u) := ⟨a.1.const_mul c, by rw [integral_const_mul, a.2]⟩
lemma HI.sum {ι} (s : Finset ι) {f : ι → α → ℝ} {u : ι → ℝ} (a : ∀ i ∈ s, HI (f i) (u i)) : HI (fun x => ∑ i ∈ s, f i x) (∑ i ∈ s, u i) := …  -- left out, as it's much like another proof
lemma HI.ae (a : HI f u) (h : ∀ᵐ x, f x = g x) (e : u = v) : HI g v := ⟨a.1.congr h, by rw [← integral_congr_ae h, a.2, e]⟩
lemma HI.cg (a : HI f u) (h : ∀ x, f x = g x) (e : u = v) : HI g v := a.ae (ae_of_all _ h) e
end
section
variable {ι : Type} [Fintype ι] [DecidableEq ι]
def D1 {n} (c : (Fin n → ι) → ℝ) (h : ι → ι → ℝ) (i : Fin n) : ℝ := ∑ I, ∑ J, c I * c J * (h (I i) (J i) * if ∀ k, k ≠ i → I k = J k then 1 else 0)
def D2 {n} (c : (Fin n → ι) → ℝ) (V : ι → ι → ι → ι → ℝ) (i j : Fin n) : ℝ := ∑ I, ∑ J, c I * c J * (V (I i) (I j) (J i) (J j) * if ∀ k, k ≠ i → k ≠ j → I k = J k then 1 else 0)
def PauliC (c : (Fin 10 → ι) → ℝ) : Prop := ∀ i j : Fin 10, i ≠ j → (i.val < 5 ↔ j.val < 5) → ∀ x, c (x ∘ Equiv.swap i j) = -c x
def Psi (φ : ι → Space → ℝ) (c : (Fin 10 → ι) → ℝ) (x : XN) : ℝ := ∑ I, c I * ∏ i, φ (I i) (x i)
def EnC (nu : List (ℝ × Space)) (φ : ι → Space → ℝ) (c : (Fin 10 → ι) → ℝ) : ℝ :=
  ∑ i, D1 c (fun a b => Ham nu (φ a) (φ b)) i + ∑ i, ∑ j ∈ Iio i, D2 c (fun a b c d => Eri cou (φ a) (φ b) (φ c) (φ d)) i j
lemma HI.sq {κ} [Fintype κ] {w : XN → ℝ} {f : κ → XN → ℝ} {M : κ → κ → ℝ} (c : κ → ℝ) (h : ∀ I J, HI (fun x => w x * (f I x * f J x)) (M I J)) :
    HI (fun x => w x * (∑ I, c I * f I x) ^ 2) (∑ I, ∑ J, c I * c J * M I J) :=
  (HI.sum _ fun I _ => HI.sum _ fun J _ => (h I J).mul _).cg (fun x => by
    --> ⊢ ∑ i, ∑ i_1, c i * c i_1 * (w x * (f i x * f i_1 x)) = w x * (∑ I, c I * f I x) ^ 2
    rw [pow_two, sum_mul_sum]; simp only [mul_sum]; exact sum_congr rfl fun _ _ => sum_congr rfl fun _ _ => by ring) rfl
variable {φ : ι → Space → ℝ} (hφ : ∀ a, φ a ∈ Orb) (ho : ∀ a b, ∫ x, φ a x * φ b x = if a = b then 1 else 0) (c : (Fin 10 → ι) → ℝ)
include hφ ho
lemma Psi_nrm : HI (fun x => 1 * Psi φ c x ^ 2) (∑ I, c I ^ 2) := by
  refine (HI.sq (w := fun _ => 1) (f := fun (I : Fin 10 → ι) x => ∏ i, φ (I i) (x i)) (M := fun I J => if I = J then 1 else 0) c fun I J => ?_).cg (fun _ => rfl) (by simp [sq])
  --> I J : Fin 10 → ι
  --> ⊢ HI (fun x => 1 * ((∏ i, φ (I i) (x i)) * ∏ i, φ (J i) (x i))) (if I = J then 1 else 0)
  simp only [one_mul, ← prod_mul_distrib]
  --> ⊢ HI (fun x => ∏ x_1, φ (I x_1) (x x_1) * φ (J x_1) (x x_1)) (if I = J then 1 else 0)
  refine ⟨Integrable.fintype_prod fun k => Orb_int (hφ (I k)) (hφ (J k)), ?_⟩
  --> ⊢ ∫ (x : XN), (fun x => ∏ x_1, φ (I x_1) (x x_1) * φ (J x_1) (x x_1)) x = if I = J then 1 else 0
  rw [integral_fintype_prod_volume_eq_prod fun k x => φ (I k) x * φ (J k) x]; /-> ⊢ ∏ i, ∫ (x : Space), φ (I i) x * φ (J i) x = if I = J then 1 else 0 -/ simp [ho, prod_boole, funext_iff]
lemma Psi_QQ (nu E) : QQ (fun x => coulomb nu x - E) (Psi φ c) = EnC nu φ c - E * ∑ I, c I ^ 2 := by
  have o (i) (w : Space → ℝ) (g : ι → Space → ℝ) (h : ∀ a b, Integrable fun x => w x * (g a x * g b x)) :
      HI (fun x : XN => w (x i) * (∑ I, c I * (g (I i) (x i) * ∏ k ∈ univ.erase i, φ (I k) (x k))) ^ 2) (D1 c (fun a b => Loc w (g a) (g b)) i) := by
    refine HI.sq c fun I J => HI.cg (one_prod i _ _ (fun k => Orb_int (hφ (I k)) (hφ (J k))) (h (I i) (J i))) (fun x => ?_) ?_
    --> I J : Fin 10 → ι;  x : XN
    --> ⊢ w (x i) * (g (I i) (x i) * g (J i) (x i)) * ∏ k ∈ univ.erase i, φ (I k) (x k) * φ (J k) (x k) = w (x i) * (… * (g (J i) (x i) * ∏ k ∈ univ.erase i, φ (J k) (x k)))
    · simp only [prod_mul_distrib]; /-> ⊢ … * ((∏ x_1 ∈ univ.erase i, φ (I x_1) (x x_1)) * ∏ x_1 ∈ univ.erase i, φ (J x_1) (x x_1)) = w (x i) * ((g (I i) (x i) * ∏ x_1 ∈ univ.erase i, φ (I x_1) (x x_1)) * (g (J i) (x i) * ∏ x_1 ∈ univ.erase i, φ (J x_1) (x x_1))) -/ ring
    --> I J : Fin 10 → ι
    --> ⊢ (∫ (x : Space), w x * (g (I i) x * g (J i) x)) * ∏ k ∈ univ.erase i, ∫ (x : Space), φ (I k) x * φ (J k) x = (fun a b => Loc w (g a) (g b)) (I i) (J i) * if ∀ (k : Fin 10), k ≠ i → I k = J k then 1 else 0
    · simp [ho, prod_boole, Loc]
  have t (i j) (h : j ∈ Iio i) : HI (fun x : XN => cou (x i) (x j) * Psi φ c x ^ 2) (D2 c (fun a b c d => Eri cou (φ a) (φ b) (φ c) (φ d)) i j) := by
    refine HI.sq c fun I J => HI.cg (two_prod (mem_Iio.1 h).ne _ (fun k => Orb_int (hφ (I k)) (hφ (J k))) (pair_int (hφ _) (hφ _) (hφ _) (hφ _))) (fun x => ?_) ?_
    --> I J : Fin 10 → ι;  x : XN
    --> ⊢ cou (x i) (x j) * ∏ k, φ (I k) (x k) * φ (J k) (x k) = cou (x i) (x j) * ((∏ i, φ (I i) (x i)) * ∏ i, φ (J i) (x i))
    · simp only [prod_mul_distrib]
    --> I J : Fin 10 → ι
    --> ⊢ ((∫ (x : Space), φ (I i) x * φ (J i) x * ∫ (y : Space), cou x y * (φ (I j) y * φ (J j) y)) * ∏ k, if k = i ∨ k = j then 1 else ∫ (x : Space), φ (I k) x * φ (J k) x) = … (I i) (I j) (J i) (J j) * if ∀ (k : Fin 10), k ≠ i → k ≠ j → I k = J k then 1 else 0
    · congr 1; simp only [ho, ← ite_or, prod_boole]; congr 1; /-> ⊢ (∀ i_1 ∈ univ, (i_1 = i ∨ i_1 = j) ∨ I i_1 = J i_1) = ∀ (k : Fin 10), k ≠ i → k ≠ j → I k = J k -/ grind
  have d (x) (hx : Reg x) (i k) : fderiv ℝ (Psi φ c) x (Pi.single i (EuclideanSpace.single k 1)) = ∑ I, c I * (pd k (φ (I i)) (x i) * ∏ k ∈ univ.erase i, φ (I k) (x k)) := by
    have : HasFDerivAt (Psi φ c) _ x := HasFDerivAt.fun_sum fun I _ => (HasFDerivAt.finset_prod fun k _ => (Orb_df (hφ (I k)) (hx k)).hasFDerivAt.comp x (hasFDerivAt_apply k x)).const_mul (c I)
    --> this : HasFDerivAt (Psi φ c) (∑ i, c i • ∑ i_1, (∏ j ∈ univ.erase i_1, φ (i j) (x j)) • fderiv ℝ (φ (i i_1)) (x i_1) ∘SL ContinuousLinearMap.proj i_1) x
    rw [this.fderiv, ContinuousLinearMap.sum_apply]
    --> ⊢ ∑ i_1, (c i_1 • ∑ i, (∏ j ∈ univ.erase i, φ (i_1 j) (x j)) • fderiv ℝ (φ (i_1 i)) (x i) ∘SL ContinuousLinearMap.proj i) … = …
    refine sum_congr rfl fun I _ => ?_
    --> I : Fin 10 → ι;  x✝ : I ∈ univ
    --> ⊢ (c I • ∑ i, (∏ j ∈ univ.erase i, φ (I j) (x j)) • fderiv ℝ (φ (I i)) (x i) ∘SL ContinuousLinearMap.proj i) … = …
    rw [ContinuousLinearMap.smul_apply, ContinuousLinearMap.sum_apply, sum_eq_single i (by intro b _ h; simp [h]) (by simp)]
    --> ⊢ c I • ((∏ j ∈ univ.erase i, φ (I j) (x j)) • …) … = …
    simp [pd, mul_comm]
  have e (x : XN) (i) : ∑ I, c I * (φ (I i) (x i) * ∏ k ∈ univ.erase i, φ (I k) (x k)) = Psi φ c x := sum_congr rfl fun I _ => by rw [← mul_prod_erase _ _ (mem_univ i)]
  refine (((((HI.sum univ fun i _ => HI.sum univ fun k _ => (o i 1 (fun a => pd k (φ a)) (fun a b => by simpa using pd_int (hφ a) (hφ b) k)).mul (1 / 2)).sub
    (HI.sum univ fun i _ => HI.sum univ fun (j : Fin nu.length) _ => (o i _ φ fun a b => (Pot_cou nu[j.1].2).int (hφ a) (hφ b)).mul nu[j.1].1)).add
    (HI.sum univ fun i _ => HI.sum _ (t i))).sub ((Psi_nrm hφ ho c).mul E)).ae (Reg_ae.mono fun x hx => ?_) ?_).2
  --> x : XN;  hx : Reg x
  --> ⊢ ∑ i, ∑ i_1, 1 / 2 * (1 (x i) * (∑ I, c I * (pd i_1 (φ (I i)) (x i) * ∏ k ∈ univ.erase i, φ (I k) (x k))) ^ 2) - ∑ i, ∑ i_1, nu[↑i_1].1 * (cou nu[↑i_1].2 (x i) * (∑ I, c I * (φ (I i) (x i) * ∏ k ∈ univ.erase i, φ (I k) (x k))) ^ 2) + ∑ i, ∑ i_1 < i, cou (x i) (x i_1) * Psi φ c x ^ 2 - E * (1 * Psi φ c x ^ 2) = kinetic (fun x => 1) (Psi φ c) x + (fun x => coulomb nu x - E) x * Psi φ c x ^ 2
  · simp only [e, kinetic, d x hx, coul_eq, sub_mul, sum_mul, Pi.one_apply, one_mul, mul_one, mul_assoc, div_eq_inv_mul]; ring
  --> ⊢ ∑ i, ∑ i_1, 1 / 2 * D1 c (fun a b => Loc 1 (pd i_1 (φ a)) (pd i_1 (φ b))) i - ∑ i, ∑ i_1, nu[↑i_1].1 * D1 c (fun a b => Loc (cou nu[↑i_1].2) (φ a) (φ b)) i + ∑ i, ∑ i_1 < i, D2 c (fun a b c d => Eri cou (φ a) (φ b) (φ c) (φ d)) i i_1 - E * ∑ I, c I ^ 2 = EnC nu φ c - E * ∑ I, c I ^ 2
  · rw [← sum_sub_distrib, EnC]; congr 3; ext i
    --> i : Fin 10  ⊢ … - … = D1 c (fun a b => Ham nu (φ a) (φ b)) i
    have l {κ : Type} [Fintype κ] (z : κ → ℝ) (h : κ → ι → ι → ℝ) : ∑ k, z k * D1 c (h k) i = D1 c (fun a b => ∑ k, z k * h k a b) i := by
      simp only [D1, mul_sum, sum_mul]; rw [sum_comm]; refine sum_congr rfl fun _ _ => ?_
      --> x✝¹ : Fin 10 → ι;  x✝ : x✝¹ ∈ univ
      --> ⊢ ∑ x, ∑ i_1, z x * (c x✝¹ * c i_1 * (h x (x✝¹ i) (i_1 i) * if ∀ (k : Fin 10), k ≠ i → x✝¹ k = i_1 k then 1 else 0)) = ∑ x, ∑ i_1, c x✝¹ * c x * (z i_1 * h i_1 (x✝¹ i) (x i) * if ∀ (k : Fin 10), k ≠ i → x✝¹ k = x k then 1 else 0)
      rw [sum_comm]; /-> ⊢ ∑ y, ∑ x, z x * (c x✝¹ * c y * (h x (x✝¹ i) (y i) * if ∀ (k : Fin 10), k ≠ i → x✝¹ k = y k then 1 else 0)) = … -/ exact sum_congr rfl fun _ _ => sum_congr rfl fun _ _ => by ring
    rw [l, l]; simp only [D1, ← sum_sub_distrib]
    --> ⊢ ∑ x, ∑ x_1, (c x * c x_1 * ((∑ k, 1 / 2 * Loc 1 (pd k (φ (x i))) (pd k (φ (x_1 i)))) * if ∀ (k : Fin 10), k ≠ i → x k = x_1 k then 1 else 0) - c x * c x_1 * ((∑ k, nu[↑k].1 * Loc (cou nu[↑k].2) (φ (x i)) (φ (x_1 i))) * if ∀ (k : Fin 10), k ≠ i → x k = x_1 k then 1 else 0)) = ∑ x, ∑ x_1, c x * c x_1 * (Ham nu (φ (x i)) (φ (x_1 i)) * if ∀ (k : Fin 10), k ≠ i → x k = x_1 k then 1 else 0)
    refine sum_congr rfl fun _ _ => sum_congr rfl fun _ _ => ?_
    --> x✝³ : Fin 10 → ι;  x✝² : x✝³ ∈ univ;  x✝¹ : Fin 10 → ι;  x✝ : x✝¹ ∈ univ
    --> ⊢ c x✝³ * c x✝¹ * ((∑ k, 1 / 2 * Loc 1 (pd k (φ (x✝³ i))) (pd k (φ (x✝¹ i)))) * if ∀ (k : Fin 10), k ≠ i → x✝³ k = x✝¹ k then 1 else 0) - c x✝³ * c x✝¹ * ((∑ k, nu[↑k].1 * Loc (cou nu[↑k].2) (φ (x✝³ i)) (φ (x✝¹ i))) * if ∀ (k : Fin 10), k ≠ i → x✝³ k = x✝¹ k then 1 else 0) = c x✝³ * c x✝¹ * (Ham nu (φ (x✝³ i)) (φ (x✝¹ i)) * if ∀ (k : Fin 10), k ≠ i → x✝³ k = x✝¹ k then 1 else 0)
    simp only [Ham, Kin, Loc, Pi.one_apply, one_mul, ← mul_sum]; /-> ⊢ c x✝³ * c x✝¹ * ((1 / 2 * ∑ i_1, ∫ (x : Space), pd i_1 (φ (x✝³ i)) x * pd i_1 (φ (x✝¹ i)) x) * …) - c x✝³ * c x✝¹ * ((∑ k, nu[↑k].1 * ∫ (x : Space), cou nu[↑k].2 x * (φ (x✝³ i) x * φ (x✝¹ i) x)) * …) = c x✝³ * c x✝¹ * (((∑ i_1, ∫ (x : Space), pd i_1 (φ (x✝³ i)) x * pd i_1 (φ (x✝¹ i)) x) / 2 - ∑ j, nu[↑j].1 * ∫ (x : Space), cou nu[↑j].2 x * (φ (x✝³ i) x * φ (x✝¹ i) x)) * …) -/ ring
omit hφ ho
lemma Psi_sw (i j) (x : XN) : Psi φ c (x ∘ Equiv.swap i j) = Psi φ (fun I => c (I ∘ Equiv.swap i j)) x := by
  have v : Function.Involutive fun I : Fin 10 → ι => I ∘ Equiv.swap i j := fun I => by ext; /-> I : Fin 10 → ι  ⊢ (fun I => I ∘ ⇑(Equiv.swap i j)) ((fun I => I ∘ ⇑(Equiv.swap i j)) I) x✝ = I x✝ -/ simp
  refine (Fintype.sum_bijective _ v.bijective _ _ fun I => ?_).symm
  --> I : Fin 10 → ι
  --> ⊢ … I * ∏ i, φ (I i) (x i) = c (I ∘ ⇑(Equiv.swap i j)) * ∏ i_1, φ ((I ∘ ⇑(Equiv.swap i j)) i_1) ((x ∘ ⇑(Equiv.swap i j)) i_1)
  rw [← Equiv.prod_comp (Equiv.swap i j)]; /-> ⊢ … * ∏ i_1, φ (I ((Equiv.swap i j) i_1)) (x ((Equiv.swap i j) i_1)) = … -/ rfl
include hφ ho in
lemma LBs.enc {nu E} (L : LBs fun x => coulomb nu x - E) (hp : PauliC c) : E * ∑ I, c I ^ 2 ≤ EnC nu φ c := by
  have m : Psi φ c ∈ Tn Orb := by
    rw [show Psi φ c = ∑ I, c I • fun x => ∏ i, φ (I i) (x i) by ext; /-> x✝ : XN  ⊢ Psi φ c x✝ = (∑ I, c I • fun x => ∏ i, φ (I i) (x i)) x✝ -/ simp [Psi]]
    --> ⊢ (∑ I, c I • fun x => ∏ i, φ (I i) (x i)) ∈ Tn Orb
    exact sum_mem fun I _ => Submodule.smul_mem _ _ (Submodule.subset_span ⟨_, fun i => hφ (I i), rfl⟩)
  have := L.nice (PotN_c nu E) (Tn_nice m).choose_spec fun i j a b x => by rw [Psi_sw]; /-> i j : Fin 10;  a : i ≠ j;  b : ↑i < 5 ↔ ↑j < 5;  x : Fin 10 → Space  ⊢ Psi φ (fun I => c (I ∘ ⇑(Equiv.swap i j))) x = -Psi φ c x -/ simp [hp i j a b, Psi]
  --> this : 0 ≤ QQ (fun x => coulomb nu x - E) (Psi φ c)
  rw [Psi_QQ hφ ho] at this; /-> this : 0 ≤ EnC nu φ c - E * ∑ I, c I ^ 2 -/ linarith
end
def ON {ι} [DecidableEq ι] (s : Finset ι) (φ : ι → Space → ℝ) : Prop := (∀ a, φ a ∈ Orb) ∧ ∀ a ∈ s, ∀ b ∈ s, ∫ x, φ a x * φ b x = if a = b then 1 else 0
lemma ON.step {ι} [DecidableEq ι] {s : Finset ι} {φ} (h : ON s φ) {e} (he : e ∉ s) {f} (hf : f ∈ Orb) :
    f ∈ Submodule.span ℝ (φ '' s) ∨ ∃ χ, ON (insert e s) χ ∧ (∀ a ∈ s, χ a = φ a) ∧ f ∈ Submodule.span ℝ (χ '' ↑(insert e s)) := by
  let p := ∑ a ∈ s, (∫ x, φ a x * f x) • φ a
  have ps : p ∈ Submodule.span ℝ (φ '' s) := sum_mem fun a ha => Submodule.smul_mem _ _ (Submodule.subset_span ⟨a, ha, rfl⟩)
  obtain ⟨g, hg⟩ : ∃ g, g = f - p := ⟨_, rfl⟩
  have gO : g ∈ Orb := hg ▸ sub_mem hf (sum_mem fun a _ => Orb.smul_mem _ (h.1 a))
  have o (b) (hb : b ∈ s) : ∫ x, φ b x * g x = 0 :=
    ((HI.sub ⟨Orb_int (h.1 b) hf, rfl⟩ (HI.sum s fun a ha => HI.mul ⟨Orb_int (h.1 b) (h.1 a), h.2 b hb a ha⟩ (∫ x, φ a x * f x))).cg
      (fun x => by simp [hg, p, mul_sub, mul_sum, mul_left_comm]) (by simp [hb])).2
  obtain z | z := (integral_nonneg (μ := volume) (f := fun x => g x * g x) fun x => mul_self_nonneg (g x)).eq_or_lt
  --> z : 0 = ∫ (x : Space), g x * g x
  · left; /-> ⊢ f ∈ Submodule.span ℝ (φ '' ↑s) -/ rwa [sub_eq_zero.1 (hg.symm.trans (Orb_def gO z.symm))]
  --> z : 0 < ∫ (x : Space), g x * g x
  obtain ⟨r, r0, hr⟩ : ∃ r, 0 < r ∧ ∫ x, g x * g x = r * r := ⟨_, Real.sqrt_pos.2 z, (Real.mul_self_sqrt z.le).symm⟩
  have u (a) (ha : a ∈ s) : Function.update φ e (r⁻¹ • g) a = φ a := Function.update_of_ne (by grind) _ _
  refine .inr ⟨_, ⟨fun a => ?_, fun a ha b hb => ?_⟩, u, ?_⟩
  --> a : ι  ⊢ Function.update φ e (r⁻¹ • g) a ∈ Orb
  · by_cases q : a = e <;> simp [q, h.1, Orb.smul_mem _ gO]
  --> a : ι;  ha : a ∈ insert e s;  b : ι;  hb : b ∈ insert e s
  --> ⊢ ∫ (x : Space), Function.update φ e (r⁻¹ • g) a x * Function.update φ e (r⁻¹ • g) b x = if a = b then 1 else 0
  · rw [mem_insert] at ha hb
    --> ha : a = e ∨ a ∈ s;  hb : b = e ∨ b ∈ s
    rcases ha with rfl | ha <;> rcases hb with rfl | hb
    --> he : b ∉ s;  u : ∀ a ∈ s, Function.update φ b (r⁻¹ • g) a = φ a
    --> ⊢ ∫ (x : Space), Function.update φ b (r⁻¹ • g) b x * Function.update φ b (r⁻¹ • g) b x = if b = b then 1 else 0
    · simp [mul_mul_mul_comm r⁻¹ (g _), integral_const_mul, hr]; /-> ⊢ r⁻¹ * r⁻¹ * (r * r) = 1 -/ field_simp
    --> he : a ∉ s;  u : ∀ a_1 ∈ s, Function.update φ a (r⁻¹ • g) a_1 = φ a_1;  hb : b ∈ s
    --> ⊢ ∫ (x : Space), Function.update φ a (r⁻¹ • g) a x * Function.update φ a (r⁻¹ • g) b x = if a = b then 1 else 0
    · simp [u b hb, mul_comm _ (φ b _), mul_left_comm (φ b _), integral_const_mul, o b hb]; /-> ⊢ ¬a = b -/ grind
    --> ha : a ∈ s;  he : b ∉ s;  u : ∀ a ∈ s, Function.update φ b (r⁻¹ • g) a = φ a
    --> ⊢ ∫ (x : Space), Function.update φ b (r⁻¹ • g) a x * Function.update φ b (r⁻¹ • g) b x = if a = b then 1 else 0
    · simp [u a ha, mul_left_comm (φ a _), integral_const_mul, o a ha]; grind
    --> ha : a ∈ s;  hb : b ∈ s
    · rw [u a ha, u b hb, h.2 a ha b hb]
  --> ⊢ f ∈ Submodule.span ℝ (Function.update φ e (r⁻¹ • g) '' ↑(insert e s))
  · rw [show f = r • (r⁻¹ • g) + p by rw [smul_inv_smul₀ r0.ne', hg]; /-> ⊢ f = f - p + p -/ simp]
    --> ⊢ r • r⁻¹ • g + p ∈ Submodule.span ℝ (Function.update φ e (r⁻¹ • g) '' ↑(insert e s))
    refine add_mem (Submodule.smul_mem _ _ (Submodule.subset_span ⟨e, by simp, by simp⟩)) (Submodule.span_mono ?_ ps)
    --> ⊢ φ '' ↑s ⊆ Function.update φ e (r⁻¹ • g) '' ↑(insert e s)
    rintro _ ⟨a, ha, rfl⟩; /-> a : ι;  ha : a ∈ ↑s  ⊢ φ a ∈ Function.update φ e (r⁻¹ • g) '' ↑(insert e s) -/ exact ⟨a, mem_insert_of_mem ha, u a ha⟩
lemma LBs_orb {ι : Type} [DecidableEq ι] {S : ℕ → Finset ι} (hS : ∀ n, ∃ e ∉ S n, S (n + 1) = insert e (S n)) {B} (hB : ON (S 0) B) {nu E}
    (L : ∀ n φ, ON (S n) φ → (∀ a ∈ S 0, φ a = B a) → ∀ c, PauliC c → E * ∑ I, c I ^ 2 ≤ EnC nu (fun a : S n => φ a) c) : LBs fun x => coulomb nu x - E := by
  classical
  have mo : Monotone S := monotone_nat_of_le_succ fun n => by obtain ⟨e, -, h⟩ := hS n; /-> n : ℕ;  e : ι;  h : S (n + 1) = insert e (S n)  ⊢ S n ⊆ S (n + 1) -/ simp [h]
  have ex (t : Finset Orb) : ∃ n φ, ON (S n) φ ∧ (∀ a ∈ S 0, φ a = B a) ∧ ∀ f ∈ t, f.1 ∈ Submodule.span ℝ (φ '' S n) := by
    induction t using Finset.induction with
    --> ⊢ ∃ n φ, ON (S n) φ ∧ (∀ a ∈ S 0, φ a = B a) ∧ ∀ f ∈ ∅, ↑f ∈ Submodule.span ℝ (φ '' ↑(S n))
    | empty => exact ⟨0, B, hB, by simp, by simp⟩
    | insert f t _ ih =>
      --> f : ↥Orb;  a✝ : f ∉ t
      --> ih : ∃ n φ, ON (S n) φ ∧ (∀ a ∈ S 0, φ a = B a) ∧ ∀ f ∈ t, ↑f ∈ Submodule.span ℝ (φ '' ↑(S n))
      --> ⊢ ∃ n φ, ON (S n) φ ∧ (∀ a ∈ S 0, φ a = B a) ∧ ∀ f_1 ∈ insert f t, ↑f_1 ∈ Submodule.span ℝ (φ '' ↑(S n))
      obtain ⟨n, φ, a, b, c⟩ := ih; obtain ⟨e, he, h⟩ := hS n
      --> n : ℕ;  φ : ι → Space → ℝ;  a : ON (S n) φ;  b : ∀ a ∈ S 0, φ a = B a
      --> c : ∀ f ∈ t, ↑f ∈ Submodule.span ℝ (φ '' ↑(S n));  e : ι;  he : e ∉ S n
      --> h : S (n + 1) = insert e (S n)
      simp only [forall_mem_insert]
      --> ⊢ ∃ n φ, ON (S n) φ ∧ (∀ a ∈ S 0, φ a = B a) ∧ ↑f ∈ Submodule.span ℝ (φ '' ↑(S n)) ∧ ∀ x ∈ t, ↑x ∈ Submodule.span ℝ (φ '' ↑(S n))
      obtain q | ⟨χ, p, q, r⟩ := a.step he f.2
      --> q : ↑f ∈ Submodule.span ℝ (φ '' ↑(S n))
      · exact ⟨n, φ, a, b, q, c⟩
      --> χ : ι → Space → ℝ;  p : ON (insert e (S n)) χ;  q : ∀ a ∈ S n, χ a = φ a
      --> r : ↑f ∈ Submodule.span ℝ (χ '' ↑(insert e (S n)))
      refine ⟨n + 1, χ, h ▸ p, fun a ha => by rw [q a (mo n.zero_le ha), b a ha], h ▸ r, fun f hf => Submodule.span_mono ?_ (c f hf)⟩
      --> a✝ : f✝ ∉ t;  r : ↑f✝ ∈ Submodule.span ℝ (χ '' ↑(insert e (S n)));  hf : f ∈ t
      --> ⊢ φ '' ↑(S n) ⊆ χ '' ↑(S (n + 1))
      rintro _ ⟨a, ha, rfl⟩; /-> a : ι;  ha : a ∈ ↑(S n)  ⊢ φ a ∈ χ '' ↑(S (n + 1)) -/ exact ⟨a, mo n.le_succ ha, q a ha⟩
  refine LBs_of (PotN_c nu E) fun g hg hp => ?_
  --> g : XN → ℝ;  hg : g ∈ Tn Orb;  hp : Pauli 5 g  ⊢ 0 ≤ QQ (fun x => coulomb nu x - E) g
  obtain ⟨t, ht⟩ : ∃ t : Finset Orb, ∀ W, (∀ f ∈ t, f.1 ∈ W) → g ∈ Tn W := by
    clear hp
    induction hg using Submodule.span_induction with
    --> h : g ∈ {g | ∃ f, (∀ (i : Fin 10), f i ∈ Orb) ∧ g = fun x => ∏ i, f i (x i)}
    | mem g h => obtain ⟨f, h, rfl⟩ := h; /-> f : Fin 10 → Space → ℝ;  h : ∀ (i : Fin 10), f i ∈ Orb  ⊢ ∃ t, ∀ (W : Submodule ℝ (Space → ℝ)), (∀ f ∈ t, ↑f ∈ W) → (fun x => ∏ i, f i (x i)) ∈ Tn W -/ exact ⟨univ.image fun i => ⟨f i, h i⟩, fun W w => Submodule.subset_span ⟨f, fun i => w _ (mem_image_of_mem _ (mem_univ i)), rfl⟩⟩
    --> ⊢ ∃ t, ∀ (W : Submodule ℝ (Space → ℝ)), (∀ f ∈ t, ↑f ∈ W) → 0 ∈ Tn W
    | zero => exact ⟨∅, by simp⟩
    --> f : XN → ℝ
    --> hx✝ : f ∈ Submodule.span ℝ {g | ∃ f, (∀ (i : Fin 10), f i ∈ Orb) ∧ g = fun x => ∏ i, f i (x i)}
    --> hy✝ : g ∈ Submodule.span ℝ {g | ∃ f, (∀ (i : Fin 10), f i ∈ Orb) ∧ g = fun x => ∏ i, f i (x i)}
    --> a : ∃ t, ∀ (W : Submodule ℝ (Space → ℝ)), (∀ f ∈ t, ↑f ∈ W) → f ∈ Tn W
    --> b : ∃ t, ∀ (W : Submodule ℝ (Space → ℝ)), (∀ f ∈ t, ↑f ∈ W) → g ∈ Tn W
    --> ⊢ ∃ t, ∀ (W : Submodule ℝ (Space → ℝ)), (∀ f ∈ t, ↑f ∈ W) → f + g ∈ Tn W
    | add f g _ _ a b => obtain ⟨s, a⟩ := a; obtain ⟨t, b⟩ := b; /-> s : Finset ↥Orb;  a : ∀ (W : Submodule ℝ (Space → ℝ)), (∀ f ∈ s, ↑f ∈ W) → f ∈ Tn W;  t : Finset ↥Orb;  b : ∀ (W : Submodule ℝ (Space → ℝ)), (∀ f ∈ t, ↑f ∈ W) → g ∈ Tn W -/ exact ⟨s ∪ t, fun W w => add_mem (a W (forall_mem_union.1 w).1) (b W (forall_mem_union.1 w).2)⟩
    --> c : ℝ;  f : XN → ℝ
    --> hx✝ : f ∈ Submodule.span ℝ {g | ∃ f, (∀ (i : Fin 10), f i ∈ Orb) ∧ g = fun x => ∏ i, f i (x i)}
    --> a : ∃ t, ∀ (W : Submodule ℝ (Space → ℝ)), (∀ f ∈ t, ↑f ∈ W) → f ∈ Tn W
    --> ⊢ ∃ t, ∀ (W : Submodule ℝ (Space → ℝ)), (∀ f ∈ t, ↑f ∈ W) → c • f ∈ Tn W
    | smul c f _ a => exact a.imp fun t a W w => Submodule.smul_mem _ _ (a W w)
  obtain ⟨n, φ, o, b, s⟩ := ex t
  --> n : ℕ;  φ : ι → Space → ℝ;  o : ON (S n) φ;  b : ∀ a ∈ S 0, φ a = B a
  --> s : ∀ f ∈ t, ↑f ∈ Submodule.span ℝ (φ '' ↑(S n))
  obtain ⟨c, rfl⟩ : ∃ c, g = Psi (fun a : S n => φ a) c := by
    have := ht _ s
    --> this : g ∈ Tn (Submodule.span ℝ (φ '' ↑(S n)))
    clear hp ht hg
    induction this using Submodule.span_induction with
    | mem g h =>
      --> h : g ∈ {g | ∃ f, (∀ (i : Fin 10), f i ∈ Submodule.span ℝ (φ '' ↑(S n))) ∧ g = fun x => ∏ i, f i (x i)}
      obtain ⟨f, h, rfl⟩ := h
      --> f : Fin 10 → Space → ℝ;  h : ∀ (i : Fin 10), f i ∈ Submodule.span ℝ (φ '' ↑(S n))
      --> ⊢ ∃ c, (fun x => ∏ i, f i (x i)) = Psi (fun a => φ ↑a) c
      choose z hz using fun i => (Submodule.mem_span_image_finset_iff_exists_fun ℝ).1 (h i)
      --> z : Fin 10 → ↥(S n) → ℝ;  hz : ∀ (i : Fin 10), ∑ i_1, z i i_1 • φ ↑i_1 = f i
      exact ⟨fun I => ∏ i, z i (I i), funext fun x => by simp only [← hz, Finset.sum_apply, Fintype.prod_sum, Psi, Pi.smul_apply, smul_eq_mul, prod_mul_distrib]⟩
    --> ⊢ ∃ c, 0 = Psi (fun a => φ ↑a) c
    | zero => exact ⟨0, by ext; /-> x✝ : XN  ⊢ 0 x✝ = Psi (fun a => φ ↑a) 0 x✝ -/ simp [Psi]⟩
    --> f : XN → ℝ
    --> hx✝ : f ∈ Submodule.span ℝ {g | ∃ f, (∀ (i : Fin 10), f i ∈ Submodule.span ℝ (φ '' ↑(S n))) ∧ g = fun x => ∏ i, f i (x i)}
    --> hy✝ : g ∈ Submodule.span ℝ {g | ∃ f, (∀ (i : Fin 10), f i ∈ Submodule.span ℝ (φ '' ↑(S n))) ∧ g = fun x => ∏ i, f i (x i)}
    --> a : ∃ c, f = Psi (fun a => φ ↑a) c;  b : ∃ c, g = Psi (fun a => φ ↑a) c
    --> ⊢ ∃ c, f + g = Psi (fun a => φ ↑a) c
    | add f g _ _ a b => obtain ⟨s, rfl⟩ := a; obtain ⟨t, rfl⟩ := b; /-> b : ∀ a ∈ S 0, φ a = B a;  s✝ : ∀ f ∈ t✝, ↑f ∈ Submodule.span ℝ (φ '' ↑(S n));  s : (Fin 10 → ↥(S n)) → ℝ;  hx✝ : Psi (fun a => φ ↑a) s ∈ …;  t : (Fin 10 → ↥(S n)) → ℝ;  hy✝ : Psi (fun a => φ ↑a) t ∈ …  ⊢ ∃ c, Psi (fun a => φ ↑a) s + Psi (fun a => φ ↑a) t = Psi (fun a => φ ↑a) c -/ exact ⟨s + t, by ext; /-> x✝ : XN  ⊢ (Psi (fun a => φ ↑a) s + Psi (fun a => φ ↑a) t) x✝ = Psi (fun a => φ ↑a) (s + t) x✝ -/ simp [Psi, add_mul, sum_add_distrib]⟩
    --> c : ℝ;  f : XN → ℝ
    --> hx✝ : f ∈ Submodule.span ℝ {g | ∃ f, (∀ (i : Fin 10), f i ∈ Submodule.span ℝ (φ '' ↑(S n))) ∧ g = fun x => ∏ i, f i (x i)}
    --> a : ∃ c, f = Psi (fun a => φ ↑a) c  ⊢ ∃ c_1, c • f = Psi (fun a => φ ↑a) c_1
    | smul c f _ a => obtain ⟨s, rfl⟩ := a; /-> s : (Fin 10 → ↥(S n)) → ℝ;  hx✝ : Psi (fun a => φ ↑a) s ∈ …  ⊢ ∃ c_1, c • Psi (fun a => φ ↑a) s = Psi (fun a => φ ↑a) c_1 -/ exact ⟨c • s, by ext; /-> x✝ : XN  ⊢ (c • Psi (fun a => φ ↑a) s) x✝ = Psi (fun a => φ ↑a) (c • s) x✝ -/ simp [Psi, mul_sum, mul_assoc]⟩
  --> ⊢ 0 ≤ QQ (fun x => coulomb nu x - E) (Psi (fun a => φ ↑a) c)
  have ho (a b : S n) : ∫ x, φ a x * φ b x = if a = b then 1 else 0 := by simp [o.2 a a.2 b b.2]
  rw [Psi_QQ (fun a : S n => o.1 a) ho, sub_nonneg]
  --> ⊢ E * ∑ I, c I ^ 2 ≤ EnC nu (fun a => φ ↑a) c
  refine L n φ o b c fun i j p q I => ?_
  --> i j : Fin 10;  p : i ≠ j;  q : ↑i < 5 ↔ ↑j < 5;  I : Fin 10 → ↥(S n)
  --> ⊢ c (I ∘ ⇑(Equiv.swap i j)) = -c I
  have := (Psi_nrm (fun a : S n => o.1 a) ho fun I => c (I ∘ Equiv.swap i j) + c I).2
  --> this : ∫ (x : XN), (fun x => 1 * Psi (fun a => φ ↑a) (fun I => c (I ∘ ⇑(Equiv.swap i j)) + c I) x ^ 2) x = ∑ I, (c (I ∘ ⇑(Equiv.swap i j)) + c I) ^ 2
  have z (x) : Psi (fun a : S n => φ a) (fun I => c (I ∘ Equiv.swap i j) + c I) x = 0 := by
    have := hp i j p q x
    --> this : Psi (fun a => φ ↑a) c (x ∘ ⇑(Equiv.swap i j)) = -Psi (fun a => φ ↑a) c x
    rw [Psi_sw] at this; simp only [Psi, add_mul, sum_add_distrib] at this ⊢; /-> this : ∑ x_1, c (x_1 ∘ ⇑(Equiv.swap i j)) * ∏ x_2, φ (↑(x_1 x_2)) (x x_2) = -∑ x_1, c x_1 * ∏ x_2, φ (↑(x_1 x_2)) (x x_2)  ⊢ ∑ x_1, c (x_1 ∘ ⇑(Equiv.swap i j)) * ∏ x_2, φ (↑(x_1 x_2)) (x x_2) + ∑ x_1, c x_1 * ∏ x_2, φ (↑(x_1 x_2)) (x x_2) = 0 -/ linarith
  simp [z] at this
  --> this : 0 = ∑ I, (c (I ∘ ⇑(Equiv.swap i j)) + c I) ^ 2
  exact eq_neg_of_add_eq_zero_left (sq_eq_zero_iff.1 ((sum_eq_zero_iff_of_nonneg fun _ _ => sq_nonneg _).1 this.symm I (mem_univ _)))
def E0 (nu : List (ℝ × Space)) : ℝ := (molecule 10 5 nu).groundEnergy - nuclearRepulsion nu
lemma LBs_iff (nu E) : (LBs fun x => coulomb nu x - E) ↔ ∀ ψ, (molecule 10 5 nu).IsState ψ → E + nuclearRepulsion nu ≤ (molecule 10 5 nu).energy ψ := by
  have k (ψ) (h : (molecule 10 5 nu).IsState ψ) : (molecule 10 5 nu).energy ψ = QQ (fun x => coulomb nu x - E) ψ + (E + nuclearRepulsion nu) * 1 := by
    obtain ⟨hs, hc, -, h⟩ := h
    --> hs : ContDiff ℝ (↑⊤) ψ;  hc : HasCompactSupport ψ;  h : ∫ (x : Fin 10 → Space), ψ x ^ 2 = 1
    obtain ⟨K, hK⟩ := Tn_dense hs hc
    --> K : ℝ;  hK : ∀ ε > 0, ∃ g ∈ Tn Orb, Nice (ε * K) (g - ψ)
    obtain ⟨g, a, c⟩ := hK 1 one_pos
    --> g : XN → ℝ;  a : g ∈ Tn Orb;  c : Nice (1 * K) (g - ψ)
    obtain ⟨C, hC⟩ : ∃ C, Nice C ψ := ⟨_, ((Tn_nice a).choose_spec.add (c.smul (-1))).congr Reg_open (by simp)⟩
    have i : Integrable fun x => kinetic (fun _ => 1) ψ x + (coulomb nu x - E) * ψ x ^ 2 := by
      refine Integrable.add (integrable_finset_sum _ fun i _ => integrable_finset_sum _ fun k _ => Integrable.div_const ?_ _) ?_
      --> i : Fin 10;  x✝¹ : i ∈ univ;  k : Fin 3;  x✝ : k ∈ univ
      --> ⊢ Integrable (fun a => (fderiv ℝ ψ a) (Pi.single i (EuclideanSpace.single k 1)) ^ 2) volume
      · exact (((hs.continuous_fderiv (by simp)).clm_apply continuous_const).memLp_of_hasCompactSupport (hc.fderiv_apply ℝ _)).integrable_sq
      --> ⊢ Integrable (fun x => (coulomb nu x - E) * ψ x ^ 2) volume
      refine ((PotN_c nu E).2.abs.const_mul (C ^ 2)).mono' ((PotN_c nu E).1.mul (hs.continuous.measurable.pow_const 2)).aestronglyMeasurable (Reg_ae.mono fun x hx => ?_)
      --> x : XN;  hx : Reg x
      --> ⊢ ‖(coulomb nu x - E) * ψ x ^ 2‖ ≤ C ^ 2 * |(fun x => coulomb nu x - E) x * WW x ^ 2|
      simp only [Real.norm_eq_abs, abs_mul, abs_pow, abs_of_nonneg (WW0 x)]
      --> ⊢ |coulomb nu x - E| * |ψ x| ^ 2 ≤ C ^ 2 * (|coulomb nu x - E| * WW x ^ 2)
      grw [(hC x hx).2.1]; /-> ⊢ |coulomb nu x - E| * (C * WW x) ^ 2 ≤ C ^ 2 * (|coulomb nu x - E| * WW x ^ 2) -/ exact le_of_eq (by ring)
    --> i : Integrable (fun x => kinetic (fun x => 1) ψ x + (coulomb nu x - E) * ψ x ^ 2) volume
    exact ((HI.add ⟨i, rfl⟩ (HI.mul ⟨integrable_of_integral_eq_one h, h⟩ _)).cg (fun x => by simp only [molecule]; ring) rfl).2
  refine ⟨fun L ψ h => by linarith [k ψ h, L ψ h.1 h.2.1 h.2.2.1], fun L ψ hs hc hp => ?_⟩
  --> L : ∀ (ψ : (Fin 10 → Space) → ℝ), (molecule 10 5 nu).IsState ψ → E + nuclearRepulsion nu ≤ (molecule 10 5 nu).energy ψ
  --> ψ : XN → ℝ;  hs : ContDiff ℝ (↑⊤) ψ;  hc : HasCompactSupport ψ;  hp : Pauli 5 ψ
  --> ⊢ 0 ≤ QQ (fun x => coulomb nu x - E) ψ
  by_cases! z : ∀ x, ψ x = 0
  --> z : ∀ (x : XN), ψ x = 0
  · simp [funext z, QQ, kinetic]
  --> z : ∃ x, ψ x ≠ 0
  obtain ⟨x, z⟩ := z
  --> x : XN;  z : ψ x ≠ 0
  have z : 0 < ∫ x, ψ x ^ 2 := integral_pos_of_integrable_nonneg_nonzero (hs.continuous.pow 2) (hs.continuous.memLp_of_hasCompactSupport hc).integrable_sq (fun _ => sq_nonneg _) (pow_ne_zero 2 z)
  obtain ⟨r, r0, hr⟩ : ∃ r, 0 < r ∧ r ^ 2 = (∫ x, ψ x ^ 2)⁻¹ := ⟨_, Real.sqrt_pos.2 (inv_pos.2 z), Real.sq_sqrt (inv_pos.2 z).le⟩
  have h : (molecule 10 5 nu).IsState (r • ψ) := ⟨hs.const_smul r, hc.mul_left, fun i j a b x => by simp [hp i j a b], by simp [mul_pow, integral_const_mul, hr, z.ne']⟩
  have e (V) : QQ V (r • ψ) = r ^ 2 * QQ V ψ := by
    rw [QQ, QQ, ← integral_const_mul]; congr 1; ext x
    --> z✝ : ψ x✝ ≠ 0;  x : Fin 10 → Space
    --> ⊢ kinetic (fun x => 1) (r • ψ) x + V x * (r • ψ) x ^ 2 = r ^ 2 * (kinetic (fun x => 1) ψ x + V x * ψ x ^ 2)
    simp [kinetic, fderiv_const_smul (hs.differentiable (by simp) x), mul_pow, mul_div_assoc, ← mul_sum]; /-> ⊢ r ^ 2 * ∑ i, ∑ i_1, (fderiv ℝ ψ x) (Pi.single i (EuclideanSpace.single i_1 1)) ^ 2 / 2 + V x * (r ^ 2 * ψ x ^ 2) = r ^ 2 * (∑ x_1, ∑ x_2, (fderiv ℝ ψ x) (Pi.single x_1 (EuclideanSpace.single x_2 1)) ^ 2 / 2 + V x * ψ x ^ 2) -/ ring
  have := L _ h; rw [k _ h, e] at this
  --> this : E + nuclearRepulsion nu ≤ r ^ 2 * QQ (fun x => coulomb nu x - E) ψ + (E + nuclearRepulsion nu) * 1
  exact nonneg_of_mul_nonneg_right (by linarith) (pow_pos r0 2)
lemma E0_iff {nu a b} (ha : LBs fun x => coulomb nu x - a) (hb : ¬LBs fun x => coulomb nu x - b) (E) : (LBs fun x => coulomb nu x - E) ↔ E ≤ E0 nu := by
  rw [LBs_iff] at *
  --> ha : ∀ (ψ : (Fin 10 → Space) → ℝ), (molecule 10 5 nu).IsState ψ → a + nuclearRepulsion nu ≤ (molecule 10 5 nu).energy ψ
  --> hb : ¬∀ (ψ : (Fin 10 → Space) → ℝ), (molecule 10 5 nu).IsState ψ → b + nuclearRepulsion nu ≤ (molecule 10 5 nu).energy ψ
  --> ⊢ (∀ (ψ : (Fin 10 → Space) → ℝ), (molecule 10 5 nu).IsState ψ → E + nuclearRepulsion nu ≤ (molecule 10 5 nu).energy ψ) ↔ E ≤ E0 nu
  push Not at hb; obtain ⟨ψ, h, -⟩ := hb
  --> ψ : (Fin 10 → Space) → ℝ;  h : (molecule 10 5 nu).IsState ψ
  rw [E0, le_sub_iff_add_le, Particles.groundEnergy, le_csInf_iff (s := (molecule 10 5 nu).energy '' {ψ | (molecule 10 5 nu).IsState ψ}) ⟨_, Set.forall_mem_image.2 ha⟩ ⟨_, ψ, h, rfl⟩, Set.forall_mem_image]; /-> ⊢ … ↔ ∀ ⦃x : (Fin 10 → Space) → ℝ⦄, x ∈ {ψ | (molecule 10 5 nu).IsState ψ} → E + nuclearRepulsion nu ≤ (molecule 10 5 nu).energy x -/ rfl
end

end
section
open MeasureTheory Filter Topology Finset
noncomputable section
def BF {α : Type} (s : Finset α) (K : α → α → ℝ) (x y : α → ℝ) := ∑ i ∈ s, ∑ j ∈ s, K i j * (x i * y j)
def dt {α : Type} (s : Finset α) (K G : α → α → ℝ) := ∑ i ∈ s, ∑ j ∈ s, K i j * G i j
macro "sc" : tactic => `(tactic| refine Finset.sum_congr rfl fun _ _ => ?_)
macro "sci" a:term:max b:term:max : tactic => `(tactic| refine Finset.sum_congr rfl fun $a $b => ?_)
macro "scr" : tactic => `(tactic| ((repeat (first | ring1 | sc)); done))
abbrev Fk (κ : Type) (n : ℕ) := (Fin n → κ) → (Fin n → Bool) → ℝ
section
variable {κ : Type} [Fintype κ] [DecidableEq κ] {n : ℕ}
def an (p : κ) (σ : Bool) : Fk κ (n + 1) →ₗ[ℝ] Fk κ n where
  toFun C I S := C (Fin.cons p I) (Fin.cons σ S)
  map_add' _ _ := rfl
  map_smul' _ _ := rfl
def mkF (f : κ → Bool → Fk κ n →ₗ[ℝ] Fk κ n) : Fk κ n →ₗ[ℝ] Fk κ (n + 1) where
  toFun C I S := f (I 0) (S 0) C (Fin.tail I) (Fin.tail S)
  map_add' _ _ := by ext; /-> x✝¹ : Fin (n + 1) → κ;  x✝ : Fin (n + 1) → Bool  ⊢ (f (x✝¹ 0) (x✝ 0)) (x✝³ + x✝²) (Fin.tail x✝¹) (Fin.tail x✝) = ((fun I S => (f (I 0) (S 0)) x✝³ (Fin.tail I) (Fin.tail S)) + fun I S => (f (I 0) (S 0)) x✝² (Fin.tail I) (Fin.tail S)) x✝¹ x✝ -/ simp
  map_smul' _ _ := by ext; /-> x✝¹ : Fin (n + 1) → κ;  x✝ : Fin (n + 1) → Bool  ⊢ (f (x✝¹ 0) (x✝ 0)) (x✝³ • x✝²) (Fin.tail x✝¹) (Fin.tail x✝) = ((RingHom.id ℝ) x✝³ • fun I S => (f (I 0) (S 0)) x✝² (Fin.tail I) (Fin.tail S)) x✝¹ x✝ -/ simp
lemma an_mk (f : κ → Bool → Fk κ n →ₗ[ℝ] Fk κ n) (p σ C) : an p σ (mkF f C) = f p σ C := by ext; /-> x✝¹ : Fin n → κ;  x✝ : Fin n → Bool  ⊢ (an p σ) ((mkF f) C) x✝¹ x✝ = (f p σ) C x✝¹ x✝ -/ simp [an, mkF]
def dl {α : Type} [DecidableEq α] (a b : α) : ℝ := if a = b then 1 else 0
lemma dl_comm {α : Type} [DecidableEq α] (a b : α) : dl a b = dl b a := by simp [dl, eq_comm]
def cr (p : κ) (σ : Bool) : {n : ℕ} → Fk κ n →ₗ[ℝ] Fk κ (n + 1)
  | 0 => mkF fun q τ => (dl q p * dl τ σ) • LinearMap.id
  | n + 1 => mkF fun q τ => (dl q p * dl τ σ) • LinearMap.id - (cr p σ (n := n)).comp (an q τ)
lemma an_cr0 (p q : κ) (σ τ) (C : Fk κ 0) : an q τ (cr p σ C) = (dl q p * dl τ σ) • C := by rw [cr, an_mk]; /-> ⊢ ((dl q p * dl τ σ) • LinearMap.id) C = (dl q p * dl τ σ) • C -/ rfl
lemma an_cr (p q : κ) (σ τ) (C : Fk κ (n + 1)) : an q τ (cr p σ C) = (dl q p * dl τ σ) • C - cr p σ (an q τ C) := by rw [cr, an_mk]; /-> ⊢ ((dl q p * dl τ σ) • LinearMap.id - cr p σ ∘ₗ an q τ) C = (dl q p * dl τ σ) • C - (cr p σ) ((an q τ) C) -/ rfl
def Alt (C : Fk κ n) := ∀ i j, i ≠ j → ∀ I S, C (I ∘ Equiv.swap i j) (S ∘ Equiv.swap i j) = -C I S
lemma Alt.ann {C : Fk κ (n + 1)} (h : Alt C) (p σ) : Alt (an p σ C) := fun i j e I S =>
  (congrArg₂ C (Matrix.cons_swap p I i j) (Matrix.cons_swap σ S i j)).trans (h _ _ (by simpa) _ _)
lemma Alt.ac {C : Fk κ (n + 2)} (h : Alt C) (p q σ τ) : an p σ (an q τ C) = -an q τ (an p σ C) := by
  ext I S
  --> I : Fin n → κ;  S : Fin n → Bool  ⊢ (an p σ) ((an q τ) C) I S = (-(an q τ) ((an p σ) C)) I S
  exact (congrArg₂ C (Matrix.cons_cons_comp_swap_zero_one p q I) (Matrix.cons_cons_comp_swap_zero_one σ τ S)).symm.trans (h 0 1 (by simp) _ _)
def ip : Fk κ n →ₗ[ℝ] Fk κ n →ₗ[ℝ] ℝ := LinearMap.mk₂ ℝ (fun C D => (n.factorial : ℝ)⁻¹ * ∑ S, ∑ I, C I S * D I S)
  (by intros; simp [add_mul, sum_add_distrib, mul_add]) (by intros; simp [mul_sum]; scr) (by intros; simp [add_mul, sum_add_distrib, mul_add]) (by intros; simp [mul_sum]; /-> c✝ : ℝ;  m✝ n✝ : Fk κ n  ⊢ ∑ x, ∑ i, (↑n.factorial)⁻¹ * (m✝ i x * (c✝ * n✝ i x)) = ∑ x, ∑ i, c✝ * ((↑n.factorial)⁻¹ * (m✝ i x * n✝ i x)) -/ scr)
lemma ip_eq (C D : Fk κ n) : ip C D = (n.factorial : ℝ)⁻¹ * ∑ S, ∑ I, C I S * D I S := rfl
lemma ip0 (C : Fk κ n) : 0 ≤ ip C C := by simp only [ip_eq, ← sq]; /-> ⊢ 0 ≤ (↑n.factorial)⁻¹ * ∑ x, ∑ x_1, C x_1 x ^ 2 -/ positivity
lemma ip_comm (C D : Fk κ n) : ip C D = ip D C := by simp only [ip_eq, mul_comm]
lemma sum_cons' (f : (Fin (n + 1) → κ) → ℝ) : ∑ I, f I = ∑ p, ∑ I, f (Fin.cons p I) := by
  rw [← (Fin.consEquiv fun _ => κ).sum_comp, Fintype.sum_prod_type]; rfl
lemma ip_succ (C D : Fk κ (n + 1)) : ∑ p, ∑ σ, ip (an p σ C) (an p σ D) = (n + 1) * ip C D := by
  simp only [ip_eq, ← mul_sum, sum_cons' (n := n), ← mul_assoc]
  --> ⊢ (↑n.factorial)⁻¹ * ∑ i, ∑ i_1, ∑ S, ∑ I, (an i i_1) C I S * (an i i_1) D I S = (↑n + 1) * (↑(n + 1).factorial)⁻¹ * ∑ p, ∑ I, ∑ p_1, ∑ I_1, C (Fin.cons p_1 I_1) (Fin.cons p I) * D (Fin.cons p_1 I_1) (Fin.cons p I)
  congr 1
  --> ⊢ (↑n.factorial)⁻¹ = (↑n + 1) * (↑(n + 1).factorial)⁻¹
  · rw [Nat.factorial_succ]; push_cast; /-> ⊢ (↑n.factorial)⁻¹ = (↑n + 1) * ((↑n + 1) * ↑n.factorial)⁻¹ -/ field_simp
  --> ⊢ ∑ i, ∑ i_1, ∑ S, ∑ I, (an i i_1) C I S * (an i i_1) D I S = ∑ p, ∑ I, ∑ p_1, ∑ I_1, C (Fin.cons p_1 I_1) (Fin.cons p I) * D (Fin.cons p_1 I_1) (Fin.cons p I)
  rw [sum_comm]; sc; rw [sum_comm]; /-> x✝¹ : Bool;  x✝ : x✝¹ ∈ univ  ⊢ ∑ y, ∑ x, ∑ I, (an x x✝¹) C I y * (an x x✝¹) D I y = ∑ I, ∑ p, ∑ I_1, C (Fin.cons p I_1) (Fin.cons x✝¹ I) * D (Fin.cons p I_1) (Fin.cons x✝¹ I) -/ rfl
lemma Alt.adj {D : Fk κ (n + 1)} (h : Alt D) (p σ) (C : Fk κ n) : ip (cr p σ C) D = ip C (an p σ D) := by
  induction n with
  | zero =>
    --> D : Fk κ (0 + 1);  C : Fk κ 0
    have := ip_succ (cr p σ C) D
    --> this : ∑ p_1, ∑ σ_1, (ip ((an p_1 σ_1) ((cr p σ) C))) ((an p_1 σ_1) D) = (↑0 + 1) * (ip ((cr p σ) C)) D
    simp only [an_cr0, map_smul, LinearMap.smul_apply] at this
    --> this : ∑ x, ∑ x_1, (dl x p * dl x_1 σ) • (ip C) ((an x x_1) D) = (↑0 + 1) * (ip ((cr p σ) C)) D
    simpa [dl, -Fintype.univ_bool] using this.symm
  | succ n ih =>
    --> ih : ∀ {D : Fk κ (n + 1)}, Alt D → ∀ (C : Fk κ n), (ip ((cr p σ) C)) D = (ip C) ((an p σ) D)
    --> D : Fk κ (n + 1 + 1);  C : Fk κ (n + 1)
    have := ip_succ (cr p σ C) D
    --> this : ∑ p_1, ∑ σ_1, (ip ((an p_1 σ_1) ((cr p σ) C))) ((an p_1 σ_1) D) = (↑(n + 1) + 1) * (ip ((cr p σ) C)) D
    simp only [an_cr, map_smul, map_sub, LinearMap.smul_apply, LinearMap.sub_apply, ih (h.ann _ _), h.ac p, map_neg, sub_neg_eq_add, sum_add_distrib, ip_succ] at this
    --> this : ∑ x, ∑ x_1, (dl x p * dl x_1 σ) • (ip C) ((an x x_1) D) + (↑n + 1) * (ip C) ((an p σ) D) = …
    simp [dl, -Fintype.univ_bool] at this
    --> this : (ip C) ((an p σ) D) + (↑n + 1) * (ip C) ((an p σ) D) = (↑n + 1 + 1) * (ip ((cr p σ) C)) D
    apply mul_left_cancel₀ (a := (n + 1 + 1 : ℝ)) (by positivity); /-> ⊢ (↑n + 1 + 1) * (ip ((cr p σ) C)) D = (↑n + 1 + 1) * (ip C) ((an p σ) D) -/ linarith
lemma Fk_ext {C D : Fk κ (n + 1)} (h : ∀ p σ, an p σ C = an p σ D) : C = D := by
  ext I S; /-> I : Fin (n + 1) → κ;  S : Fin (n + 1) → Bool  ⊢ C I S = D I S -/ simpa [an] using congrFun₂ (h (I 0) (S 0)) (Fin.tail I) (Fin.tail S)
lemma Alt_of {C : Fk κ (n + 2)} (h : ∀ p σ, Alt (an p σ C)) (k : ∀ p q σ τ, an p σ (an q τ C) = -an q τ (an p σ C)) : Alt C := by
  have a (i j : Fin (n + 1)) (e : i ≠ j) (I S) : C (I ∘ Equiv.swap i.succ j.succ) (S ∘ Equiv.swap i.succ j.succ) = -C I S := by
    induction I using Fin.consCases with | _ p I => ?_
    --> p : κ;  I : Fin (n + 1) → κ
    --> ⊢ C (Fin.cons p I ∘ ⇑(Equiv.swap i.succ j.succ)) (S ∘ ⇑(Equiv.swap i.succ j.succ)) = -C (Fin.cons p I) S
    induction S using Fin.consCases with | _ σ S => ?_
    --> σ : Bool;  S : Fin (n + 1) → Bool
    --> ⊢ C … (Fin.cons σ S ∘ ⇑(Equiv.swap i.succ j.succ)) = -C (Fin.cons p I) (Fin.cons σ S)
    exact (congrArg₂ C (Matrix.cons_swap p I i j) (Matrix.cons_swap σ S i j)).symm.trans (h p σ i j e I S)
  have b (I S) : C (I ∘ Equiv.swap 0 1) (S ∘ Equiv.swap 0 1) = -C I S := by
    induction I using Fin.consCases with | _ p I => ?_
    --> p : κ;  I : Fin (n + 1) → κ
    --> ⊢ C (Fin.cons p I ∘ ⇑(Equiv.swap 0 1)) (S ∘ ⇑(Equiv.swap 0 1)) = -C (Fin.cons p I) S
    induction S using Fin.consCases with | _ σ S => ?_
    --> σ : Bool;  S : Fin (n + 1) → Bool
    --> ⊢ C (Fin.cons p I ∘ ⇑(Equiv.swap 0 1)) (Fin.cons σ S ∘ ⇑(Equiv.swap 0 1)) = -C (Fin.cons p I) (Fin.cons σ S)
    induction I using Fin.consCases with | _ q I => ?_
    --> q : κ;  I : Fin n → κ
    --> ⊢ C (Fin.cons p (Fin.cons q I) ∘ ⇑(Equiv.swap 0 1)) (Fin.cons σ S ∘ ⇑(Equiv.swap 0 1)) = -C (Fin.cons p (Fin.cons q I)) (Fin.cons σ S)
    induction S using Fin.consCases with | _ τ S => ?_
    --> τ : Bool;  S : Fin n → Bool
    --> ⊢ C … (Fin.cons σ (Fin.cons τ S) ∘ ⇑(Equiv.swap 0 1)) = -C (Fin.cons p (Fin.cons q I)) (Fin.cons σ (Fin.cons τ S))
    exact (congrArg₂ C (Matrix.cons_cons_comp_swap_zero_one p q I) (Matrix.cons_cons_comp_swap_zero_one σ τ S)).trans (congrFun₂ (k p q σ τ) I S)
  have c (j : Fin (n + 1)) (I S) : C (I ∘ Equiv.swap 0 j.succ) (S ∘ Equiv.swap 0 j.succ) = -C I S := by
    by_cases e : j = 0
    --> e : j = 0
    · subst e; /-> ⊢ C (I ∘ ⇑(Equiv.swap 0 (Fin.succ 0))) (S ∘ ⇑(Equiv.swap 0 (Fin.succ 0))) = -C I S -/ exact b I S
    --> e : ¬j = 0
    have := Equiv.swap_mul_swap_mul_swap (x := j.succ) (y := (0 : Fin (n + 1)).succ) (z := 0) (fun h => e (Fin.succ_injective _ h)) (by simp)
    --> this : Equiv.swap (Fin.succ 0) 0 * Equiv.swap j.succ (Fin.succ 0) * Equiv.swap (Fin.succ 0) 0 = Equiv.swap 0 j.succ
    rw [← this, Equiv.swap_comm _ 0]
    --> ⊢ C (I ∘ ⇑(Equiv.swap 0 (Fin.succ 0) * Equiv.swap j.succ (Fin.succ 0) * Equiv.swap 0 (Fin.succ 0))) (S ∘ ⇑(Equiv.swap 0 (Fin.succ 0) * Equiv.swap j.succ (Fin.succ 0) * Equiv.swap 0 (Fin.succ 0))) = -C I S
    simp only [Equiv.Perm.coe_mul, ← Function.comp_assoc]
    --> ⊢ C (((I ∘ ⇑(Equiv.swap 0 (Fin.succ 0))) ∘ ⇑(Equiv.swap j.succ (Fin.succ 0))) ∘ ⇑(Equiv.swap 0 (Fin.succ 0))) (((S ∘ ⇑(Equiv.swap 0 (Fin.succ 0))) ∘ ⇑(Equiv.swap j.succ (Fin.succ 0))) ∘ ⇑(Equiv.swap 0 (Fin.succ 0))) = -C I S
    erw [b, a j 0 e, b, neg_neg]
  intro i j
  --> i j : Fin (n + 2)
  --> ⊢ i ≠ j → ∀ (I : Fin (n + 2) → κ) (S : Fin (n + 2) → Bool), C (I ∘ ⇑(Equiv.swap i j)) (S ∘ ⇑(Equiv.swap i j)) = -C I S
  induction i using Fin.cases <;> induction j using Fin.cases
  --> ⊢ 0 ≠ 0 → ∀ (I : Fin (n + 2) → κ) (S : Fin (n + 2) → Bool), C (I ∘ ⇑(Equiv.swap 0 0)) (S ∘ ⇑(Equiv.swap 0 0)) = -C I S
  · simp
  --> i✝ : Fin (n + 1)
  --> ⊢ 0 ≠ i✝.succ → ∀ (I : Fin (n + 2) → κ) (S : Fin (n + 2) → Bool), C (I ∘ ⇑(Equiv.swap 0 i✝.succ)) (S ∘ ⇑(Equiv.swap 0 i✝.succ)) = -C I S
  · exact fun _ => c _
  --> i✝ : Fin (n + 1)
  --> ⊢ i✝.succ ≠ 0 → ∀ (I : Fin (n + 2) → κ) (S : Fin (n + 2) → Bool), C (I ∘ ⇑(Equiv.swap i✝.succ 0)) (S ∘ ⇑(Equiv.swap i✝.succ 0)) = -C I S
  · rw [Equiv.swap_comm]; /-> ⊢ i✝.succ ≠ 0 → ∀ (I : Fin (n + 2) → κ) (S : Fin (n + 2) → Bool), C (I ∘ ⇑(Equiv.swap 0 i✝.succ)) (S ∘ ⇑(Equiv.swap 0 i✝.succ)) = -C I S -/ exact fun _ => c _
  --> i✝¹ i✝ : Fin (n + 1)
  --> ⊢ i✝¹.succ ≠ i✝.succ → ∀ (I : Fin (n + 2) → κ) (S : Fin (n + 2) → Bool), C (I ∘ ⇑(Equiv.swap i✝¹.succ i✝.succ)) (S ∘ ⇑(Equiv.swap i✝¹.succ i✝.succ)) = -C I S
  · exact fun e => a _ _ (by simpa using e)
lemma Alt.cre {C : Fk κ n} (h : Alt C) (p σ) : Alt (cr p σ C) := by
  induction n with
  --> C : Fk κ 0
  | zero => intro i j e; /-> i j : Fin (0 + 1);  e : i ≠ j  ⊢ ∀ (I : Fin (0 + 1) → κ) (S : Fin (0 + 1) → Bool), (cr p σ) C (I ∘ ⇑(Equiv.swap i j)) (S ∘ ⇑(Equiv.swap i j)) = -(cr p σ) C I S -/ omega
  | succ n ih =>
    --> ih : ∀ {C : Fk κ n}, Alt C → Alt ((cr p σ) C);  C : Fk κ (n + 1)
    refine Alt_of (fun q τ i j e I S => ?_) fun q r τ υ => ?_
    --> q : κ;  τ : Bool;  i j : Fin (n + 1);  e : i ≠ j;  I : Fin (n + 1) → κ;  S : Fin (n + 1) → Bool
    --> ⊢ (an q τ) ((cr p σ) C) (I ∘ ⇑(Equiv.swap i j)) (S ∘ ⇑(Equiv.swap i j)) = -(an q τ) ((cr p σ) C) I S
    · simp [an_cr, h i j e, ih (h.ann q τ) i j e]; /-> ⊢ -(dl q p * dl τ σ * C I S) + (cr p σ) ((an q τ) C) I S = (cr p σ) ((an q τ) C) I S - dl q p * dl τ σ * C I S -/ ring
    --> q r : κ;  τ υ : Bool  ⊢ (an q τ) ((an r υ) ((cr p σ) C)) = -(an r υ) ((an q τ) ((cr p σ) C))
    cases n with
    --> ih : ∀ {C : Fk κ 0}, Alt C → Alt ((cr p σ) C);  C : Fk κ (0 + 1)
    | zero => simp [an_cr, an_cr0]
    --> ih : ∀ {C : Fk κ (n + 1)}, Alt C → Alt ((cr p σ) C);  C : Fk κ (n + 1 + 1)
    | succ n => simp only [an_cr, map_sub, map_smul, h.ac q r τ υ, map_neg]; /-> ⊢ (dl r p * dl υ σ) • (an q τ) C - ((dl q p * dl τ σ) • (an r υ) C - -(cr p σ) ((an r υ) ((an q τ) C))) = -((dl q p * dl τ σ) • (an r υ) C - ((dl r p * dl υ σ) • (an q τ) C - (cr p σ) ((an r υ) ((an q τ) C)))) -/ abel
lemma Alt.adj' {D : Fk κ (n + 1)} (h : Alt D) (p σ) (C : Fk κ n) : ip D (cr p σ C) = ip (an p σ D) C := by rw [ip_comm, h.adj, ip_comm]
lemma Alt.cc {D : Fk κ (n + 1)} {C : Fk κ (n + 1)} (g : Alt C) (h : Alt D) (p q σ τ) : ip (cr p σ C) (cr q τ D) = dl p q * dl σ τ * ip C D - ip (an q τ C) (an p σ D) := by
  rw [(h.cre _ _).adj, an_cr, map_sub, g.adj', map_smul]; /-> ⊢ (dl p q * dl σ τ) • (ip C) D - (ip ((an q τ) C)) ((an p σ) D) = … -/ rfl
lemma Alt.lin {α : Type} {C : α → Fk κ n} (h : ∀ i, Alt (C i)) (s : Finset α) (x : α → ℝ) : Alt (∑ i ∈ s, x i • C i) := fun i j e I S => by simp [fun k => h k i j e]
lemma ip_lin {α : Type} (C D : α → Fk κ n) (s : Finset α) (x y : α → ℝ) : ip (∑ i ∈ s, x i • C i) (∑ i ∈ s, y i • D i) = BF s (fun i j => ip (C i) (D j)) x y := by
  rw [map_sum ip, LinearMap.sum_apply, BF]; simp [mul_sum]; /-> ⊢ ∑ x_1 ∈ s, ∑ x_2 ∈ s, y x_2 * (x x_1 * (ip (C x_1)) (D x_2)) = ∑ i ∈ s, ∑ j ∈ s, (ip (C i)) (D j) * (x i * y j) -/ scr
lemma ip_psd {α : Type} (C : α → Fk κ n) (s : Finset α) (x : α → ℝ) : 0 ≤ BF s (fun i j => ip (C i) (C j)) x x := ip_lin C C s x x ▸ ip0 _
lemma BF_sum {α β : Type} (s : Finset α) (t : Finset β) (K : β → α → α → ℝ) (x y) : BF s (fun i j => ∑ k ∈ t, K k i j) x y = ∑ k ∈ t, BF s (K k) x y := by
  simp only [BF, sum_mul]; rw [sum_comm (s := t)]; sc; /-> x✝¹ : α;  x✝ : x✝¹ ∈ s  ⊢ ∑ x_1 ∈ s, ∑ i ∈ t, K i x✝¹ x_1 * (x x✝¹ * y x_1) = ∑ x_1 ∈ t, ∑ j ∈ s, K x_1 x✝¹ j * (x x✝¹ * y j) -/ rw [sum_comm]
variable {ι : Type} [DecidableEq ι]
structure RDM (s : Finset ι) (γ : ι → ι → ℝ) (Γ : ι × ι → ι × ι → ℝ) : Prop where
  g1 : ∃ (α : Type) (_ : Fintype α) (v : α → ι → ℝ), ∀ a b, γ a b = ∑ k, v k a * v k b
  g2 : ∃ (α : Type) (_ : Fintype α) (v : α → ι × ι → ℝ), ∀ a b, Γ a b = ∑ k, v k a * v k b
  sw : ∀ i j, Γ i.swap j.swap = Γ i j
  tr : ∑ a ∈ s, γ a a = 10
  con : ∀ a c, ∑ b ∈ s, Γ (a, b) (c, b) = 9 * γ a c
  G0 : ∀ t ⊆ s, ∀ A c, 0 ≤ BF (t ×ˢ t) (fun i j => dl i.1 j.1 * γ i.2 j.2 + Γ (i.2, j.1) (i.1, j.2)) A A - 2 * c * ∑ i ∈ t ×ˢ t, A i * γ i.1 i.2 + c ^ 2
  G1 : ∀ t ⊆ s, ∀ A, 0 ≤ BF (t ×ˢ t) (fun i j => 3 * (dl i.1 j.1 * γ i.2 j.2) - 2 * Γ (i.2, j.1) (j.2, i.1) - Γ (i.2, j.1) (i.1, j.2)) A A
  Q : ∀ t ⊆ s, ∀ A, 0 ≤ BF (t ×ˢ t) (fun i j => dl i.1 j.1 * (2 * dl i.2 j.2 - 2 * γ i.2 j.2) + dl i.2 j.2 * (2 * dl i.1 j.1 - 2 * γ i.1 j.1) - dl i.1 j.2 * (dl i.2 j.1 - γ i.2 j.1) - dl i.2 j.1 * (dl i.1 j.2 - γ i.1 j.2) + Γ i j) A A
  P1 : ∀ t ⊆ s, ∀ x, BF t γ x x ≤ 2 * ∑ a ∈ t, x a ^ 2
  P2 : ∀ t ⊆ s, ∀ t' x w, BF t (fun a c => BF t' (fun b d => Γ (b, a) (d, c)) w w) x x ≤ 2 * (∑ a ∈ t, x a ^ 2) * BF t' γ w w
  T2 : ∀ O ⊆ s, ∀ s' ⊆ s, ∀ t (m : ι → ι × ι → ℝ) (w : ι → ℝ), (∀ q ∈ s', 0 < w q) → 0 ≤ γ t t + ∑ q ∈ s', (2 * ∑ o ∈ O ×ˢ O, m q o * Γ (t, q) o + BF (O ×ˢ O) Γ (m q) (m q)) + 4 * #O * (∑ q ∈ s', (∑ o ∈ O ×ˢ O, m q o ^ 2) / w q) * ∑ q ∈ s', w q * γ q q
def ga1 (C : Fk κ (n + 1)) (a b : κ) := ∑ σ, ip (an a σ C) (an b σ C)
def ga2 (C : Fk κ (n + 2)) (a b c d : κ) := ∑ σ, ∑ τ, ip (an b τ (an a σ C)) (an d τ (an c σ C))
lemma Alt.pauli {C : Fk κ (n + 1)} (h : Alt C) {r : ι → κ} {t : Finset ι} (hr : ∀ a ∈ t, ∀ b ∈ t, dl (r a) (r b) = dl a b) (σ x) : BF t (fun a b => ip (an (r a) σ C) (an (r b) σ C)) x x ≤ (∑ a ∈ t, x a ^ 2) * ip C C := by
  rw [← sub_nonneg]; refine le_of_le_of_eq (ip_psd (fun a => cr (r a) σ C) t x) (Eq.symm ?_)
  --> ⊢ (∑ a ∈ t, x a ^ 2) * (ip C) C - … = BF t (fun i j => (ip ((cr (r i) σ) C)) ((cr (r j) σ) C)) x x
  simp only [BF, h.cc h, sub_mul, sum_sub_distrib, sum_mul]; congr 1
  --> ⊢ ∑ i ∈ t, x i ^ 2 * (ip C) C = ∑ x_1 ∈ t, ∑ x_2 ∈ t, dl (r x_1) (r x_2) * dl σ σ * (ip C) C * (x x_1 * x x_2)
  · sci a ha; simp +contextual only [hr a ha]; simp [dl, ha]; /-> a : ι;  ha : a ∈ t  ⊢ x a ^ 2 * (ip C) C = (ip C) C * (x a * x a) -/ ring
  --> ⊢ ∑ x_1 ∈ t, ∑ x_2 ∈ t, (ip ((an (r x_1) σ) C)) ((an (r x_2) σ) C) * (x x_1 * x x_2) = ∑ x_1 ∈ t, ∑ x_2 ∈ t, (ip ((an (r x_2) σ) C)) ((an (r x_1) σ) C) * (x x_1 * x x_2)
  · sc; sc; /-> x✝³ : ι;  x✝² : x✝³ ∈ t;  x✝¹ : ι;  x✝ : x✝¹ ∈ t  ⊢ (ip ((an (r x✝³) σ) C)) ((an (r x✝¹) σ) C) * (x x✝³ * x x✝¹) = (ip ((an (r x✝¹) σ) C)) ((an (r x✝³) σ) C) * (x x✝³ * x x✝¹) -/ rw [ip_comm]
lemma ip_am (C D : Fk κ n) {a b : ℝ} (ha : 0 < a) (hb : 0 < b) : 2 * ip C D ≤ a / b * ip C C + b / a * ip D D := by
  have := ip0 (a • C - b • D); simp [ip_comm D C] at this; field_simp; /-> this : b * (a * (ip C) D - b * (ip D) D) ≤ a * (a * (ip C) C - b * (ip C) D)  ⊢ 2 * (ip C) D * a * b ≤ a ^ 2 * (ip C) C + b ^ 2 * (ip D) D -/ linarith
lemma ip_sum_le {α : Type} (s : Finset α) (C : α → Fk κ n) : ip (∑ i ∈ s, C i) (∑ i ∈ s, C i) ≤ #s * ∑ i ∈ s, ip (C i) (C i) := by
  have := sum_le_sum fun i (_ : i ∈ s) => sum_le_sum fun j (_ : j ∈ s) => ip_am (C j) (C i) one_pos one_pos
  --> this : ∑ i ∈ s, ∑ i_1 ∈ s, 2 * (ip (C i_1)) (C i) ≤ ∑ i ∈ s, ∑ i_1 ∈ s, (1 / 1 * (ip (C i_1)) (C i_1) + 1 / 1 * (ip (C i)) (C i))
  simp [sum_add_distrib, ← mul_sum] at this ⊢; /-> this : 2 * ∑ i ∈ s, ∑ i_1 ∈ s, (ip (C i_1)) (C i) ≤ ↑(#s) * ∑ x ∈ s, (ip (C x)) (C x) + ↑(#s) * ∑ x ∈ s, (ip (C x)) (C x)  ⊢ ∑ x ∈ s, ∑ c ∈ s, (ip (C c)) (C x) ≤ ↑(#s) * ∑ i ∈ s, (ip (C i)) (C i) -/ linarith
lemma Alt.pair {C : Fk κ (n + 2)} (h : Alt C) {r : ι → κ} {t : Finset ι} (hr : ∀ a ∈ t, ∀ b ∈ t, dl (r a) (r b) = dl a b) (σ τ) (m : ι × ι → ℝ) :
    ip (∑ o ∈ t ×ˢ t, m o • an (r o.2) τ (an (r o.1) σ C)) (∑ o ∈ t ×ˢ t, m o • an (r o.2) τ (an (r o.1) σ C)) ≤ #t * ((∑ o ∈ t ×ˢ t, m o ^ 2) * ip C C) := by
  simp only [sum_product]; refine (ip_sum_le _ _).trans ?_
  --> ⊢ ↑(#t) * ∑ i ∈ t, (ip (∑ x ∈ t, m (i, x) • (an (r x) τ) ((an (r i) σ) C))) (∑ x ∈ t, m (i, x) • (an (r x) τ) ((an (r i) σ) C)) ≤ ↑(#t) * ((∑ x ∈ t, ∑ y ∈ t, m (x, y) ^ 2) * (ip C) C)
  rw [sum_mul]; gcongr with a ha
  --> a : ι;  ha : a ∈ t
  --> ⊢ (ip (∑ x ∈ t, m (a, x) • (an (r x) τ) ((an (r a) σ) C))) (∑ x ∈ t, m (a, x) • (an (r x) τ) ((an (r a) σ) C)) ≤ (∑ y ∈ t, m (a, y) ^ 2) * (ip C) C
  rw [ip_lin]; refine ((h.ann _ _).pauli hr _ _).trans ?_
  --> ⊢ (∑ a_1 ∈ t, m (a, a_1) ^ 2) * (ip ((an (r a) σ) C)) ((an (r a) σ) C) ≤ (∑ y ∈ t, m (a, y) ^ 2) * (ip C) C
  gcongr; /-> ⊢ (ip ((an (r a) σ) C)) ((an (r a) σ) C) ≤ (ip C) C -/ simpa [BF] using h.pauli (r := r) (t := {a}) (by simp [dl]) σ 1
lemma Alt.t2 {C : Fk κ (n + 3)} (h : Alt C) {r : ι → κ} {O s : Finset ι} (hO : ∀ a ∈ O, ∀ b ∈ O, dl (r a) (r b) = dl a b) (hs : ∀ a ∈ s, ∀ b ∈ s, dl (r a) (r b) = dl a b) (X : Fk κ (n + 2)) (hX : Alt X) (σ) (m : ι → ι × ι → ℝ) (w : ι → ℝ) (hw : ∀ q ∈ s, 0 < w q) :
    0 ≤ ip X X + ∑ q ∈ s, ∑ τ, (2 * ∑ o ∈ O ×ˢ O, m q o * ip (an (r q) τ X) (an (r o.2) τ (an (r o.1) σ C)) + BF (O ×ˢ O) (fun o p => ip (an (r o.2) τ (an (r o.1) σ C)) (an (r p.2) τ (an (r p.1) σ C))) (m q) (m q)) + 2 * #O * (∑ q ∈ s, (∑ o ∈ O ×ˢ O, m q o ^ 2) / w q) * ∑ q ∈ s, w q * ga1 C (r q) (r q) := by
  obtain ⟨P, hP⟩ : ∃ P : ι × Bool → Fk κ (n + 1), ∀ q, P q = ∑ o ∈ O ×ˢ O, m q.1 o • an (r o.2) q.2 (an (r o.1) σ C) := ⟨_, fun _ => rfl⟩
  have aP (q) : Alt (P q) := hP q ▸ Alt.lin (fun _ => (h.ann _ _).ann _ _) _ _
  let T := s ×ˢ (univ : Finset Bool)
  let N (q p : ι × Bool) := an (r p.1) p.2 (P q)
  have b (q p) : ip (N q p) (N q p) ≤ #O * ((∑ o ∈ O ×ˢ O, m q.1 o ^ 2) * ip (an (r p.1) p.2 C) (an (r p.1) p.2 C)) := by
    have : N q p = ∑ o ∈ O ×ˢ O, m q.1 o • an (r o.2) q.2 (an (r o.1) σ (an (r p.1) p.2 C)) := by
      simp only [N, hP, map_sum, map_smul]; sc; /-> x✝¹ : ι × ι;  x✝ : x✝¹ ∈ O ×ˢ O  ⊢ m q.1 x✝¹ • (an (r p.1) p.2) ((an (r x✝¹.2) q.2) ((an (r x✝¹.1) σ) C)) = m q.1 x✝¹ • (an (r x✝¹.2) q.2) ((an (r x✝¹.1) σ) ((an (r p.1) p.2) C)) -/ rw [(h.ann _ _).ac, h.ac (r p.1), map_neg, neg_neg]
    rw [this]; /-> ⊢ (ip (∑ o ∈ O ×ˢ O, m q.1 o • (an (r o.2) q.2) ((an (r o.1) σ) ((an (r p.1) p.2) C)))) (∑ o ∈ O ×ˢ O, m q.1 o • (an (r o.2) q.2) ((an (r o.1) σ) ((an (r p.1) p.2) C))) ≤ … -/ exact (h.ann _ _).pair hO _ _ _
  have w0 {q} (h : q ∈ T) : 0 < w q.1 := hw _ (mem_product.1 h).1
  have c := sum_le_sum fun q hq => sum_le_sum fun p hp => ip_am (N q p) (-N p q) (w0 hp) (w0 hq)
  --> c : ∑ i ∈ T, ∑ i_1 ∈ T, 2 * (ip (N i i_1)) (-N i_1 i) ≤ ∑ i ∈ T, ∑ i_1 ∈ T, (w i_1.1 / w i.1 * (ip (N i i_1)) (N i i_1) + w i.1 / w i_1.1 * (ip (-N i_1 i)) (-N i_1 i))
  simp only [map_neg, LinearMap.neg_apply, neg_neg, sum_add_distrib, ← mul_sum, sum_neg_distrib] at c
  --> c : 2 * -∑ x ∈ T, ∑ x_1 ∈ T, (ip (N x x_1)) (N x_1 x) ≤ ∑ x ∈ T, ∑ x_1 ∈ T, w x_1.1 / w x.1 * (ip (N x x_1)) (N x x_1) + ∑ x ∈ T, ∑ x_1 ∈ T, w x.1 / w x_1.1 * (ip (N x_1 x)) (N x_1 x)
  rw [sum_comm (f := fun q p => w q.1 / w p.1 * ip (N p q) (N p q))] at c
  --> c : … ≤ … + ∑ y ∈ T, ∑ x ∈ T, w x.1 / w y.1 * (ip (N y x)) (N y x)
  have d : ∑ q ∈ T, ∑ p ∈ T, w p.1 / w q.1 * ip (N q p) (N q p) ≤ 2 * #O * (∑ q ∈ s, (∑ o ∈ O ×ˢ O, m q o ^ 2) / w q) * ∑ q ∈ s, w q * ga1 C (r q) (r q) := by
    refine (sum_le_sum fun q hq => sum_le_sum fun p hp => mul_le_mul_of_nonneg_left (b q p) (div_pos (w0 hp) (w0 hq)).le).trans_eq ?_
    --> ⊢ ∑ i ∈ T, ∑ i_1 ∈ T, w i_1.1 / w i.1 * (↑(#O) * ((∑ o ∈ O ×ˢ O, m i.1 o ^ 2) * (ip ((an (r i_1.1) i_1.2) C)) ((an (r i_1.1) i_1.2) C))) = …
    rw [mul_sum _ _ (2 * _ : ℝ), sum_mul_sum]
    --> ⊢ … = ∑ i ∈ s, ∑ j ∈ s, 2 * ↑(#O) * ((∑ o ∈ O ×ˢ O, m i o ^ 2) / w i) * (w j * ga1 C (r j) (r j))
    simp only [T, sum_product s, Fintype.sum_bool, ga1, ← sum_add_distrib]; scr
  let Y := ∑ q ∈ T, cr (r q.1) q.2 (P q)
  have e : ip Y Y = ∑ q ∈ T, ip (P q) (P q) - ∑ q ∈ T, ∑ p ∈ T, ip (N q p) (N p q) := by
    simp only [Y]; rw [map_sum ip, LinearMap.sum_apply, ← sum_sub_distrib]; sci q hq
    --> q : ι × Bool;  hq : q ∈ T
    --> ⊢ (ip ((cr (r q.1) q.2) (P q))) (∑ q ∈ T, (cr (r q.1) q.2) (P q)) = (ip (P q)) (P q) - ∑ p ∈ T, (ip (N q p)) (N p q)
    simp only [map_sum, (aP _).cc (aP _), sum_sub_distrib]; congr 1
    --> ⊢ ∑ x ∈ T, dl (r q.1) (r x.1) * dl q.2 x.2 * (ip (P q)) (P x) = (ip (P q)) (P q)
    rw [sum_eq_single_of_mem q hq]; /-> ⊢ dl (r q.1) (r q.1) * dl q.2 q.2 * (ip (P q)) (P q) = (ip (P q)) (P q) -/ simp [dl]
    --> ⊢ ∀ b ∈ T, b ≠ q → dl (r q.1) (r b.1) * dl q.2 b.2 * (ip (P q)) (P b) = 0
    intro p hp e; rw [hs _ (mem_product.1 hq).1 _ (mem_product.1 hp).1]; unfold dl; split_ifs with a b <;> simp
    --> p : ι × Bool;  hp : p ∈ T;  e : p ≠ q;  a : q.1 = p.1;  b : q.2 = p.2  ⊢ (ip (P q)) (P p) = 0
    exact (e (Prod.ext a b).symm).elim
  have f := ip0 (X + Y)
  --> f : 0 ≤ (ip (X + Y)) (X + Y)
  simp only [map_add, LinearMap.add_apply, ip_comm Y X] at f
  --> f : 0 ≤ (ip X) X + (ip X) Y + ((ip X) Y + (ip Y) Y)
  have g : ∑ q ∈ s, ∑ τ, (2 * ∑ o ∈ O ×ˢ O, m q o * ip (an (r q) τ X) (an (r o.2) τ (an (r o.1) σ C)) + BF (O ×ˢ O) (fun o p => ip (an (r o.2) τ (an (r o.1) σ C)) (an (r p.2) τ (an (r p.1) σ C))) (m q) (m q)) = 2 * ip X Y + ∑ q ∈ T, ip (P q) (P q) := by
    simp only [Y]; rw [map_sum, mul_sum, ← sum_add_distrib, sum_product s]; sc; sc
    --> x✝³ : ι;  x✝² : x✝³ ∈ s;  x✝ : x✝¹ ∈ univ
    --> ⊢ 2 * ∑ o ∈ O ×ˢ O, m x✝³ o * (ip ((an (r x✝³) x✝¹) X)) ((an (r o.2) x✝¹) ((an (r o.1) σ) C)) + BF (O ×ˢ O) (fun o p => (ip ((an (r o.2) x✝¹) ((an (r o.1) σ) C))) ((an (r p.2) x✝¹) ((an (r p.1) σ) C))) (m x✝³) (m x✝³) = 2 * (ip X) ((cr (r (x✝³, x✝¹).1) (x✝³, x✝¹).2) (P (x✝³, x✝¹))) + (ip (P (x✝³, x✝¹))) (P (x✝³, x✝¹))
    rw [hX.adj', hP, ip_lin]; /-> ⊢ … = 2 * (ip ((an (r (x✝³, x✝¹).1) (x✝³, x✝¹).2) X)) (∑ o ∈ O ×ˢ O, m (x✝³, x✝¹).1 o • (an (r o.2) (x✝³, x✝¹).2) ((an (r o.1) σ) C)) + BF (O ×ˢ O) (fun i j => (ip ((an (r i.2) (x✝³, x✝¹).2) ((an (r i.1) σ) C))) ((an (r j.2) (x✝³, x✝¹).2) ((an (r j.1) σ) C))) (m (x✝³, x✝¹).1) (m (x✝³, x✝¹).1) -/ simp
  linarith
lemma ip_gram {α β : Type} [Fintype β] (C : β → α → Fk κ n) : ∃ (γ : Type) (_ : Fintype γ) (v : γ → α → ℝ), ∀ a b, ∑ k, ip (C k a) (C k b) = ∑ k, v k a * v k b := by
  refine ⟨β × (Fin n → Bool) × (Fin n → κ), inferInstance, fun k a => √(n.factorial : ℝ)⁻¹ * C k.1 a k.2.2 k.2.1, fun a b => ?_⟩
  --> a b : α
  --> ⊢ ∑ k, (ip (C k a)) (C k b) = ∑ k, (fun k a => √(↑n.factorial)⁻¹ * C k.1 a k.2.2 k.2.1) k a * (fun k a => √(↑n.factorial)⁻¹ * C k.1 a k.2.2 k.2.1) k b
  simp only [ip_eq, Fintype.sum_prod_type, mul_sum]; sc; sc; sc
  --> x✝⁵ : β;  x✝⁴ : x✝⁵ ∈ univ;  x✝³ : Fin n → Bool;  x✝² : x✝³ ∈ univ;  x✝¹ : Fin n → κ;  x✝ : x✝¹ ∈ univ
  --> ⊢ (↑n.factorial)⁻¹ * (C x✝⁵ a x✝¹ x✝³ * C x✝⁵ b x✝¹ x✝³) = √(↑n.factorial)⁻¹ * C x✝⁵ a x✝¹ x✝³ * (√(↑n.factorial)⁻¹ * C x✝⁵ b x✝¹ x✝³)
  rw [mul_mul_mul_comm, Real.mul_self_sqrt (by positivity)]
lemma dlb : dl true true = 1 ∧ dl false false = 1 ∧ dl true false = 0 ∧ dl false true = 0 := by simp [dl]
lemma Alt.rdm {C : Fk κ (n + 3)} (h : Alt C) (hn : n = 7) (h1 : ip C C = 1) {r : ι → κ} {s : Finset ι} (hr : ∀ a ∈ s, ∀ b ∈ s, dl (r a) (r b) = dl a b) (hs : ∀ f : κ → ℝ, ∑ a ∈ s, f (r a) = ∑ a, f a) :
    RDM s (fun a b => ga1 C (r a) (r b)) (fun i j => ga2 C (r i.1) (r i.2) (r j.1) (r j.2)) := by
  have ht {t} (h : t ⊆ s) : ∀ a ∈ t, ∀ b ∈ t, dl (r a) (r b) = dl a b := fun a ha b hb => hr a (h ha) b (h hb)
  have aa (p σ) := h.ann p σ
  --> aa : ∀ (p : κ) (σ : Bool), Alt ((an p σ) C)
  refine ⟨ip_gram fun σ a => an (r a) σ C, ?_, fun i j => ?_, ?_, fun a c => ?_, fun t T A c => ?_, fun t T A => ?_, fun t T A => ?_, fun t T x => ?_, fun t T t' x w => ?_, fun O hO s' hs' t m w hw => ?_⟩
  --> ⊢ ∃ α x v, ∀ (a b : ι × ι), ga2 C (r a.1) (r a.2) (r b.1) (r b.2) = ∑ k, v k a * v k b
  · simpa only [Fintype.sum_prod_type, ga2] using ip_gram fun (σ : Bool × Bool) (a : ι × ι) => an (r a.2) σ.2 (an (r a.1) σ.1 C)
  --> i j : ι × ι
  --> ⊢ ga2 C (r i.swap.1) (r i.swap.2) (r j.swap.1) (r j.swap.2) = ga2 C (r i.1) (r i.2) (r j.1) (r j.2)
  · simp only [ga2, Prod.swap]; rw [sum_comm]; sc; sc; rw [h.ac, h.ac (r j.1)]; /-> x✝³ : Bool;  x✝² : x✝³ ∈ univ;  x✝¹ : Bool;  x✝ : x✝¹ ∈ univ  ⊢ (ip (-(an (r i.2) x✝¹) ((an (r i.1) x✝³) C))) (-(an (r j.2) x✝¹) ((an (r j.1) x✝³) C)) = (ip ((an (r i.2) x✝¹) ((an (r i.1) x✝³) C))) ((an (r j.2) x✝¹) ((an (r j.1) x✝³) C)) -/ simp
  --> ⊢ ∑ a ∈ s, ga1 C (r a) (r a) = 10
  · rw [hs fun a => ga1 C a a]; simp only [ga1, ip_succ, h1]; /-> ⊢ (↑(n + 2) + 1) * 1 = 10 -/ norm_num [hn]
  --> a c : ι  ⊢ ∑ b ∈ s, ga2 C (r (a, b).1) (r (a, b).2) (r (c, b).1) (r (c, b).2) = 9 * ga1 C (r a) (r c)
  · simp only []; rw [hs fun b => ga2 C (r a) b (r c) b]; simp only [ga2, ga1]; rw [sum_comm, mul_sum]; sc; rw [ip_succ]; congr 1; /-> x✝¹ : Bool;  x✝ : x✝¹ ∈ univ  ⊢ ↑(n + 1) + 1 = 9 -/ norm_num [hn]
  --> t : Finset ι;  T : t ⊆ s;  A : ι × ι → ℝ;  c : ℝ
  --> ⊢ 0 ≤ BF (t ×ˢ t) (fun i j => dl i.1 j.1 * ga1 C (r i.2) (r j.2) + ga2 C (r (i.2, j.1).1) (r (i.2, j.1).2) (r (i.1, j.2).1) (r (i.1, j.2).2)) A A - 2 * c * ∑ i ∈ t ×ˢ t, A i * ga1 C (r i.1) (r i.2) + c ^ 2
  · let Y := ∑ i ∈ t ×ˢ t, A i • ∑ σ, cr (r i.1) σ (an (r i.2) σ C)
    have f := ip0 (Y - c • C)
    --> f : 0 ≤ (ip (Y - c • C)) (Y - c • C)
    simp only [map_sub, map_smul, LinearMap.sub_apply, LinearMap.smul_apply, h1, ip_comm Y C, smul_eq_mul] at f
    --> f : 0 ≤ (ip Y) Y - c * (ip C) Y - c * ((ip C) Y - c * 1)
    have a : ip C Y = ∑ i ∈ t ×ˢ t, A i * ga1 C (r i.1) (r i.2) := by simp only [Y, map_sum, map_smul, h.adj', ga1, smul_eq_mul]
    rw [← a, show BF _ _ A A = ip Y Y from ?_]; /-> ⊢ 0 ≤ (ip Y) Y - 2 * c * (ip C) Y + c ^ 2 -/ linarith
    --> ⊢ BF (t ×ˢ t) (fun i j => dl i.1 j.1 * ga1 C (r i.2) (r j.2) + ga2 C (r (i.2, j.1).1) (r (i.2, j.1).2) (r (i.1, j.2).1) (r (i.1, j.2).2)) A A = (ip Y) Y
    simp only [Y]; rw [ip_lin]; simp only [BF, sum_product]; sci a ha; sc; sci b hb; sci d _; congr 1
    --> a : ι;  ha : a ∈ t;  x✝² : ι;  x✝¹ : x✝² ∈ t;  b : ι;  hb : b ∈ t;  d : ι;  x✝ : d ∈ t
    --> ⊢ dl a b * ga1 C (r x✝²) (r d) + ga2 C (r x✝²) (r b) (r a) (r d) = (ip (∑ x, (cr (r a) x) ((an (r x✝²) x) C))) (∑ x, (cr (r b) x) ((an (r d) x) C))
    simp only [ga1, ga2, Fintype.sum_bool, map_add, LinearMap.add_apply, (aa _ _).cc (aa _ _), dlb, ht T a ha b hb, h.ac (r a) (r d), map_neg]; ring
  --> t : Finset ι;  T : t ⊆ s;  A : ι × ι → ℝ
  --> ⊢ 0 ≤ BF (t ×ˢ t) (fun i j => 3 * (dl i.1 j.1 * ga1 C (r i.2) (r j.2)) - 2 * ga2 C (r (i.2, j.1).1) (r (i.2, j.1).2) (r (j.2, i.1).1) (r (j.2, i.1).2) - ga2 C (r (i.2, j.1).1) (r (i.2, j.1).2) (r (i.1, j.2).1) (r (i.1, j.2).2)) A A
  · let Y (σ τ) (i : ι × ι) := cr (r i.1) σ (an (r i.2) τ C)
    refine le_of_le_of_eq (add_nonneg (mul_nonneg zero_le_two (add_nonneg (ip_psd (Y true false) (t ×ˢ t) A) (ip_psd (Y false true) (t ×ˢ t) A))) (ip_psd (fun i => Y true true i - Y false false i) (t ×ˢ t) A)) (Eq.symm ?_)
    --> ⊢ … = 2 * (BF (t ×ˢ t) (fun i j => (ip (Y true false i)) (Y true false j)) A A + BF (t ×ˢ t) (fun i j => (ip (Y false true i)) (Y false true j)) A A) + BF (t ×ˢ t) (fun i j => (ip (Y true true i - Y false false i)) (Y true true j - Y false false j)) A A
    simp only [BF, sum_product, ← sum_add_distrib, mul_sum]; sci a ha; sc; sci b hb; sci d _
    --> a : ι;  ha : a ∈ t;  x✝² : ι;  x✝¹ : x✝² ∈ t;  b : ι;  hb : b ∈ t;  d : ι;  x✝ : d ∈ t  ⊢ (long)
    simp only [Y, ga1, ga2, Fintype.sum_bool, map_sub, LinearMap.sub_apply, (aa _ _).cc (aa _ _), dlb, ht T a ha b hb, h.ac (r a) (r d), map_neg]; ring
  --> t : Finset ι;  T : t ⊆ s;  A : ι × ι → ℝ
  --> ⊢ 0 ≤ BF (t ×ˢ t) (fun i j => dl i.1 j.1 * (2 * dl i.2 j.2 - 2 * ga1 C (r i.2) (r j.2)) + dl i.2 j.2 * (2 * dl i.1 j.1 - 2 * ga1 C (r i.1) (r j.1)) - dl i.1 j.2 * (dl i.2 j.1 - ga1 C (r i.2) (r j.1)) - dl i.2 j.1 * (dl i.1 j.2 - ga1 C (r i.1) (r j.2)) + …) A A
  · refine le_of_le_of_eq (sum_nonneg fun σ (_ : σ ∈ univ) => sum_nonneg fun τ (_ : τ ∈ univ) => ip_psd (fun i : ι × ι => cr (r i.2) τ (cr (r i.1) σ C)) (t ×ˢ t) A) (Eq.symm ?_)
    --> ⊢ … = ∑ i, ∑ i_1, BF (t ×ˢ t) (fun i_2 j => (ip ((cr (r i_2.2) i_1) ((cr (r i_2.1) i) C))) ((cr (r j.2) i_1) ((cr (r j.1) i) C))) A A
    simp only [← BF_sum]; simp only [BF, sum_product]; sci a ha; sci b hb; sci c hc; sci d hd; congr 1
    --> a : ι;  ha : a ∈ t;  b : ι;  hb : b ∈ t;  c : ι;  hc : c ∈ t;  d : ι;  hd : d ∈ t
    --> ⊢ dl a c * (2 * dl b d - 2 * ga1 C (r b) (r d)) + dl b d * (2 * dl a c - 2 * ga1 C (r a) (r c)) - dl a d * (dl b c - ga1 C (r b) (r c)) - dl b c * (dl a d - ga1 C (r a) (r d)) + ga2 C (r a) (r b) (r c) (r d) = ∑ x, ∑ x_1, (ip ((cr (r b) x_1) ((cr (r a) x) C))) ((cr (r d) x_1) ((cr (r c) x) C))
    simp only [(h.cre _ _).cc (h.cre _ _)]
    --> ⊢ … = ∑ x, ∑ x_1, (dl (r b) (r d) * dl x_1 x_1 * (ip ((cr (r a) x) C)) ((cr (r c) x) C) - (ip ((an (r d) x_1) ((cr (r a) x) C))) ((an (r b) x_1) ((cr (r c) x) C)))
    simp only [an_cr, map_sub, map_smul, LinearMap.sub_apply, LinearMap.smul_apply, h.cc h, (aa _ _).cc (aa _ _), h.adj, h.adj', h1, smul_eq_mul]
    simp (disch := assumption) only [ht T]
    --> ⊢ … = ∑ x, ∑ x_1, (dl b d * dl x_1 x_1 * (dl a c * dl x x * 1 - (ip ((an (r c) x) C)) ((an (r a) x) C)) - (dl b c * dl x_1 x * (dl d a * dl x_1 x * 1 - (ip ((an (r d) x_1) C)) ((an (r a) x) C)) - (dl d a * dl x_1 x * (ip ((an (r c) x) C)) ((an (r b) x_1) C) - (dl a c * dl x x * (ip ((an (r d) x_1) C)) ((an (r b) x_1) C) - (ip ((an (r c) x) ((an (r d) x_1) C))) ((an (r a) x) ((an (r b) x_1) C))))))
    simp only [ga1, ga2, Fintype.sum_bool, dlb, dl_comm d a, ip_comm (an (r c) _ _), ip_comm (an (r d) _ _)]
    simp only [h.ac (r b) (r a), h.ac (r d) (r c), map_neg, LinearMap.neg_apply, neg_neg]; ring
  --> t : Finset ι;  T : t ⊆ s;  x : ι → ℝ
  --> ⊢ BF t (fun a b => ga1 C (r a) (r b)) x x ≤ 2 * ∑ a ∈ t, x a ^ 2
  · simp only [ga1]; rw [BF_sum, Fintype.sum_bool]; have := h.pauli (ht T); simp only [h1] at this; /-> this : ∀ (σ : Bool) (x : ι → ℝ), BF t (fun a b => (ip ((an (r a) σ) C)) ((an (r b) σ) C)) x x ≤ (∑ a ∈ t, x a ^ 2) * 1  ⊢ BF t (fun a b => (ip ((an (r a) true) C)) ((an (r b) true) C)) x x + BF t (fun a b => (ip ((an (r a) false) C)) ((an (r b) false) C)) x x ≤ 2 * ∑ a ∈ t, x a ^ 2 -/ linarith [this true x, this false x]
  --> t : Finset ι;  T : t ⊆ s;  t' : Finset ι;  x w : ι → ℝ
  --> ⊢ BF t (fun a c => BF t' (fun b d => ga2 C (r (b, a).1) (r (b, a).2) (r (d, c).1) (r (d, c).2)) w w) x x ≤ (2 * ∑ a ∈ t, x a ^ 2) * BF t' (fun a b => ga1 C (r a) (r b)) w w
  · simp only [ga1, ga2, BF_sum]; rw [mul_sum univ]; refine sum_le_sum fun σ _ => ?_
    --> σ : Bool;  x✝ : σ ∈ univ
    --> ⊢ ∑ k, BF t (fun i j => BF t' (fun i_1 j_1 => (ip ((an (r i) k) ((an (r i_1) σ) C))) ((an (r j) k) ((an (r j_1) σ) C))) w w) x x ≤ (2 * ∑ a ∈ t, x a ^ 2) * BF t' (fun i j => (ip ((an (r i) σ) C)) ((an (r j) σ) C)) w w
    have := (Alt.lin (fun b => aa (r b) σ) t' w).pauli (ht T)
    --> this : ∀ (σ_1 : Bool) (x : ι → ℝ), BF t (fun a b => (ip ((an (r a) σ_1) (∑ i ∈ t', w i • (an (r i) σ) C))) ((an (r b) σ_1) (∑ i ∈ t', w i • (an (r i) σ) C))) x x ≤ (∑ a ∈ t, x a ^ 2) * (ip (∑ i ∈ t', w i • (an (r i) σ) C)) (∑ i ∈ t', w i • (an (r i) σ) C)
    simp only [map_sum (an _ _), map_smul (an _ _), ip_lin] at this
    --> this : ∀ (σ_1 : Bool) (x : ι → ℝ), BF t (fun a b => BF t' (fun i j => (ip ((an (r a) σ_1) ((an (r i) σ) C))) ((an (r b) σ_1) ((an (r j) σ) C))) w w) x x ≤ (∑ a ∈ t, x a ^ 2) * BF t' (fun i j => (ip ((an (r i) σ) C)) ((an (r j) σ) C)) w w
    rw [Fintype.sum_bool]; /-> ⊢ BF t (fun i j => BF t' (fun i_1 j_1 => (ip ((an (r i) true) ((an (r i_1) σ) C))) ((an (r j) true) ((an (r j_1) σ) C))) w w) x x + BF t (fun i j => BF t' (fun i_1 j_1 => (ip ((an (r i) false) ((an (r i_1) σ) C))) ((an (r j) false) ((an (r j_1) σ) C))) w w) x x ≤ … -/ linarith [this true x, this false x]
  --> O : Finset ι;  hO : O ⊆ s;  s' : Finset ι;  hs' : s' ⊆ s;  t : ι;  m : ι → ι × ι → ℝ;  w : ι → ℝ
  --> hw : ∀ q ∈ s', 0 < w q
  --> ⊢ 0 ≤ ga1 C (r t) (r t) + ∑ q ∈ s', (2 * ∑ o ∈ O ×ˢ O, m q o * ga2 C (r (t, q).1) (r (t, q).2) (r o.1) (r o.2) + BF (O ×ˢ O) (fun i j => …) (m q) (m q)) + (4 * ↑(#O) * ∑ q ∈ s', (∑ o ∈ O ×ˢ O, m q o ^ 2) / w q) * ∑ q ∈ s', w q * ga1 C (r q) (r q)
  · refine le_of_le_of_eq (sum_nonneg fun σ (_ : σ ∈ univ) => h.t2 (ht hO) (ht hs') _ (aa (r t) σ) σ m w hw) (Eq.symm ?_)
    --> ⊢ … = ∑ i, ((ip ((an (r t) i) C)) ((an (r t) i) C) + ∑ q ∈ s', ∑ τ, (2 * ∑ o ∈ O ×ˢ O, m q o * (ip ((an (r q) τ) ((an (r t) i) C))) ((an (r o.2) τ) ((an (r o.1) i) C)) + BF (O ×ˢ O) (fun o p => (ip ((an (r o.2) τ) ((an (r o.1) i) C))) ((an (r p.2) τ) ((an (r p.1) i) C))) (m q) (m q)) + (2 * ↑(#O) * ∑ q ∈ s', (∑ o ∈ O ×ˢ O, m q o ^ 2) / w q) * ∑ q ∈ s', w q * ga1 C (r q) (r q))
    rw [sum_add_distrib (s := univ), sum_add_distrib (s := univ)]; congr 1; congr 1
    --> ⊢ … = ∑ x, ∑ q ∈ s', ∑ τ, (2 * ∑ o ∈ O ×ˢ O, m q o * (ip ((an (r q) τ) ((an (r t) x) C))) ((an (r o.2) τ) ((an (r o.1) x) C)) + BF (O ×ˢ O) (fun o p => (ip ((an (r o.2) τ) ((an (r o.1) x) C))) ((an (r p.2) τ) ((an (r p.1) x) C))) (m q) (m q))
    · rw [sum_comm (s := univ)]; sc; simp only [ga2, BF_sum]; /-> x✝ : x✝¹ ∈ s'  ⊢ 2 * ∑ x ∈ O ×ˢ O, m x✝¹ x * ∑ x_1, ∑ x_2, (ip ((an (r x✝¹) x_2) ((an (r t) x_1) C))) ((an (r x.2) x_2) ((an (r x.1) x_1) C)) + ∑ x, ∑ k, BF (O ×ˢ O) (fun i j => (ip ((an (r i.2) k) ((an (r i.1) x) C))) ((an (r j.2) k) ((an (r j.1) x) C))) (m x✝¹) (m x✝¹) = ∑ x, ∑ τ, (2 * ∑ o ∈ O ×ˢ O, m x✝¹ o * (ip ((an (r x✝¹) τ) ((an (r t) x) C))) ((an (r o.2) τ) ((an (r o.1) x) C)) + BF (O ×ˢ O) … (m x✝¹) (m x✝¹)) -/ simp only [Fintype.sum_bool, mul_add, sum_add_distrib]
    --> ⊢ (4 * ↑(#O) * ∑ q ∈ s', (∑ o ∈ O ×ˢ O, m q o ^ 2) / w q) * ∑ q ∈ s', w q * ga1 C (r q) (r q) = ∑ x, (2 * ↑(#O) * ∑ q ∈ s', (∑ o ∈ O ×ˢ O, m q o ^ 2) / w q) * ∑ q ∈ s', w q * ga1 C (r q) (r q)
    · rw [Fintype.sum_bool]; /-> ⊢ … = … + (2 * ↑(#O) * ∑ q ∈ s', (∑ o ∈ O ×ˢ O, m q o ^ 2) / w q) * ∑ q ∈ s', w q * ga1 C (r q) (r q) -/ ring
def k1 (h : κ → κ → ℝ) (i : Fin n) (I J : Fin n → κ) := h (I i) (J i) * if ∀ k, k ≠ i → I k = J k then 1 else 0
def k2 (V : κ → κ → κ → κ → ℝ) (i j : Fin n) (I J : Fin n → κ) := V (I i) (I j) (J i) (J j) * if ∀ k, k ≠ i → k ≠ j → I k = J k then 1 else 0
def kH (h : κ → κ → ℝ) (V : κ → κ → κ → κ → ℝ) (I J : Fin n → κ) := ∑ i, (k1 h i I J + ∑ j, (1 - dl i j) / 2 * k2 V i j I J)
lemma k1_p (h : κ → κ → ℝ) (i I J) (p : Equiv.Perm (Fin n)) : k1 h i (I ∘ p) (J ∘ p) = k1 h (p i) I J := by
  unfold k1; congr 2; rw [p.surjective.forall (p := fun k => k ≠ p i → I k = J k)]; /-> ⊢ (∀ (k : Fin n), k ≠ i → (I ∘ ⇑p) k = (J ∘ ⇑p) k) = ∀ (x : Fin n), p x ≠ p i → I (p x) = J (p x) -/ simp
lemma k2_p (V : κ → κ → κ → κ → ℝ) (i j I J) (p : Equiv.Perm (Fin n)) : k2 V i j (I ∘ p) (J ∘ p) = k2 V (p i) (p j) I J := by
  unfold k2; congr 2; rw [p.surjective.forall (p := fun k => k ≠ p i → k ≠ p j → I k = J k)]; /-> ⊢ (∀ (k : Fin n), k ≠ i → k ≠ j → (I ∘ ⇑p) k = (J ∘ ⇑p) k) = ∀ (x : Fin n), p x ≠ p i → p x ≠ p j → I (p x) = J (p x) -/ simp
lemma kH_p (h : κ → κ → ℝ) (V I J) (p : Equiv.Perm (Fin n)) : kH h V (I ∘ p) (J ∘ p) = kH h V I J :=
  Fintype.sum_equiv p _ _ fun i => congrArg₂ _ (k1_p ..) <| Fintype.sum_equiv p _ _ fun j => by simp [k2_p, dl]
lemma sum_pm (p : Equiv.Perm (Fin n)) (f : (Fin n → κ) → ℝ) : ∑ I, f I = ∑ I : Fin n → κ, f (I ∘ p) := ((p.symm.arrowCongr (.refl κ)).sum_comp f).symm
lemma BF_pm (p : Equiv.Perm (Fin n)) (K) (x y : (Fin n → κ) → ℝ) : BF univ K x y = BF univ (fun I J : Fin n → κ => K (I ∘ p) (J ∘ p)) (fun I => x (I ∘ p)) fun I => y (I ∘ p) := by
  unfold BF; rw [sum_pm p]; sc; /-> x✝¹ : Fin n → κ;  x✝ : x✝¹ ∈ univ  ⊢ ∑ j, K (x✝¹ ∘ ⇑p) j * (x (x✝¹ ∘ ⇑p) * y j) = ∑ j, (fun I J => K (I ∘ ⇑p) (J ∘ ⇑p)) x✝¹ j * ((fun I => x (I ∘ ⇑p)) x✝¹ * (fun I => y (I ∘ ⇑p)) j) -/ rw [sum_pm p]
def sg (p : Equiv.Perm (Fin n)) : ℝ := (Equiv.Perm.sign p : ℤ)
lemma sg_sq (p : Equiv.Perm (Fin n)) : sg p * sg p = 1 := by rcases Int.units_eq_one_or (Equiv.Perm.sign p) with h | h <;> simp [sg, h]
lemma Alt.perm {C : Fk κ n} (h : Alt C) (p : Equiv.Perm (Fin n)) (I S) : C (I ∘ p) (S ∘ p) = sg p * C I S := by
  induction p using Equiv.Perm.swap_induction_on' with
  --> ⊢ C (I ∘ ⇑1) (S ∘ ⇑1) = sg 1 * C I S
  | one => simp [sg]
  --> i j : Fin n;  e : i ≠ j;  ih : C (I ∘ ⇑p) (S ∘ ⇑p) = sg p * C I S
  --> ⊢ C (I ∘ ⇑(p * Equiv.swap i j)) (S ∘ ⇑(p * Equiv.swap i j)) = sg (p * Equiv.swap i j) * C I S
  | mul_swap p i j e ih => simp only [Equiv.Perm.coe_mul, ← Function.comp_assoc, h i j e, ih]; /-> ⊢ -(sg p * C I S) = sg (p * Equiv.swap i j) * C I S -/ simp [sg, e]
def BK (C : Fk κ n) (K : (Fin n → κ) → (Fin n → κ) → ℝ) := ∑ S, BF univ K (C · S) (C · S)
lemma Alt.bf {C : Fk κ n} (h : Alt C) (p : Equiv.Perm (Fin n)) (K S) : BF univ K (C · (S ∘ p)) (C · (S ∘ p)) = BF univ (fun I J : Fin n → κ => K (I ∘ p) (J ∘ p)) (C · S) (C · S) := by
  rw [BF_pm p]; simp only [BF, h.perm]; sc; sc; /-> x✝³ : Fin n → κ;  x✝² : x✝³ ∈ univ;  x✝¹ : Fin n → κ;  x✝ : x✝¹ ∈ univ  ⊢ K (x✝³ ∘ ⇑p) (x✝¹ ∘ ⇑p) * (sg p * C x✝³ S * (sg p * C x✝¹ S)) = K (x✝³ ∘ ⇑p) (x✝¹ ∘ ⇑p) * (C x✝³ S * C x✝¹ S) -/ rw [mul_mul_mul_comm, sg_sq, one_mul]
lemma Alt.bk {C : Fk κ n} (h : Alt C) (p : Equiv.Perm (Fin n)) (K) : BK C K = BK C fun I J => K (I ∘ p) (J ∘ p) := by
  unfold BK; rw [sum_pm p]; sc; /-> x✝¹ : Fin n → Bool;  x✝ : x✝¹ ∈ univ  ⊢ (BF univ K (fun x => C x (x✝¹ ∘ ⇑p)) fun x => C x (x✝¹ ∘ ⇑p)) = BF univ (fun I J => K (I ∘ ⇑p) (J ∘ ⇑p)) (fun x => C x x✝¹) fun x => C x x✝¹ -/ exact h.bf ..
def EF (h : κ → κ → ℝ) (V : κ → κ → κ → κ → ℝ) (C : Fk κ (n + 2)) := ∑ a, ∑ b, h a b * ga1 C a b + (∑ a, ∑ c, ∑ b, ∑ d, V a b c d * ga2 C a b c d) / 2
lemma BF_cons (h : κ → κ → ℝ) (K : (Fin (n+1) → κ) → (Fin (n+1) → κ) → ℝ) (L : κ → κ → (Fin n → κ) → (Fin n → κ) → ℝ) (C D : Fk κ (n + 1)) (e : ∀ a b I J, K (Fin.cons a I) (Fin.cons b J) = h a b * L a b I J) :
    ∑ S, BF univ K (C · S) (D · S) = ∑ a, ∑ b, h a b * ∑ σ, ∑ S, BF univ (L a b) (an a σ C · S) (an b σ D · S) := by
  have (S : Fin (n+1) → Bool) : BF univ K (C · S) (D · S) = ∑ a, ∑ b, h a b * BF univ (L a b) (fun I => C (Fin.cons a I) S) (fun I => D (Fin.cons b I) S) := by
    simp only [BF, sum_cons' (n := n), e, mul_sum]; sc; rw [sum_comm]; /-> x✝¹ : κ;  x✝ : x✝¹ ∈ univ  ⊢ ∑ y, ∑ x, ∑ x_1, h x✝¹ y * L x✝¹ y x x_1 * (C (Fin.cons x✝¹ x) S * D (Fin.cons y x_1) S) = ∑ x, ∑ x_1, ∑ i, h x✝¹ x * (L x✝¹ x x_1 i * (C (Fin.cons x✝¹ x_1) S * D (Fin.cons x i) S)) -/ scr
  simp only [this]; rw [sum_comm]; sc; rw [sum_comm]; sc; rw [← mul_sum, _root_.sum_cons']; /-> x✝³ : κ;  x✝² : x✝³ ∈ univ;  x✝¹ : κ;  x✝ : x✝¹ ∈ univ  ⊢ (h x✝³ x✝¹ * ∑ p, ∑ I, BF univ (L x✝³ x✝¹) (fun I_1 => C (Fin.cons x✝³ I_1) (Fin.cons p I)) fun I_1 => D (Fin.cons x✝¹ I_1) (Fin.cons p I)) = h x✝³ x✝¹ * ∑ σ, ∑ S, BF univ (L x✝³ x✝¹) (fun x => (an x✝³ σ) C x S) fun x => (an x✝¹ σ) D x S -/ rfl
lemma BF_dl (C D : Fk κ n) : ∑ S, BF univ dl (C · S) (D · S) = n.factorial * ip C D := by
  rw [ip_eq, mul_inv_cancel_left₀ (by positivity)]; /-> ⊢ (∑ S, BF univ dl (fun x => C x S) fun x => D x S) = ∑ S, ∑ I, C I S * D I S -/ simp [BF, dl]
lemma BF_add {α : Type} (s : Finset α) (K L : α → α → ℝ) (x y) : BF s (fun i j => K i j + L i j) x y = BF s K x y + BF s L x y := by simp only [BF, add_mul, sum_add_distrib]
lemma BF_sub {α : Type} (s : Finset α) (K L : α → α → ℝ) (x y) : BF s (fun i j => K i j - L i j) x y = BF s K x y - BF s L x y := by simp only [BF, sub_mul, sum_sub_distrib]
lemma BF_mul {α : Type} (s : Finset α) (c : ℝ) (K : α → α → ℝ) (x y) : BF s (fun i j => c * K i j) x y = c * BF s K x y := by simp only [BF, mul_sum, mul_assoc]
lemma Alt.en {C : Fk κ (n + 2)} (a : Alt C) (h V) : BK C (kH h V) = (n + 2).factorial * EF h V C := by
  have e1 (i) : BK C (k1 h i) = (n + 1).factorial * ∑ a, ∑ b, h a b * ga1 C a b := by
    rw [a.bk (Equiv.swap i 0)]; simp only [k1_p, Equiv.swap_apply_left]
    --> ⊢ (BK C fun I J => k1 h 0 I J) = ↑(n + 1).factorial * ∑ a, ∑ b, h a b * ga1 C a b
    rw [BK, BF_cons h _ fun _ _ => dl]
    --> ⊢ (∑ a, ∑ b, h a b * ∑ σ, ∑ S, BF univ dl (fun x => (an a σ) C x S) fun x => (an b σ) C x S) = …
    · simp only [BF_dl, ga1, mul_sum]; /-> ⊢ ∑ x, ∑ x_1, ∑ i, h x x_1 * (↑(n + 1).factorial * (ip ((an x i) C)) ((an x_1 i) C)) = ∑ x, ∑ x_1, ∑ i, ↑(n + 1).factorial * (h x x_1 * (ip ((an x i) C)) ((an x_1 i) C)) -/ scr
    --> ⊢ ∀ (a b : κ) (I J : Fin (n + 1) → κ), k1 h 0 (Fin.cons a I) (Fin.cons b J) = h a b * dl I J
    intro a b I J; simp only [k1, dl, Fin.cons_zero]; congr 2; rw [Fin.forall_fin_succ]; /-> a b : κ;  I J : Fin (n + 1) → κ  ⊢ ((0 ≠ 0 → Fin.cons a I 0 = Fin.cons b J 0) ∧ ∀ (i : Fin (n + 1)), i.succ ≠ 0 → Fin.cons a I i.succ = Fin.cons b J i.succ) = (I = J) -/ simp [funext_iff]
  have e2 (i j) (e : i ≠ j) : BK C (k2 V i j) = n.factorial * ∑ a, ∑ c, ∑ b, ∑ d, V a b c d * ga2 C a b c d := by
    rw [a.bk (Equiv.swap i 0)]; simp only [k2_p, Equiv.swap_apply_left]
    --> ⊢ (BK C fun I J => k2 V 0 ((Equiv.swap i 0) j) I J) = …
    rw [a.bk (Equiv.swap (Equiv.swap i 0 j) 1)]; simp only [k2_p, Equiv.swap_apply_left]
    --> ⊢ (BK C fun I J => k2 V ((Equiv.swap ((Equiv.swap i 0) j) 1) 0) 1 I J) = …
    rw [Equiv.swap_apply_of_ne_of_ne (x := 0) (by rw [ne_comm, Ne, Equiv.swap_apply_eq_iff]; simpa using e.symm) (by simp)]
    --> ⊢ (BK C fun I J => k2 V 0 1 I J) = ↑n.factorial * ∑ a, ∑ c, ∑ b, ∑ d, V a b c d * ga2 C a b c d
    rw [BK, BF_cons (fun _ _ => 1) _ fun a c => k1 (fun b d => V a b c d) 0]
    --> ⊢ (∑ a, ∑ b, 1 * ∑ σ, ∑ S, BF univ (k1 (fun b_1 d => V a b_1 b d) 0) (fun x => (an a σ) C x S) fun x => (an b σ) C x S) = …
    · rw [mul_sum]; sci a _; rw [mul_sum]; sci c _
      --> a : κ;  x✝¹ : a ∈ univ;  c : κ;  x✝ : c ∈ univ
      --> ⊢ (1 * ∑ σ, ∑ S, BF univ (k1 (fun b d => V a b c d) 0) (fun x => (an a σ) C x S) fun x => (an c σ) C x S) = ↑n.factorial * ∑ b, ∑ d, V a b c d * ga2 C a b c d
      have := fun C D => BF_cons (n := n) (fun b d => V a b c d) (k1 (fun b d => V a b c d) 0) (fun _ _ => dl) C D (by
        --> a✝ : Alt C✝
        --> e1 : ∀ (i : Fin (n + 2)), BK C✝ (k1 h i) = ↑(n + 1).factorial * ∑ a, ∑ b, h a b * ga1 C✝ a b
        --> C D : Fk κ (n + 1)
        --> ⊢ ∀ (a_1 b : κ) (I J : Fin n → κ), k1 (fun b d => V a b c d) 0 (Fin.cons a_1 I) (Fin.cons b J) = V a a_1 c b * dl I J
        intro a b I J; simp only [k1, dl, Fin.cons_zero]; congr 2; rw [Fin.forall_fin_succ]; /-> x✝¹ : a✝ ∈ univ;  b : κ;  I J : Fin n → κ  ⊢ ((0 ≠ 0 → Fin.cons a I 0 = Fin.cons b J 0) ∧ ∀ (i : Fin n), i.succ ≠ 0 → Fin.cons a I i.succ = Fin.cons b J i.succ) = (I = J) -/ simp [funext_iff])
      --> this : ∀ (C D : Fk κ (n + 1)), (∑ S, BF univ (k1 (fun b d => V a b c d) 0) (fun x => C x S) fun x => D x S) = ∑ a_1, ∑ b, V a a_1 c b * ∑ σ, ∑ S, BF univ dl (fun x => (an a_1 σ) C x S) fun x => (an b σ) D x S
      simp only [this, BF_dl, ga2]; simp only [Fintype.sum_bool, ← sum_add_distrib, mul_sum]; scr
    --> ⊢ ∀ (a b : κ) (I J : Fin (n + 1) → κ), k2 V 0 1 (Fin.cons a I) (Fin.cons b J) = 1 * k1 (fun b_1 d => V a b_1 b d) 0 I J
    intro a b I J; simp only [k1, k2, Fin.cons_zero, Fin.cons_one, one_mul]; congr 2; rw [Fin.forall_fin_succ, ← Fin.succ_zero_eq_one]; /-> a b : κ;  I J : Fin (n + 1) → κ  ⊢ ((0 ≠ 0 → 0 ≠ Fin.succ 0 → Fin.cons a I 0 = Fin.cons b J 0) ∧ ∀ (i : Fin (n + 1)), i.succ ≠ 0 → i.succ ≠ Fin.succ 0 → Fin.cons a I i.succ = Fin.cons b J i.succ) = ∀ (k : Fin (n + 1)), k ≠ 0 → I k = J k -/ simp [-Fin.succ_zero_eq_one, -Fin.succ_zero_eq_one']
  have : BK C (kH h V) = ∑ i, (BK C (k1 h i) + ∑ j, (1 - dl i j) / 2 * BK C (k2 V i j)) := by
    unfold BK kH; simp only [BF_sum, BF_add, BF_mul]; rw [sum_comm]; sc; rw [sum_add_distrib, sum_comm]; /-> x✝¹ : Fin (n + 2);  x✝ : x✝¹ ∈ univ  ⊢ ((∑ x, BF univ (k1 h x✝¹) (fun x_1 => C x_1 x) fun x_1 => C x_1 x) + ∑ y, ∑ x, (1 - dl x✝¹ y) / 2 * BF univ (k2 V x✝¹ y) (fun x_1 => C x_1 x) fun x_1 => C x_1 x) = (∑ S, BF univ (k1 h x✝¹) (fun x => C x S) fun x => C x S) + ∑ j, (1 - dl x✝¹ j) / 2 * ∑ S, BF univ (k2 V x✝¹ j) (fun x => C x S) fun x => C x S -/ simp only [mul_sum]
  have e3 (i j) : (1 - dl i j) / 2 * BK C (k2 V i j) = (1 - dl i j) / 2 * BK C (k2 V 0 1) := by
    by_cases e : i = j; simp [dl, e]; /-> e : ¬i = j -/ rw [e2 i j e, e2 0 1 (by simp)]
  simp only [e3, e1, ← sum_mul, ← sum_div, sum_sub_distrib] at this
  --> this : BK C (kH h V) = ∑ x, (↑(n + 1).factorial * ∑ a, ∑ b, h a b * ga1 C a b + (∑ x, 1 - ∑ x_1, dl x x_1) / 2 * BK C (k2 V 0 1))
  rw [this, e2 0 1 (by simp), EF]; simp [dl, Nat.factorial_succ]; /-> ⊢ (↑n + 2) * ((↑n + 1) * ↑n.factorial * ∑ a, ∑ b, h a b * ga1 C a b) + (↑n + 2) * ((↑n + 2 - 1) / 2 * (↑n.factorial * ∑ a, ∑ c, ∑ b, ∑ d, V a b c d * ga2 C a b c d)) = (↑n + 1 + 1) * ((↑n + 1) * ↑n.factorial) * (∑ a, ∑ b, h a b * ga1 C a b + (∑ a, ∑ c, ∑ b, ∑ d, V a b c d * ga2 C a b c d) / 2) -/ ring
lemma kH_eq (c : (Fin n → κ) → ℝ) (h : κ → κ → ℝ) {V : κ → κ → κ → κ → ℝ} (hV : ∀ a b c d, V a b c d = V b a d c) : BF univ (kH h V) c c = ∑ i, D1 c h i + ∑ i, ∑ j ∈ Iio i, D2 c V i j := by
  unfold kH; simp only [BF_sum, BF_add, BF_mul]; rw [sum_add_distrib]; congr 1
  --> ⊢ ∑ x, BF univ (k1 h x) c c = ∑ i, D1 c h i
  · simp only [BF, D1, k1]; sc; sc; sc; /-> x✝⁵ : Fin n;  x✝⁴ : x✝⁵ ∈ univ;  x✝³ : Fin n → κ;  x✝² : x✝³ ∈ univ;  x✝¹ : Fin n → κ;  x✝ : x✝¹ ∈ univ  ⊢ (h (x✝³ x✝⁵) (x✝¹ x✝⁵) * if ∀ (k : Fin n), k ≠ x✝⁵ → x✝³ k = x✝¹ k then 1 else 0) * (c x✝³ * c x✝¹) = c x✝³ * c x✝¹ * (h (x✝³ x✝⁵) (x✝¹ x✝⁵) * if ∀ (k : Fin n), k ≠ x✝⁵ → x✝³ k = x✝¹ k then 1 else 0) -/ rw [mul_comm]
  --> ⊢ ∑ x, ∑ x_1, (1 - dl x x_1) / 2 * BF univ (k2 V x x_1) c c = ∑ i, ∑ j < i, D2 c V i j
  have a (i j) : BF univ (k2 V i j) c c = D2 c V i j := by simp only [BF, D2, k2]; sc; sc; /-> x✝³ : Fin n → κ;  x✝² : x✝³ ∈ univ;  x✝¹ : Fin n → κ;  x✝ : x✝¹ ∈ univ  ⊢ (V (x✝³ i) (x✝³ j) (x✝¹ i) (x✝¹ j) * if ∀ (k : Fin n), k ≠ i → k ≠ j → x✝³ k = x✝¹ k then 1 else 0) * (c x✝³ * c x✝¹) = c x✝³ * c x✝¹ * (V (x✝³ i) (x✝³ j) (x✝¹ i) (x✝¹ j) * if ∀ (k : Fin n), k ≠ i → k ≠ j → x✝³ k = x✝¹ k then 1 else 0) -/ rw [mul_comm]
  have b (i j) : D2 c V i j = D2 c V j i := by unfold D2; sc; sc; rw [hV]; congr 3; simp only [eq_iff_iff]; /-> x✝³ : Fin n → κ;  x✝² : x✝³ ∈ univ;  x✝¹ : Fin n → κ;  x✝ : x✝¹ ∈ univ  ⊢ (∀ (k : Fin n), k ≠ i → k ≠ j → x✝³ k = x✝¹ k) ↔ ∀ (k : Fin n), k ≠ j → k ≠ i → x✝³ k = x✝¹ k -/ exact forall_congr' fun _ => imp.swap
  have e (i j) : (1 - dl i j) / 2 * D2 c V i j = (if j < i then D2 c V i j else 0) / 2 + (if i < j then D2 c V j i else 0) / 2 := by
    rw [b j i, dl]; /-> ⊢ (1 - if i = j then 1 else 0) / 2 * D2 c V i j = … + (if i < j then D2 c V i j else 0) / 2 -/ split_ifs <;> first | omega | ring
  simp only [a, e, sum_add_distrib]; rw [sum_comm (f := fun i j => (if i < j then D2 c V j i else 0) / 2)]
  --> ⊢ ∑ x, ∑ x_1, (if x_1 < x then D2 c V x x_1 else 0) / 2 + ∑ y, ∑ x, (if x < y then D2 c V y x else 0) / 2 = ∑ i, ∑ j < i, D2 c V i j
  simp only [← sum_add_distrib, add_halves, ← sum_filter, filter_gt_eq_Iio]
def S0 (i : Fin 10) : Bool := decide (i.val < 5)
lemma PauliC.perm {c : (Fin 10 → κ) → ℝ} (h : PauliC c) (p : Equiv.Perm (Fin 10)) (hp : S0 ∘ p = S0) (I) : c (I ∘ p) = sg p * c I := by
  induction hn : #p.support using Nat.strong_induction_on generalizing p I with | _ n ih => ?_
  --> n : ℕ
  --> ih : ∀ m < n, ∀ (p : Equiv.Perm (Fin 10)), S0 ∘ ⇑p = S0 → ∀ (I : Fin 10 → κ), #p.support = m → c (I ∘ ⇑p) = sg p * c I
  --> hn : #p.support = n
  by_cases e : p = 1; /-> e : p = 1 -/ simp [e, sg]
  --> e : ¬p = 1
  obtain ⟨i, hi⟩ : ∃ i, p i ≠ i := by by_contra! h; /-> h : ∀ (i : Fin 10), p i = i  ⊢ False -/ exact e (Equiv.ext h)
  have q (k) : S0 (p k) = S0 k := congrFun hp k
  have := ih _ (hn ▸ Equiv.Perm.card_support_swap_mul hi) (Equiv.swap i (p i) * p) (by
    --> ⊢ S0 ∘ ⇑(Equiv.swap i (p i) * p) = S0
    ext k; rw [← q k]; simp only [Function.comp, Equiv.Perm.mul_apply]; generalize p k = m; rw [Equiv.swap_apply_def]; split_ifs <;> simp [*]) (I ∘ Equiv.swap i (p i)) rfl
  --> this : c ((I ∘ ⇑(Equiv.swap i (p i))) ∘ ⇑(Equiv.swap i (p i) * p)) = sg (Equiv.swap i (p i) * p) * c (I ∘ ⇑(Equiv.swap i (p i)))
  rw [h _ _ hi.symm (by simpa [S0] using (q i).symm)] at this
  --> this : c ((I ∘ ⇑(Equiv.swap i (p i))) ∘ ⇑(Equiv.swap i (p i) * p)) = sg (Equiv.swap i (p i) * p) * -c I
  simpa [Function.comp_def, sg, hi.symm] using this
lemma lift_alt (S0 : Fin n → Bool) {c : (Fin n → κ) → ℝ} (h : ∀ p : Equiv.Perm (Fin n), S0 ∘ p = S0 → ∀ I, c (I ∘ p) = sg p * c I) : ∃ C : Fk κ n, Alt C ∧ ∃ k > 0, ∀ K, (∀ I J (p : Equiv.Perm (Fin n)), K (I ∘ p) (J ∘ p) = K I J) → BK C K = k * BF univ K c c := by
  let C : Fk κ n := fun I S => ∑ p : Equiv.Perm (Fin n), sg p * (dl (S ∘ p) S0 * c (I ∘ p))
  have a : Alt C := fun i j e I S => by
    --> i j : Fin n;  e : i ≠ j;  I : Fin n → κ;  S : Fin n → Bool
    --> ⊢ C (I ∘ ⇑(Equiv.swap i j)) (S ∘ ⇑(Equiv.swap i j)) = -C I S
    simp only [C, ← sum_neg_distrib]; /-> ⊢ ∑ p, sg p * (dl ((S ∘ ⇑(Equiv.swap i j)) ∘ ⇑p) S0 * c ((I ∘ ⇑(Equiv.swap i j)) ∘ ⇑p)) = ∑ x, -(sg x * (dl (S ∘ ⇑x) S0 * c (I ∘ ⇑x))) -/ exact Fintype.sum_equiv (Equiv.mulLeft (Equiv.swap i j)) _ _ fun p => by simp [sg, e, Function.comp_assoc]
  let k := ∑ p : Equiv.Perm (Fin n), dl (S0 ∘ p) S0
  have k0 : 0 < k := sum_pos' (fun _ _ => by unfold dl; positivity) ⟨1, by simp [dl]⟩
  have b (I) : C I S0 = k * c I := by
    simp only [C, k, sum_mul, dl]; sci p _; split_ifs with e <;> simp; /-> p : Equiv.Perm (Fin n);  x✝ : p ∈ univ;  e : S0 ∘ ⇑p = S0  ⊢ sg p * c (I ∘ ⇑p) = c I -/ rw [h p e, ← mul_assoc, sg_sq, one_mul]
  refine ⟨C, a, ∑ p : Equiv.Perm (Fin n), k, sum_pos (fun _ _ => k0) univ_nonempty, fun K hK => ?_⟩
  --> K : (Fin n → κ) → (Fin n → κ) → ℝ
  --> hK : ∀ (I J : Fin n → κ) (p : Equiv.Perm (Fin n)), K (I ∘ ⇑p) (J ∘ ⇑p) = K I J
  --> ⊢ BK C K = (∑ p, k) * BF univ K c c
  have (S : Fin n → Bool) : BF univ K (C · S) (C · S) = ∑ p : Equiv.Perm (Fin n), dl (S ∘ p) S0 * BF univ K c (C · (S ∘ p)) := by
    symm; refine (sum_congr rfl fun p _ => by rw [BF_pm p]).trans ?_
    --> ⊢ (∑ p, dl (S ∘ ⇑p) S0 * BF univ (fun I J => K (I ∘ ⇑p) (J ∘ ⇑p)) (fun I => c (I ∘ ⇑p)) fun I => C (I ∘ ⇑p) (S ∘ ⇑p)) = BF univ K (fun x => C x S) fun x => C x S
    simp only [BF, hK, a.perm, mul_sum]; rw [sum_comm]; sci I _; rw [sum_comm]; sci J _
    --> I : Fin n → κ;  x✝¹ : I ∈ univ;  J : Fin n → κ;  x✝ : J ∈ univ
    --> ⊢ ∑ x, dl (S ∘ ⇑x) S0 * (K I J * (c (I ∘ ⇑x) * (sg x * C J S))) = K I J * (C I S * C J S)
    generalize C J S = y; simp only [C, sum_mul, mul_sum]; /-> y : ℝ  ⊢ ∑ x, dl (S ∘ ⇑x) S0 * (K I J * (c (I ∘ ⇑x) * (sg x * y))) = ∑ i, K I J * (sg i * (dl (S ∘ ⇑i) S0 * c (I ∘ ⇑i)) * y) -/ scr
  simp only [BK, this]; rw [sum_comm, sum_mul]; sci p _
  --> p : Equiv.Perm (Fin n);  x✝ : p ∈ univ
  --> ⊢ (∑ x, dl (x ∘ ⇑p) S0 * BF univ K c fun x_1 => C x_1 (x ∘ ⇑p)) = k * BF univ K c c
  rw [← sum_pm p fun S => dl S S0 * BF univ K c (C · S)]; simp only [dl, ite_mul, zero_mul, one_mul, sum_ite_eq', mem_univ, if_true, b]; simp only [BF, mul_sum]; /-> ⊢ ∑ x, ∑ x_1, K x x_1 * (c x * (k * c x_1)) = ∑ x, ∑ i, k * (K x i * (c x * c i)) -/ scr
lemma PauliC.lift {c : (Fin 10 → κ) → ℝ} (hc : PauliC c) (h : κ → κ → ℝ) {V : κ → κ → κ → κ → ℝ} (hV : ∀ a b c d, V a b c d = V b a d c) {E : ℝ} (L : ∀ C : Fk κ (8 + 2), Alt C → ip C C = 1 → E ≤ EF h V C) :
    E * ∑ I, c I ^ 2 ≤ ∑ i, D1 c h i + ∑ i, ∑ j ∈ Iio i, D2 c V i j := by
  rw [← kH_eq c h hV]
  --> ⊢ E * ∑ I, c I ^ 2 ≤ BF univ (kH h V) c c
  obtain z | z := (sum_nonneg fun I (_ : I ∈ univ) => sq_nonneg (c I)).eq_or_lt
  --> z : 0 = ∑ i, c i ^ 2
  · have (I : Fin 10 → κ) : c I = 0 := by simpa using (sum_eq_zero_iff_of_nonneg fun I _ => sq_nonneg (c I)).1 z.symm I (mem_univ _)
    simp [BF, this]
  --> z : 0 < ∑ i, c i ^ 2
  obtain ⟨C, a, k, k0, hk⟩ := lift_alt S0 hc.perm
  --> C : Fk κ 10;  a : Alt C;  k : ℝ;  k0 : k > 0
  --> hk : ∀ (K : (Fin 10 → κ) → (Fin 10 → κ) → ℝ), (∀ (I J : Fin 10 → κ) (p : Equiv.Perm (Fin 10)), K (I ∘ ⇑p) (J ∘ ⇑p) = K I J) → BK C K = k * BF univ K c c
  have e1 := (a.en (n := 8) h V).symm.trans (hk _ fun _ _ _ => kH_p ..)
  --> e1 : ↑(8 + 2).factorial * EF h V C = k * BF univ (kH h V) c c
  have e2 := (BF_dl C C).symm.trans (hk dl fun I J p => by simp only [dl, p.surjective.injective_comp_right.eq_iff])
  --> e2 : ↑(Nat.factorial 10) * (ip C) C = k * BF univ dl c c
  rw [show BF univ dl c c = ∑ I, c I ^ 2 by simp [BF, dl, sq]] at e2
  --> e2 : ↑(Nat.factorial 10) * (ip C) C = k * ∑ I, c I ^ 2
  norm_num [Nat.factorial] at e1 e2
  --> e1 : 3628800 * EF h V C = k * BF univ (kH h V) c c;  e2 : 3628800 * (ip C) C = k * ∑ I, c I ^ 2
  have p : 0 < ip C C := by nlinarith
  have q := Real.mul_self_sqrt (inv_pos.2 p).le
  --> q : √((ip C) C)⁻¹ * √((ip C) C)⁻¹ = ((ip C) C)⁻¹
  generalize √(ip C C)⁻¹ = t at q
  --> t : ℝ;  q : t * t = ((ip C) C)⁻¹
  have := L (t • C) (fun i j e I S => by simp [a i j e]) (by simp [← mul_assoc, q, p.ne'])
  --> this : E ≤ EF h V (t • C)
  rw [show EF (n := 8) h V (t • C) = t * t * EF (n := 8) h V C by simp only [EF, ga1, ga2, map_smul, LinearMap.smul_apply, smul_eq_mul, mul_add, mul_sum, sum_div]; refine congrArg₂ (· + ·) ?_ ?_; (sc; sc; ring); (sc; sc; sc; sc; ring), q, le_inv_mul_iff₀ p] at this
  --> this : (ip C) C * E ≤ EF h V C
  refine le_of_mul_le_mul_left ?_ k0
  --> ⊢ k * (E * ∑ I, c I ^ 2) ≤ k * BF univ (kH h V) c c
  linear_combination 3628800 * this + e1 - E * e2
end
end

end
section
open MeasureTheory Filter Topology Finset
noncomputable section
open MvPolynomial
abbrev Sp := Metric.sphere (0:Space) 1
def KS : ℝ := (volume : Measure Space).toSphere.real Set.univ
lemma KS0 : 0 < KS := by
  refine ENNReal.toReal_pos ?_ (measure_ne_top _ _)
  simp only [ne_eq, Measure.measure_univ_eq_zero]; exact Measure.toSphere_ne_zero _
def Av (f : Space → ℝ) : ℝ := (∫ y : Sp, f y ∂(volume : Measure Space).toSphere) / KS
lemma Av_cg {f g : Space → ℝ} (h : ∀ y, ‖y‖ = 1 → f y = g y) : Av f = Av g := by
  unfold Av; congr 2; ext y; exact h y (by simp)
lemma Av_mul (c : ℝ) (f : Space → ℝ) : Av (fun y => c * f y) = c * Av f := by
  simp only [Av, integral_const_mul]; ring
lemma Av_c (c : ℝ) : Av (fun _ => c) = c := by
  rw [Av, integral_const]; exact mul_div_cancel_left₀ _ KS0.ne'
abbrev CS (f : Space → ℝ) := Continuous fun y : Sp => f y
lemma CS.int {f} (h : CS f) : Integrable (fun y : Sp => f y) (volume : Measure Space).toSphere :=
  Continuous.integrable_of_hasCompactSupport h (.of_compactSpace _)
lemma Av_add {f g} (hf : CS f) (hg : CS g) : Av (fun y => f y + g y) = Av f + Av g := by
  simp only [Av, integral_add hf.int hg.int, add_div]
lemma Av_bd {f : Space → ℝ} {c} (h : ∀ y, ‖y‖ = 1 → |f y| ≤ c) : |Av f| ≤ c := by
  rw [Av, abs_div, abs_of_pos KS0, div_le_iff₀ KS0]
  --> ⊢ |∫ (y : ↑Sp), f ↑y ∂volume.toSphere| ≤ c * KS
  exact norm_integral_le_of_norm_le_const (f := fun y : Sp => f y) (.of_forall fun y => h y (by simp))
lemma Av_pos {f : Space → ℝ} (h : ∀ y, ‖y‖ = 1 → 0 ≤ f y) : 0 ≤ Av f :=
  div_nonneg (integral_nonneg fun y => h y (by simp)) KS0.le
lemma Av_def {f} (hf : CS f) (h : ∀ y, ‖y‖ = 1 → 0 ≤ f y) (h0 : Av f = 0) (y) (hy : ‖y‖ = 1) : f y = 0 := by
  have := (integral_eq_zero_iff_of_nonneg (fun y : Sp => h y (by simp)) hf.int).1 ((div_eq_zero_iff.1 h0).resolve_right KS0.ne')
  --> this : (fun y => f ↑y) =ᵐ[volume.toSphere] 0
  exact congrFun ((Continuous.ae_eq_iff_eq _ hf continuous_const).1 this) ⟨y, by simpa⟩
lemma polar {F : Space → ℝ} (h : Integrable F) : ∫ x, F x = KS * ∫ r in Set.Ioi (0:ℝ), r^2 * Av fun y => F (r • y) := …  -- left out, as it's proved elsewhere
abbrev Pol := MvPolynomial (Fin 3) ℝ
def ev (y : Space) : Pol →ₐ[ℝ] ℝ := aeval fun k => y k
@[simp] lemma ev_X (y k) : ev y (X k) = y k := by simp [ev]
@[simp] lemma ev_C (y k) : ev y (C k) = k := by simp [ev]
lemma ev_der (p : Pol) (x : Space) : HasFDerivAt (ev · p) (∑ k, ev x (pderiv k p) • (EuclideanSpace.proj k : Space →L[ℝ] ℝ)) x := by
  induction p using MvPolynomial.induction_on with
  --> a : ℝ
  --> ⊢ HasFDerivAt (fun x => (ev x) (C a)) (∑ k, (ev x) ((pderiv k) (C a)) • EuclideanSpace.proj k) x
  | C a => simpa using hasFDerivAt_const a x
  --> p q : MvPolynomial (Fin 3) ℝ
  --> a : HasFDerivAt (fun x => (ev x) p) (∑ k, (ev x) ((pderiv k) p) • EuclideanSpace.proj k) x
  --> b : HasFDerivAt (fun x => (ev x) q) (∑ k, (ev x) ((pderiv k) q) • EuclideanSpace.proj k) x
  --> ⊢ HasFDerivAt (fun x => (ev x) (p + q)) (∑ k, (ev x) ((pderiv k) (p + q)) • EuclideanSpace.proj k) x
  | add p q a b => simpa [add_smul, sum_add_distrib] using a.fun_add b
  | mul_X p k a =>
    --> p : MvPolynomial (Fin 3) ℝ;  k : Fin 3
    --> a : HasFDerivAt (fun x => (ev x) p) (∑ k, (ev x) ((pderiv k) p) • EuclideanSpace.proj k) x
    --> ⊢ HasFDerivAt (fun x => (ev x) (p * X k)) (∑ k_1, (ev x) ((pderiv k_1) (p * X k)) • EuclideanSpace.proj k_1) x
    simp only [map_mul, ev_X]
    --> ⊢ HasFDerivAt (fun x => (ev x) p * x.ofLp k) … x
    refine (a.fun_mul (EuclideanSpace.proj k : Space →L[ℝ] ℝ).hasFDerivAt).congr_fderiv ?_
    --> ⊢ (ev x) p • EuclideanSpace.proj k + (EuclideanSpace.proj k) x • ∑ k, (ev x) ((pderiv k) p) • EuclideanSpace.proj k = ∑ k_1, …
    ext v; /-> v : Space  ⊢ ((ev x) p • EuclideanSpace.proj k + …) v = (∑ k_1, …) v -/ fin_cases k <;> simp [Fin.sum_univ_three] <;> ring
@[fun_prop] lemma ev_ct (p : Pol) : Continuous (ev · p) := continuous_iff_continuousAt.2 fun x => (ev_der p x).continuousAt
lemma ev_cs (p : Pol) : CS (ev · p) := (ev_ct p).comp continuous_subtype_val
lemma ev_sm {p : Pol} {n} (h : p.IsHomogeneous n) (r : ℝ) (y) : ev (r • y) p = r^n * ev y p := by
  change eval _ p = _ * eval _ p
  rw [eval_eq, eval_eq, mul_sum]; refine sum_congr rfl fun d hd => ?_
  rw [h.degree_eq_sum_deg_support hd]; simp [mul_pow, prod_mul_distrib, prod_pow_eq_pow_sum]; ring
def AP : Pol →ₗ[ℝ] ℝ where
  toFun p := Av (ev · p)
  map_add' p q := by simpa using Av_add (ev_cs p) (ev_cs q)
  map_smul' c p := by simp [Av_mul]
lemma AP_eq (p) : AP p = Av (ev · p) := rfl
lemma Av_AP {f} (p) (h : ∀ y, ‖y‖ = 1 → f y = ev y p) : Av f = AP p := Av_cg h
lemma AP_cg {p q} (h : ∀ y, ‖y‖ = 1 → ev y p = ev y q) : AP p = AP q := Av_cg h
@[simp] lemma AP1 : AP 1 = 1 := by simp [AP_eq, Av_c]
lemma AP_sq (p) : 0 ≤ AP (p*p) := by rw [AP_eq]; /-> ⊢ 0 ≤ Av fun x => (ev x) (p * p) -/ exact Av_pos fun y _ => by simp [mul_self_nonneg]
lemma pol_dec {x : Space} (h : x ≠ 0) : ∃ r : ℝ, ∃ y : Space, 0 < r ∧ ‖y‖ = 1 ∧ x = r • y :=
  ⟨‖x‖, ‖x‖⁻¹ • x, by simpa, by simp [norm_smul, h], by simp [h]⟩
lemma nsm {r : ℝ} {y : Space} (h : 0 < r) (hy : ‖y‖ = 1) : ‖r • y‖ = r := by simp [norm_smul, hy, h.le]
lemma gau {p : Pol} {n} (h : p.IsHomogeneous n) : HI (fun x => Real.exp (-‖x‖^2) * ev x p) (KS * (AP p * (Real.Gamma ((n+3)/2)/2))) := by
  have I : Integrable fun x => Real.exp (-‖x‖^2) * ev x p := by
    obtain ⟨c, hc⟩ := (isCompact_sphere (0:Space) 1).exists_bound_of_continuousOn (ev_ct p).continuousOn
    --> c : ℝ;  hc : ∀ x ∈ Metric.sphere 0 1, ‖(ev x) p‖ ≤ c
    have : Integrable fun x : Space => ‖x‖^n * Real.exp (-‖x‖^2) := by
      rw [integrable_fun_norm_addHaar volume (f := fun r => r^n * Real.exp (-r^2))]
      --> ⊢ IntegrableOn (fun y => y ^ (Module.finrank ℝ Space - 1) • (y ^ n * Real.exp (-y ^ 2))) (Set.Ioi 0) volume
      refine (integrableOn_rpow_mul_exp_neg_mul_sq one_pos (s := (n+2:ℕ)) (by linarith [(n+2).cast_nonneg (α := ℝ)])).congr_fun (fun r _ => ?_) measurableSet_Ioi
      --> r : ℝ;  x✝ : r ∈ Set.Ioi 0
      --> ⊢ (fun x => x ^ ↑(n + 2) * Real.exp (-1 * x ^ 2)) r = r ^ (Module.finrank ℝ Space - 1) • (r ^ n * Real.exp (-r ^ 2))
      simp only [Real.rpow_natCast]; simp; /-> ⊢ r ^ (n + 2) * Real.exp (-r ^ 2) = r ^ 2 * (r ^ n * Real.exp (-r ^ 2)) -/ ring
    refine (this.const_mul c).mono' (Continuous.aestronglyMeasurable (by fun_prop)) ?_
    --> ⊢ ∀ᵐ (a : Space), ‖Real.exp (-‖a‖ ^ 2) * (ev a) p‖ ≤ c * (‖a‖ ^ n * Real.exp (-‖a‖ ^ 2))
    filter_upwards [ae_ne' 0] with x hx
    --> x : Space;  hx : x ≠ 0  ⊢ ‖Real.exp (-‖x‖ ^ 2) * (ev x) p‖ ≤ c * (‖x‖ ^ n * Real.exp (-‖x‖ ^ 2))
    obtain ⟨r, y, hr, hy, rfl⟩ := pol_dec hx
    --> r : ℝ;  y : Space;  hr : 0 < r;  hy : ‖y‖ = 1;  hx : r • y ≠ 0
    --> ⊢ ‖Real.exp (-‖r • y‖ ^ 2) * (ev (r • y)) p‖ ≤ c * (‖r • y‖ ^ n * Real.exp (-‖r • y‖ ^ 2))
    rw [ev_sm h, nsm hr hy, ← mul_assoc, norm_mul, Real.norm_of_nonneg (by positivity), mul_comm, mul_comm (r^n)]
    --> ⊢ ‖(ev y) p‖ * (Real.exp (-r ^ 2) * r ^ n) ≤ c * (Real.exp (-r ^ 2) * r ^ n)
    gcongr; /-> ⊢ ‖(ev y) p‖ ≤ c -/ exact hc y (by simpa)
  refine ⟨I, ?_⟩
  --> ⊢ ∫ (x : Space), (fun x => Real.exp (-‖x‖ ^ 2) * (ev x) p) x = KS * (AP p * (Real.Gamma ((↑n + 3) / 2) / 2))
  have := integral_rpow_mul_exp_neg_rpow (p := 2) (q := (n+2:ℕ)) two_pos (by linarith [(n+2).cast_nonneg (α := ℝ)])
  --> this : ∫ (x : ℝ) in Set.Ioi 0, x ^ ↑(n + 2) * Real.exp (-x ^ 2) = 1 / 2 * Real.Gamma ((↑(n + 2) + 1) / 2)
  rw [show ((n+2:ℕ):ℝ)+1 = n+3 by push_cast; ring, one_div_mul_eq_div] at this
  --> this : ∫ (x : ℝ) in Set.Ioi 0, x ^ ↑(n + 2) * Real.exp (-x ^ 2) = Real.Gamma ((↑n + 3) / 2) / 2
  rw [polar I, ← this, ← integral_const_mul (AP p)]; congr 1
  --> ⊢ (∫ (r : ℝ) in Set.Ioi 0, r ^ 2 * Av fun y => Real.exp (-‖r • y‖ ^ 2) * (ev (r • y)) p) = ∫ (a : ℝ) in Set.Ioi 0, AP p * (a ^ ↑(n + 2) * Real.exp (-a ^ 2))
  refine setIntegral_congr_fun measurableSet_Ioi fun r hr => ?_
  --> r : ℝ;  hr : r ∈ Set.Ioi 0
  --> ⊢ (r ^ 2 * Av fun y => Real.exp (-‖r • y‖ ^ 2) * (ev (r • y)) p) = AP p * (r ^ ↑(n + 2) * Real.exp (-r ^ 2))
  simp only [Real.rpow_natCast]
  --> ⊢ (r ^ 2 * Av fun y => Real.exp (-‖r • y‖ ^ 2) * (ev (r • y)) p) = AP p * (r ^ (n + 2) * Real.exp (-r ^ 2))
  rw [Av_AP ((Real.exp (-r^2) * r^n) • p) fun y hy => by rw [ev_sm h, nsm hr hy]; simp; ring]; simp; /-> ⊢ r ^ 2 * (Real.exp (-r ^ 2) * r ^ n * AP p) = AP p * (r ^ (n + 2) * Real.exp (-r ^ 2)) -/ ring
lemma AP_d {p : Pol} {n} (h : p.IsHomogeneous n) (k) : AP (pderiv k p) = (n+2) * AP (X k * p) := by
  have a := gau (h.pderiv (i := k)); have b := (gau ((isHomogeneous_X ℝ k).mul h)).mul (-2)
  --> a : HI (fun x => Real.exp (-‖x‖ ^ 2) * (ev x) ((pderiv k) p)) (KS * (AP ((pderiv k) p) * (Real.Gamma ((↑(n - 1) + 3) / 2) / 2)))
  --> b : HI (fun x => -2 * (Real.exp (-‖x‖ ^ 2) * (ev x) (X k * p))) (-2 * (KS * (AP (X k * p) * (Real.Gamma ((↑(1 + n) + 3) / 2) / 2))))
  have d (x : Space) := (hasStrictFDerivAt_norm_sq x).hasFDerivAt.fun_neg.exp
  --> d : ∀ (x : Space), HasFDerivAt (fun x => Real.exp (-‖x‖ ^ 2)) (Real.exp (-‖x‖ ^ 2) • -(2 • (innerSL ℝ) x)) x
  have e1 (x) : fderiv ℝ (ev · p) x (EuclideanSpace.single k 1) = ev x (pderiv k p) := by simp [(ev_der p x).fderiv]
  have e2 (x) : fderiv ℝ (fun x : Space => Real.exp (-‖x‖^2)) x (EuclideanSpace.single k 1) * ev x p = -2 * (Real.exp (-‖x‖^2) * ev x (X k * p)) := by
    rw [(d x).fderiv]; simp [EuclideanSpace.inner_single_right]; /-> ⊢ Real.exp (-‖x‖ ^ 2) * (2 * x.ofLp k) * (ev x) p = 2 * (Real.exp (-‖x‖ ^ 2) * (x.ofLp k * (ev x) p)) -/ ring
  have := integral_mul_fderiv_eq_neg_fderiv_mul_of_integrable (μ := volume) (f := fun x : Space => Real.exp (-‖x‖^2)) (g := (ev · p)) (v := EuclideanSpace.single k 1)
  simp only [e1, e2] at this
  have := this b.1 a.1 (gau h).1 (fun x _ => (d x).differentiableAt) (fun x _ => (ev_der p x).differentiableAt)
  --> this : ∫ (x : Space), Real.exp (-‖x‖ ^ 2) * (ev x) ((pderiv k) p) = -∫ (x : Space), -2 * (Real.exp (-‖x‖ ^ 2) * (ev x) (X k * p))
  rw [a.2, b.2] at this; have K := KS0
  --> this : KS * (AP ((pderiv k) p) * (Real.Gamma ((↑(n - 1) + 3) / 2) / 2)) = -(-2 * (KS * (AP (X k * p) * (Real.Gamma ((↑(1 + n) + 3) / 2) / 2))))
  --> K : 0 < KS
  rcases n with _|n
  --> h : IsHomogeneous p 0;  a : HI … (KS * (AP ((pderiv k) p) * (Real.Gamma ((↑(0 - 1) + 3) / 2) / 2)))
  --> b : HI … (-2 * (KS * (AP (X k * p) * (Real.Gamma ((↑(1 + 0) + 3) / 2) / 2))))
  --> this : KS * (AP ((pderiv k) p) * (Real.Gamma ((↑(0 - 1) + 3) / 2) / 2)) = -(-2 * (KS * (AP (X k * p) * (Real.Gamma ((↑(1 + 0) + 3) / 2) / 2))))
  --> ⊢ AP ((pderiv k) p) = (↑0 + 2) * AP (X k * p)
  · have z : pderiv k p = 0 := by rw [totalDegree_eq_zero_iff_eq_C.1 (Nat.le_zero.1 h.totalDegree_le)]; /-> ⊢ (pderiv k) (C (coeff 0 p)) = 0 -/ simp
    norm_num [z, K.ne'] at this ⊢; /-> this : AP (X k * p) = 0  ⊢ AP (X k * p) = 0 -/ exact this
  --> h : IsHomogeneous p (n + 1)
  --> a : HI … (KS * (AP ((pderiv k) p) * (Real.Gamma ((↑(n + 1 - 1) + 3) / 2) / 2)))
  --> b : HI … (-2 * (KS * (AP (X k * p) * (Real.Gamma ((↑(1 + (n + 1)) + 3) / 2) / 2))))
  --> this : KS * (AP ((pderiv k) p) * (Real.Gamma ((↑(n + 1 - 1) + 3) / 2) / 2)) = -(-2 * (KS * (AP (X k * p) * (Real.Gamma ((↑(1 + (n + 1)) + 3) / 2) / 2))))
  --> ⊢ AP ((pderiv k) p) = (↑(n + 1) + 2) * AP (X k * p)
  · rw [show (((1+(n+1):ℕ):ℝ)+3)/2 = (n+3)/2+1 by push_cast; ring, Real.Gamma_add_one (by positivity)] at this
    --> this : … = -(-2 * (KS * (AP (X k * p) * ((↑n + 3) / 2 * Real.Gamma ((↑n + 3) / 2) / 2))))
    apply mul_left_cancel₀ (a := KS * Real.Gamma ((n+3)/2)) (by positivity)
    --> ⊢ KS * Real.Gamma ((↑n + 3) / 2) * AP ((pderiv k) p) = KS * Real.Gamma ((↑n + 3) / 2) * ((↑(n + 1) + 2) * AP (X k * p))
    rw [Nat.add_sub_cancel] at this; push_cast; /-> this : KS * (AP ((pderiv k) p) * (Real.Gamma ((↑n + 3) / 2) / 2)) = …  ⊢ … = KS * Real.Gamma ((↑n + 3) / 2) * ((↑n + 1 + 2) * AP (X k * p)) -/ linear_combination 2*this
def Lap (p : Pol) : Pol := ∑ k, pderiv k (pderiv k p)
def Har (l : ℕ) (p : Pol) := p.IsHomogeneous l ∧ Lap p = 0
lemma hom_sm {p : Pol} {n} (h : p.IsHomogeneous n) (c : ℝ) : (c • p).IsHomogeneous n := (homogeneousSubmodule _ _ n).smul_mem c h
lemma eul {p : Pol} {n} (h : p.IsHomogeneous n) : X 0 * pderiv 0 p + X 1 * pderiv 1 p + X 2 * pderiv 2 p = (n:Pol) * p := by
  simpa [Fin.sum_univ_three] using h.sum_X_mul_pderiv
lemma Har.sm {l p} (h : Har l p) (c : ℝ) : Har l (c • p) := ⟨hom_sm h.1 c, by have := h.2; simp_all [Lap, ← smul_sum]⟩
lemma pdc (i j) (p : Pol) : pderiv i (pderiv j p) = pderiv j (pderiv i p) := …  -- left out, as it's much like another proof
lemma Har.grad {l n p} {q : Pol} (h : Har l p) (hq : q.IsHomogeneous n) : ∑ k, AP (pderiv k p * pderiv k q) = l * (l+n+1) * AP (p*q) := by
  have := sum_congr (s₁ := univ) rfl fun k _ => AP_d ((h.1.pderiv (i := k)).mul hq) k
  --> this : ∑ k, AP ((pderiv k) ((pderiv k) p * q)) = ∑ k, (↑(l - 1 + n) + 2) * AP (X k * ((pderiv k) p * q))
  rw [← mul_sum, ← map_sum, ← map_sum] at this
  --> this : AP (∑ x, (pderiv x) ((pderiv x) p * q)) = (↑(l - 1 + n) + 2) * AP (∑ x, X x * ((pderiv x) p * q))
  have a : ∑ k, X k * (pderiv k p * q) = (l:ℝ) • (p*q) := by
    simp [Fin.sum_univ_three, smul_eq_C_mul]; /-> ⊢ X 0 * ((pderiv 0) p * q) + X 1 * ((pderiv 1) p * q) + X 2 * ((pderiv 2) p * q) = ↑l * (p * q) -/ linear_combination q * eul h.1
  have b := h.2; unfold Lap at b
  --> b : ∑ k, (pderiv k) ((pderiv k) p) = 0
  simp only [a, Derivation.leibniz, sum_add_distrib, smul_eq_mul, ← mul_sum, b] at this
  --> this : AP (∑ x, (pderiv x) p * (pderiv x) q + q * 0) = (↑(l - 1 + n) + 2) * AP (↑l • (p * q))
  rcases l with _|l <;> simp at this ⊢ <;> rw [this]; /-> h : Har (l + 1) p;  a : ∑ k, X k * ((pderiv k) p * q) = ↑(l + 1) • (p * q);  this : ∑ x, AP ((pderiv x) p * (pderiv x) q) = (↑l + ↑n + 2) * ((↑l + 1) * AP (p * q))  ⊢ (↑l + ↑n + 2) * ((↑l + 1) * AP (p * q)) = (↑l + 1) * (↑l + 1 + ↑n + 1) * AP (p * q) -/ ring
lemma Har.orth {l n p q} (h : Har l p) (hq : Har n q) (e : l ≠ n) : AP (p*q) = 0 := by
  have a := h.grad hq.1; have b := hq.grad h.1
  --> a : ∑ k, AP ((pderiv k) p * (pderiv k) q) = ↑l * (↑l + ↑n + 1) * AP (p * q)
  --> b : ∑ k, AP ((pderiv k) q * (pderiv k) p) = ↑n * (↑n + ↑l + 1) * AP (q * p)
  simp only [mul_comm q, mul_comm (pderiv _ q)] at b
  --> b : ∑ x, AP ((pderiv x) p * (pderiv x) q) = ↑n * (↑n + ↑l + 1) * AP (p * q)
  apply mul_left_cancel₀ (a := ((l:ℝ)-n)*(l+n+1)) (mul_ne_zero (sub_ne_zero.2 (mod_cast e)) (by positivity)); /-> ⊢ (↑l - ↑n) * (↑l + ↑n + 1) * AP (p * q) = (↑l - ↑n) * (↑l + ↑n + 1) * 0 -/ linarith
def r2P : Pol := X 0 * X 0 + X 1 * X 1 + X 2 * X 2
def tP (v : Space) : Pol := C (v 0) * X 0 + C (v 1) * X 1 + C (v 2) * X 2
def dP (v : Space) : Derivation ℝ Pol Pol := v 0 • pderiv 0 + v 1 • pderiv 1 + v 2 • pderiv 2
lemma dP_eq (v p) : dP v p = C (v 0) * pderiv 0 p + C (v 1) * pderiv 1 p + C (v 2) * pderiv 2 p := by simp [dP, smul_eq_C_mul]
lemma nsq (y : Space) : y 0 * y 0 + y 1 * y 1 + y 2 * y 2 = ‖y‖^2 := by simp [EuclideanSpace.norm_sq_eq, Fin.sum_univ_three]; /-> ⊢ y.ofLp 0 * y.ofLp 0 + y.ofLp 1 * y.ofLp 1 + y.ofLp 2 * y.ofLp 2 = y.ofLp 0 ^ 2 + y.ofLp 1 ^ 2 + y.ofLp 2 ^ 2 -/ ring
@[simp] lemma ev_r2 (y) : ev y r2P = ‖y‖^2 := by simp [r2P, nsq]
@[simp] lemma ev_t (v y) : ev y (tP v) = inner ℝ v y := by simp [tP, PiLp.inner_apply, Fin.sum_univ_three]; /-> ⊢ v.ofLp 0 * y.ofLp 0 + v.ofLp 1 * y.ofLp 1 + v.ofLp 2 * y.ofLp 2 = y.ofLp 0 * v.ofLp 0 + y.ofLp 1 * v.ofLp 1 + y.ofLp 2 * v.ofLp 2 -/ ring
lemma ev_d {p : Pol} {l} (h : p.IsHomogeneous l) (v) : ev v (dP v p) = l * ev v p := by
  simpa [dP_eq] using congrArg (ev v) (eul h)
lemma hom0 {p : Pol} (h : p.IsHomogeneous 0) : ∃ c, p = C c := ⟨_, totalDegree_eq_zero_iff_eq_C.1 (Nat.le_zero.1 h.totalDegree_le)⟩
lemma Har.d {l p} (h : Har l p) (v) : Har (l-1) (dP v p) := by
  refine ⟨by rw [dP_eq]; exact ((h.1.pderiv.C_mul _).add (h.1.pderiv.C_mul _)).add (h.1.pderiv.C_mul _), ?_⟩
  --> ⊢ Lap ((dP v) p) = 0
  have (k : Fin 3) (q : Pol) : pderiv k (dP v q) = dP v (pderiv k q) := by simp [dP, pdc k]
  simpa [Lap, this] using congrArg (dP v) h.2
def TP (v : Space) (l : ℕ) (p : Pol) : Pol := (2*l+1:ℝ) • (tP v * p) - r2P * dP v p
lemma Har.T {l p} (h : Har l p) (v) : Har (l+1) (TP v l p) := by
  have x := isHomogeneous_X ℝ (σ := Fin 3)
  --> x : ∀ (i : Fin 3), (X i).IsHomogeneous 1
  constructor
  --> ⊢ IsHomogeneous (TP v l p) (l + 1)
  · refine (hom_sm ?_ _).sub ?_
    --> ⊢ IsHomogeneous (tP v * p) (l + 1)
    · rw [mul_comm]; /-> ⊢ IsHomogeneous (p * tP v) (l + 1) -/ exact h.1.mul ((((x 0).C_mul _).add ((x 1).C_mul _)).add ((x 2).C_mul _))
    --> ⊢ IsHomogeneous (r2P * (dP v) p) (l + 1)
    rcases l with _|l
    --> h : Har 0 p  ⊢ IsHomogeneous (r2P * (dP v) p) (0 + 1)
    · obtain ⟨c, rfl⟩ := hom0 h.1; /-> c : ℝ;  h : Har 0 (C c)  ⊢ IsHomogeneous (r2P * (dP v) (C c)) (0 + 1) -/ simp [isHomogeneous_zero]
    --> h : Har (l + 1) p  ⊢ IsHomogeneous (r2P * (dP v) p) (l + 1 + 1)
    rw [mul_comm]; /-> ⊢ IsHomogeneous ((dP v) p * r2P) (l + 1 + 1) -/ exact (h.d v).1.mul ((((x 0).mul (x 0)).add ((x 1).mul (x 1))).add ((x 2).mul (x 2)))
  --> ⊢ Lap (TP v l p) = 0
  have e : X 0 * pderiv 0 (dP v p) + X 1 * pderiv 1 (dP v p) + X 2 * pderiv 2 (dP v p) = ((l:Pol)-1) * dP v p := by
    rcases l with _|l
    --> h : Har 0 p
    --> ⊢ X 0 * (pderiv 0) ((dP v) p) + X 1 * (pderiv 1) ((dP v) p) + X 2 * (pderiv 2) ((dP v) p) = (↑0 - 1) * (dP v) p
    · obtain ⟨c, rfl⟩ := hom0 h.1; /-> c : ℝ;  h : Har 0 (C c)  ⊢ X 0 * (pderiv 0) ((dP v) (C c)) + X 1 * (pderiv 1) ((dP v) (C c)) + X 2 * (pderiv 2) ((dP v) (C c)) = (↑0 - 1) * (dP v) (C c) -/ simp
    --> h : Har (l + 1) p  ⊢ … = (↑(l + 1) - 1) * (dP v) p
    simpa using eul (h.d v).1
  have a := h.2; have b := (h.d v).2
  --> a : Lap p = 0;  b : Lap ((dP v) p) = 0
  simp only [Lap, Fin.sum_univ_three] at a b ⊢
  --> a : (pderiv 0) ((pderiv 0) p) + (pderiv 1) ((pderiv 1) p) + (pderiv 2) ((pderiv 2) p) = 0
  --> b : (pderiv 0) ((pderiv 0) ((dP v) p)) + (pderiv 1) ((pderiv 1) ((dP v) p)) + (pderiv 2) ((pderiv 2) ((dP v) p)) = 0
  --> ⊢ (pderiv 0) ((pderiv 0) (TP v l p)) + (pderiv 1) ((pderiv 1) (TP v l p)) + (pderiv 2) ((pderiv 2) (TP v l p)) = 0
  simp [TP, tP, r2P]; simp only [smul_eq_C_mul, map_add, map_mul, map_natCast, map_ofNat, map_one]
  linear_combination (2*l+1:Pol) * (C (v 0) * X 0 + C (v 1) * X 1 + C (v 2) * X 2) * a - (X 0 * X 0 + X 1 * X 1 + X 2 * X 2) * b - 4 * e - (4*l+2:Pol) * dP_eq v p
def GP (v : Space) (m : ℕ) (c : Pol) : ℕ → Pol
  | 0 => c
  | n+1 => (n+1:ℝ)⁻¹ • TP v (m+n) (GP v m c n)
lemma Har.G {m c} (h : Har m c) (v) : ∀ n, Har (m+n) (GP v m c n)
  | 0 => h
  | n+1 => ((h.G v n).T v).sm _
lemma GP_d {v m c} (hv : ‖v‖ = 1) (h : dP v c = 0) (n) : dP v (GP v m c (n+1)) = (2*m+n+1:ℝ) • GP v m c n := by
  have a : dP v (tP v) = 1 := by simpa [dP_eq, tP, hv] using congrArg (C (σ := Fin 3)) (nsq v)
  have b : dP v r2P = 2 * tP v := by simp [dP_eq, tP, r2P]; /-> ⊢ C (v.ofLp 0) * (X 0 + X 0) + C (v.ofLp 1) * (X 1 + X 1) + C (v.ofLp 2) * (X 2 + X 2) = 2 * (C (v.ofLp 0) * X 0 + C (v.ofLp 1) * X 1 + C (v.ofLp 2) * X 2) -/ ring
  have g (n : ℕ) : (n+1:ℝ) • GP v m c (n+1) = TP v (m+n) (GP v m c n) := smul_inv_smul₀ (by positivity) _
  induction n with
  --> ⊢ (dP v) (GP v m c (0 + 1)) = (2 * ↑m + ↑0 + 1) • GP v m c 0
  | zero => simp [GP, TP, h, a]
  | succ n ih =>
    --> ih : (dP v) (GP v m c (n + 1)) = (2 * ↑m + ↑n + 1) • GP v m c n
    --> ⊢ (dP v) (GP v m c (n + 1 + 1)) = (2 * ↑m + ↑(n + 1) + 1) • GP v m c (n + 1)
    apply smul_right_injective Pol (r := ((n+1:ℕ):ℝ)+1) (by positivity)
    --> ⊢ (fun x => (↑(n + 1) + 1) • x) ((dP v) (GP v m c (n + 1 + 1))) = (fun x => (↑(n + 1) + 1) • x) ((2 * ↑m + ↑(n + 1) + 1) • GP v m c (n + 1))
    dsimp only; rw [← Derivation.map_smul, g]; have := g n
    --> this : (↑n + 1) • GP v m c (n + 1) = TP v (m + n) (GP v m c n)
    --> ⊢ (dP v) (TP v (m + (n + 1)) (GP v m c (n + 1))) = (↑(n + 1) + 1) • (2 * ↑m + ↑(n + 1) + 1) • GP v m c (n + 1)
    simp [TP, ih, a, b] at this ⊢
    --> this : (↑n + 1) • GP v m c (n + 1) = (2 * (↑m + ↑n) + 1) • (tP v * GP v m c n) - r2P * (dP v) (GP v m c n)
    --> ⊢ (2 * (↑m + (↑n + 1)) + 1) • (2 * ↑m + ↑n + 1) • (tP v * GP v m c n) + (2 * (↑m + (↑n + 1)) + 1) • GP v m c (n + 1) - ((2 * ↑m + ↑n + 1) • (r2P * (dP v) (GP v m c n)) + (2 * ↑m + ↑n + 1) • (GP v m c n * (2 * tP v))) = (↑n + 1 + 1) • (2 * ↑m + (↑n + 1) + 1) • GP v m c (n + 1)
    simp only [smul_eq_C_mul, map_add, map_mul, map_natCast, map_ofNat, map_one] at this ⊢
    --> this : (↑n + 1) * GP v m c (n + 1) = (2 * (↑m + ↑n) + 1) * (tP v * GP v m c n) - r2P * (dP v) (GP v m c n)
    --> ⊢ (2 * (↑m + (↑n + 1)) + 1) * ((2 * ↑m + ↑n + 1) * (tP v * GP v m c n)) + (2 * (↑m + (↑n + 1)) + 1) * GP v m c (n + 1) - ((2 * ↑m + ↑n + 1) * (r2P * (dP v) (GP v m c n)) + (2 * ↑m + ↑n + 1) * (GP v m c n * (2 * tP v))) = (↑n + 1 + 1) * ((2 * ↑m + (↑n + 1) + 1) * GP v m c (n + 1))
    linear_combination -(2*m+n+1:Pol) * this
def Geg (m : ℕ) (t : ℝ) : ℕ → ℝ
  | 0 => 1
  | 1 => (2*m+1)*t
  | n+2 => ((2*m+2*n+3)*t*Geg m t (n+1) - (2*m+n+1)*Geg m t n)/(n+2)
lemma GP_ev {v m c y} (hv : ‖v‖ = 1) (h : dP v c = 0) (hy : ‖y‖ = 1) : ∀ n, ev y (GP v m c n) = Geg m (inner ℝ v y) n * ev y c
  | 0 => by simp [GP, Geg]
  | 1 => by simp [GP, Geg, TP, h]; /-> ⊢ (2 * ↑m + 1) * (inner ℝ v y * (ev y) c) = (2 * ↑m + 1) * inner ℝ v y * (ev y) c -/ ring
  | n+2 => by rw [GP, TP, GP_d hv h, Geg]; simp [GP_ev hv h hy n, GP_ev hv h hy (n+1), hy]; /-> ⊢ (↑n + 1 + 1)⁻¹ * ((2 * (↑m + (↑n + 1)) + 1) * (inner ℝ v y * (Geg m (inner ℝ v y) (n + 1) * (ev y) c)) - (2 * ↑m + ↑n + 1) * (Geg m (inner ℝ v y) n * (ev y) c)) = ((2 * ↑m + 2 * ↑n + 3) * inner ℝ v y * Geg m (inner ℝ v y) (n + 1) - (2 * ↑m + ↑n + 1) * Geg m (inner ℝ v y) n) / (↑n + 2) * (ev y) c -/ ring
lemma ZP_har (v l) : Har l (GP v 0 1 l) := by simpa using Har.G (m := 0) ⟨isHomogeneous_one _ _, by simp [Lap]⟩ v l
lemma Har.FH {l p} (h : Har l p) (v) : AP (GP v 0 1 l * p) = ev v p / (2*l+1) := by
  induction l generalizing p with
  --> h : Har 0 p  ⊢ AP (GP v 0 1 0 * p) = (ev v) p / (2 * ↑0 + 1)
  | zero => obtain ⟨c, rfl⟩ := hom0 h.1; /-> c : ℝ;  h : Har 0 (C c)  ⊢ AP (GP v 0 1 0 * C c) = (ev v) (C c) / (2 * ↑0 + 1) -/ simp [GP, AP_eq, Av_c]
  | succ l ih =>
    --> ih : ∀ {p : Pol}, Har l p → AP (GP v 0 1 l * p) = (ev v) p / (2 * ↑l + 1);  h : Har (l + 1) p
    --> ⊢ AP (GP v 0 1 (l + 1) * p) = (ev v) p / (2 * ↑(l + 1) + 1)
    have Z := ZP_har v l
    --> Z : Har l (GP v 0 1 l)
    rw [AP_cg (q := (l+1:ℝ)⁻¹ • (((2*l+1)/(2*l+3):ℝ) • (GP v 0 1 l * TP v (l+1) p + GP v 0 1 l * dP v p) - dP v (GP v 0 1 l) * p)) fun y hy => by simp [GP, TP, hy]; field_simp; left; /-> y : Space;  hy : ‖y‖ = 1  ⊢ ((2 * ↑l + 1) * inner ℝ v y * (ev y) (GP v 0 1 l) - (ev y) ((dP v) (GP v 0 1 l))) * (ev y) p * (2 * ↑l + 3) = (2 * ↑l + 1) * (ev y) (GP v 0 1 l) * (inner ℝ v y * (ev y) p * (2 * (↑l + 1) + 1) - (ev y) ((dP v) p) + (ev y) ((dP v) p)) - (ev y) ((dP v) (GP v 0 1 l)) * (ev y) p * (2 * ↑l + 3) -/ ring]
    --> ⊢ AP ((↑l + 1)⁻¹ • (((2 * ↑l + 1) / (2 * ↑l + 3)) • (GP v 0 1 l * TP v (l + 1) p + GP v 0 1 l * (dP v) p) - (dP v) (GP v 0 1 l) * p)) = (ev v) p / (2 * ↑(l + 1) + 1)
    simp only [map_smul, map_sub, map_add, Z.orth (h.T v) (by omega), (Z.d v).orth h (by omega), ih (h.d v), ev_d h.1]
    --> ⊢ (↑l + 1)⁻¹ • (((2 * ↑l + 1) / (2 * ↑l + 3)) • (0 + ↑(l + 1) * (ev v) p / (2 * ↑l + 1)) - 0) = (ev v) p / (2 * ↑(l + 1) + 1)
    simp; field_simp; /-> ⊢ (ev v) p * ((↑l + 1) * 2 + 1) = (↑l * 2 + 3) * (ev v) p -/ ring
end

end
section
open MeasureTheory Filter Topology Finset
noncomputable section
def PD (n : ℕ) (f : ℝ → ℝ) := ∃ p : Polynomial ℝ, p.natDegree ≤ n ∧ ∀ x, f x = p.eval x
lemma PD.le {n m f} (h : PD n f) (e : n ≤ m) : PD m f := let ⟨p,a,b⟩ := h; ⟨p, a.trans e, b⟩
lemma PD.c (c : ℝ) : PD 0 fun _ => c := ⟨.C c, by simp⟩
lemma PD.x : PD 1 fun x => x := ⟨.X, by simp⟩
lemma PD.add {n f g} (h : PD n f) (k : PD n g) : PD n fun x => f x + g x :=
  let ⟨p,a,b⟩ := h; let ⟨q,c,d⟩ := k; ⟨p+q, Polynomial.natDegree_add_le_of_degree_le a c, by simp [b,d]⟩
lemma PD.mul {n m f g} (h : PD n f) (k : PD m g) : PD (n+m) fun x => f x * g x :=
  let ⟨p,a,b⟩ := h; let ⟨q,c,d⟩ := k; ⟨p*q, Polynomial.natDegree_mul_le_of_le a c, by simp [b,d]⟩
lemma PD.cg {n m f g} (h : PD n f) (e : n ≤ m) (k : ∀ x, f x = g x) : PD m g := funext k ▸ h.le e
lemma PD.pow {n f} (h : PD n f) : ∀ k, PD (n*k) fun x => f x ^ k
  | 0 => by simpa using PD.c 1
  | k+1 => (h.pow k).mul h
lemma PD.lin (a b : ℝ) : PD 1 fun x => a*x+b := ((PD.c a).mul .x).add ((PD.c b).le (by simp))
lemma PD.ct {n f} (h : PD n f) : Continuous f := let ⟨p,_,b⟩ := h; funext b ▸ p.continuous
lemma PD.geg {f} (h : PD 1 f) (m) : ∀ n, PD n fun x => Geg m (f x) n
  | 0 => PD.c 1
  | 1 => (PD.c _).mul h
  | n+2 => (((((PD.c ((2*m+2*n+3)/(n+2))).mul h).mul (h.geg m (n+1))).le (m := n+2) (by omega)).add (((PD.c (-(2*m+n+1)/(n+2))).mul (h.geg m n)).le (by omega))).cg le_rfl fun x => by rw [Geg]; /-> ⊢ (2 * ↑m + 2 * ↑n + 3) / (↑n + 2) * f x * Geg m (f x) (n + 1) + -(2 * ↑m + ↑n + 1) / (↑n + 2) * Geg m (f x) n = ((2 * ↑m + 2 * ↑n + 3) * f x * Geg m (f x) (n + 1) - (2 * ↑m + ↑n + 1) * Geg m (f x) n) / (↑n + 2) -/ ring
open MvPolynomial
def Cp : ℕ → ℂ → Pol
  | 0, u => C u.re
  | m+1, u => X 0 * Cp m u + X 1 * Cp m (u * .I)
def wC (y : Space) : ℂ := ⟨y 0, y 1⟩
lemma Cp_ev (y m u) : ev y (Cp m u) = (u * wC y ^ m).re := by
  induction m generalizing u with
  --> ⊢ (ev y) (Cp 0 u) = (u * wC y ^ 0).re
  | zero => simp [Cp]
  --> h : ∀ (u : ℂ), (ev y) (Cp m u) = (u * wC y ^ m).re  ⊢ (ev y) (Cp (m + 1) u) = (u * wC y ^ (m + 1)).re
  | succ m h => simp [Cp, h, pow_succ]; simp [wC]; ring
lemma Cp_neg (m u) : Cp m (-u) = -Cp m u := by
  induction m generalizing u with
  --> ⊢ Cp 0 (-u) = -Cp 0 u
  | zero => simp [Cp]
  --> h : ∀ (u : ℂ), Cp m (-u) = -Cp m u  ⊢ Cp (m + 1) (-u) = -Cp (m + 1) u
  | succ m h => simp [Cp, h]; /-> ⊢ -(X 0 * Cp m u) + -(X 1 * Cp m (u * Complex.I)) = -(X 1 * Cp m (u * Complex.I)) + -(X 0 * Cp m u) -/ ring
lemma Cp_2 (m u) : pderiv 2 (Cp m u) = 0 := by induction m generalizing u <;> simp [Cp, *]
lemma Cp_0 (m u) : pderiv 0 (Cp m u) = (m:ℝ) • Cp (m-1) u := by
  induction m generalizing u with
  --> ⊢ (pderiv 0) (Cp 0 u) = ↑0 • Cp (0 - 1) u
  | zero => simp [Cp]
  --> h : ∀ (u : ℂ), (pderiv 0) (Cp m u) = ↑m • Cp (m - 1) u
  --> ⊢ (pderiv 0) (Cp (m + 1) u) = ↑(m + 1) • Cp (m + 1 - 1) u
  | succ m h => simp [Cp, h]; cases m <;> simp [Cp, smul_eq_C_mul]; /-> h : ∀ (u : ℂ), (pderiv 0) (Cp (n✝ + 1) u) = ↑(n✝ + 1) • Cp (n✝ + 1 - 1) u  ⊢ (↑n✝ + 1) * (X 0 * Cp n✝ u) + (X 0 * Cp n✝ u + X 1 * Cp n✝ (u * Complex.I)) + (↑n✝ + 1) * (X 1 * Cp n✝ (u * Complex.I)) = (↑n✝ + 1 + 1) * (X 0 * Cp n✝ u) + (↑n✝ + 1 + 1) * (X 1 * Cp n✝ (u * Complex.I)) -/ ring
lemma Cp_1 (m u) : pderiv 1 (Cp m u) = (m:ℝ) • Cp (m-1) (u * .I) := by
  induction m generalizing u with
  --> ⊢ (pderiv 1) (Cp 0 u) = ↑0 • Cp (0 - 1) (u * Complex.I)
  | zero => simp [Cp]
  --> h : ∀ (u : ℂ), (pderiv 1) (Cp m u) = ↑m • Cp (m - 1) (u * Complex.I)
  --> ⊢ (pderiv 1) (Cp (m + 1) u) = ↑(m + 1) • Cp (m + 1 - 1) (u * Complex.I)
  | succ m h => simp [Cp, h]; cases m <;> simp [Cp, smul_eq_C_mul]; /-> h : ∀ (u : ℂ), (pderiv 1) (Cp (n✝ + 1) u) = ↑(n✝ + 1) • Cp (n✝ + 1 - 1) (u * Complex.I)  ⊢ (↑n✝ + 1) * (X 0 * Cp n✝ (u * Complex.I)) + ((↑n✝ + 1) * (X 1 * Cp n✝ (u * Complex.I * Complex.I)) + (X 0 * Cp n✝ (u * Complex.I) + X 1 * Cp n✝ (u * Complex.I * Complex.I))) = (↑n✝ + 1 + 1) * (X 0 * Cp n✝ (u * Complex.I)) + (↑n✝ + 1 + 1) * (X 1 * Cp n✝ (u * Complex.I * Complex.I)) -/ ring
lemma Cp_har (m u) : Har m (Cp m u) := by
  constructor
  --> ⊢ IsHomogeneous (Cp m u) m
  · induction m generalizing u with
    --> ⊢ IsHomogeneous (Cp 0 u) 0
    | zero => exact isHomogeneous_C _ _
    --> h : ∀ (u : ℂ), IsHomogeneous (Cp m u) m  ⊢ IsHomogeneous (Cp (m + 1) u) (m + 1)
    | succ m h => rw [Cp, add_comm m]; /-> ⊢ IsHomogeneous (X 0 * Cp m u + X 1 * Cp m (u * Complex.I)) (1 + m) -/ exact ((isHomogeneous_X _ _).mul (h _)).add ((isHomogeneous_X _ _).mul (h _))
  --> ⊢ Lap (Cp m u) = 0
  · simp [Lap, Fin.sum_univ_three, Cp_0, Cp_1, Cp_2, mul_assoc, Cp_neg]
def NZ (p : Pol) := 0 < AP (p*p)
lemma NZ.up {l p q} (h : Har l p) (n : NZ q) {k} {c : ℝ} (e : pderiv k p = c • q) (hc : 0 < c) : NZ p := by
  have := single_le_sum (f := fun k => AP (pderiv k p * pderiv k p)) (fun k _ => AP_sq _) (mem_univ k)
  --> this : AP ((pderiv k) p * (pderiv k) p) ≤ ∑ x, AP ((pderiv x) p * (pderiv x) p)
  rw [h.grad h.1] at this; simp [e] at this
  --> this : c * (c * AP (q * q)) ≤ ↑l * (↑l + ↑l + 1) * AP (p * p)
  exact pos_of_mul_pos_right ((mul_pos hc (mul_pos hc n)).trans_le this) (by positivity)
def ma (m : ℕ) := (m+1)/2
def sn (m : ℕ) : ℕ := if m = 0 then 0 else (m+1)%2
def uC (m : ℕ) : ℂ := ⟨1 - sn m, -sn m⟩
def ez : Space := EuclideanSpace.single 2 1
lemma ez1 : ‖ez‖ = 1 := by simp [ez]
lemma ez_d (p) : dP ez p = pderiv 2 p := by simp [dP_eq, ez]
def Y0 (l m : ℕ) := GP ez (ma m) (Cp (ma m) (uC m)) (l - ma m)
lemma Y0_har {l m} (h : m < 2*l+1) : Har l (Y0 l m) := by
  have := (Cp_har (ma m) (uC m)).G ez (l - ma m)
  --> this : Har (ma m + (l - ma m)) (GP ez (ma m) (Cp (ma m) (uC m)) (l - ma m))
  rwa [Nat.add_sub_cancel' (by unfold ma; omega)] at this
lemma Y0_nz (l m) : NZ (Y0 l m) := by
  have a (n : ℕ) : NZ (Cp n 1) := by
    induction n with
    --> ⊢ NZ (Cp 0 1)
    | zero => simp [NZ, Cp]
    --> h : NZ (Cp n 1)  ⊢ NZ (Cp (n + 1) 1)
    | succ n h => exact h.up (Cp_har _ _) (Cp_0 (n+1) _) (by positivity)
  unfold Y0; induction l - ma m with
  | zero =>
    --> ⊢ NZ (GP ez (ma m) (Cp (ma m) (uC m)) 0)
    rw [GP]
    --> ⊢ NZ (Cp (ma m) (uC m))
    by_cases h : sn m = 0
    --> h : sn m = 0
    · convert a (ma m); /-> ⊢ uC m = 1 -/ simp [uC, h, Complex.ext_iff]
    --> h : ¬sn m = 0
    have ⟨b, c⟩ : sn m = 1 ∧ 0 < ma m := by unfold sn ma at *; /-> h : ¬(if m = 0 then 0 else (m + 1) % 2) = 0  ⊢ (if m = 0 then 0 else (m + 1) % 2) = 1 ∧ 0 < (m + 1) / 2 -/ split_ifs at * <;> omega
    refine NZ.up (Cp_har _ _) ?_ (Cp_1 _ _) (by positivity)
    --> ⊢ NZ (Cp (ma m - 1) (uC m * Complex.I))
    convert a (ma m - 1); /-> ⊢ uC m * Complex.I = 1 -/ simp [uC, b, Complex.ext_iff]
  --> n : ℕ;  h : NZ (GP ez (ma m) (Cp (ma m) (uC m)) n)  ⊢ NZ (GP ez (ma m) (Cp (ma m) (uC m)) (n + 1))
  | succ n h => exact h.up ((Cp_har _ _).G _ _) ((ez_d _).symm.trans (GP_d ez1 (by rw [ez_d, Cp_2]) n)) (by positivity)
lemma Y0_ev {y} (hy : ‖y‖ = 1) (l m) : ev y (Y0 l m) = Geg (ma m) (y 2) (l - ma m) * (uC m * wC y ^ ma m).re := by
  rw [Y0, GP_ev ez1 (by rw [ez_d, Cp_2]) hy, Cp_ev]; /-> ⊢ Geg (ma m) (inner ℝ ez y) (l - ma m) * (uC m * wC y ^ ma m).re = … -/ simp [ez, EuclideanSpace.inner_single_left]
lemma AP_z : ∀ j : ℕ, AP (X 2 ^ j) = (1 - (-1)^(j+1))/(j+1)/2
  | 0 => by simp
  | 1 => by have := AP_d (isHomogeneous_one _ _) 2; /-> this : AP ((pderiv 2) 1) = (↑0 + 2) * AP (X 2 * 1)  ⊢ AP (X 2 ^ 1) = (1 - (-1) ^ (1 + 1)) / (↑1 + 1) / 2 -/ simpa using this
  | j+2 => by
    --> ⊢ AP (X 2 ^ (j + 2)) = (1 - (-1) ^ (j + 2 + 1)) / (↑(j + 2) + 1) / 2
    have := AP_d (isHomogeneous_X_pow 2 (j+1)) 2
    --> this : AP ((pderiv 2) (X 2 ^ (j + 1))) = (↑(j + 1) + 2) * AP (X 2 * X 2 ^ (j + 1))
    rw [Derivation.leibniz_pow, map_nsmul, ← pow_succ'] at this; simp [AP_z j] at this
    --> this : (↑j + 1) * ((1 - (-1) ^ (j + 1)) / (↑j + 1) / 2) = (↑j + 1 + 2) * AP (X 2 ^ (j + 1 + 1))
    push_cast; field_simp at this ⊢; /-> this : 1 - (-1) ^ (j + 1) = 2 * (↑j + 1 + 2) * AP (X 2 ^ (j + 1 + 1))  ⊢ 2 * AP (X 2 ^ (j + 1 + 1)) * (↑j + 2 + 1) = 1 - (-1) ^ (j + 2 + 1) -/ linear_combination -this
def HA (f : Space → ℝ) (v : ℝ) := CS f ∧ Av f = v
lemma HA.add {f g u v} (a : HA f u) (b : HA g v) : HA (fun y => f y + g y) (u+v) := ⟨a.1.add b.1, by rw [Av_add a.1 b.1, a.2, b.2]⟩
lemma HA.mul {f u} (a : HA f u) (c : ℝ) : HA (fun y => c * f y) (c*u) := ⟨continuous_const.mul a.1, by rw [Av_mul, a.2]⟩
lemma HA.cg {f g u v} (a : HA f u) (h : ∀ y, ‖y‖ = 1 → f y = g y) (e : u = v) : HA g v := ⟨a.1.congr fun y => h y (by simp), by rw [← Av_cg h, a.2, e]⟩
lemma HA.p (p) : HA (ev · p) (AP p) := ⟨ev_cs p, rfl⟩
lemma HA.c (c) : HA (fun _ => c) c := ⟨continuous_const, Av_c c⟩
lemma HA.sum {ι} (s : Finset ι) {f : ι → Space → ℝ} {v : ι → ℝ} (h : ∀ i ∈ s, HA (f i) (v i)) : HA (fun y => ∑ i ∈ s, f i y) (∑ i ∈ s, v i) := by
  induction s using Finset.cons_induction with
  --> h : ∀ i ∈ ∅, HA (f i) (v i)  ⊢ HA (fun y => ∑ i ∈ ∅, f i y) (∑ i ∈ ∅, v i)
  | empty => exact HA.c 0
  --> a : ι;  h✝ : a ∉ s;  k : (∀ i ∈ s, HA (f i) (v i)) → HA (fun y => ∑ i ∈ s, f i y) (∑ i ∈ s, v i)
  --> h : ∀ i ∈ cons a s h✝, HA (f i) (v i)
  --> ⊢ HA (fun y => ∑ i ∈ cons a s h✝, f i y) (∑ i ∈ cons a s h✝, v i)
  | cons a s _ k => simp only [sum_cons]; /-> ⊢ HA (fun y => f a y + ∑ i ∈ s, f i y) (v a + ∑ i ∈ s, v i) -/ exact (h a (by simp)).add (k fun i hi => h i (by simp [hi]))
lemma HA_z {n g} (h : PD n g) (m : ℕ) (u : ℂ) : HA (fun y => g (y 2) * (u * wC y ^ m).re) ((if m = 0 then u.re else 0) * ∫ t in (0:ℝ)..1, g (2*t-1)) := by
  obtain ⟨p, -, e⟩ := h; simp only [e]; clear e
  --> p : Polynomial ℝ
  --> ⊢ HA (fun y => Polynomial.eval (y.ofLp 2) p * (u * wC y ^ m).re) ((if m = 0 then u.re else 0) * ∫ (t : ℝ) in 0..1, Polynomial.eval (2 * t - 1) p)
  induction p using Polynomial.induction_on' with
  | add p q a b =>
    --> q : Polynomial ℝ
    --> a : HA (fun y => Polynomial.eval (y.ofLp 2) p * (u * wC y ^ m).re) ((if m = 0 then u.re else 0) * ∫ (t : ℝ) in 0..1, Polynomial.eval (2 * t - 1) p)
    --> b : HA (fun y => Polynomial.eval (y.ofLp 2) q * (u * wC y ^ m).re) ((if m = 0 then u.re else 0) * ∫ (t : ℝ) in 0..1, Polynomial.eval (2 * t - 1) q)
    --> ⊢ HA (fun y => Polynomial.eval (y.ofLp 2) (p + q) * (u * wC y ^ m).re) ((if m = 0 then u.re else 0) * ∫ (t : ℝ) in 0..1, Polynomial.eval (2 * t - 1) (p + q))
    refine (a.add b).cg (fun y _ => by rw [Polynomial.eval_add]; ring) ?_
    --> ⊢ ((if m = 0 then u.re else 0) * ∫ (t : ℝ) in 0..1, Polynomial.eval (2 * t - 1) p) + (if m = 0 then u.re else 0) * ∫ (t : ℝ) in 0..1, Polynomial.eval (2 * t - 1) q = (if m = 0 then u.re else 0) * …
    simp only [Polynomial.eval_add]; /-> ⊢ … = (if m = 0 then u.re else 0) * ∫ (t : ℝ) in 0..1, Polynomial.eval (2 * t - 1) p + Polynomial.eval (2 * t - 1) q -/ rw [intervalIntegral.integral_add, mul_add] <;> exact Continuous.intervalIntegrable (by fun_prop) _ _
  | monomial j c =>
    --> j : ℕ;  c : ℝ
    --> ⊢ HA (fun y => Polynomial.eval (y.ofLp 2) ((Polynomial.monomial j) c) * (u * wC y ^ m).re) ((if m = 0 then u.re else 0) * ∫ (t : ℝ) in 0..1, Polynomial.eval (2 * t - 1) ((Polynomial.monomial j) c))
    refine ((HA.p (Cp m u * X 2 ^ j)).mul c).cg (fun y _ => by simp [Cp_ev]; ring) ?_
    --> ⊢ c * AP (Cp m u * X 2 ^ j) = (if m = 0 then u.re else 0) * …
    split_ifs with h
    --> h : m = 0
    --> ⊢ c * AP (Cp m u * X 2 ^ j) = u.re * ∫ (t : ℝ) in 0..1, Polynomial.eval (2 * t - 1) ((Polynomial.monomial j) c)
    · simp [h, Cp, ← smul_eq_C_mul, AP_z]
      --> ⊢ c * (u.re * ((1 - (-1) ^ (j + 1)) / (↑j + 1) / 2)) = u.re * (c * ∫ (x : ℝ) in 0..1, (2 * x - 1) ^ j)
      rw [intervalIntegral.integral_comp_mul_sub (fun x => x^j) two_ne_zero]; norm_num; /-> ⊢ c * (u.re * ((1 - (-1) ^ (j + 1)) / (↑j + 1) / 2)) = u.re * (c * (1 / 2 * ((1 - (-1) ^ (j + 1)) / (↑j + 1)))) -/ ring
    --> h : ¬m = 0
    --> ⊢ c * AP (Cp m u * X 2 ^ j) = 0 * ∫ (t : ℝ) in 0..1, Polynomial.eval (2 * t - 1) ((Polynomial.monomial j) c)
    · have := (Cp_har m u).grad (isHomogeneous_X_pow 2 j)
      --> this : ∑ k, AP ((pderiv k) (Cp m u) * (pderiv k) (X 2 ^ j)) = ↑m * (↑m + ↑j + 1) * AP (Cp m u * X 2 ^ j)
      simp [Fin.sum_univ_three, Cp_2, h] at this
      --> this : ↑m + ↑j + 1 = 0 ∨ AP (Cp m u * X 2 ^ j) = 0
      simp [this.resolve_left (by positivity)]
lemma PD.zz {f} (h : PD 1 f) : PD 2 fun x => 1 - f x * f x := (((PD.c 1).le (by simp)).add ((PD.c (-1)).mul (h.mul h))).cg le_rfl fun x => by ring
lemma HA_z2 {n g} (h : PD n g) (a b : ℕ) (u : ℂ) : HA (fun y => g (y 2) * (u * wC y ^ a * (starRingEnd ℂ) (wC y ^ b)).re) ((if a = b then u.re else 0) * ∫ t in (0:ℝ)..1, g (2*t-1) * (1-(2*t-1)*(2*t-1))^((a+b)/2)) := by
  wlog e : b ≤ a generalizing a b u
  --> this : ∀ (a b : ℕ) (u : ℂ), b ≤ a → HA (fun y => g (y.ofLp 2) * (u * wC y ^ a * (starRingEnd ℂ) (wC y ^ b)).re) ((if a = b then u.re else 0) * ∫ (t : ℝ) in 0..1, g (2 * t - 1) * (1 - (2 * t - 1) * (2 * t - 1)) ^ ((a + b) / 2))
  --> e : ¬b ≤ a
  · refine (this b a ((starRingEnd ℂ) u) (by omega)).cg (fun y _ => ?_) (by simp only [eq_comm, add_comm, Complex.conj_re])
    --> y : Space;  x✝ : ‖y‖ = 1
    --> ⊢ g (y.ofLp 2) * ((starRingEnd ℂ) u * wC y ^ b * (starRingEnd ℂ) (wC y ^ a)).re = …
    congr 1; simp [-map_pow]; /-> ⊢ (u.re * (wC y ^ b).re + u.im * (wC y ^ b).im) * (wC y ^ a).re + (u.re * (wC y ^ b).im + -(u.im * (wC y ^ b).re)) * (wC y ^ a).im = (u.re * (wC y ^ a).re - u.im * (wC y ^ a).im) * (wC y ^ b).re + (u.re * (wC y ^ a).im + u.im * (wC y ^ a).re) * (wC y ^ b).im -/ ring
  --> e : b ≤ a
  obtain ⟨m, rfl⟩ := Nat.exists_eq_add_of_le e
  --> m : ℕ;  e : b ≤ b + m
  --> ⊢ HA (fun y => g (y.ofLp 2) * (u * wC y ^ (b + m) * (starRingEnd ℂ) (wC y ^ b)).re) ((if b + m = b then u.re else 0) * ∫ (t : ℝ) in 0..1, g (2 * t - 1) * (1 - (2 * t - 1) * (2 * t - 1)) ^ ((b + m + b) / 2))
  refine (HA_z (h.mul (PD.x.zz.pow b)) m u).cg (fun y hy => ?_) ?_
  --> y : Space;  hy : ‖y‖ = 1  ⊢ g (y.ofLp 2) * (1 - y.ofLp 2 * y.ofLp 2) ^ b * (u * wC y ^ m).re = …
  · have : wC y * (starRingEnd ℂ) (wC y) = (1 - y 2 * y 2 : ℝ) := by
      rw [Complex.mul_conj]; congr 1; have := nsq y; simp [wC, hy] at *; /-> e hy : True;  this : y.ofLp 0 * y.ofLp 0 + y.ofLp 1 * y.ofLp 1 + y.ofLp 2 * y.ofLp 2 = 1  ⊢ y.ofLp 0 * y.ofLp 0 + y.ofLp 1 * y.ofLp 1 = 1 - y.ofLp 2 * y.ofLp 2 -/ linarith
    rw [mul_assoc, ← Complex.re_ofReal_mul, Complex.ofReal_pow, ← this, map_pow]; congr 2; /-> ⊢ (wC y * (starRingEnd ℂ) (wC y)) ^ b * (u * wC y ^ m) = u * wC y ^ (b + m) * (starRingEnd ℂ) (wC y) ^ b -/ ring
  --> ⊢ (if m = 0 then u.re else 0) * ∫ (t : ℝ) in 0..1, g (2 * t - 1) * (1 - (2 * t - 1) * (2 * t - 1)) ^ b = (if b + m = b then u.re else 0) * …
  · by_cases e : m = 0
    --> e : m = 0
    · simp [e, show (b+b)/2 = b by omega]
    --> e : ¬m = 0
    · simp [e]
def ph1 (a b c : ℕ) : ℝ := if ma a + ma b = ma c then ((1-sn a)*(1-sn b)-sn a*sn b)*(1-sn c) + (sn a*(1-sn b)+(1-sn a)*sn b)*sn c else 0
def phi (a b c : ℕ) : ℝ := ((if a+b+c = 0 then 1 else 0) + ph1 a b c + ph1 a c b + ph1 b c a)/4
def gz (l a k b n c : ℕ) (z : ℝ) := Geg (ma a) z (l-ma a) * Geg (ma b) z (k-ma b) * Geg (ma c) z (n-ma c) * (1-z*z)^((ma a+ma b+ma c)/2)
lemma Gt0 (l a k b n c) : AP (Y0 l a * Y0 k b * Y0 n c) = phi a b c * ∫ t in (0:ℝ)..1, gz l a k b n c (2*t-1) := by
  have h := HA_z2 (((PD.x.geg (ma a) (l-ma a)).mul (PD.x.geg (ma b) (k-ma b))).mul (PD.x.geg (ma c) (n-ma c)))
  --> h : ∀ (a_1 b_1 : ℕ) (u : ℂ), HA (fun y => Geg (ma a) (y.ofLp 2) (l - ma a) * Geg (ma b) (y.ofLp 2) (k - ma b) * Geg (ma c) (y.ofLp 2) (n - ma c) * (u * wC y ^ a_1 * (starRingEnd ℂ) (wC y ^ b_1)).re) ((if a_1 = b_1 then u.re else 0) * ∫ (t : ℝ) in 0..1, Geg (ma a) (2 * t - 1) (l - ma a) * Geg (ma b) (2 * t - 1) (k - ma b) * Geg (ma c) (2 * t - 1) (n - ma c) * (1 - (2 * t - 1) * (2 * t - 1)) ^ ((a_1 + b_1) / 2))
  refine ((((((h (ma a+ma b+ma c) 0 (uC a*uC b*uC c)).add (h (ma a+ma b) (ma c) (uC a*uC b*(starRingEnd ℂ) (uC c)))).add (h (ma a+ma c) (ma b) (uC a*uC c*(starRingEnd ℂ) (uC b)))).add (h (ma b+ma c) (ma a) (uC b*uC c*(starRingEnd ℂ) (uC a)))).mul (1/4)).cg (g := (ev · (Y0 l a * Y0 k b * Y0 n c))) (fun y hy => ?_) ?_).2
  --> y : Space;  hy : ‖y‖ = 1  ⊢ (long)
  · simp only [map_mul (ev y), Y0_ev hy, pow_add, pow_zero, map_one, mul_one, Complex.mul_re, Complex.mul_im, Complex.conj_re, Complex.conj_im]; ring
  · have e (a b c : ℕ) : (if ma a+ma b = ma c then (uC a*uC b*(starRingEnd ℂ) (uC c)).re else 0) = ph1 a b c := by
      unfold ph1; congr 1; simp [uC]; /-> ⊢ ((1 - ↑(sn a)) * (1 - ↑(sn b)) - ↑(sn a) * ↑(sn b)) * (1 - ↑(sn c)) - (-((1 - ↑(sn a)) * ↑(sn b)) + -(↑(sn a) * (1 - ↑(sn b)))) * ↑(sn c) = ((1 - ↑(sn a)) * (1 - ↑(sn b)) - ↑(sn a) * ↑(sn b)) * (1 - ↑(sn c)) + (↑(sn a) * (1 - ↑(sn b)) + (1 - ↑(sn a)) * ↑(sn b)) * ↑(sn c) -/ ring
    have f : (if ma a+ma b+ma c = 0 then (uC a*uC b*uC c).re else 0) = if a+b+c = 0 then 1 else 0 := by
      refine if_ctx_congr (by unfold ma; omega) (fun h => ?_) fun _ => rfl
      --> h : a + b + c = 0  ⊢ (uC a * uC b * uC c).re = 1
      simp at h; /-> h : (a = 0 ∧ b = 0) ∧ c = 0 -/ simp [h, uC, sn]
    rw [e, e, e, f, add_zero, add_right_comm (ma a) (ma c), add_rotate (ma b), add_rotate (ma c)]; unfold phi gz; ring
def YP (l m : ℕ) : Pol := (√(AP (Y0 l m * Y0 l m)))⁻¹ • Y0 l m
lemma YP_har {l m} (h : m < 2*l+1) : Har l (YP l m) := (Y0_har h).sm _
lemma Y00 : Y0 0 0 = 1 := by simp [Y0, ma, GP, Cp, uC, sn]
lemma YP00 : YP 0 0 = 1 := by simp [YP, Y00]
lemma YP_on (l a b) : AP (YP l a * YP l b) = if a = b then 1 else 0 := by
  split_ifs with h
  --> h : a = b  ⊢ AP (YP l a * YP l b) = 1
  · have : 0 < AP (Y0 l b * Y0 l b) := Y0_nz l b
    simp [h, YP]; /-> ⊢ (√(AP (Y0 l b * Y0 l b)))⁻¹ * ((√(AP (Y0 l b * Y0 l b)))⁻¹ * AP (Y0 l b * Y0 l b)) = 1 -/ rw [← mul_assoc, ← mul_inv, Real.mul_self_sqrt this.le, inv_mul_cancel₀ this.ne']
  --> h : ¬a = b  ⊢ AP (YP l a * YP l b) = 0
  have p : phi a b 0 = 0 := by
    unfold phi ph1; rw [if_neg (by omega), if_neg (by unfold ma; omega), show ma 0 = 0 from rfl, show sn 0 = 0 from rfl]
    --> ⊢ ((0 + 0 + if ma a + 0 = ma b then ((1 - ↑(sn a)) * (1 - ↑0) - ↑(sn a) * ↑0) * (1 - ↑(sn b)) + (↑(sn a) * (1 - ↑0) + (1 - ↑(sn a)) * ↑0) * ↑(sn b) else 0) + if ma b + 0 = ma a then ((1 - ↑(sn b)) * (1 - ↑0) - ↑(sn b) * ↑0) * (1 - ↑(sn a)) + (↑(sn b) * (1 - ↑0) + (1 - ↑(sn b)) * ↑0) * ↑(sn a) else 0) / 4 = 0
    by_cases e : ma a = ma b
    --> e : ma a = ma b
    · obtain k|k : sn a = 0 ∧ sn b = 1 ∨ sn a = 1 ∧ sn b = 0 := by unfold sn ma at *; /-> e : (a + 1) / 2 = (b + 1) / 2  ⊢ (if a = 0 then 0 else (a + 1) % 2) = 0 ∧ (if b = 0 then 0 else (b + 1) % 2) = 1 ∨ (if a = 0 then 0 else (a + 1) % 2) = 1 ∧ (if b = 0 then 0 else (b + 1) % 2) = 0 -/ split_ifs <;> omega
      all_goals simp [k]
    --> e : ¬ma a = ma b
    · simp [e, Ne.symm e]
  have := Gt0 l a l b 0 0; simp [Y00, p] at this; /-> this : AP (Y0 l a * Y0 l b) = 0 -/ simp [YP, this]
lemma YP_o {l k a b} (h : a < 2*l+1) (g : b < 2*k+1) : AP (YP l a * YP k b) = if l = k ∧ a = b then 1 else 0 := by
  by_cases e : l = k
  --> e : l = k
  · simp [e, YP_on]
  --> e : ¬l = k
  · simp [e, (YP_har h).orth (YP_har g) e]
lemma Geg1 : ∀ n, Geg 0 1 n = 1
  | 0 => rfl
  | 1 => by simp [Geg]
  | n+2 => by rw [Geg, Geg1, Geg1]; field_simp; simp; /-> ⊢ 2 * ↑n + 3 - (↑n + 1) = ↑n + 2 -/ ring
lemma ZP_ev {x y} (hx : ‖x‖ = 1) (hy : ‖y‖ = 1) (l) : ev y (GP x 0 1 l) = Geg 0 (inner ℝ x y) l := by
  rw [GP_ev hx (by simp) hy]; /-> ⊢ Geg 0 (inner ℝ x y) l * (ev y) 1 = Geg 0 (inner ℝ x y) l -/ simp
lemma addn {x y} (hx : ‖x‖ = 1) (hy : ‖y‖ = 1) (l) : ∑ m ∈ range (2*l+1), ev x (YP l m) * ev y (YP l m) = (2*l+1) * Geg 0 (inner ℝ x y) l := by
  let D (x : Space) : Pol := (2*l+1:ℝ) • GP x 0 1 l - ∑ m ∈ range (2*l+1), ev x (YP l m) • YP l m
  let U : Pol := (2*l+1:ℝ) • 1 - ∑ m ∈ range (2*l+1), YP l m * YP l m
  have f (x : Space) {p} (h : Har l p) : (2*l+1) * AP (GP x 0 1 l * p) = ev x p := by rw [h.FH]; /-> ⊢ (2 * ↑l + 1) * ((ev x) p / (2 * ↑l + 1)) = (ev x) p -/ field_simp
  have g (x : Space) (p : Pol) : AP (D x * p) = (2*l+1) * AP (GP x 0 1 l * p) - ∑ m ∈ range (2*l+1), ev x (YP l m) * AP (YP l m * p) := by simp [D, sub_mul, sum_mul]
  have a (x : Space) (hx : ‖x‖ = 1) : AP (D x * D x) = ev x U := by
    rw [g, sum_eq_zero, mul_comm _ (D x), g, f x (ZP_har _ _), ZP_ev hx hx]
    --> ⊢ (2 * ↑l + 1) * (Geg 0 (inner ℝ x x) l - ∑ m ∈ range (2 * l + 1), (ev x) (YP l m) * AP (YP l m * GP x 0 1 l)) - 0 = (ev x) U
    · simp [hx, Geg1, U, mul_sub, mul_sum]; sci m hm; /-> m : ℕ;  hm : m ∈ range (2 * l + 1)  ⊢ (2 * ↑l + 1) * ((ev x) (YP l m) * AP (YP l m * GP x 0 1 l)) = (ev x) (YP l m) * (ev x) (YP l m) -/ rw [mul_left_comm, mul_comm (YP l m), f x (YP_har (mem_range.1 hm))]
    --> ⊢ ∀ x_1 ∈ range (2 * l + 1), (ev x) (YP l x_1) * AP (YP l x_1 * D x) = 0
    · intro m hm; rw [mul_comm _ (D x), g, f x (YP_har (mem_range.1 hm))]; simp only [YP_on, mul_ite, mul_one, mul_zero, sum_ite_eq', hm]; /-> m : ℕ;  hm : m ∈ range (2 * l + 1)  ⊢ (ev x) (YP l m) * ((ev x) (YP l m) - if True then (ev x) (YP l m) else 0) = 0 -/ simp
  have b := Av_def (ev_cs U) (fun x hx => a x hx ▸ AP_sq _) (by rw [← AP_eq]; simp [U, YP_on]) x hx
  --> b : (ev x) U = 0
  have c := Av_def (ev_cs (D x * D x)) (fun y _ => by rw [map_mul]; exact mul_self_nonneg _) ((a x hx).trans b) y hy
  --> c : (ev y) (D x * D x) = 0
  simp [D, ZP_ev hx hy] at c; /-> c : (2 * ↑l + 1) * Geg 0 (inner ℝ x y) l - ∑ x_1 ∈ range (2 * l + 1), (ev x) (YP l x_1) * (ev y) (YP l x_1) = 0 -/ linarith
lemma unsold {x} (hx : ‖x‖ = 1) (l) : ∑ m ∈ range (2*l+1), ev x (YP l m) ^ 2 = 2*l+1 := by
  simpa [hx, Geg1, sq] using addn hx hx l
lemma Geg_bd {x y : Space} (hx : ‖x‖ = 1) (hy : ‖y‖ = 1) (l) : |Geg 0 (inner ℝ x y) l| ≤ 1 := by
  have := sum_mul_sq_le_sq_mul_sq (range (2*l+1)) (fun m => ev x (YP l m)) (fun m => ev y (YP l m))
  --> this : (∑ i ∈ range (2 * l + 1), (ev x) (YP l i) * (ev y) (YP l i)) ^ 2 ≤ (∑ i ∈ range (2 * l + 1), (ev x) (YP l i) ^ 2) * ∑ i ∈ range (2 * l + 1), (ev y) (YP l i) ^ 2
  rw [addn hx hy, unsold hx, unsold hy, mul_pow, ← sq, mul_le_iff_le_one_right (by positivity)] at this
  --> this : Geg 0 (inner ℝ x y) l ^ 2 ≤ 1
  simpa using this
inductive Sm (n : ℕ) : Pol → Prop
  | h {l p} : Har l p → l ≤ n → (l+n)%2 = 0 → Sm n p
  | add {p q} : Sm n p → Sm n q → Sm n (p+q)
  | cg {p q} : Sm n p → (∀ y, ‖y‖ = 1 → ev y p = ev y q) → Sm n q
lemma Sm.X {n p} (h : Sm n p) (k) : Sm (n+1) (X k * p) := by
  induction h with
  | @h l p h a b =>
    --> l : ℕ;  h : Har l p;  a : l ≤ n;  b : (l + n) % 2 = 0
    let v : Space := EuclideanSpace.single k 1
    have c : Sm (n+1) ((2*l+1:ℝ)⁻¹ • dP v p) := by
      rcases l with _|l
      --> h : Har 0 p;  a : 0 ≤ n;  b : (0 + n) % 2 = 0  ⊢ Sm (n + 1) ((2 * ↑0 + 1)⁻¹ • (dP v) p)
      · obtain ⟨c, rfl⟩ := hom0 h.1
        --> c : ℝ;  h : Har 0 (C c)  ⊢ Sm (n + 1) ((2 * ↑0 + 1)⁻¹ • (dP v) (C c))
        simpa [dP_eq] using Sm.h (n := n+1) (l := n+1) (p := 0) ⟨isHomogeneous_zero _ _ _, by simp [Lap]⟩ le_rfl (by omega)
      --> h : Har (l + 1) p;  a : l + 1 ≤ n;  b : (l + 1 + n) % 2 = 0
      --> ⊢ Sm (n + 1) ((2 * ↑(l + 1) + 1)⁻¹ • (dP v) p)
      exact .h ((h.d v).sm _) (by omega) (by omega)
    refine (c.add (.h ((h.T v).sm (2*l+1:ℝ)⁻¹) (by omega) (by omega))).cg fun y hy => ?_
    --> y : Space;  hy : ‖y‖ = 1
    --> ⊢ (ev y) ((2 * ↑l + 1)⁻¹ • (dP v) p + (2 * ↑l + 1)⁻¹ • TP v l p) = (ev y) (MvPolynomial.X k * p)
    simp [TP, hy, v, EuclideanSpace.inner_single_left]; field_simp; /-> ⊢ (ev y) ((dP (EuclideanSpace.single k 1)) p) + ((2 * ↑l + 1) * y.ofLp k * (ev y) p - (ev y) ((dP (EuclideanSpace.single k 1)) p)) = (2 * ↑l + 1) * y.ofLp k * (ev y) p -/ ring
  --> a✝¹ : Sm n p✝;  a✝ : Sm n q✝;  a : Sm (n + 1) (MvPolynomial.X k * p✝)
  --> b : Sm (n + 1) (MvPolynomial.X k * q✝)  ⊢ Sm (n + 1) (MvPolynomial.X k * (p✝ + q✝))
  | add _ _ a b => rw [mul_add]; /-> ⊢ Sm (n + 1) (MvPolynomial.X k * p✝ + MvPolynomial.X k * q✝) -/ exact a.add b
  --> a✝ : Sm n p✝;  e : ∀ (y : Space), ‖y‖ = 1 → (ev y) p✝ = (ev y) q✝
  --> a : Sm (n + 1) (MvPolynomial.X k * p✝)  ⊢ Sm (n + 1) (MvPolynomial.X k * q✝)
  | cg _ e a => exact a.cg fun y hy => by simp [e y hy]
lemma Sm_hom {n} {p : Pol} (h : p.IsHomogeneous n) : Sm n p := by
  induction n generalizing p with
  --> h : IsHomogeneous p 0  ⊢ Sm 0 p
  | zero => obtain ⟨c, rfl⟩ := hom0 h; /-> c : ℝ;  h : (C c).IsHomogeneous 0  ⊢ Sm 0 (C c) -/ exact .h ⟨h, by simp [Lap]⟩ le_rfl rfl
  | succ n ih =>
    --> ih : ∀ {p : Pol}, IsHomogeneous p n → Sm n p;  h : IsHomogeneous p (n + 1)  ⊢ Sm (n + 1) p
    have a (k : Fin 3) := (ih (hom_sm (h.pderiv (i := k)) (n+1:ℝ)⁻¹)).X k
    --> a : ∀ (k : Fin 3), Sm (n + 1) (X k * (↑n + 1)⁻¹ • (pderiv k) p)
    refine (((a 0).add (a 1)).add (a 2)).cg fun y _ => ?_
    --> y : Space;  x✝ : ‖y‖ = 1
    --> ⊢ (ev y) (X 0 * (↑n + 1)⁻¹ • (pderiv 0) p + X 1 * (↑n + 1)⁻¹ • (pderiv 1) p + X 2 * (↑n + 1)⁻¹ • (pderiv 2) p) = (ev y) p
    have := congrArg (ev y) (eul h); simp at this ⊢; field_simp; /-> this : y.ofLp 0 * (ev y) ((pderiv 0) p) + y.ofLp 1 * (ev y) ((pderiv 1) p) + y.ofLp 2 * (ev y) ((pderiv 2) p) = (↑n + 1) * (ev y) p  ⊢ y.ofLp 0 * (ev y) ((pderiv 0) p) + y.ofLp 1 * (ev y) ((pderiv 1) p) + y.ofLp 2 * (ev y) ((pderiv 2) p) = (↑n + 1) * (ev y) p -/ linarith
lemma AP_tri {n l} {p q : Pol} (h : p.IsHomogeneous n) (g : Har l q) (e : n < l ∨ (l+n)%2 = 1) : AP (p*q) = 0 := by
  replace h := Sm_hom h
  --> h : Sm n p
  induction h with
  --> h : Har l✝ p✝;  a : l✝ ≤ n;  b : (l✝ + n) % 2 = 0  ⊢ AP (p✝ * q) = 0
  | h h a b => exact h.orth g (by omega)
  --> a✝¹ : Sm n p✝;  a✝ : Sm n q✝;  a : AP (p✝ * q) = 0;  b : AP (q✝ * q) = 0  ⊢ AP ((p✝ + q✝) * q) = 0
  | add _ _ a b => simp [add_mul, a, b]
  --> a✝ : Sm n p✝;  e : ∀ (y : Space), ‖y‖ = 1 → (ev y) p✝ = (ev y) q✝;  a : AP (p✝ * q) = 0
  --> ⊢ AP (q✝ * q) = 0
  | cg _ e a => rw [← a]; /-> ⊢ AP (q✝ * q) = AP (p✝ * q) -/ exact AP_cg fun y hy => by simp [e y hy]
lemma expn {n N} {p : Pol} (h : p.IsHomogeneous n) (e : n < N) {x} (hx : ‖x‖ = 1) : ev x p = ∑ l ∈ range N, ∑ m ∈ range (2*l+1), AP (p * YP l m) * ev x (YP l m) := by
  replace h := Sm_hom h
  --> h : Sm n p
  induction h with
  | @h l p h a b =>
    --> l : ℕ;  h : Har l p;  a : l ≤ n;  b : (l + n) % 2 = 0
    rw [sum_eq_single_of_mem l (by simp; omega) fun k _ e => sum_eq_zero fun m hm => by simp [h.orth (YP_har (mem_range.1 hm)) e.symm]]
    --> ⊢ (ev x) p = ∑ x_1 ∈ range (2 * l + 1), AP (p * YP l x_1) * (ev x) (YP l x_1)
    have := AP_cg (p := p * ∑ m ∈ range (2*l+1), ev x (YP l m) • YP l m) (q := (2*l+1:ℝ) • (GP x 0 1 l * p)) fun y hy => by simp [addn hx hy, ZP_ev hx hy]; /-> y : Space;  hy : ‖y‖ = 1  ⊢ (ev y) p * ((2 * ↑l + 1) * Geg 0 (inner ℝ x y) l) = (2 * ↑l + 1) * (Geg 0 (inner ℝ x y) l * (ev y) p) -/ ring
    --> this : AP (p * ∑ m ∈ range (2 * l + 1), (ev x) (YP l m) • YP l m) = AP ((2 * ↑l + 1) • (GP x 0 1 l * p))
    simp [mul_sum, h.FH, mul_comm (ev x _)] at this; rw [this]; /-> this : ∑ x_1 ∈ range (2 * l + 1), AP (p * YP l x_1) * (ev x) (YP l x_1) = (2 * ↑l + 1) * ((ev x) p / (2 * ↑l + 1))  ⊢ (ev x) p = (2 * ↑l + 1) * ((ev x) p / (2 * ↑l + 1)) -/ field_simp
  --> a✝¹ : Sm n p✝;  a✝ : Sm n q✝
  --> a : (ev x) p✝ = ∑ l ∈ range N, ∑ m ∈ range (2 * l + 1), AP (p✝ * YP l m) * (ev x) (YP l m)
  --> b : (ev x) q✝ = ∑ l ∈ range N, ∑ m ∈ range (2 * l + 1), AP (q✝ * YP l m) * (ev x) (YP l m)
  --> ⊢ (ev x) (p✝ + q✝) = ∑ l ∈ range N, ∑ m ∈ range (2 * l + 1), AP ((p✝ + q✝) * YP l m) * (ev x) (YP l m)
  | add _ _ a b => simp [add_mul, a, b, sum_add_distrib]
  --> a✝ : Sm n p✝;  e : ∀ (y : Space), ‖y‖ = 1 → (ev y) p✝ = (ev y) q✝
  --> a : (ev x) p✝ = ∑ l ∈ range N, ∑ m ∈ range (2 * l + 1), AP (p✝ * YP l m) * (ev x) (YP l m)
  --> ⊢ (ev x) q✝ = ∑ l ∈ range N, ∑ m ∈ range (2 * l + 1), AP (q✝ * YP l m) * (ev x) (YP l m)
  | cg _ e a => rw [← e x hx, a]; sc; sc; congr 1; /-> x✝² : x✝³ ∈ range N;  x✝ : x✝¹ ∈ range (2 * x✝³ + 1)  ⊢ AP (p✝ * YP x✝³ x✝¹) = AP (q✝ * YP x✝³ x✝¹) -/ exact AP_cg fun y hy => by simp [e y hy]
lemma gen_bd {t s : ℝ} (P : ∀ n, |Geg 0 t n| ≤ 1) (h0 : 0 ≤ s) (h1 : s < 1) (n) : 1-s ≤ √(1-2*s*t+s^2) ∧ |∑ k ∈ range (n+1), s^k * Geg 0 t k - (√(1-2*s*t+s^2))⁻¹| ≤ (n+1)*s^n*2/(1-s)/(1-s) := by
  have t1 : t ≤ 1 := by have := P 1; simp [Geg] at this; /-> this : |t| ≤ 1 -/ exact le_of_abs_le this
  have s1 : 0 < 1-s := by linarith
  have D (u : ℝ) (h : u ∈ Set.Icc 0 s) : 1-s ≤ √(1-2*u*t+u^2) := le_trans (by linarith [h.2]) (Real.le_sqrt_of_sq_le (x := 1-u) (by nlinarith [h.1]))
  have I (u : ℝ) : (1-2*u*t+u^2) * ∑ k ∈ range (n+1), k*u^(k-1) * Geg 0 t k + (u-t) * ∑ k ∈ range (n+1), u^k * Geg 0 t k = (n+1)*u^n*(Geg 0 t n * u - Geg 0 t (n+1)) := by
    induction n with
    --> ⊢ (1 - 2 * u * t + u ^ 2) * ∑ k ∈ range (0 + 1), ↑k * u ^ (k - 1) * Geg 0 t k + (u - t) * ∑ k ∈ range (0 + 1), u ^ k * Geg 0 t k = (↑0 + 1) * u ^ 0 * (Geg 0 t 0 * u - Geg 0 t (0 + 1))
    | zero => simp [Geg]
    | succ n h =>
      --> h : (1 - 2 * u * t + u ^ 2) * ∑ k ∈ range (n + 1), ↑k * u ^ (k - 1) * Geg 0 t k + (u - t) * ∑ k ∈ range (n + 1), u ^ k * Geg 0 t k = (↑n + 1) * u ^ n * (Geg 0 t n * u - Geg 0 t (n + 1))
      --> ⊢ (1 - 2 * u * t + u ^ 2) * ∑ k ∈ range (n + 1 + 1), ↑k * u ^ (k - 1) * Geg 0 t k + (u - t) * ∑ k ∈ range (n + 1 + 1), u ^ k * Geg 0 t k = (↑(n + 1) + 1) * u ^ (n + 1) * (Geg 0 t (n + 1) * u - Geg 0 t (n + 1 + 1))
      have : (n+2) * Geg 0 t (n+1+1) = (2*n+3)*t*Geg 0 t (n+1) - (n+1)*Geg 0 t n := by rw [Geg]; field_simp; simp; /-> ⊢ … = t * Geg 0 t (n + 1) * (↑n * 2 + 3) - Geg 0 t n * (↑n + 1) -/ ring
      rw [sum_range_succ _ (n+1), sum_range_succ _ (n+1)]; push_cast; /-> ⊢ (1 - 2 * u * t + u ^ 2) * (∑ x ∈ range (n + 1), ↑x * u ^ (x - 1) * Geg 0 t x + (↑n + 1) * u ^ n * Geg 0 t (n + 1)) + (u - t) * (∑ x ∈ range (n + 1), u ^ x * Geg 0 t x + u ^ (n + 1) * Geg 0 t (n + 1)) = (↑n + 1 + 1) * u ^ (n + 1) * … -/ linear_combination h + u^(n+1)*this
  have := norm_image_sub_le_of_norm_deriv_le_segment' (a := 0) (b := s) (f := fun u => √(1-2*u*t+u^2) * ∑ k ∈ range (n+1), u^k * Geg 0 t k) (f' := fun u => (n+1)*u^n*(Geg 0 t n * u - Geg 0 t (n+1))/√(1-2*u*t+u^2)) (C := (n+1)*s^n*2/(1-s)) (fun u h => by
    --> u : ℝ;  h : u ∈ Set.Icc 0 s
    --> ⊢ HasDerivWithinAt (fun u => √(1 - 2 * u * t + u ^ 2) * ∑ k ∈ range (n + 1), u ^ k * Geg 0 t k) ((↑n + 1) * u ^ n * (Geg 0 t n * u - Geg 0 t (n + 1)) / √(1 - 2 * u * t + u ^ 2)) (Set.Icc 0 s) u
    have p := s1.trans_le (D u h); have q := Real.sqrt_pos.1 p
    --> p : 0 < √(1 - 2 * u * t + u ^ 2);  q : 0 < 1 - 2 * u * t + u ^ 2
    have d : HasDerivAt (fun u => 1-2*u*t+u^2) (2*(u-t)) u := (((((hasDerivAt_id' u).const_mul 2).mul_const t).const_sub 1).fun_add (hasDerivAt_pow 2 u)).congr_deriv (by simp; /-> ⊢ -(2 * t) + 2 * u = 2 * (u - t) -/ ring)
    refine (((d.sqrt q.ne').fun_mul (HasDerivAt.fun_sum fun k _ => (hasDerivAt_pow k u).mul_const (Geg 0 t k))).congr_deriv ?_).hasDerivWithinAt
    --> ⊢ 2 * (u - t) / (2 * √(1 - 2 * u * t + u ^ 2)) * ∑ i ∈ range (n + 1), u ^ i * Geg 0 t i + √(1 - 2 * u * t + u ^ 2) * ∑ i ∈ range (n + 1), ↑i * u ^ (i - 1) * Geg 0 t i = … / √(1 - 2 * u * t + u ^ 2)
    rw [← I]; generalize 1-2*u*t+u^2 = w at *
    --> w : ℝ;  p : 0 < √w;  q : 0 < w
    --> ⊢ 2 * (u - t) / (2 * √w) * … + √w * … = (w * ∑ k ∈ range (n + 1), ↑k * u ^ (k - 1) * Geg 0 t k + (u - t) * ∑ k ∈ range (n + 1), u ^ k * Geg 0 t k) / √w
    generalize ∑ k ∈ range (n+1), k*u^(k-1) * Geg 0 t k = A; generalize ∑ k ∈ range (n+1), u^k * Geg 0 t k = B
    --> A B : ℝ  ⊢ 2 * (u - t) / (2 * √w) * B + √w * A = (w * A + (u - t) * B) / √w
    field_simp; rw [Real.sq_sqrt q.le]; ring) (fun u h => by
    --> u : ℝ;  h : u ∈ Set.Ico 0 s
    --> ⊢ ‖(↑n + 1) * u ^ n * (Geg 0 t n * u - Geg 0 t (n + 1)) / √(1 - 2 * u * t + u ^ 2)‖ ≤ (↑n + 1) * s ^ n * 2 / (1 - s)
    have u0 := h.1
    --> u0 : 0 ≤ u
    rw [Real.norm_eq_abs, abs_div, abs_mul, abs_of_nonneg (Real.sqrt_nonneg _), abs_of_nonneg (by positivity)]
    --> ⊢ (↑n + 1) * u ^ n * |Geg 0 t n * u - Geg 0 t (n + 1)| / √(1 - 2 * u * t + u ^ 2) ≤ (↑n + 1) * s ^ n * 2 / (1 - s)
    gcongr
    --> ⊢ u ≤ s
    · exact h.2.le
    --> ⊢ |Geg 0 t n * u - Geg 0 t (n + 1)| ≤ 2
    · have := abs_le.1 (P n); have := abs_le.1 (P (n+1)); have := h.2; rw [abs_le]; /-> this✝¹ : -1 ≤ Geg 0 t n ∧ Geg 0 t n ≤ 1;  this✝ : -1 ≤ Geg 0 t (n + 1) ∧ Geg 0 t (n + 1) ≤ 1;  this : u < s  ⊢ -2 ≤ Geg 0 t n * u - Geg 0 t (n + 1) ∧ Geg 0 t n * u - Geg 0 t (n + 1) ≤ 2 -/ constructor <;> nlinarith
    --> ⊢ 1 - s ≤ √(1 - 2 * u * t + u ^ 2)
    · exact D u ⟨h.1, h.2.le⟩) s ⟨h0, le_rfl⟩
  --> this : ‖√(1 - 2 * s * t + s ^ 2) * ∑ k ∈ range (n + 1), s ^ k * Geg 0 t k - √(1 - 2 * 0 * t + 0 ^ 2) * ∑ k ∈ range (n + 1), 0 ^ k * Geg 0 t k‖ ≤ (↑n + 1) * s ^ n * 2 / (1 - s) * (s - 0)
  have d := D s ⟨h0, le_rfl⟩; have p := s1.trans_le d
  --> d : 1 - s ≤ √(1 - 2 * s * t + s ^ 2);  p : 0 < √(1 - 2 * s * t + s ^ 2)
  rw [show ∑ k ∈ range (n+1), (0:ℝ)^k * Geg 0 t k = 1 by simp [sum_range_succ', Geg]] at this
  --> this : ‖… - √(1 - 2 * 0 * t + 0 ^ 2) * 1‖ ≤ …
  simp at this; refine ⟨d, ?_⟩
  --> this : |√(1 - 2 * s * t + s ^ 2) * ∑ k ∈ range (n + 1), s ^ k * Geg 0 t k - 1| ≤ (↑n + 1) * s ^ n * 2 / (1 - s) * s
  --> ⊢ |∑ k ∈ range (n + 1), s ^ k * Geg 0 t k - (√(1 - 2 * s * t + s ^ 2))⁻¹| ≤ (↑n + 1) * s ^ n * 2 / (1 - s) / (1 - s)
  rw [← one_div, sub_div' p.ne', abs_div, abs_of_pos p, mul_comm]; gcongr ?_/?_
  --> ⊢ |√(1 - 2 * s * t + s ^ 2) * ∑ k ∈ range (n + 1), s ^ k * Geg 0 t k - 1| ≤ (↑n + 1) * s ^ n * 2 / (1 - s)
  exact this.trans (mul_le_of_le_one_right (by positivity) h1.le)
lemma HA_cou {l p} (h : Har l p) {x} (hx : ‖x‖ = 1) {s : ℝ} (h0 : 0 ≤ s) (h1 : s < 1) : HA (fun y => (√(1-2*s*inner ℝ x y+s^2))⁻¹ * ev y p) (s^l * ev x p/(2*l+1)) := by
  have G (y : Space) (hy : ‖y‖ = 1) := gen_bd (Geg_bd hx hy) h0 h1
  --> G : ∀ (y : Space), ‖y‖ = 1 → ∀ (n : ℕ), 1 - s ≤ √(1 - 2 * s * inner ℝ x y + s ^ 2) ∧ |∑ k ∈ range (n + 1), s ^ k * Geg 0 (inner ℝ x y) k - (√(1 - 2 * s * inner ℝ x y + s ^ 2))⁻¹| ≤ (↑n + 1) * s ^ n * 2 / (1 - s) / (1 - s)
  have c : CS fun y => (√(1-2*s*inner ℝ x y+s^2))⁻¹ * ev y p := (Continuous.inv₀ (by fun_prop) fun y : Sp => ((sub_pos.2 h1).trans_le (G y (by simp) 0).1).ne').mul (ev_cs p)
  refine ⟨c, ?_⟩
  --> ⊢ (Av fun y => (√(1 - 2 * s * inner ℝ x y + s ^ 2))⁻¹ * (ev y) p) = s ^ l * (ev x) p / (2 * ↑l + 1)
  obtain ⟨M, hM⟩ := (isCompact_sphere (0:Space) 1).exists_bound_of_continuousOn (ev_ct p).continuousOn
  --> M : ℝ;  hM : ∀ x ∈ Metric.sphere 0 1, ‖(ev x) p‖ ≤ M
  have T : Tendsto (fun n : ℕ => (n+1)*s^n*2/(1-s)/(1-s)*M) atTop (𝓝 0) := by
    simpa [add_mul] using (((((tendsto_self_mul_const_pow_of_lt_one h0 h1).add (tendsto_pow_atTop_nhds_zero_of_lt_one h0 h1)).mul_const 2).div_const (1-s)).div_const (1-s)).mul_const M
  symm; rw [← sub_eq_zero, ← abs_nonpos_iff]
  --> ⊢ |s ^ l * (ev x) p / (2 * ↑l + 1) - Av fun y => (√(1 - 2 * s * inner ℝ x y + s ^ 2))⁻¹ * (ev y) p| ≤ 0
  refine ge_of_tendsto T (eventually_atTop.2 ⟨l, fun n hn => ?_⟩)
  --> n : ℕ;  hn : l ≤ n  ⊢ … ≤ (↑n + 1) * s ^ n * 2 / (1 - s) / (1 - s) * M
  have := ((HA.sum (range (n+1)) fun k _ => (HA.p (GP x 0 1 k * p)).mul (s^k)).add (HA.mul ⟨c, rfl⟩ (-1))).2
  --> this : (Av fun y => ∑ i ∈ range (n + 1), s ^ i * (ev y) (GP x 0 1 i * p) + -1 * ((√(1 - 2 * s * inner ℝ x y + s ^ 2))⁻¹ * (ev y) p)) = ∑ i ∈ range (n + 1), s ^ i * AP (GP x 0 1 i * p) + -1 * Av fun y => (√(1 - 2 * s * inner ℝ x y + s ^ 2))⁻¹ * (ev y) p
  rw [sum_eq_single_of_mem l (by simp; omega) (fun k _ e => by simp [(ZP_har x k).orth h e]), h.FH, neg_one_mul, ← sub_eq_add_neg, mul_div] at this
  --> this : … = s ^ l * (ev x) p / (2 * ↑l + 1) - …
  rw [← this]; refine Av_bd fun y hy => ?_
  --> y : Space;  hy : ‖y‖ = 1
  --> ⊢ |∑ i ∈ range (n + 1), s ^ i * (ev y) (GP x 0 1 i * p) + -1 * (… * (ev y) p)| ≤ …
  simp only [map_mul, ZP_ev hx hy, ← mul_assoc, ← sum_mul, ← add_mul, abs_mul, neg_one_mul]
  --> ⊢ |∑ i ∈ range (n + 1), s ^ i * Geg 0 (inner ℝ x y) i + -…| * |(ev y) p| ≤ …
  exact mul_le_mul (G y hy n).2 (hM y (by simpa)) (abs_nonneg _) ((abs_nonneg _).trans (G y hy n).2)
lemma HA_r {l p} (h : Har l p) {x} (hx : ‖x‖ = 1) {s : ℝ} (h0 : 0 ≤ s) (h1 : s < 1) : HA (fun y => √(1-2*s*inner ℝ x y+s^2) * ev y p) (s^l * (s^2/(2*l+3)-1/(2*l-1)) * ev x p/(2*l+1)) := by
  refine (((HA_cou h hx h0 h1).mul (1+s^2)).add (((HA_cou (h.T x) hx h0 h1).add (HA_cou (h.d x) hx h0 h1)).mul (-2*s/(2*l+1)))).cg (fun y hy => ?_) ?_
  --> y : Space;  hy : ‖y‖ = 1
  --> ⊢ (1 + s ^ 2) * ((√(1 - 2 * s * inner ℝ x y + s ^ 2))⁻¹ * (ev y) p) + -2 * s / (2 * ↑l + 1) * ((√(1 - 2 * s * inner ℝ x y + s ^ 2))⁻¹ * (ev y) (TP x l p) + (√(1 - 2 * s * inner ℝ x y + s ^ 2))⁻¹ * (ev y) ((dP x) p)) = …
  · conv_rhs => rw [← Real.div_sqrt, div_eq_mul_inv]
    --> ⊢ … = (1 - 2 * s * inner ℝ x y + s ^ 2) * (√(1 - 2 * s * inner ℝ x y + s ^ 2))⁻¹ * (ev y) p
    generalize (√(1-2*s*inner ℝ x y+s^2))⁻¹ = A; simp [TP, hy]; field_simp; /-> A : ℝ  ⊢ A * ((1 + s ^ 2) * (ev y) p * (2 * ↑l + 1) + -(s * 2 * ((ev y) p * (2 * ↑l + 1) * inner ℝ x y - (ev y) ((dP x) p) + (ev y) ((dP x) p)))) = A * (ev y) p * (2 * ↑l + 1) * (1 - s * 2 * inner ℝ x y + s ^ 2) -/ ring
  --> ⊢ (1 + s ^ 2) * (s ^ l * (ev x) p / (2 * ↑l + 1)) + -2 * s / (2 * ↑l + 1) * (s ^ (l + 1) * (ev x) (TP x l p) / (2 * ↑(l + 1) + 1) + s ^ (l - 1) * (ev x) ((dP x) p) / (2 * ↑(l - 1) + 1)) = … / (2 * ↑l + 1)
  · simp [TP, hx, ev_d h.1]; rcases l with _|l
    --> h : Har 0 p
    --> ⊢ (1 + s ^ 2) * (s ^ 0 * (ev x) p / (2 * ↑0 + 1)) + -(2 * s) / (2 * ↑0 + 1) * (s ^ (0 + 1) * ((2 * ↑0 + 1) * (ev x) p - ↑0 * (ev x) p) / (2 * (↑0 + 1) + 1) + s ^ (0 - 1) * (↑0 * (ev x) p) / (2 * ↑(0 - 1) + 1)) = s ^ 0 * (s ^ 2 / (2 * ↑0 + 3) - (2 * ↑0 - 1)⁻¹) * (ev x) p / (2 * ↑0 + 1)
    · simp; /-> ⊢ (1 + s ^ 2) * (ev x) p + -(2 * s * (s * (ev x) p / (2 + 1))) = (s ^ 2 / 3 + 1) * (ev x) p -/ ring
    --> h : Har (l + 1) p
    --> ⊢ (1 + s ^ 2) * (s ^ (l + 1) * (ev x) p / (2 * ↑(l + 1) + 1)) + -(2 * s) / (2 * ↑(l + 1) + 1) * (s ^ (l + 1 + 1) * ((2 * ↑(l + 1) + 1) * (ev x) p - ↑(l + 1) * (ev x) p) / (2 * (↑(l + 1) + 1) + 1) + s ^ (l + 1 - 1) * (↑(l + 1) * (ev x) p) / (2 * ↑(l + 1 - 1) + 1)) = s ^ (l + 1) * (s ^ 2 / (2 * ↑(l + 1) + 3) - (2 * ↑(l + 1) - 1)⁻¹) * (ev x) p / (2 * ↑(l + 1) + 1)
    · push_cast; rw [show 2*((l:ℝ)+1)-1 = 2*l+1 by ring]; field_simp; /-> ⊢ (ev x) p * ((1 + s ^ 2) * s ^ (l + 1) * (2 * (↑l + 1 + 1) + 1) * (2 * ↑l + 1) + -(s * 2 * (s ^ (l + 1 + 1) * (2 * (↑l + 1) + 1 - (↑l + 1)) * (2 * ↑l + 1) + (↑l + 1) * (2 * (↑l + 1 + 1) + 1) * s ^ l))) * (2 * (↑l + 1) + 3) = s ^ (l + 1) * (ev x) p * (2 * (↑l + 1 + 1) + 1) * (s ^ 2 * (2 * ↑l + 1) - (2 * (↑l + 1) + 3)) -/ ring
def Zon (F : Space → Space → ℝ) (f : ℕ → ℝ → ℝ → ℝ) := ∀ l p, Har l p → ∀ (r q : ℝ) (x : Space), 0 < r → 0 < q → q ≠ r → ‖x‖ = 1 → HA (fun y => F (r • x) (q • y) * ev y p) (f l (min r q) (max r q) * ev x p/(2*l+1))
def vk (l : ℕ) (a b : ℝ) := a^l/b^(l+1)
def rk (l : ℕ) (a b : ℝ) := vk l a b * (a^2/(2*l+3) - b^2/(2*l-1))
def rho (y x : Space) := ‖x-y‖
lemma rho_eq {r q : ℝ} {x y : Space} (hr : 0 < r) (hq : 0 < q) (hx : ‖x‖ = 1) (hy : ‖y‖ = 1) : ‖q • y - r • x‖ = max r q * √(1-2*(min r q/max r q)*inner ℝ x y+(min r q/max r q)^2) := by
  rw [← Real.sqrt_sq (norm_nonneg _)]; nth_rw 1 [← Real.sqrt_sq (show 0 ≤ max r q by positivity)]
  --> ⊢ √(‖q • y - r • x‖ ^ 2) = √(max r q ^ 2) * …
  rw [← Real.sqrt_mul (by positivity), norm_sub_sq_real, nsm hr hx, nsm hq hy, real_inner_smul_left, real_inner_smul_right, real_inner_comm]; congr 1
  --> ⊢ q ^ 2 - 2 * (q * (r * inner ℝ x y)) + r ^ 2 = max r q ^ 2 * …
  rcases le_total r q with h|h <;> simp [h] <;> field_simp; /-> h : q ≤ r  ⊢ q * (q - 2 * r * inner ℝ x y) + r ^ 2 = r * (r - q * 2 * inner ℝ x y) + q ^ 2 -/ ring
lemma Zon_cou : Zon cou vk := fun l p h r q x hr hq e hx =>
  ((HA_cou h hx (s := min r q/max r q) (by positivity) ((div_lt_one (by positivity)).2 (min_lt_max.2 e.symm))).mul (max r q)⁻¹).cg (fun y hy => by rw [cou, rho_eq hr hq hx hy]; ring) (by unfold vk; /-> ⊢ (max r q)⁻¹ * ((min r q / max r q) ^ l * (ev x) p / (2 * ↑l + 1)) = min r q ^ l / max r q ^ (l + 1) * (ev x) p / (2 * ↑l + 1) -/ ring)
lemma Zon_rho : Zon rho rk := fun l p h r q x hr hq e hx =>
  ((HA_r h hx (s := min r q/max r q) (by positivity) ((div_lt_one (by positivity)).2 (min_lt_max.2 e.symm))).mul (max r q)).cg (fun y hy => by rw [rho, rho_eq hr hq hx hy]; ring) (by
    --> ⊢ max r q * ((min r q / max r q) ^ l * ((min r q / max r q) ^ 2 / (2 * ↑l + 3) - 1 / (2 * ↑l - 1)) * (ev x) p / (2 * ↑l + 1)) = rk l (min r q) (max r q) * (ev x) p / (2 * ↑l + 1)
    have : 0 < max r q := by positivity
    unfold rk vk; simp only [div_pow]; field_simp; /-> ⊢ (min r q ^ 2 - max r q ^ 2 * (2 * ↑l + 3) / (2 * ↑l - 1)) * (ev x) p * max r q ^ (l + 1) = max r q * max r q ^ l * (min r q ^ 2 - max r q ^ 2 * (2 * ↑l + 3) / (2 * ↑l - 1)) * (ev x) p -/ ring)
end

end
section
open MeasureTheory Filter Topology Finset
noncomputable section
def HJ (a b : ℝ) (f : ℝ → ℝ) (v : ℝ) := IntervalIntegrable f volume a b ∧ ∫ t in a..b, f t = v
section
variable {a b u v : ℝ} {f g : ℝ → ℝ}
lemma HJ.add (h : HJ a b f u) (k : HJ a b g v) : HJ a b (fun t => f t+g t) (u+v) :=
  ⟨h.1.add k.1, by rw [intervalIntegral.integral_add h.1 k.1, h.2, k.2]⟩
lemma HJ.mul (h : HJ a b f u) (c : ℝ) : HJ a b (fun t => c*f t) (c*u) :=
  ⟨h.1.const_mul c, by rw [intervalIntegral.integral_const_mul, h.2]⟩
lemma HJ.mul' (c : ℝ) (h : c ≠ 0 → HJ a b f u) : HJ a b (fun t => c*f t) (c*u) := by
  by_cases e : c = 0
  --> e : c = 0
  · simp [HJ, e]
  --> e : ¬c = 0
  · exact (h e).mul c
lemma HJ.sum {ι} (s : Finset ι) {f : ι → ℝ → ℝ} {v : ι → ℝ} (h : ∀ i ∈ s, HJ a b (f i) (v i)) :
    HJ a b (fun t => ∑ i ∈ s, f i t) (∑ i ∈ s, v i) := by
  classical
  induction s using Finset.induction with
  --> h : ∀ i ∈ ∅, HJ a b (f i) (v i)  ⊢ HJ a b (fun t => ∑ i ∈ ∅, f i t) (∑ i ∈ ∅, v i)
  | empty => simp [HJ]
  --> i : ι;  hi : i ∉ s
  --> ih : (∀ i ∈ s, HJ a b (f i) (v i)) → HJ a b (fun t => ∑ i ∈ s, f i t) (∑ i ∈ s, v i)
  --> h : ∀ i_1 ∈ insert i s, HJ a b (f i_1) (v i_1)
  --> ⊢ HJ a b (fun t => ∑ i ∈ insert i s, f i t) (∑ i ∈ insert i s, v i)
  | insert i s hi ih => simp only [sum_insert hi]; /-> ⊢ HJ a b (fun t => f i t + ∑ i ∈ s, f i t) (v i + ∑ i ∈ s, v i) -/ exact (h i (by simp)).add (ih fun j hj => h j (by simp [hj]))
lemma HJ.cg (h : HJ a b f u) (l : a ≤ b) (e : ∀ t, a < t → t < b → f t = g t) (k : u = v) : HJ a b g v := by
  simp only [HJ, intervalIntegral.integral_of_le l, integral_Ioc_eq_integral_Ioo] at *
  --> h : IntervalIntegrable f volume a b ∧ ∫ (t : ℝ) in Set.Ioo a b, f t ∂volume = u
  --> ⊢ IntervalIntegrable g volume a b ∧ ∫ (t : ℝ) in Set.Ioo a b, g t ∂volume = v
  refine ⟨?_, by rw [← k, ← h.2]; /-> ⊢ ∫ (t : ℝ) in Set.Ioo a b, g t ∂volume = ∫ (t : ℝ) in Set.Ioo a b, f t ∂volume -/ exact (setIntegral_congr_fun measurableSet_Ioo fun t ht => e t ht.1 ht.2).symm⟩
  --> ⊢ IntervalIntegrable g volume a b
  have := h.1
  --> this : IntervalIntegrable f volume a b
  try rw [intervalIntegrable_iff_integrableOn_Ioo_of_le l] at this ⊢
  --> this : IntegrableOn f (Set.Ioo a b) volume  ⊢ IntegrableOn g (Set.Ioo a b) volume
  exact this.congr_fun (fun t ht => e t ht.1 ht.2) measurableSet_Ioo
lemma HJ.ct (h : Continuous f) (a b : ℝ) : HJ a b f (∫ t in a..b, f t) := ⟨h.intervalIntegrable _ _, rfl⟩
lemma HJ.tr {c : ℝ} (h : HJ a b f u) (k : HJ b c f v) : HJ a c f (u+v) :=
  ⟨h.1.trans k.1, by rw [← intervalIntegral.integral_add_adjacent_intervals h.1 k.1, h.2, k.2]⟩
end
def qa (N i : ℕ) : ℝ := Real.pi*(2*i+1)/(2*N)
def qt (N i : ℕ) : ℝ := (1+Real.cos (qa N i))/2
def cI (k : ℕ) : ℝ := if k%2 = 0 then 1/(1-(k:ℝ)*k) else 0
def qw (N i : ℕ) : ℝ := (∑ k ∈ range N, (if k = 0 then 1 else 2)*cI k*Real.cos (k*qa N i))/N
lemma qa_in {N i} (h : i < N) : 0 < qa N i ∧ qa N i < Real.pi := by
  have : (i:ℝ)+1 ≤ N := by exact_mod_cast h
  have n : 0 < N := by omega
  unfold qa
  --> ⊢ 0 < Real.pi * (2 * ↑i + 1) / (2 * ↑N) ∧ Real.pi * (2 * ↑i + 1) / (2 * ↑N) < Real.pi
  refine ⟨by positivity, ?_⟩
  --> ⊢ Real.pi * (2 * ↑i + 1) / (2 * ↑N) < Real.pi
  rw [div_lt_iff₀ (by positivity)]; /-> ⊢ Real.pi * (2 * ↑i + 1) < Real.pi * (2 * ↑N) -/ nlinarith [Real.pi_pos]
lemma qt_in {N i} (h : i ∈ range N) : 0 < qt N i ∧ qt N i < 1 := by
  obtain ⟨a, b⟩ := qa_in (mem_range.1 h)
  --> a : 0 < qa N i;  b : qa N i < Real.pi
  have := Real.sin_pos_of_pos_of_lt_pi a b
  --> this : 0 < Real.sin (qa N i)
  have := Real.sin_sq_add_cos_sq (qa N i)
  --> this : Real.sin (qa N i) ^ 2 + Real.cos (qa N i) ^ 2 = 1
  unfold qt; /-> ⊢ 0 < (1 + Real.cos (qa N i)) / 2 ∧ (1 + Real.cos (qa N i)) / 2 < 1 -/ constructor <;> nlinarith
lemma qt_inj (N) : Set.InjOn (qt N) (range N) := by
  intro i hi j hj e
  --> i : ℕ;  hi : i ∈ ↑(range N);  j : ℕ;  hj : j ∈ ↑(range N);  e : qt N i = qt N j  ⊢ i = j
  have hi := mem_range.1 hi
  --> hi : i < N
  have a := qa_in hi; have b := qa_in (mem_range.1 hj)
  --> a : 0 < qa N i ∧ qa N i < Real.pi;  b : 0 < qa N j ∧ qa N j < Real.pi
  have := Real.injOn_cos ⟨a.1.le, a.2.le⟩ ⟨b.1.le, b.2.le⟩ (by unfold qt at e; /-> e : (1 + Real.cos (qa N i)) / 2 = (1 + Real.cos (qa N j)) / 2  ⊢ Real.cos (qa N i) = Real.cos (qa N j) -/ linarith)
  --> this : qa N i = qa N j
  have n : 0 < N := by omega
  unfold qa at this; field_simp at this
  --> this : 2 * ↑i + 1 = 2 * ↑j + 1
  exact_mod_cast (by linarith : (i:ℝ) = j)
open Real in
lemma cos_sum0 (N : ℕ) (k : ℤ) (h : -(2*N:ℤ) < k) (h' : k < 2*N) : ∑ i ∈ range N, cos (k*qa N i) = if k = 0 then (N:ℝ) else 0 := by
  split_ifs with e
  --> e : k = 0  ⊢ ∑ i ∈ range N, cos (↑k * qa N i) = ↑N
  · simp [e]
  --> e : ¬k = 0  ⊢ ∑ i ∈ range N, cos (↑k * qa N i) = 0
  have n : 0 < N := by omega
  have h : -(2*N:ℝ) < k := by exact_mod_cast h
  have h' : (k:ℝ) < 2*N := by exact_mod_cast h'
  have s : sin (k*π/(2*N)) ≠ 0 := by
    rw [Ne, sin_eq_zero_iff_of_lt_of_lt]
    --> ⊢ ¬↑k * π / (2 * ↑N) = 0
    · positivity
    --> ⊢ -π < ↑k * π / (2 * ↑N)
    · rw [lt_div_iff₀ (by positivity)]; /-> ⊢ -π * (2 * ↑N) < ↑k * π -/ nlinarith [pi_pos]
    --> ⊢ ↑k * π / (2 * ↑N) < π
    · rw [div_lt_iff₀ (by positivity)]; /-> ⊢ ↑k * π < π * (2 * ↑N) -/ nlinarith [pi_pos]
  apply mul_left_cancel₀ (mul_ne_zero two_ne_zero s)
  --> ⊢ 2 * sin (↑k * π / (2 * ↑N)) * ∑ i ∈ range N, cos (↑k * qa N i) = 2 * sin (↑k * π / (2 * ↑N)) * 0
  rw [mul_sum, sum_congr rfl (g := fun i : ℕ => sin (k*π*(i+1:ℕ)/N)-sin (k*π*i/N)), sum_range_sub (fun i : ℕ => sin (k*π*i/N))]
  --> ⊢ sin (↑k * π * ↑N / ↑N) - sin (↑k * π * ↑0 / ↑N) = 2 * sin (↑k * π / (2 * ↑N)) * 0
  · simp [n.ne']
  --> ⊢ ∀ x ∈ range N, 2 * sin (↑k * π / (2 * ↑N)) * cos (↑k * qa N x) = sin (↑k * π * ↑(x + 1) / ↑N) - sin (↑k * π * ↑x / ↑N)
  intro i _
  --> i : ℕ;  a✝ : i ∈ range N
  --> ⊢ 2 * sin (↑k * π / (2 * ↑N)) * cos (↑k * qa N i) = sin (↑k * π * ↑(i + 1) / ↑N) - sin (↑k * π * ↑i / ↑N)
  rw [sin_sub_sin, qa]; congr 2
  --> ⊢ sin (↑k * π / (2 * ↑N)) = sin ((↑k * π * ↑(i + 1) / ↑N - ↑k * π * ↑i / ↑N) / 2)
  · congr 1; push_cast; /-> ⊢ ↑k * π / (2 * ↑N) = (↑k * π * (↑i + 1) / ↑N - ↑k * π * ↑i / ↑N) / 2 -/ ring
  --> ⊢ ↑k * (π * (2 * ↑i + 1) / (2 * ↑N)) = (↑k * π * ↑(i + 1) / ↑N + ↑k * π * ↑i / ↑N) / 2
  · push_cast; /-> ⊢ ↑k * (π * (2 * ↑i + 1) / (2 * ↑N)) = (↑k * π * (↑i + 1) / ↑N + ↑k * π * ↑i / ↑N) / 2 -/ ring
open Real in
lemma quad_cos {N k : ℕ} (h : k < N) : HJ 0 π (fun x => cos (k*x)*sin x/2) (∑ i ∈ range N, qw N i*cos (k*qa N i)) := by
  have n : 0 < N := by omega
  refine ⟨Continuous.intervalIntegrable (by fun_prop) _ _, Eq.trans (b := cI k) ?_ ?_⟩
  --> ⊢ ∫ (t : ℝ) in 0..π, (fun x => cos (↑k * x) * sin x / 2) t = cI k
  · by_cases e : k = 1
    --> e : k = 1
    · simp [e, cI, mul_comm (cos _)]
    --> e : ¬k = 1
    have : (1-(k:ℝ)*k) ≠ 0 := fun h => e (by have : (k:ℝ) = 1 := by nlinarith [k.cast_nonneg (α := ℝ)]
                                             --> h : 1 - ↑k * ↑k = 0  ⊢ k = 1
                                             exact_mod_cast this)
    rw [intervalIntegral.integral_eq_sub_of_hasDerivAt (f := fun x => -(cos (k*x)*cos x+k*sin (k*x)*sin x)/2/(1-k*k)) _ (Continuous.intervalIntegrable (by fun_prop) _ _)]
    --> ⊢ -(cos (↑k * π) * cos π + ↑k * sin (↑k * π) * sin π) / 2 / (1 - ↑k * ↑k) - -(cos (↑k * 0) * cos 0 + ↑k * sin (↑k * 0) * sin 0) / 2 / (1 - ↑k * ↑k) = cI k
    · simp only [cI, cos_nat_mul_pi]; split_ifs with p
      --> p : k % 2 = 0
      --> ⊢ -((-1) ^ k * cos π + ↑k * sin (↑k * π) * sin π) / 2 / (1 - ↑k * ↑k) - … = 1 / (1 - ↑k * ↑k)
      · simp [(Nat.even_iff.2 p).neg_one_pow]; /-> ⊢ 2⁻¹ / (1 - ↑k * ↑k) - -1 / 2 / (1 - ↑k * ↑k) = (1 - ↑k * ↑k)⁻¹ -/ ring
      --> p : ¬k % 2 = 0  ⊢ -((-1) ^ k * cos π + ↑k * sin (↑k * π) * sin π) / 2 / (1 - ↑k * ↑k) - … = 0
      · simp [(Nat.odd_iff.2 (by omega : k%2=1)).neg_one_pow]
    --> ⊢ ∀ x ∈ Set.uIcc 0 π, HasDerivAt (fun x => -(cos (↑k * x) * cos x + ↑k * sin (↑k * x) * sin x) / 2 / (1 - ↑k * ↑k)) (cos (↑k * x) * sin x / 2) x
    intro x _
    --> x : ℝ;  a✝ : x ∈ Set.uIcc 0 π
    have d := (hasDerivAt_id' x).const_mul (k:ℝ)
    --> d : HasDerivAt (fun y => ↑k * y) (↑k * 1) x
    refine ((((d.cos.mul (hasDerivAt_cos x)).add ((d.sin.const_mul (k:ℝ)).mul (hasDerivAt_sin x))).neg.div_const 2).div_const (1-(k:ℝ)*k)).congr_deriv ?_
    --> ⊢ -(-sin (↑k * x) * (↑k * 1) * cos x + cos (↑k * x) * -sin x + (↑k * (cos (↑k * x) * (↑k * 1)) * sin x + ↑k * sin (↑k * x) * cos x)) / 2 / (1 - ↑k * ↑k) = cos (↑k * x) * sin x / 2
    rw [div_eq_iff this]; /-> ⊢ … = cos (↑k * x) * sin x / 2 * (1 - ↑k * ↑k) -/ ring
  --> ⊢ cI k = ∑ i ∈ range N, qw N i * cos (↑k * qa N i)
  · simp only [qw, sum_div, sum_mul]; rw [sum_comm, sum_congr rfl (g := fun j => if j = k then cI k else 0)]
    --> ⊢ cI k = ∑ j ∈ range N, if j = k then cI k else 0
    · simp [h]
    --> ⊢ ∀ x ∈ range N, ∑ x_1 ∈ range N, (if x = 0 then 1 else 2) * cI x * cos (↑x * qa N x_1) / ↑N * cos (↑k * qa N x_1) = if x = k then cI k else 0
    intro j hj; have hj := mem_range.1 hj
    --> j : ℕ;  hj✝ : j ∈ range N;  hj : j < N
    --> ⊢ ∑ x ∈ range N, (if j = 0 then 1 else 2) * cI j * cos (↑j * qa N x) / ↑N * cos (↑k * qa N x) = if j = k then cI k else 0
    have a := cos_sum0 N (j+k) (by omega) (by omega)
    --> a : ∑ i ∈ range N, cos (↑(↑j + ↑k) * qa N i) = if ↑j + ↑k = 0 then ↑N else 0
    have b := cos_sum0 N (j-k) (by omega) (by omega)
    --> b : ∑ i ∈ range N, cos (↑(↑j - ↑k) * qa N i) = if ↑j - ↑k = 0 then ↑N else 0
    trans (if j = 0 then 1 else 2)*cI j/N/2*(∑ i ∈ range N, cos ((j+k:ℤ)*qa N i)+∑ i ∈ range N, cos ((j-k:ℤ)*qa N i))
    --> ⊢ … = (if j = 0 then 1 else 2) * cI j / ↑N / 2 * (∑ i ∈ range N, cos (↑(↑j + ↑k) * qa N i) + ∑ i ∈ range N, cos (↑(↑j - ↑k) * qa N i))
    · rw [← sum_add_distrib, mul_sum]; refine sum_congr rfl fun i _ => ?_
      --> i : ℕ;  x✝ : i ∈ range N
      --> ⊢ (if j = 0 then 1 else 2) * cI j * cos (↑j * qa N i) / ↑N * cos (↑k * qa N i) = … * (cos (↑(↑j + ↑k) * qa N i) + cos (↑(↑j - ↑k) * qa N i))
      push_cast; rw [add_mul, sub_mul, cos_add, cos_sub]; /-> ⊢ … = … * (cos (↑j * qa N i) * cos (↑k * qa N i) - sin (↑j * qa N i) * sin (↑k * qa N i) + (cos (↑j * qa N i) * cos (↑k * qa N i) + sin (↑j * qa N i) * sin (↑k * qa N i))) -/ ring
    --> ⊢ (if j = 0 then 1 else 2) * cI j / ↑N / 2 * (∑ i ∈ range N, cos (↑(↑j + ↑k) * qa N i) + ∑ i ∈ range N, cos (↑(↑j - ↑k) * qa N i)) = if j = k then cI k else 0
    rw [a, b]; split_ifs <;> first | omega | (simp; done) | (obtain rfl : j = k := by omega
                                                             field_simp; try ring)
open Real in
lemma PD.quad {n N f} (h : PD n f) (l : n < N) : ∫ t in (0:ℝ)..1, f t = ∑ i ∈ range N, qw N i*f (qt N i) := by
  have A (n : ℕ) : ∀ k : ℕ, n+k < N → HJ 0 π (fun x => ((1+cos x)/2)^n*cos (k*x)*sin x/2) (∑ i ∈ range N, qw N i*(qt N i^n*cos (k*qa N i))) := by
    induction n with
    --> h : PD n f;  l : n < N
    --> ⊢ ∀ (k : ℕ), 0 + k < N → HJ 0 π (fun x => ((1 + cos x) / 2) ^ 0 * cos (↑k * x) * sin x / 2) (∑ i ∈ range N, qw N i * (qt N i ^ 0 * cos (↑k * qa N i)))
    | zero => intro k h; /-> k : ℕ;  h : 0 + k < N -/ simpa using quad_cos (N := N) (k := k) (by omega)
    | succ n ih =>
      --> ih : ∀ (k : ℕ), n + k < N → HJ 0 π (fun x => ((1 + cos x) / 2) ^ n * cos (↑k * x) * sin x / 2) (∑ i ∈ range N, qw N i * (qt N i ^ n * cos (↑k * qa N i)))
      --> ⊢ ∀ (k : ℕ), n + 1 + k < N → HJ 0 π (fun x => ((1 + cos x) / 2) ^ (n + 1) * cos (↑k * x) * sin x / 2) (∑ i ∈ range N, qw N i * (qt N i ^ (n + 1) * cos (↑k * qa N i)))
      intro k h
      --> k : ℕ;  h : n + 1 + k < N
      obtain ⟨j, hj, e⟩ : ∃ j : ℕ, j ≤ k+1 ∧ ∀ x, cos (j*x) = cos (k*x-x) := by
        cases k with
        --> h : n + 1 + 0 < N  ⊢ ∃ j ≤ 0 + 1, ∀ (x : ℝ), cos (↑j * x) = cos (↑0 * x - x)
        | zero => exact ⟨1, by simp⟩
        --> h : n + 1 + (k + 1) < N  ⊢ ∃ j ≤ k + 1 + 1, ∀ (x : ℝ), cos (↑j * x) = cos (↑(k + 1) * x - x)
        | succ k => exact ⟨k, by omega, by simp [add_mul]⟩
      refine ((((ih k (by omega)).mul (1/2)).add ((ih (k+1) (by omega)).mul (1/4))).add ((ih j (by omega)).mul (1/4))).cg pi_pos.le (fun t _ _ => ?_) ?_
      --> t : ℝ;  x✝¹ : 0 < t;  x✝ : t < π
      --> ⊢ 1 / 2 * (((1 + cos t) / 2) ^ n * cos (↑k * t) * sin t / 2) + 1 / 4 * (((1 + cos t) / 2) ^ n * cos (↑(k + 1) * t) * sin t / 2) + 1 / 4 * (((1 + cos t) / 2) ^ n * cos (↑j * t) * sin t / 2) = ((1 + cos t) / 2) ^ (n + 1) * cos (↑k * t) * sin t / 2
      · push_cast; simp only [e, add_mul (k:ℝ), one_mul, cos_add, cos_sub]; /-> ⊢ … + 1 / 4 * (((1 + cos t) / 2) ^ n * (cos (↑k * t) * cos t - sin (↑k * t) * sin t) * sin t / 2) + 1 / 4 * (((1 + cos t) / 2) ^ n * (cos (↑k * t) * cos t + sin (↑k * t) * sin t) * sin t / 2) = … -/ ring
      --> ⊢ 1 / 2 * ∑ i ∈ range N, qw N i * (qt N i ^ n * cos (↑k * qa N i)) + 1 / 4 * ∑ i ∈ range N, qw N i * (qt N i ^ n * cos (↑(k + 1) * qa N i)) + 1 / 4 * ∑ i ∈ range N, qw N i * (qt N i ^ n * cos (↑j * qa N i)) = ∑ i ∈ range N, …
      · simp only [mul_sum, ← sum_add_distrib]; refine sum_congr rfl fun i _ => ?_
        --> i : ℕ;  x✝ : i ∈ range N
        --> ⊢ 1 / 2 * (qw N i * (qt N i ^ n * cos (↑k * qa N i))) + 1 / 4 * (qw N i * …) + 1 / 4 * (qw N i * (qt N i ^ n * cos (↑j * qa N i))) = …
        push_cast; simp only [e, add_mul (k:ℝ), one_mul, cos_add, cos_sub, qt]; /-> ⊢ 1 / 2 * (qw N i * (((1 + cos (qa N i)) / 2) ^ n * cos (↑k * qa N i))) + 1 / 4 * (qw N i * (((1 + cos (qa N i)) / 2) ^ n * (cos (↑k * qa N i) * cos (qa N i) - sin (↑k * qa N i) * sin (qa N i)))) + 1 / 4 * (qw N i * (((1 + cos (qa N i)) / 2) ^ n * (cos (↑k * qa N i) * cos (qa N i) + sin (↑k * qa N i) * sin (qa N i)))) = qw N i * (((1 + cos (qa N i)) / 2) ^ (n + 1) * cos (↑k * qa N i)) -/ ring
  have c := intervalIntegral.integral_comp_mul_deriv (a := π) (b := 0) (fun x _ => ((hasDerivAt_cos x).const_add 1).div_const 2) (by fun_prop) h.ct
  --> c : ∫ (x : ℝ) in π..0, (f ∘ fun x => (1 + cos x) / 2) x * (-sin x / 2) = ∫ (x : ℝ) in (1 + cos π) / 2..(1 + cos 0) / 2, f x
  norm_num at c
  --> c : ∫ (x : ℝ) in π..0, f ((1 + cos x) / 2) * (-sin x / 2) = ∫ (x : ℝ) in 0..1, f x
  rw [← c, intervalIntegral.integral_symm, ← intervalIntegral.integral_neg]
  --> ⊢ ∫ (x : ℝ) in 0..π, -(f ((1 + cos x) / 2) * (-sin x / 2)) = ∑ i ∈ range N, qw N i * f (qt N i)
  obtain ⟨p, hp, e⟩ := h
  --> p : Polynomial ℝ;  hp : p.natDegree ≤ n;  e : ∀ (x : ℝ), f x = Polynomial.eval x p
  have e (t) : f t = ∑ i ∈ range N, p.coeff i*t^i := by rw [← p.eval_eq_sum_range' (by omega)]; /-> ⊢ f t = Polynomial.eval t p -/ simp [e]
  refine ((HJ.sum (range N) fun i hi => (A i 0 (mem_range.1 hi)).mul (p.coeff i)).cg pi_pos.le (fun t _ _ => ?_) ?_).2
  --> t : ℝ;  x✝¹ : 0 < t;  x✝ : t < π
  --> ⊢ ∑ i ∈ range N, p.coeff i * (((1 + cos t) / 2) ^ i * cos (↑0 * t) * sin t / 2) = -(f ((1 + cos t) / 2) * (-sin t / 2))
  · rw [e, sum_mul, ← sum_neg_distrib]; refine sum_congr rfl fun i _ => ?_; simp; /-> i : ℕ;  x✝ : i ∈ range N  ⊢ p.coeff i * (((1 + cos t) / 2) ^ i * sin t / 2) = -(p.coeff i * ((1 + cos t) / 2) ^ i * (-sin t / 2)) -/ ring
  --> ⊢ ∑ i ∈ range N, p.coeff i * ∑ i_1 ∈ range N, qw N i_1 * (qt N i_1 ^ i * cos (↑0 * qa N i_1)) = ∑ i ∈ range N, qw N i * f (qt N i)
  · simp only [e, mul_sum]; rw [sum_comm]; refine sum_congr rfl fun i _ => sum_congr rfl fun j _ => ?_; simp; /-> i : ℕ;  x✝¹ : i ∈ range N;  j : ℕ;  x✝ : j ∈ range N  ⊢ p.coeff j * (qw N i * qt N i ^ j) = qw N i * (p.coeff j * qt N i ^ j) -/ ring
lemma PD.sum {ι n} (s : Finset ι) {f : ι → ℝ → ℝ} (h : ∀ i ∈ s, PD n (f i)) : PD n fun t => ∑ i ∈ s, f i t := by
  classical
  induction s using Finset.induction with
  --> h : ∀ i ∈ ∅, PD n (f i)  ⊢ PD n fun t => ∑ i ∈ ∅, f i t
  | empty => exact ⟨0, by simp, by simp⟩
  --> i : ι;  hi : i ∉ s;  ih : (∀ i ∈ s, PD n (f i)) → PD n fun t => ∑ i ∈ s, f i t
  --> h : ∀ i_1 ∈ insert i s, PD n (f i_1)  ⊢ PD n fun t => ∑ i ∈ insert i s, f i t
  | insert i s hi ih => simp only [sum_insert hi]; /-> ⊢ PD n fun t => f i t + ∑ i ∈ s, f i t -/ exact (h i (by simp)).add (ih fun j hj => h j (by simp [hj]))
lemma PD.p {n} {p : Polynomial ℝ} (h : p.natDegree ≤ n) : PD n fun t => p.eval t := ⟨p, h, by simp⟩
lemma PD.cm {n f} (h : PD n f) (c : ℝ) : PD n fun t => c*f t := by
  obtain ⟨p, hp, e⟩ := h
  refine ⟨Polynomial.C c*p, (Polynomial.natDegree_C_mul_le c p).trans hp, fun x => ?_⟩
  rw [Polynomial.eval_mul, Polynomial.eval_C, ← e]
lemma PD.aff {n f} (h : PD n f) (a b : ℝ) : PD n fun t => f (a*t+b) := by
  obtain ⟨p, hp, e⟩ := h
  refine ⟨p.comp (.C a*.X+.C b), Polynomial.natDegree_comp_le.trans ?_, by simp [e]⟩
  simpa using Nat.mul_le_mul hp (Polynomial.natDegree_linear_le (a := a) (b := b))
lemma PD.int {n f} (h : PD n f) (a : ℝ) : PD (n+1) fun u => ∫ t in a..u, f t := by
  obtain ⟨p, hp, e⟩ := h
  --> p : Polynomial ℝ;  hp : p.natDegree ≤ n;  e : ∀ (x : ℝ), f x = Polynomial.eval x p
  have e (t) : f t = ∑ i ∈ range (n+1), p.coeff i*t^i := by rw [← p.eval_eq_sum_range' (by omega)]; simp [e]
  have h (u : ℝ) : ∫ t in a..u, ∑ i ∈ range (n+1), p.coeff i*t^i = ∑ i ∈ range (n+1), p.coeff i*∫ t in a..u, t^i := (HJ.sum (range (n+1)) fun i _ => (HJ.ct (continuous_pow i) a u).mul (p.coeff i)).2
  simp only [e, h, integral_pow]
  --> ⊢ PD (n + 1) fun u => ∑ x ∈ range (n + 1), p.coeff x * ((u ^ (x + 1) - a ^ (x + 1)) / (↑x + 1))
  refine PD.sum _ fun i hi => PD.cm ?_ _
  --> i : ℕ;  hi : i ∈ range (n + 1)  ⊢ PD (n + 1) fun u => (u ^ (i + 1) - a ^ (i + 1)) / (↑i + 1)
  exact ((PD.p (Polynomial.natDegree_X_pow_sub_C (n := i+1) (r := a^(i+1))).le).cm ((i:ℝ)+1)⁻¹).cg (mem_range.1 hi) (by intro x; simp; /-> x : ℝ  ⊢ (↑i + 1)⁻¹ * (x ^ (i + 1) - a ^ (i + 1)) = (x ^ (i + 1) - a ^ (i + 1)) / (↑i + 1) -/ ring)
def PO (n : ℕ) (f : ℝ → ℝ) := ∃ g, PD n g ∧ ∀ t, 0 < t → t < 1 → g t = f t
lemma PD.po {n f} (h : PD n f) : PO n f := ⟨f, h, fun _ _ _ => rfl⟩
lemma PO.cg {n m f g} (h : PO n f) (l : n ≤ m) (e : ∀ t, 0 < t → t < 1 → f t = g t) : PO m g := by
  obtain ⟨p, hp, k⟩ := h; /-> p : ℝ → ℝ;  hp : PD n p;  k : ∀ (t : ℝ), 0 < t → t < 1 → p t = f t -/ exact ⟨p, hp.le l, fun t a b => (k t a b).trans (e t a b)⟩
lemma PO.mul {n m f g} (h : PO n f) (k : PO m g) : PO (n+m) fun t => f t*g t := by
  obtain ⟨p, hp, e⟩ := h; obtain ⟨q, hq, e'⟩ := k; /-> p : ℝ → ℝ;  hp : PD n p;  e : ∀ (t : ℝ), 0 < t → t < 1 → p t = f t;  q : ℝ → ℝ;  hq : PD m q;  e' : ∀ (t : ℝ), 0 < t → t < 1 → q t = g t -/ exact ⟨_, hp.mul hq, fun t a b => by simp [e t a b, e' t a b]⟩
lemma PO.add {n f g} (h : PO n f) (k : PO n g) : PO n fun t => f t+g t := by
  obtain ⟨p, hp, e⟩ := h; obtain ⟨q, hq, e'⟩ := k; /-> p : ℝ → ℝ;  hp : PD n p;  e : ∀ (t : ℝ), 0 < t → t < 1 → p t = f t;  q : ℝ → ℝ;  hq : PD n q;  e' : ∀ (t : ℝ), 0 < t → t < 1 → q t = g t -/ exact ⟨_, hp.add hq, fun t a b => by simp [e t a b, e' t a b]⟩
lemma PO.sum {ι n} (s : Finset ι) {f : ι → ℝ → ℝ} (h : ∀ i ∈ s, PO n (f i)) : PO n fun t => ∑ i ∈ s, f i t := by
  choose! g a b using h
  --> g : ι → ℝ → ℝ;  a : ∀ i ∈ s, PD n (g i);  b : ∀ i ∈ s, ∀ (t : ℝ), 0 < t → t < 1 → g i t = f i t
  exact ⟨_, PD.sum s a, fun t x y => sum_congr rfl fun i hi => b i hi t x y⟩
lemma PO.quad {n N f} {a b : ℝ} (h : PO n f) (l : n < N) (a0 : 0 ≤ a) (ab : a < b) (b1 : b ≤ 1) :
    HJ a b f (∑ i ∈ range N, (b-a)*qw N i*f ((b-a)*qt N i+a)) := by
  obtain ⟨g, h, e⟩ := h
  --> g : ℝ → ℝ;  h : PD n g;  e : ∀ (t : ℝ), 0 < t → t < 1 → g t = f t
  refine (HJ.ct h.ct a b).cg ab.le (fun t x y => e t (by linarith) (by linarith)) ?_
  --> ⊢ ∫ (t : ℝ) in a..b, g t = ∑ i ∈ range N, (b - a) * qw N i * f ((b - a) * qt N i + a)
  have := intervalIntegral.smul_integral_comp_mul_add (a := 0) (b := 1) g (b-a) a
  --> this : (b - a) • ∫ (x : ℝ) in 0..1, g ((b - a) * x + a) = ∫ (x : ℝ) in (b - a) * 0 + a..(b - a) * 1 + a, g x
  rw [(h.aff _ _).quad l] at this; simp at this
  --> this : (b - a) * ∑ i ∈ range N, qw N i * g ((b - a) * qt N i + a) = ∫ (x : ℝ) in a..b, g x
  rw [← this, mul_sum]; refine sum_congr rfl fun i hi => ?_
  --> i : ℕ;  hi : i ∈ range N
  --> ⊢ (b - a) * (qw N i * g ((b - a) * qt N i + a)) = (b - a) * qw N i * f ((b - a) * qt N i + a)
  obtain ⟨x, y⟩ := qt_in hi
  --> x : 0 < qt N i;  y : qt N i < 1
  rw [e _ (by nlinarith) (by nlinarith)]; /-> ⊢ (b - a) * (qw N i * f ((b - a) * qt N i + a)) = (b - a) * qw N i * f ((b - a) * qt N i + a) -/ ring
lemma PO.q1 {n N f} (h : PO n f) (l : n < N) : HJ 0 1 f (∑ i ∈ range N, qw N i*f (qt N i)) := by
  simpa using h.quad l le_rfl one_pos le_rfl
def Lp0 (N x : ℕ) (t : ℝ) : ℝ := ∏ y ∈ range N, if y = x then 1 else t-qt N y
def Lg (N x : ℕ) (t : ℝ) := Lp0 N x t/Lp0 N x (qt N x)
lemma Lp0_eq (N x t) : Lp0 N x t = ∏ y ∈ (range N).erase x, (t-qt N y) := by simp [Lp0, prod_ite, filter_ne']
lemma Lg_eq (N x t) : Lg N x t = (Lagrange.basis (range N) (qt N) x).eval t := by
  simp only [Lg, Lp0_eq, ← prod_div_distrib, Lagrange.basis, Polynomial.eval_prod]
  --> ⊢ ∏ x_1 ∈ (range N).erase x, (t - qt N x_1) / (qt N x - qt N x_1) = ∏ j ∈ (range N).erase x, Polynomial.eval t (Lagrange.basisDivisor (qt N x) (qt N j))
  refine prod_congr rfl fun y _ => ?_; simp [Lagrange.basisDivisor]; /-> y : ℕ;  x✝ : y ∈ (range N).erase x  ⊢ (t - qt N y) / (qt N x - qt N y) = (qt N x - qt N y)⁻¹ * (t - qt N y) -/ ring
lemma Lg_pd {N x} (h : x ∈ range N) : PD (N-1) (Lg N x) :=
  (PD.p (Lagrange.natDegree_basis (qt_inj N) h).le).cg (by simp) fun t => (Lg_eq _ _ _).symm
lemma PO.itp {n N f} (h : PO n f) (l : n < N) {t : ℝ} (a : 0 < t) (b : t < 1) : f t = ∑ x ∈ range N, f (qt N x)*Lg N x t := by
  obtain ⟨g, ⟨p, hp, e⟩, k⟩ := h
  --> g : ℝ → ℝ;  k : ∀ (t : ℝ), 0 < t → t < 1 → g t = f t;  p : Polynomial ℝ;  hp : p.natDegree ≤ n
  --> e : ∀ (x : ℝ), g x = Polynomial.eval x p
  have e (t) : g t = p.eval t := by simp [e]
  have := Lagrange.eq_interpolate (f := p) (qt_inj N) (Polynomial.degree_le_natDegree.trans_lt (by simp; /-> ⊢ p.natDegree < N -/ omega))
  --> this : p = (Lagrange.interpolate (range N) (qt N)) fun i => Polynomial.eval (qt N i) p
  rw [← k t a b, e, this, Lagrange.interpolate_apply, Polynomial.eval_finset_sum]
  --> ⊢ ∑ i ∈ range N, Polynomial.eval t (Polynomial.C (Polynomial.eval (qt N i) p) * Lagrange.basis (range N) (qt N) i) = …
  refine sum_congr rfl fun x hx => ?_
  --> x : ℕ;  hx : x ∈ range N
  --> ⊢ Polynomial.eval t (Polynomial.C (Polynomial.eval (qt N x) p) * Lagrange.basis (range N) (qt N) x) = f (qt N x) * Lg N x t
  simp [Lg_eq, ← k _ (qt_in hx).1 (qt_in hx).2, e]
lemma PO.iq {n N f} {a b : ℝ} (h : PO n f) (l : n < N) (a0 : 0 ≤ a) (ab : a ≤ b) (b1 : b ≤ 1) :
    HJ a b f (∑ x ∈ range N, f (qt N x)*∫ t in a..b, Lg N x t) :=
  (HJ.sum _ fun x hx => (HJ.ct (Lg_pd hx).ct a b).mul (f (qt N x))).cg ab (fun t x y => (h.itp l (by linarith) (by linarith)).symm) rfl
def rr (t : ℝ) := t/(1-t)
lemma rr0 {t : ℝ} (a : 0 < t) (b : t < 1) : 0 < rr t := div_pos a (by linarith)
lemma rr_lt {t u : ℝ} (a : t < u) (b : u < 1) : rr t < rr u := by
  unfold rr; /-> ⊢ t / (1 - t) < u / (1 - u) -/ rw [div_lt_div_iff₀] <;> linarith
def VB (k n : ℕ) (f : ℝ → ℝ) := ∃ g m, PD m g ∧ 2*k+m ≤ n ∧ ∀ t, f t = t^k*(1-t)^k*g t
lemma PD.s : PD 1 fun t => 1-t := (PD.lin (-1) 1).cg le_rfl fun x => by ring
lemma VB.rp {k n f} (h : VB k n f) (i j : ℕ) (a : i ≤ k) (b : j ≤ k) (c : ℝ) : PO n fun t => c*(f t*(rr t^i/rr t^j)) := by
  obtain ⟨g, m, hg, l, e⟩ := h
  --> g : ℝ → ℝ;  m : ℕ;  hg : PD m g;  l : 2 * k + m ≤ n;  e : ∀ (t : ℝ), f t = t ^ k * (1 - t) ^ k * g t
  obtain ⟨x, hx⟩ := Nat.exists_eq_add_of_le a; obtain ⟨y, hy⟩ := Nat.exists_eq_add_of_le b
  --> x : ℕ;  hx : k = i + x;  y : ℕ;  hy : k = j + y
  refine ((((PD.x.pow (y+i)).mul (PD.s.pow (x+j))).mul hg).cm c).po.cg (by omega) fun t p q => ?_
  --> t : ℝ;  p : 0 < t;  q : t < 1
  --> ⊢ c * (t ^ (y + i) * (1 - t) ^ (x + j) * g t) = c * (f t * (rr t ^ i / rr t ^ j))
  have : 0 < 1-t := by linarith
  rw [e, show t^k = t^(j+y) by rw [hy], show (1-t)^k = (1-t)^(i+x) by rw [hx]]
  --> ⊢ … = c * (t ^ (j + y) * (1 - t) ^ (i + x) * g t * (rr t ^ i / rr t ^ j))
  simp only [rr, div_pow, pow_add]; /-> ⊢ c * (t ^ y * t ^ i * ((1 - t) ^ x * (1 - t) ^ j) * g t) = c * (t ^ j * t ^ y * ((1 - t) ^ i * (1 - t) ^ x) * g t * (t ^ i / (1 - t) ^ i / (t ^ j / (1 - t) ^ j))) -/ field_simp
lemma VB.po {k n f} (h : VB k n f) : PO n f := by simpa using h.rp 0 0 (by omega) (by omega) 1
def Ker (f : ℕ → ℝ → ℝ → ℝ) := ∀ k n g j c, VB k n g → j+2 ≤ k → PO n (fun t => g t*f j (rr t) c) ∧ PO n (fun t => g t*f j c (rr t))
lemma Ker_vk : Ker vk := fun k n g j c h l =>
  ⟨(h.rp j 0 (by omega) (by omega) (c^(j+1))⁻¹).cg le_rfl fun t _ _ => by unfold vk; /-> ⊢ (c ^ (j + 1))⁻¹ * (g t * (rr t ^ j / rr t ^ 0)) = g t * (rr t ^ j / c ^ (j + 1)) -/ ring,
   (h.rp 0 (j+1) (by omega) (by omega) (c^j)).cg le_rfl fun t _ _ => by unfold vk; /-> ⊢ c ^ j * (g t * (rr t ^ 0 / rr t ^ (j + 1))) = g t * (c ^ j / rr t ^ (j + 1)) -/ ring⟩
lemma Ker_rk : Ker rk := fun k n g j c h l =>
  ⟨((h.rp (j+2) 0 (by omega) (by omega) ((c^(j+1))⁻¹/(2*j+3))).add (h.rp j 0 (by omega) (by omega) (-(c^(j+1))⁻¹*c^2/(2*j-1)))).cg le_rfl fun t _ _ => by unfold rk vk; /-> ⊢ (c ^ (j + 1))⁻¹ / (2 * ↑j + 3) * (g t * (rr t ^ (j + 2) / rr t ^ 0)) + -(c ^ (j + 1))⁻¹ * c ^ 2 / (2 * ↑j - 1) * (g t * (rr t ^ j / rr t ^ 0)) = g t * (rr t ^ j / c ^ (j + 1) * (rr t ^ 2 / (2 * ↑j + 3) - c ^ 2 / (2 * ↑j - 1))) -/ ring,
   ((h.rp 0 (j+1) (by omega) (by omega) (c^(j+2)/(2*j+3))).add (h.rp 2 (j+1) (by omega) (by omega) (-c^j/(2*j-1)))).cg le_rfl fun t _ _ => by unfold rk vk; /-> ⊢ c ^ (j + 2) / (2 * ↑j + 3) * (g t * (rr t ^ 0 / rr t ^ (j + 1))) + -c ^ j / (2 * ↑j - 1) * (g t * (rr t ^ 2 / rr t ^ (j + 1))) = g t * (c ^ j / rr t ^ (j + 1) * (c ^ 2 / (2 * ↑j + 3) - rr t ^ 2 / (2 * ↑j - 1))) -/ ring⟩
def ZW (f : ℝ → ℝ → ℝ) (N : ℕ) (u : ℝ) (y : ℕ) : ℝ := ∑ j ∈ range N,
  (u*qw N j*f (rr (u*qt N j)) (rr u)*Lg N y (u*qt N j)+(1-u)*qw N j*f (rr u) (rr ((1-u)*qt N j+u))*Lg N y ((1-u)*qt N j+u))
lemma HJ.split {f : ℝ → ℝ → ℝ} {g : ℝ → ℝ} {u v w : ℝ} (a : 0 < u) (b : u < 1) (h : HJ 0 u (fun t => g t*f (rr t) (rr u)) v)
    (k : HJ u 1 (fun t => g t*f (rr u) (rr t)) w) : HJ 0 1 (fun t => g t*f (min (rr u) (rr t)) (max (rr u) (rr t))) (v+w) :=
  (h.cg a.le (fun t _ y => by simp [(rr_lt y b).le]) rfl).tr (k.cg b.le (fun t x y => by simp [(rr_lt x y).le]) rfl)
lemma Ker.zw {f k n g j N} {u : ℝ} (K : Ker f) (h : VB k n g) (l : j+2 ≤ k) (hn : n < N) (a : 0 < u) (b : u < 1) :
    HJ 0 1 (fun t => g t*f j (min (rr u) (rr t)) (max (rr u) (rr t))) (∑ y ∈ range N, g (qt N y)*ZW (f j) N u y) := by
  obtain ⟨p, q⟩ := K k n g j (rr u) h l
  --> p : PO n fun t => g t * f j (rr t) (rr u);  q : PO n fun t => g t * f j (rr u) (rr t)
  refine (HJ.split a b (p.quad hn le_rfl a b.le) (q.quad hn a.le b le_rfl)).cg zero_le_one (fun _ _ _ => rfl) ?_
  --> ⊢ ∑ i ∈ range N, (u - 0) * qw N i * (g ((u - 0) * qt N i + 0) * f j (rr ((u - 0) * qt N i + 0)) (rr u)) + ∑ i ∈ range N, (1 - u) * qw N i * (g ((1 - u) * qt N i + u) * f j (rr u) (rr ((1 - u) * qt N i + u))) = ∑ y ∈ range N, g (qt N y) * ZW (f j) N u y
  simp only [ZW, mul_sum, sub_zero, add_zero]; rw [sum_comm, ← sum_add_distrib]; refine sum_congr rfl fun i hi => ?_
  --> i : ℕ;  hi : i ∈ range N
  --> ⊢ u * qw N i * (g (u * qt N i) * f j (rr (u * qt N i)) (rr u)) + … = ∑ x ∈ range N, g (qt N x) * (u * qw N i * f j (rr (u * qt N i)) (rr u) * Lg N x (u * qt N i) + (1 - u) * qw N i * f j (rr u) (rr ((1 - u) * qt N i + u)) * Lg N x ((1 - u) * qt N i + u))
  obtain ⟨x, y⟩ := qt_in hi
  --> x : 0 < qt N i;  y : qt N i < 1
  rw [h.po.itp hn (t := u*qt N i) (by nlinarith) (by nlinarith), h.po.itp hn (t := (1-u)*qt N i+u) (by nlinarith) (by nlinarith)]
  --> ⊢ u * qw N i * ((∑ x ∈ range N, g (qt N x) * Lg N x (u * qt N i)) * f j (rr (u * qt N i)) (rr u)) + (1 - u) * qw N i * ((∑ x ∈ range N, g (qt N x) * Lg N x ((1 - u) * qt N i + u)) * …) = …
  simp only [sum_mul, mul_sum, ← sum_add_distrib]; /-> ⊢ ∑ x ∈ range N, (u * qw N i * (g (qt N x) * Lg N x (u * qt N i) * f j (rr (u * qt N i)) (rr u)) + (1 - u) * qw N i * (… * …)) = … -/ exact sum_congr rfl fun _ _ => by ring
def KK (f : ℝ → ℝ → ℝ) (N x y : ℕ) : ℝ := ∑ i ∈ range (2*N), qw (2*N) i*Lg N x (qt (2*N) i)*ZW f N (qt (2*N) i) y
lemma Ker.kk {f k k' n g g' j N} (K : Ker f) (h : VB k n g) (h' : VB k' n g') (l : j+2 ≤ k) (l' : j+2 ≤ k') (hn : n < N) :
    HJ 0 1 (fun u => g' u*∑ y ∈ range N, g (qt N y)*ZW (f j) N u y) (∑ x ∈ range N, ∑ y ∈ range N, g' (qt N x)*KK (f j) N x y*g (qt N y)) := by
  have A : PO (n+(N-1+1)) (fun u => g' u*∑ y ∈ range N, g (qt N y)*ZW (f j) N u y) := by
    refine (PO.sum (range N) fun y hy => ((K k' n g' j (rr (qt N y)) h' l').2.mul (((Lg_pd hy).int 0).cm (g (qt N y))).po).add
      ((K k' n g' j (rr (qt N y)) h' l').1.mul (((Lg_pd hy).int 1).cm (-g (qt N y))).po)).cg le_rfl fun u a b => ?_
    --> u : ℝ;  a : 0 < u;  b : u < 1
    --> ⊢ ∑ i ∈ range N, (g' u * f j (rr (qt N i)) (rr u) * (g (qt N i) * ∫ (t : ℝ) in 0..u, Lg N i t) + g' u * f j (rr u) (rr (qt N i)) * (-g (qt N i) * ∫ (t : ℝ) in 1..u, Lg N i t)) = …
    obtain ⟨p, q⟩ := K k n g j (rr u) h l
    --> p : PO n fun t => g t * f j (rr t) (rr u);  q : PO n fun t => g t * f j (rr u) (rr t)
    rw [← (K.zw h l hn a b).2, (HJ.split a b (p.iq hn le_rfl a.le b.le) (q.iq hn a.le b.le le_rfl)).2, ← sum_add_distrib, mul_sum]
    --> ⊢ … = ∑ i ∈ range N, g' u * ((g (qt N i) * f j (rr (qt N i)) (rr u) * ∫ (t : ℝ) in 0..u, Lg N i t) + g (qt N i) * f j (rr u) (rr (qt N i)) * ∫ (t : ℝ) in u..1, Lg N i t)
    refine sum_congr rfl fun y _ => ?_
    --> y : ℕ;  x✝ : y ∈ range N
    --> ⊢ g' u * f j (rr (qt N y)) (rr u) * (g (qt N y) * ∫ (t : ℝ) in 0..u, Lg N y t) + g' u * f j (rr u) (rr (qt N y)) * (-g (qt N y) * ∫ (t : ℝ) in 1..u, Lg N y t) = g' u * ((g (qt N y) * f j (rr (qt N y)) (rr u) * ∫ (t : ℝ) in 0..u, Lg N y t) + g (qt N y) * f j (rr u) (rr (qt N y)) * ∫ (t : ℝ) in u..1, Lg N y t)
    rw [intervalIntegral.integral_symm u 1]; /-> ⊢ … + g' u * f j (rr u) (rr (qt N y)) * (-g (qt N y) * -∫ (x : ℝ) in u..1, Lg N y x) = … -/ ring
  refine (A.q1 (N := 2*N) (by omega)).cg zero_le_one (fun _ _ _ => rfl) ?_
  --> ⊢ ∑ i ∈ range (2 * N), qw (2 * N) i * (g' (qt (2 * N) i) * ∑ y ∈ range N, g (qt N y) * ZW (f j) N (qt (2 * N) i) y) = ∑ x ∈ range N, …
  rw [sum_congr rfl fun i hi => by rw [h'.po.itp hn (qt_in hi).1 (qt_in hi).2, sum_mul_sum]]
  --> ⊢ ∑ i ∈ range (2 * N), qw (2 * N) i * ∑ i_1 ∈ range N, ∑ j_1 ∈ range N, g' (qt N i_1) * Lg N i_1 (qt (2 * N) i) * (g (qt N j_1) * ZW (f j) N (qt (2 * N) i) j_1) = …
  simp only [KK, mul_sum, sum_mul]
  --> ⊢ ∑ x ∈ range (2 * N), ∑ x_1 ∈ range N, ∑ i ∈ range N, qw (2 * N) x * (g' (qt N x_1) * Lg N x_1 (qt (2 * N) x) * (g (qt N i) * ZW (f j) N (qt (2 * N) x) i)) = ∑ x ∈ range N, ∑ x_1 ∈ range N, ∑ i ∈ range (2 * N), g' (qt N x) * (qw (2 * N) i * Lg N x (qt (2 * N) i) * ZW (f j) N (qt (2 * N) i) x_1) * g (qt N x_1)
  rw [sum_comm]; refine sum_congr rfl fun x _ => ?_
  --> x : ℕ;  x✝ : x ∈ range N
  --> ⊢ ∑ x_1 ∈ range (2 * N), ∑ i ∈ range N, qw (2 * N) x_1 * (g' (qt N x) * Lg N x (qt (2 * N) x_1) * (g (qt N i) * ZW (f j) N (qt (2 * N) x_1) i)) = …
  rw [sum_comm]; /-> ⊢ ∑ y ∈ range N, ∑ x_1 ∈ range (2 * N), qw (2 * N) x_1 * (… * (g (qt N y) * ZW (f j) N (qt (2 * N) x_1) y)) = … -/ exact sum_congr rfl fun y _ => sum_congr rfl fun i _ => by ring
end

end
section
open MeasureTheory Filter Topology Finset
noncomputable section
abbrev RX := Polynomial ℝ
def kc : ℝ := (√KS)⁻¹
lemma kc2 : KS*(kc*kc) = 1 := by have := KS0; rw [kc, ← mul_inv, Real.mul_self_sqrt this.le]; field_simp
def ob (p : RX) (l m : ℕ) (x : Space) : ℝ := kc*(sf x*sf x)*p.eval (1-sf x)*ev (‖x‖⁻¹ • x) (YP l m)
lemma nz_sm {r : ℝ} {y : Space} (a : 0 < r) (h : ‖y‖ = 1) : r • y ≠ 0 := by
  rw [← norm_pos_iff, nsm a h]; /-> ⊢ 0 < r -/ exact a
lemma sf_rr {t : ℝ} {y : Space} (a : 0 < t) (b : t < 1) (h : ‖y‖ = 1) : sf (rr t • y) = 1-t := by
  have : 0 < 1-t := by linarith
  rw [sf_eq (nz_sm (rr0 a b) h), nsm (rr0 a b) h, rr]; field_simp; /-> ⊢ 1 = 1 - t + t -/ simp
lemma ob_ev {t : ℝ} {y : Space} (a : 0 < t) (b : t < 1) (h : ‖y‖ = 1) (p l m) : ob p l m (rr t • y) = kc*(1-t)^2*p.eval t*ev y (YP l m) := by
  rw [ob, sf_rr a b h, nsm (rr0 a b) h, inv_smul_smul₀ (rr0 a b).ne']; /-> ⊢ kc * ((1 - t) * (1 - t)) * Polynomial.eval (1 - (1 - t)) p * (ev y) (YP l m) = … -/ simp [sq]
lemma rad_alg (p : RX) : (fun x => p.eval (1-sf x)) ∈ Alg := by
  induction p using Polynomial.induction_on' with
  --> p q : Polynomial ℝ;  a : (fun x => Polynomial.eval (1 - sf x) p) ∈ Alg
  --> b : (fun x => Polynomial.eval (1 - sf x) q) ∈ Alg
  --> ⊢ (fun x => Polynomial.eval (1 - sf x) (p + q)) ∈ Alg
  | add p q a b => simp only [Polynomial.eval_add]; /-> ⊢ (fun x => Polynomial.eval (1 - sf x) p + Polynomial.eval (1 - sf x) q) ∈ Alg -/ exact Alg.add_mem a b
  --> n : ℕ;  c : ℝ  ⊢ (fun x => Polynomial.eval (1 - sf x) ((Polynomial.monomial n) c)) ∈ Alg
  | monomial n c => simp only [Polynomial.eval_monomial]; /-> ⊢ (fun x => c * (1 - sf x) ^ n) ∈ Alg -/ exact Alg.mul_mem (Alg.algebraMap_mem c) (Alg.pow_mem (Alg.sub_mem Alg.one_mem sf_alg) n)
lemma xh_eq (x : Space) (k) : (‖x‖⁻¹ • x) k = xh x k := by simp [xh]; /-> ⊢ ‖x‖⁻¹ * x.ofLp k = x.ofLp k / ‖x‖ -/ ring
lemma ob_orb (p l m) : ob p l m ∈ Orb := by
  have (q : Pol) : (fun x : Space => ev (‖x‖⁻¹ • x) q) ∈ Alg := by
    induction q using MvPolynomial.induction_on with
    --> c : ℝ  ⊢ (fun x => (ev (‖x‖⁻¹ • x)) (MvPolynomial.C c)) ∈ Alg
    | C c => simp only [ev_C]; /-> ⊢ (fun x => c) ∈ Alg -/ exact Alg.algebraMap_mem c
    --> p q : MvPolynomial (Fin 3) ℝ;  a : (fun x => (ev (‖x‖⁻¹ • x)) p) ∈ Alg
    --> b : (fun x => (ev (‖x‖⁻¹ • x)) q) ∈ Alg  ⊢ (fun x => (ev (‖x‖⁻¹ • x)) (p + q)) ∈ Alg
    | add p q a b => simp only [map_add]; /-> ⊢ (fun x => (ev (‖x‖⁻¹ • x)) p + (ev (‖x‖⁻¹ • x)) q) ∈ Alg -/ exact Alg.add_mem a b
    --> p : MvPolynomial (Fin 3) ℝ;  k : Fin 3;  a : (fun x => (ev (‖x‖⁻¹ • x)) p) ∈ Alg
    --> ⊢ (fun x => (ev (‖x‖⁻¹ • x)) (p * MvPolynomial.X k)) ∈ Alg
    | mul_X p k a => simp only [map_mul, ev_X, xh_eq]; /-> ⊢ (fun x => (ev (‖x‖⁻¹ • x)) p * xh x k) ∈ Alg -/ exact Alg.mul_mem a (xh_alg k)
  refine ⟨_, Alg.smul_mem (Alg.mul_mem (rad_alg p) (this (YP l m))) kc, ?_⟩
  --> ⊢ (LinearMap.mulLeft ℝ (sf * sf)) (kc • ((fun x => Polynomial.eval (1 - sf x) p) * fun x => (ev (‖x‖⁻¹ • x)) (YP l m))) = ob p l m
  ext x; simp [ob]; /-> x : Space  ⊢ kc * (sf x * (sf x * (Polynomial.eval (1 - sf x) p * (ev (‖x‖⁻¹ • x)) (YP l m)))) = kc * (sf x * sf x) * Polynomial.eval (1 - sf x) p * (ev (‖x‖⁻¹ • x)) (YP l m) -/ ring
lemma ob_add (p q l m) : ob (p+q) l m = ob p l m+ob q l m := by ext x; simp [ob]; /-> x : Space  ⊢ kc * (sf x * sf x) * (Polynomial.eval (1 - sf x) p + Polynomial.eval (1 - sf x) q) * (ev (‖x‖⁻¹ • x)) (YP l m) = kc * (sf x * sf x) * Polynomial.eval (1 - sf x) p * (ev (‖x‖⁻¹ • x)) (YP l m) + kc * (sf x * sf x) * Polynomial.eval (1 - sf x) q * (ev (‖x‖⁻¹ • x)) (YP l m) -/ ring
lemma ob_smul (c : ℝ) (p l m) : ob (c • p) l m = c • ob p l m := by ext x; simp [ob]; /-> x : Space  ⊢ kc * (sf x * sf x) * (c * Polynomial.eval (1 - sf x) p) * (ev (‖x‖⁻¹ • x)) (YP l m) = c * (kc * (sf x * sf x) * Polynomial.eval (1 - sf x) p * (ev (‖x‖⁻¹ • x)) (YP l m)) -/ ring
def obL (l m : ℕ) : RX →ₗ[ℝ] Space → ℝ := ⟨⟨(ob · l m), (ob_add · · l m)⟩, (ob_smul · · l m)⟩
lemma Orb_exp {f} (h : f ∈ Orb) : ∀ᶠ L in atTop, ∃ p : ℕ → ℕ → RX, f = ∑ l ∈ range L, ∑ m ∈ range (2*l+1), ob (p l m) l m := by
  obtain ⟨g, hg, rfl⟩ := h
  --> g : Space → ℝ;  hg : g ∈ ↑(Subalgebra.toSubmodule Alg)
  --> ⊢ ∀ᶠ (L : ℕ) in atTop, ∃ p, (LinearMap.mulLeft ℝ (sf * sf)) g = …
  replace hg : g ∈ Subalgebra.toSubmodule Alg := hg
  rw [Alg, Algebra.adjoin_eq_span] at hg
  --> hg : g ∈ Submodule.span ℝ ↑(Submonoid.closure (insert sf (Set.range fun k x => xh x k)))
  induction hg using Submodule.span_induction with
  --> ⊢ ∀ᶠ (L : ℕ) in atTop, ∃ p, (LinearMap.mulLeft ℝ (sf * sf)) 0 = …
  | zero => exact .of_forall fun L => ⟨0, by ext x; /-> L : ℕ;  x : Space  ⊢ (LinearMap.mulLeft ℝ (sf * sf)) 0 x = (∑ l ∈ range L, ∑ m ∈ range (2 * l + 1), ob (0 l m) l m) x -/ simp [ob]⟩
  | add f g _ _ a b =>
    --> hx✝ : f ∈ Submodule.span ℝ ↑(Submonoid.closure (insert sf (Set.range fun k x => xh x k)))
    --> a : ∀ᶠ (L : ℕ) in atTop, ∃ p, (LinearMap.mulLeft ℝ (sf * sf)) f = ∑ l ∈ range L, ∑ m ∈ range (2 * l + 1), ob (p l m) l m
    --> b : ∀ᶠ (L : ℕ) in atTop, ∃ p, (LinearMap.mulLeft ℝ (sf * sf)) g = ∑ l ∈ range L, ∑ m ∈ range (2 * l + 1), ob (p l m) l m
    --> ⊢ ∀ᶠ (L : ℕ) in atTop, ∃ p, (LinearMap.mulLeft ℝ (sf * sf)) (f + g) = …
    filter_upwards [a, b]; rintro L ⟨p, a⟩ ⟨q, b⟩
    --> L : ℕ;  p : ℕ → ℕ → RX
    --> a : (LinearMap.mulLeft ℝ (sf * sf)) f = ∑ l ∈ range L, ∑ m ∈ range (2 * l + 1), ob (p l m) l m
    --> q : ℕ → ℕ → RX
    --> b : (LinearMap.mulLeft ℝ (sf * sf)) g = ∑ l ∈ range L, ∑ m ∈ range (2 * l + 1), ob (q l m) l m
    exact ⟨p+q, by rw [map_add, a, b]; /-> ⊢ … + ∑ l ∈ range L, ∑ m ∈ range (2 * l + 1), ob (q l m) l m = ∑ l ∈ range L, ∑ m ∈ range (2 * l + 1), ob ((p + q) l m) l m -/ simp only [Pi.add_apply, ob_add, sum_add_distrib]⟩
  | smul c f _ a =>
    --> c : ℝ;  hx✝ : f ∈ Submodule.span ℝ ↑(Submonoid.closure (insert sf (Set.range fun k x => xh x k)))
    --> a : ∀ᶠ (L : ℕ) in atTop, ∃ p, (LinearMap.mulLeft ℝ (sf * sf)) f = ∑ l ∈ range L, ∑ m ∈ range (2 * l + 1), ob (p l m) l m
    --> ⊢ ∀ᶠ (L : ℕ) in atTop, ∃ p, (LinearMap.mulLeft ℝ (sf * sf)) (c • f) = …
    filter_upwards [a]; rintro L ⟨p, a⟩
    --> L : ℕ;  p : ℕ → ℕ → RX
    --> a : (LinearMap.mulLeft ℝ (sf * sf)) f = ∑ l ∈ range L, ∑ m ∈ range (2 * l + 1), ob (p l m) l m
    exact ⟨c • p, by rw [map_smul, a]; /-> ⊢ c • … = ∑ l ∈ range L, ∑ m ∈ range (2 * l + 1), ob ((c • p) l m) l m -/ simp only [Pi.smul_apply, ob_smul, smul_sum]⟩
  | mem g hg =>
    --> hg : g ∈ ↑(Submonoid.closure (insert sf (Set.range fun k x => xh x k)))
    obtain ⟨j, n, q, hq, e⟩ : ∃ (j n : ℕ) (q : Pol), q.IsHomogeneous n ∧ ∀ x, g x = sf x^j*ev (‖x‖⁻¹ • x) q := by
      induction hg using Submonoid.closure_induction with
      --> ⊢ ∃ j n q, MvPolynomial.IsHomogeneous q n ∧ ∀ (x : Space), 1 x = sf x ^ j * (ev (‖x‖⁻¹ • x)) q
      | one => exact ⟨0, 0, 1, MvPolynomial.isHomogeneous_one _ _, by simp⟩
      | mul f g _ _ a b =>
        --> hx✝ : f ∈ Submonoid.closure (insert sf (Set.range fun k x => xh x k))
        --> hy✝ : g ∈ Submonoid.closure (insert sf (Set.range fun k x => xh x k))
        --> a : ∃ j n q, MvPolynomial.IsHomogeneous q n ∧ ∀ (x : Space), f x = sf x ^ j * (ev (‖x‖⁻¹ • x)) q
        --> b : ∃ j n q, MvPolynomial.IsHomogeneous q n ∧ ∀ (x : Space), g x = sf x ^ j * (ev (‖x‖⁻¹ • x)) q
        --> ⊢ ∃ j n q, MvPolynomial.IsHomogeneous q n ∧ ∀ (x : Space), (f * g) x = sf x ^ j * (ev (‖x‖⁻¹ • x)) q
        obtain ⟨j, n, q, hq, e⟩ := a; obtain ⟨j', n', q', hq', e'⟩ := b
        --> j n : ℕ;  q : Pol;  hq : MvPolynomial.IsHomogeneous q n
        --> e : ∀ (x : Space), f x = sf x ^ j * (ev (‖x‖⁻¹ • x)) q;  j' n' : ℕ;  q' : Pol
        --> hq' : MvPolynomial.IsHomogeneous q' n';  e' : ∀ (x : Space), g x = sf x ^ j' * (ev (‖x‖⁻¹ • x)) q'
        exact ⟨j+j', _, _, hq.mul hq', fun x => by simp [e, e']; /-> x : Space  ⊢ sf x ^ j * (ev (‖x‖⁻¹ • x)) q * (sf x ^ j' * (ev (‖x‖⁻¹ • x)) q') = sf x ^ (j + j') * ((ev (‖x‖⁻¹ • x)) q * (ev (‖x‖⁻¹ • x)) q') -/ ring⟩
      | mem g hg =>
        --> hg : g ∈ insert sf (Set.range fun k x => xh x k)
        rcases hg with rfl | ⟨k, rfl⟩
        --> ⊢ ∃ j n q, MvPolynomial.IsHomogeneous q n ∧ ∀ (x : Space), sf x = sf x ^ j * (ev (‖x‖⁻¹ • x)) q
        · exact ⟨1, 0, 1, MvPolynomial.isHomogeneous_one _ _, by simp⟩
        --> k : Fin 3
        --> ⊢ ∃ j n q, MvPolynomial.IsHomogeneous q n ∧ ∀ (x : Space), (fun k x => xh x k) k x = sf x ^ j * (ev (‖x‖⁻¹ • x)) q
        · exact ⟨0, 1, _, MvPolynomial.isHomogeneous_X _ k, fun x => by rw [ev_X, xh_eq]; /-> x : Space  ⊢ (fun k x => xh x k) k x = sf x ^ 0 * xh x k -/ simp⟩
    filter_upwards [eventually_gt_atTop n] with L hL
    --> L : ℕ;  hL : n < L
    refine ⟨fun l m => .C (KS*kc*AP (q*YP l m))*(1-.X)^j, ?_⟩
    --> ⊢ (LinearMap.mulLeft ℝ (sf * sf)) g = ∑ l ∈ range L, ∑ m ∈ range (2 * l + 1), ob ((fun l m => Polynomial.C (KS * kc * AP (q * YP l m)) * (1 - Polynomial.X) ^ j) l m) l m
    ext x
    --> x : Space  ⊢ (LinearMap.mulLeft ℝ (sf * sf)) g x = (∑ l ∈ range L, …) x
    by_cases z : x = 0
    --> z : x = 0
    · simp [z, ob, sf]
    --> z : ¬x = 0
    simp only [LinearMap.mulLeft_apply, Pi.mul_apply, e, Finset.sum_apply]
    --> ⊢ sf x * sf x * (sf x ^ j * (ev (‖x‖⁻¹ • x)) q) = ∑ x_1 ∈ range L, ∑ c ∈ range (2 * x_1 + 1), ob (Polynomial.C (KS * kc * AP (q * YP x_1 c)) * (1 - Polynomial.X) ^ j) x_1 c x
    rw [expn hq hL (x := ‖x‖⁻¹ • x) (by simp [norm_smul, z])]; simp only [mul_sum]
    --> ⊢ ∑ x_1 ∈ range L, ∑ i ∈ range (2 * x_1 + 1), sf x * sf x * (sf x ^ j * (AP (q * YP x_1 i) * (ev (‖x‖⁻¹ • x)) (YP x_1 i))) = …
    sci l _; sci m _; simp [ob]
    --> l : ℕ;  x✝¹ : l ∈ range L;  m : ℕ;  x✝ : m ∈ range (2 * l + 1)
    --> ⊢ sf x * sf x * (sf x ^ j * (AP (q * YP l m) * (ev (‖x‖⁻¹ • x)) (YP l m))) = kc * (sf x * sf x) * (KS * kc * AP (q * YP l m) * sf x ^ j) * (ev (‖x‖⁻¹ • x)) (YP l m)
    linear_combination (-(sf x*sf x*sf x^j*AP (q*YP l m)*ev (‖x‖⁻¹ • x) (YP l m)))*kc2
lemma polar_t {F : Space → ℝ} (h : Integrable F) (u : ℝ) {g : ℝ → ℝ}
    (e : ∀ t, 0 < t → t < 1 → t ≠ u → t^2*Av (fun y => F (rr t • y)) = kc*kc*(1-t)^4*g t) : ∫ x, F x = ∫ t in (0:ℝ)..1, g t := by
  have im : Set.Ioi 0 = rr '' Set.Ioo 0 1 := by
    ext r; constructor
    --> r : ℝ  ⊢ r ∈ Set.Ioi 0 → r ∈ rr '' Set.Ioo 0 1
    · intro (h : 0 < r); refine ⟨r/(1+r), ⟨by positivity, by rw [div_lt_one] <;> linarith⟩, ?_⟩
      --> h : 0 < r  ⊢ rr (r / (1 + r)) = r
      unfold rr; field_simp; /-> ⊢ 1 = 1 + r - r -/ simp
    --> r : ℝ  ⊢ r ∈ rr '' Set.Ioo 0 1 → r ∈ Set.Ioi 0
    · rintro ⟨t, h, rfl⟩; /-> t : ℝ;  h : t ∈ Set.Ioo 0 1  ⊢ rr t ∈ Set.Ioi 0 -/ exact rr0 h.1 h.2
  rw [polar h, im, integral_image_eq_integral_abs_deriv_smul measurableSet_Ioo (f' := fun t => 1/(1-t)^2),
    intervalIntegral.integral_of_le zero_le_one, integral_Ioc_eq_integral_Ioo, ← integral_const_mul]
  --> ⊢ ∫ (a : ℝ) in Set.Ioo 0 1, KS * |1 / (1 - a) ^ 2| • (rr a ^ 2 * Av fun y => F (rr a • y)) = ∫ (t : ℝ) in Set.Ioo 0 1, g t ∂volume
  · refine setIntegral_congr_ae measurableSet_Ioo ?_
    --> ⊢ ∀ᵐ (x : ℝ), x ∈ Set.Ioo 0 1 → KS * |1 / (1 - x) ^ 2| • (rr x ^ 2 * Av fun y => F (rr x • y)) = g x
    filter_upwards [Measure.ae_ne volume u] with t n ht
    --> t : ℝ;  n : t ≠ u;  ht : t ∈ Set.Ioo 0 1
    --> ⊢ KS * |1 / (1 - t) ^ 2| • (rr t ^ 2 * Av fun y => F (rr t • y)) = g t
    have : 0 < 1-t := by linarith [ht.2]
    have k := e t ht.1 ht.2 n
    --> k : (t ^ 2 * Av fun y => F (rr t • y)) = kc * kc * (1 - t) ^ 4 * g t
    rw [abs_of_pos (by positivity), smul_eq_mul]; generalize Av _ = A at *
    --> A : ℝ;  k : t ^ 2 * A = kc * kc * (1 - t) ^ 4 * g t  ⊢ KS * (1 / (1 - t) ^ 2 * (rr t ^ 2 * A)) = g t
    unfold rr; field_simp; /-> ⊢ KS * t ^ 2 * A = (1 - t) ^ 4 * g t -/ linear_combination KS*k+(1-t)^4*g t*kc2
  --> ⊢ ∀ x ∈ Set.Ioo 0 1, HasDerivWithinAt rr (1 / (1 - x) ^ 2) (Set.Ioo 0 1) x
  · intro t ht
    --> t : ℝ;  ht : t ∈ Set.Ioo 0 1  ⊢ HasDerivWithinAt rr (1 / (1 - t) ^ 2) (Set.Ioo 0 1) t
    exact (((hasDerivAt_id' t).div ((hasDerivAt_id' t).const_sub 1) (by linarith [ht.2])).congr_deriv (by ring)).hasDerivWithinAt
  --> ⊢ Set.InjOn rr (Set.Ioo 0 1)
  · exact StrictMonoOn.injOn fun t _ u hu l => rr_lt l hu.2
def pq (p q : RX) (t : ℝ) := t*p.eval t*(t*q.eval t)
lemma loc_ob {w : Space → ℝ} {p q l a k b} (h : Integrable fun x => w x*(ob p l a x*ob q k b x)) (u : ℝ) {g : ℝ → ℝ}
    (e : ∀ t, 0 < t → t < 1 → t ≠ u → HA (fun y => w (rr t • y)*ev y (YP l a*YP k b)) (g t)) :
    Loc w (ob p l a) (ob q k b) = ∫ t in (0:ℝ)..1, pq p q t*g t := by
  refine polar_t h u fun t x y z => ?_
  --> t : ℝ;  x : 0 < t;  y : t < 1;  z : t ≠ u
  --> ⊢ (t ^ 2 * Av fun y => w (rr t • y) * (ob p l a (rr t • y) * ob q k b (rr t • y))) = kc * kc * (1 - t) ^ 4 * (pq p q t * g t)
  rw [(((e t x y z).mul (kc*kc*(1-t)^4*p.eval t*q.eval t)).cg (fun v hv => ?_) rfl).2, pq]; /-> ⊢ t ^ 2 * (kc * kc * (1 - t) ^ 4 * Polynomial.eval t p * Polynomial.eval t q * g t) = kc * kc * (1 - t) ^ 4 * (t * Polynomial.eval t p * (t * Polynomial.eval t q) * g t) -/ ring
  --> v : Space;  hv : ‖v‖ = 1
  --> ⊢ kc * kc * (1 - t) ^ 4 * Polynomial.eval t p * Polynomial.eval t q * (w (rr t • v) * (ev v) (YP l a * YP k b)) = w (rr t • v) * (ob p l a (rr t • v) * ob q k b (rr t • v))
  rw [ob_ev x y hv, ob_ev x y hv, map_mul]; /-> ⊢ … * (w (rr t • v) * ((ev v) (YP l a) * (ev v) (YP k b))) = w (rr t • v) * (kc * (1 - t) ^ 2 * Polynomial.eval t p * (ev v) (YP l a) * (kc * (1 - t) ^ 2 * Polynomial.eval t q * (ev v) (YP k b))) -/ ring
lemma loc_sph {w : Space → ℝ} (h : Pot w) {W : ℝ → ℝ} (e : ∀ t y, 0 < t → t < 1 → ‖y‖ = 1 → t^2*w (rr t • y) = W t)
    (p q) {l a k b} (ha : a < 2*l+1) (hb : b < 2*k+1) :
    Loc w (ob p l a) (ob q k b) = (if l = k ∧ a = b then 1 else 0)*∫ t in (0:ℝ)..1, W t*(p.eval t*q.eval t) := by
  rw [← intervalIntegral.integral_const_mul, ← YP_o ha hb]
  --> ⊢ Loc w (ob p l a) (ob q k b) = ∫ (x : ℝ) in 0..1, AP (YP l a * YP k b) * (W x * (Polynomial.eval x p * Polynomial.eval x q))
  refine polar_t (h.int (ob_orb _ _ _) (ob_orb _ _ _)) 0 fun t x y z => ?_
  --> t : ℝ;  x : 0 < t;  y : t < 1;  z : t ≠ 0
  --> ⊢ (t ^ 2 * Av fun y => w (rr t • y) * (ob p l a (rr t • y) * ob q k b (rr t • y))) = kc * kc * (1 - t) ^ 4 * (AP (YP l a * YP k b) * (W t * (Polynomial.eval t p * Polynomial.eval t q)))
  rw [(((HA.p (YP l a*YP k b)).mul (W t/t^2*kc*kc*(1-t)^4*p.eval t*q.eval t)).cg (fun v hv => ?_) rfl).2]; /-> ⊢ t ^ 2 * (W t / t ^ 2 * kc * kc * (1 - t) ^ 4 * Polynomial.eval t p * Polynomial.eval t q * AP (YP l a * YP k b)) = … -/ field_simp
  --> v : Space;  hv : ‖v‖ = 1
  --> ⊢ W t / t ^ 2 * kc * kc * (1 - t) ^ 4 * Polynomial.eval t p * Polynomial.eval t q * (ev v) (YP l a * YP k b) = w (rr t • v) * (ob p l a (rr t • v) * ob q k b (rr t • v))
  rw [ob_ev x y hv, ob_ev x y hv, map_mul, ← e t v x y hv]; /-> ⊢ t ^ 2 * w (rr t • v) / t ^ 2 * kc * kc * (1 - t) ^ 4 * Polynomial.eval t p * Polynomial.eval t q * ((ev v) (YP l a) * (ev v) (YP k b)) = w (rr t • v) * (kc * (1 - t) ^ 2 * Polynomial.eval t p * (ev v) (YP l a) * (kc * (1 - t) ^ 2 * Polynomial.eval t q * (ev v) (YP k b))) -/ field_simp
lemma norm_der2 {x : Space} (h : x ≠ 0) : HasFDerivAt (fun x : Space => ‖x‖) (‖x‖⁻¹ • innerSL ℝ x) x := by
  have := (hasStrictFDerivAt_norm_sq x).hasFDerivAt.sqrt (by simpa using h)
  simp only [Real.sqrt_sq (norm_nonneg _)] at this
  refine this.congr_fderiv ?_
  ext v; simp; ring
lemma pd_ob {t : ℝ} {y : Space} (a : 0 < t) (b : t < 1) (h : ‖y‖ = 1) (p k) {l m} (hm : m < 2*l+1) :
    pd k (ob p l m) (rr t • y) = kc*(1-t)^3*(((1-t)*p.derivative.eval t-2*p.eval t-l*p.eval t/t)*ev y (YP l m)*y k+p.eval t/t*ev y (MvPolynomial.pderiv k (YP l m))) := by
  have r0 := rr0 a b; have nz := nz_sm r0 h; have H := (YP_har hm).1; have s0 : 0 < 1-t := by linarith
  --> r0 : 0 < rr t;  nz : rr t • y ≠ 0;  H : MvPolynomial.IsHomogeneous (YP l m) l
  have r1 : 1+rr t = (1-t)⁻¹ := by unfold rr; field_simp; /-> ⊢ 1 - t + t = 1 -/ ring
  have ds := ((hasDerivAt_id' (rr t)).const_add 1).fun_inv (by linarith)
  --> ds : HasDerivAt (fun i => (1 + i)⁻¹) (-1 / (1 + rr t) ^ 2) (rr t)
  have dG := ((((ds.fun_mul ds).const_mul kc).fun_mul ((p.hasDerivAt _).comp _ (ds.const_sub 1))).fun_div (hasDerivAt_pow l (rr t)) (by positivity))
  have d := (dG.comp_hasFDerivAt_of_eq (rr t • y) (norm_der2 nz) (nsm r0 h).symm).fun_mul (ev_der (YP l m) (rr t • y))
  rw [pd, (d.congr_of_eventuallyEq (f₁ := ob p l m) ?_).fderiv]
  · have e1 : (l:ℝ)*rr t^(l-1) = l*rr t^l/rr t := by cases l <;> simp [pow_succ]; /-> hm : m < 2 * (n✝ + 1) + 1;  H : MvPolynomial.IsHomogeneous (YP (n✝ + 1) m) (n✝ + 1)  ⊢ (↑n✝ + 1) * rr t ^ n✝ = (↑n✝ + 1) * (rr t ^ n✝ * rr t) / rr t -/ field_simp
    have e2 : ev (rr t • y) (MvPolynomial.pderiv k (YP l m)) = rr t^l/rr t*ev y (MvPolynomial.pderiv k (YP l m)) := by
      cases l with
      --> hm : m < 2 * 0 + 1;  H : MvPolynomial.IsHomogeneous (YP 0 m) 0
      --> e1 : ↑0 * rr t ^ (0 - 1) = ↑0 * rr t ^ 0 / rr t
      --> ⊢ (ev (rr t • y)) ((MvPolynomial.pderiv k) (YP 0 m)) = rr t ^ 0 / rr t * (ev y) ((MvPolynomial.pderiv k) (YP 0 m))
      | zero => obtain rfl : m = 0 := by omega
                --> ⊢ (ev (rr t • y)) ((MvPolynomial.pderiv k) (YP 0 0)) = rr t ^ 0 / rr t * (ev y) ((MvPolynomial.pderiv k) (YP 0 0))
                simp [YP00]
      --> hm : m < 2 * (l + 1) + 1;  H : MvPolynomial.IsHomogeneous (YP (l + 1) m) (l + 1)
      --> e1 : ↑(l + 1) * rr t ^ (l + 1 - 1) = ↑(l + 1) * rr t ^ (l + 1) / rr t
      --> ⊢ (ev (rr t • y)) ((MvPolynomial.pderiv k) (YP (l + 1) m)) = rr t ^ (l + 1) / rr t * (ev y) ((MvPolynomial.pderiv k) (YP (l + 1) m))
      | succ l => rw [ev_sm H.pderiv]; /-> ⊢ rr t ^ (l + 1 - 1) * … = rr t ^ (l + 1) / rr t * (ev y) ((MvPolynomial.pderiv k) (YP (l + 1) m)) -/ simp [pow_succ, r0.ne']
    simp [nsm r0 h, e1, e2, ev_sm H, r1, EuclideanSpace.inner_single_right]
    have : rr t^l ≠ 0 := by positivity
    generalize rr t^l = A at *
    --> A : ℝ;  e1 : ↑l * rr t ^ (l - 1) = ↑l * A / rr t
    --> e2 : (ev (rr t • y)) ((MvPolynomial.pderiv k) (YP l m)) = A / rr t * (ev y) ((MvPolynomial.pderiv k) (YP l m))
    --> this : A ≠ 0  ⊢ (long)
    unfold rr; field_simp; /-> ⊢ kc * (Polynomial.eval t p * … + (ev y) (YP l m) * (t * (Polynomial.eval t p * (-1 + -1) + (1 - t) * Polynomial.eval t (Polynomial.derivative p)) - Polynomial.eval t p * ↑l) * y.ofLp k) = kc * ((ev y) (YP l m) * y.ofLp k * (t * ((1 - t) * Polynomial.eval t (Polynomial.derivative p) - Polynomial.eval t p * 2) - Polynomial.eval t p * ↑l) + Polynomial.eval t p * (ev y) ((MvPolynomial.pderiv k) (YP l m))) -/ ring
  --> ⊢ ob p l m =ᶠ[𝓝 (rr t • y)] fun i => ((fun y => kc * ((1 + y)⁻¹ * (1 + y)⁻¹) * ((fun x => Polynomial.eval x p) ∘ fun x => 1 - (1 + x)⁻¹) y / y ^ l) ∘ fun x => ‖x‖) i * (ev i) (YP l m)
  · filter_upwards [eventually_ne_nhds nz] with x hx
    --> x : Space;  hx : x ≠ 0  ⊢ ob p l m x = … x * (ev x) (YP l m)
    simp [ob, sf_eq hx, ev_sm H]; /-> ⊢ kc * ((1 + ‖x‖)⁻¹ * (1 + ‖x‖)⁻¹) * Polynomial.eval (1 - (1 + ‖x‖)⁻¹) p * ((‖x‖ ^ l)⁻¹ * (ev x) (YP l m)) = kc * ((1 + ‖x‖)⁻¹ * (1 + ‖x‖)⁻¹) * Polynomial.eval (1 - (1 + ‖x‖)⁻¹) p / ‖x‖ ^ l * (ev x) (YP l m) -/ ring
def kinI (l : ℕ) (p q : RX) (t : ℝ) := (1-t)^2*(t^2*(((1-t)*p.derivative.eval t-2*p.eval t)*((1-t)*q.derivative.eval t-2*q.eval t))+l*(l+1)*(p.eval t*q.eval t))/2
lemma kin_ob (p q) {l a k b} (ha : a < 2*l+1) (hb : b < 2*k+1) :
    Kin (ob p l a) (ob q k b) = (if l = k ∧ a = b then 1 else 0)*∫ t in (0:ℝ)..1, kinI l p q t := by
  have I (i) (_ : i ∈ univ) := pd_int (ob_orb p l a) (ob_orb q k b) i
  --> I : ∀ i ∈ univ, Integrable (fun x => pd i (ob p l a) x * pd i (ob q k b) x) volume
  rw [← intervalIntegral.integral_const_mul, ← YP_o ha hb, Kin, ← integral_finset_sum _ I, ← integral_div]
  --> ⊢ ∫ (a_1 : Space), (∑ i, pd i (ob p l a) a_1 * pd i (ob q k b) a_1) / 2 = ∫ (x : ℝ) in 0..1, AP (YP l a * YP k b) * kinI l p q x
  refine polar_t ((integrable_finset_sum _ I).div_const 2) 0 fun t x y z => ?_
  --> t : ℝ;  x : 0 < t;  y : t < 1;  z : t ≠ 0
  --> ⊢ (t ^ 2 * Av fun y => (∑ i, pd i (ob p l a) (rr t • y) * pd i (ob q k b) (rr t • y)) / 2) = kc * kc * (1 - t) ^ 4 * (AP (YP l a * YP k b) * kinI l p q t)
  set A := (1-t)*p.derivative.eval t-2*p.eval t-l*p.eval t/t with hA
  set B := (1-t)*q.derivative.eval t-2*q.eval t-k*q.eval t/t with hB
  rw [(((((HA.p (YP l a*YP k b)).mul (A*B+A*k*q.eval t/t+B*l*p.eval t/t)).add ((HA.sum univ fun i _ => HA.p (MvPolynomial.pderiv i (YP l a)*MvPolynomial.pderiv i (YP k b))).mul (p.eval t/t*(q.eval t/t)))).mul (kc*kc*(1-t)^6/2)).cg (fun v hv => ?_) rfl).2]
  --> ⊢ t ^ 2 * (kc * kc * (1 - t) ^ 6 / 2 * ((A * B + A * ↑k * Polynomial.eval t q / t + B * ↑l * Polynomial.eval t p / t) * AP (YP l a * YP k b) + Polynomial.eval t p / t * (Polynomial.eval t q / t) * ∑ i, AP ((MvPolynomial.pderiv i) (YP l a) * (MvPolynomial.pderiv i) (YP k b)))) = …
  · rw [(YP_har ha).grad (YP_har hb).1, hA, hB, kinI]; field_simp; ring
  --> v : Space;  hv : ‖v‖ = 1
  --> ⊢ kc * kc * (1 - t) ^ 6 / 2 * ((A * B + A * ↑k * Polynomial.eval t q / t + B * ↑l * Polynomial.eval t p / t) * (ev v) (YP l a * YP k b) + Polynomial.eval t p / t * (Polynomial.eval t q / t) * ∑ i, (ev v) ((MvPolynomial.pderiv i) (YP l a) * (MvPolynomial.pderiv i) (YP k b))) = (∑ i, pd i (ob p l a) (rr t • v) * pd i (ob q k b) (rr t • v)) / 2
  have e1 := congrArg (ev v) (eul (YP_har ha).1); have e2 := congrArg (ev v) (eul (YP_har hb).1); have e3 := nsq v
  --> e1 : (ev v) (MvPolynomial.X 0 * (MvPolynomial.pderiv 0) (YP l a) + MvPolynomial.X 1 * (MvPolynomial.pderiv 1) (YP l a) + MvPolynomial.X 2 * (MvPolynomial.pderiv 2) (YP l a)) = (ev v) (↑l * YP l a)
  --> e2 : (ev v) (MvPolynomial.X 0 * (MvPolynomial.pderiv 0) (YP k b) + MvPolynomial.X 1 * (MvPolynomial.pderiv 1) (YP k b) + MvPolynomial.X 2 * (MvPolynomial.pderiv 2) (YP k b)) = (ev v) (↑k * YP k b)
  --> e3 : v.ofLp 0 * v.ofLp 0 + v.ofLp 1 * v.ofLp 1 + v.ofLp 2 * v.ofLp 2 = ‖v‖ ^ 2
  simp only [map_add, map_mul, ev_X, map_natCast, hv] at e1 e2 e3
  --> e1 : v.ofLp 0 * (ev v) ((MvPolynomial.pderiv 0) (YP l a)) + v.ofLp 1 * (ev v) ((MvPolynomial.pderiv 1) (YP l a)) + v.ofLp 2 * (ev v) ((MvPolynomial.pderiv 2) (YP l a)) = ↑l * (ev v) (YP l a)
  --> e2 : v.ofLp 0 * (ev v) ((MvPolynomial.pderiv 0) (YP k b)) + v.ofLp 1 * (ev v) ((MvPolynomial.pderiv 1) (YP k b)) + v.ofLp 2 * (ev v) ((MvPolynomial.pderiv 2) (YP k b)) = ↑k * (ev v) (YP k b)
  --> e3 : v.ofLp 0 * v.ofLp 0 + v.ofLp 1 * v.ofLp 1 + v.ofLp 2 * v.ofLp 2 = 1 ^ 2
  simp only [pd_ob x y hv _ _ ha, pd_ob x y hv _ _ hb, Fin.sum_univ_three, map_mul, ← hA, ← hB]
  clear_value A B; generalize 1-t = s
  --> s : ℝ  ⊢ (long)
  linear_combination (-(kc*kc*s^6/2))*(A*B*ev v (YP l a)*ev v (YP k b)*e3+A*ev v (YP l a)*q.eval t/t*e2+B*ev v (YP k b)*p.eval t/t*e1)
def Or1 (f : Space → ℝ) := ∃ g ∈ Orb, f = sf*g
lemma Or1.orb {f} (h : Or1 f) : f ∈ Orb := by obtain ⟨g, h, rfl⟩ := h; /-> g : Space → ℝ;  h : g ∈ Orb  ⊢ sf * g ∈ Orb -/ exact Orb_mul sf_alg h
def Rd (l n : ℕ) (p : RX) := ∃ g : RX, p = .X^l*(1-.X)^(l+1)*g ∧ 2*l+1+g.natDegree ≤ n
lemma Rd.or1 {l n p} (h : Rd l n p) (k m) : Or1 (ob p k m) := by
  obtain ⟨g, rfl, _⟩ := h
  --> g : RX;  right✝ : 2 * l + 1 + Polynomial.natDegree g ≤ n
  --> ⊢ Or1 (ob (Polynomial.X ^ l * (1 - Polynomial.X) ^ (l + 1) * g) k m)
  exact ⟨_, ob_orb (.X^l*(1-.X)^l*g) k m, by ext x; simp [ob]; /-> x : Space  ⊢ kc * (sf x * sf x) * ((1 - sf x) ^ l * sf x ^ (l + 1) * Polynomial.eval (1 - sf x) g) * (ev (‖x‖⁻¹ • x)) (YP k m) = sf x * (kc * (sf x * sf x) * ((1 - sf x) ^ l * sf x ^ l * Polynomial.eval (1 - sf x) g) * (ev (‖x‖⁻¹ • x)) (YP k m)) -/ ring⟩
lemma Rd.vb {l k n p q} (h : Rd l n p) (h' : Rd k n q) : VB (l+k+2) (2*n+2) (pq p q) := by
  obtain ⟨g, rfl, _⟩ := h; obtain ⟨g', rfl, _⟩ := h'
  --> g : RX;  right✝¹ : 2 * l + 1 + Polynomial.natDegree g ≤ n;  g' : RX
  --> right✝ : 2 * k + 1 + Polynomial.natDegree g' ≤ n
  --> ⊢ VB (l + k + 2) (2 * n + 2) (pq (Polynomial.X ^ l * (1 - Polynomial.X) ^ (l + 1) * g) (Polynomial.X ^ k * (1 - Polynomial.X) ^ (k + 1) * g'))
  exact ⟨_, _, (PD.p (p := g) le_rfl).mul (PD.p (p := g') le_rfl), by omega, fun t => by simp [pq]; generalize 1-t = s; /-> t s : ℝ  ⊢ t * (t ^ l * s ^ (l + 1) * Polynomial.eval t g) * (t * (t ^ k * s ^ (k + 1) * Polynomial.eval t g')) = t ^ (l + k + 2) * s ^ (l + k + 2) * (Polynomial.eval t g * Polynomial.eval t g') -/ ring⟩
structure KF (F : Space → Space → ℝ) (f : ℕ → ℝ → ℝ → ℝ) : Prop where
  z : Zon F f
  k : Ker f
  i1 : ∀ y {a b}, Or1 a → b ∈ Orb → Integrable fun x => F y x*(a x*b x)
  i2 : ∀ {a b c d}, Or1 a → Or1 b → c ∈ Orb → d ∈ Orb → Integrable fun z : Space × Space => a z.1*c z.1*(F z.1 z.2*(b z.2*d z.2))
lemma KF_cou : KF cou vk := ⟨Zon_cou, Ker_vk, fun y _ _ a b => (Pot_cou y).int a.orb b, fun a b c d => pair_int a.orb b.orb c d⟩
lemma sf_n (x : Space) : sf x*‖x‖ ≤ 1 := by
  unfold sf; split_ifs; simp; rw [inv_mul_le_iff₀ (by positivity)]; /-> h✝ : ¬x = 0  ⊢ ‖x‖ ≤ (1 + ‖x‖) * 1 -/ linarith
lemma KF_rho : KF rho rk := by
  have := sf_meas
  --> this : Measurable sf
  refine ⟨Zon_rho, Ker_rk, ?_, ?_⟩
  --> ⊢ ∀ (y : Space) {a b : Space → ℝ}, Or1 a → b ∈ Orb → Integrable (fun x => rho y x * (a x * b x)) volume
  · rintro y _ b ⟨a, ha, rfl⟩ hb
    --> y : Space;  b a : Space → ℝ;  ha : a ∈ Orb;  hb : b ∈ Orb
    --> ⊢ Integrable (fun x => rho y x * ((sf * a) x * b x)) volume
    refine ((Orb_int ha hb).bdd_mul (f := fun x => sf x*‖x-y‖) (c := 1+‖y‖) (Measurable.aestronglyMeasurable (by fun_prop)) (.of_forall fun x => ?_)).congr (.of_forall fun x => by simp [rho]; /-> x : Space  ⊢ sf x * ‖x - y‖ * (a x * b x) = ‖x - y‖ * (sf x * a x * b x) -/ ring)
    --> x : Space  ⊢ ‖sf x * ‖x - y‖‖ ≤ 1 + ‖y‖
    rw [Real.norm_of_nonneg (mul_nonneg (sf0 x) (norm_nonneg _))]
    --> ⊢ sf x * ‖x - y‖ ≤ 1 + ‖y‖
    nlinarith [sf_n x, sf0 x, sf1 x, norm_sub_le x y, norm_nonneg y]
  --> ⊢ ∀ {a b c d : Space → ℝ}, Or1 a → Or1 b → c ∈ Orb → d ∈ Orb → Integrable (fun z => a z.1 * c z.1 * (rho z.1 z.2 * (b z.2 * d z.2))) volume
  · rintro _ _ c d ⟨a, ha, rfl⟩ ⟨b, hb, rfl⟩ hc hd
    --> c d a : Space → ℝ;  ha : a ∈ Orb;  b : Space → ℝ;  hb : b ∈ Orb;  hc : c ∈ Orb;  hd : d ∈ Orb
    --> ⊢ Integrable (fun z => (sf * a) z.1 * c z.1 * (rho z.1 z.2 * ((sf * b) z.2 * d z.2))) volume
    refine (((Orb_int ha hc).mul_prod (Orb_int hb hd)).bdd_mul (f := fun z => sf z.1*sf z.2*‖z.2-z.1‖) (c := 2) (Measurable.aestronglyMeasurable (by fun_prop)) (.of_forall fun ⟨y, x⟩ => ?_)).congr (.of_forall fun x => by simp [rho]; /-> x : Space × Space  ⊢ sf x.1 * sf x.2 * ‖x.2 - x.1‖ * (a x.1 * c x.1 * (b x.2 * d x.2)) = sf x.1 * a x.1 * c x.1 * (‖x.2 - x.1‖ * (sf x.2 * b x.2 * d x.2)) -/ ring)
    --> x✝ : Space × Space;  y x : Space  ⊢ ‖sf (y, x).1 * sf (y, x).2 * ‖(y, x).2 - (y, x).1‖‖ ≤ 2
    have p := mul_nonneg (sf0 y) (sf0 x)
    --> p : 0 ≤ sf y * sf x
    rw [Real.norm_of_nonneg (mul_nonneg p (norm_nonneg _))]
    --> ⊢ sf y * sf x * ‖(y, x).2 - (y, x).1‖ ≤ 2
    nlinarith [sf_n x, sf0 x, sf1 x, sf_n y, sf0 y, sf1 y, mul_le_mul_of_nonneg_left (norm_sub_le x y) p]
def Gt (l a k b n c : ℕ) := AP (YP l a*YP k b*YP n c)
def tri (l k n : ℕ) := n ≤ l+k ∧ l ≤ k+n ∧ k ≤ l+n ∧ (l+k+n)%2 = 0
lemma Gt_z {l a k b n c} (ha : a < 2*l+1) (hb : b < 2*k+1) (hc : c < 2*n+1) (h : ¬tri l k n) : Gt l a k b n c = 0 := by
  have A := YP_har ha; have B := YP_har hb; have C := YP_har hc
  --> A : Har l (YP l a);  B : Har k (YP k b);  C : Har n (YP n c)
  unfold tri at h; unfold Gt
  --> h : ¬(n ≤ l + k ∧ l ≤ k + n ∧ k ≤ l + n ∧ (l + k + n) % 2 = 0)  ⊢ AP (YP l a * YP k b * YP n c) = 0
  by_cases x : k+n < l
  --> x : k + n < l
  · rw [mul_rotate]; /-> ⊢ AP (YP k b * YP n c * YP l a) = 0 -/ exact AP_tri (B.1.mul C.1) A (by omega)
  --> x : ¬k + n < l
  by_cases y : l+n < k
  --> y : l + n < k
  · rw [mul_right_comm]; /-> ⊢ AP (YP l a * YP n c * YP k b) = 0 -/ exact AP_tri (A.1.mul C.1) B (by omega)
  --> y : ¬l + n < k
  exact AP_tri (A.1.mul B.1) C (by omega)
def PKf (l a k b n : ℕ) (x : Space) := (∑ c ∈ range (2*n+1), Gt l a k b n c*ev x (YP n c))/(2*n+1)
lemma PKf_z {l a k b n} (ha : a < 2*l+1) (hb : b < 2*k+1) (h : ¬tri l k n) (x) : PKf l a k b n x = 0 := by
  rw [PKf, sum_eq_zero fun c hc => by rw [Gt_z ha hb (mem_range.1 hc) h, zero_mul], zero_div]
lemma KF.loc {F f l k d p q a b K N} {u : ℝ} {x : Space} (h : KF F f) (hp : Rd l d p) (hq : Rd k d q) (ha : a < 2*l+1) (hb : b < 2*k+1)
    (hK : l+k < K) (hN : 2*d+2 < N) (u0 : 0 < u) (u1 : u < 1) (hx : ‖x‖ = 1) :
    Loc (F (rr u • x)) (ob p l a) (ob q k b) = ∑ n ∈ range K, PKf l a k b n x*∑ y ∈ range N, pq p q (qt N y)*ZW (f n) N u y := by
  rw [loc_ob (h.i1 _ (hp.or1 _ _) (ob_orb _ _ _)) u (g := fun t => ∑ n ∈ range K, PKf l a k b n x*f n (min (rr u) (rr t)) (max (rr u) (rr t)))]
  --> ⊢ ∫ (t : ℝ) in 0..1, pq p q t * ∑ n ∈ range K, PKf l a k b n x * f n (min (rr u) (rr t)) (max (rr u) (rr t)) = …
  · refine ((HJ.sum (range K) fun n _ => HJ.mul' (PKf l a k b n x) fun z => h.k.zw (j := n) (hp.vb hq) ?_ hN u0 u1).cg zero_le_one (fun t _ _ => ?_) rfl).2
    --> n : ℕ;  x✝ : n ∈ range K;  z : PKf l a k b n x ≠ 0  ⊢ n + 2 ≤ l + k + 2
    · by_contra c; /-> c : ¬n + 2 ≤ l + k + 2  ⊢ False -/ exact z (PKf_z ha hb (by unfold tri; omega) x)
    --> t : ℝ;  x✝¹ : 0 < t;  x✝ : t < 1
    --> ⊢ ∑ i ∈ range K, PKf l a k b i x * (pq p q t * f i (min (rr u) (rr t)) (max (rr u) (rr t))) = …
    · rw [mul_sum]; /-> ⊢ … = ∑ i ∈ range K, pq p q t * (PKf l a k b i x * f i (min (rr u) (rr t)) (max (rr u) (rr t))) -/ scr
  --> ⊢ ∀ (t : ℝ), 0 < t → t < 1 → t ≠ u → HA (fun y => F (rr u • x) (rr t • y) * (ev y) (YP l a * YP k b)) (∑ n ∈ range K, PKf l a k b n x * f n (min (rr u) (rr t)) (max (rr u) (rr t)))
  intro t t0 t1 tu
  --> t : ℝ;  t0 : 0 < t;  t1 : t < 1;  tu : t ≠ u
  have ne : rr t ≠ rr u := by rcases tu.lt_or_gt with c | c; /-> c : t < u -/ exacts [(rr_lt c u1).ne, (rr_lt c t1).ne']
  refine (HA.sum (range K) fun n _ => HA.sum (range (2*n+1)) fun c hc => (h.z n _ (YP_har (mem_range.1 hc)) (rr u) (rr t) x (rr0 u0 u1) (rr0 t0 t1) ne hx).mul (Gt l a k b n c)).cg (fun y hy => ?_) ?_
  --> y : Space;  hy : ‖y‖ = 1
  --> ⊢ ∑ i ∈ range K, ∑ i_1 ∈ range (2 * i + 1), Gt l a k b i i_1 * (F (rr u • x) (rr t • y) * (ev y) (YP i i_1)) = …
  · rw [expn ((YP_har ha).1.mul (YP_har hb).1) hK hy]; simp only [mul_sum, Gt]; /-> ⊢ ∑ i ∈ range K, ∑ i_1 ∈ range (2 * i + 1), AP (YP l a * YP k b * YP i i_1) * … = ∑ x_1 ∈ range K, ∑ i ∈ range (2 * x_1 + 1), F (rr u • x) (rr t • y) * (AP (YP l a * YP k b * YP x_1 i) * (ev y) (YP x_1 i)) -/ scr
  --> ⊢ ∑ i ∈ range K, ∑ i_1 ∈ range (2 * i + 1), Gt l a k b i i_1 * (f i (min (rr u) (rr t)) (max (rr u) (rr t)) * (ev x) (YP i i_1) / (2 * ↑i + 1)) = ∑ n ∈ range K, …
  · simp only [PKf, sum_div, sum_mul]; /-> ⊢ … = ∑ x_1 ∈ range K, ∑ i ∈ range (2 * x_1 + 1), Gt l a k b x_1 i * (ev x) (YP x_1 i) / (2 * ↑x_1 + 1) * f x_1 (min (rr u) (rr t)) (max (rr u) (rr t)) -/ scr
def AK (l a k b l' c k' d n : ℕ) := (∑ m ∈ range (2*n+1), Gt l a l' c n m*Gt k b k' d n m)/(2*n+1)
def RadI (f : ℝ → ℝ → ℝ) (N : ℕ) (p r q s : RX) := ∑ x ∈ range N, ∑ y ∈ range N, pq p r (qt N x)*KK f N x y*pq q s (qt N y)
lemma KF.eri {F f l k l' k' e p q r s a b c d K N} (h : KF F f) (hp : Rd l e p) (hq : Rd k e q) (hr : Rd l' e r) (hs : Rd k' e s)
    (ha : a < 2*l+1) (hb : b < 2*k+1) (hc : c < 2*l'+1) (hd : d < 2*k'+1) (hK : k+k' < K) (hN : 2*e+2 < N) :
    Eri F (ob p l a) (ob q k b) (ob r l' c) (ob s k' d) = ∑ n ∈ range K, AK l a k b l' c k' d n*RadI (f n) N p r q s := by
  trans Loc (fun x => Loc (F x) (ob q k b) (ob s k' d)) (ob p l a) (ob r l' c)
  --> ⊢ … = Loc (fun x => Loc (F x) (ob q k b) (ob s k' d)) (ob p l a) (ob r l' c)
  · unfold Eri; rw [Loc]; congr 1; ext x; /-> x : Space  ⊢ ob p l a x * ob r l' c x * Loc (F x) (ob q k b) (ob s k' d) = Loc (F x) (ob q k b) (ob s k' d) * (ob p l a x * ob r l' c x) -/ ring
  --> ⊢ Loc (fun x => Loc (F x) (ob q k b) (ob s k' d)) (ob p l a) (ob r l' c) = …
  rw [loc_ob _ 0 (g := fun u => ∑ n ∈ range K, AK l a k b l' c k' d n*∑ y ∈ range N, pq q s (qt N y)*ZW (f n) N u y)]
  --> ⊢ ∫ (t : ℝ) in 0..1, pq p r t * ∑ n ∈ range K, AK l a k b l' c k' d n * ∑ y ∈ range N, pq q s (qt N y) * ZW (f n) N t y = …
  · refine ((HJ.sum (range K) fun n _ => HJ.mul' (AK l a k b l' c k' d n) fun z => h.k.kk (j := n) (hq.vb hs) (hp.vb hr) ?_ ?_ hN).cg zero_le_one (fun t _ _ => ?_) rfl).2
    --> n : ℕ;  x✝ : n ∈ range K;  z : AK l a k b l' c k' d n ≠ 0  ⊢ n + 2 ≤ k + k' + 2
    · by_contra c; apply z
      --> hc : c✝ < 2 * l' + 1;  z : AK l a k b l' c✝ k' d n ≠ 0;  c : ¬n + 2 ≤ k + k' + 2
      --> ⊢ AK l a k b l' c✝ k' d n = 0
      rw [AK, sum_eq_zero fun m hm => by rw [Gt_z hb hd (mem_range.1 hm) (by unfold tri; omega), mul_zero], zero_div]
    --> n : ℕ;  x✝ : n ∈ range K;  z : AK l a k b l' c k' d n ≠ 0  ⊢ n + 2 ≤ l + l' + 2
    · by_contra c; apply z
      --> hc : c✝ < 2 * l' + 1;  z : AK l a k b l' c✝ k' d n ≠ 0;  c : ¬n + 2 ≤ l + l' + 2
      --> ⊢ AK l a k b l' c✝ k' d n = 0
      rw [AK, sum_eq_zero fun m hm => by rw [Gt_z ha hc (mem_range.1 hm) (by unfold tri; omega), zero_mul], zero_div]
    --> t : ℝ;  x✝¹ : 0 < t;  x✝ : t < 1
    --> ⊢ ∑ i ∈ range K, AK l a k b l' c k' d i * (pq p r t * ∑ y ∈ range N, pq q s (qt N y) * ZW (f i) N t y) = …
    · rw [mul_sum]; sci n _; /-> n : ℕ;  x✝ : n ∈ range K  ⊢ AK l a k b l' c k' d n * (pq p r t * …) = pq p r t * (AK l a k b l' c k' d n * ∑ y ∈ range N, pq q s (qt N y) * ZW (f n) N t y) -/ ring
  --> ⊢ ∀ (t : ℝ), 0 < t → t < 1 → t ≠ 0 → HA (fun y => Loc (F (rr t • y)) (ob q k b) (ob s k' d) * (ev y) (YP l a * YP l' c)) (∑ n ∈ range K, AK l a k b l' c k' d n * ∑ y ∈ range N, pq q s (qt N y) * ZW (f n) N t y)
  · intro u u0 u1 _
    --> u : ℝ;  u0 : 0 < u;  u1 : u < 1;  a✝ : u ≠ 0
    --> ⊢ HA (fun y => Loc (F (rr u • y)) (ob q k b) (ob s k' d) * (ev y) (YP l a * YP l' c)) (∑ n ∈ range K, AK l a k b l' c k' d n * ∑ y ∈ range N, pq q s (qt N y) * ZW (f n) N u y)
    refine (HA.sum (range K) fun n _ => (HA.sum (range (2*n+1)) fun m _ => (HA.p (YP l a*YP l' c*YP n m)).mul (Gt k b k' d n m/(2*n+1))).mul (∑ y ∈ range N, pq q s (qt N y)*ZW (f n) N u y)).cg (fun y hy => ?_) ?_
    --> y : Space;  hy : ‖y‖ = 1
    --> ⊢ ∑ i ∈ range K, (∑ y ∈ range N, pq q s (qt N y) * ZW (f i) N u y) * ∑ i_1 ∈ range (2 * i + 1), Gt k b k' d i i_1 / (2 * ↑i + 1) * (ev y) (YP l a * YP l' c * YP i i_1) = …
    · rw [h.loc hq hs hb hd hK hN u0 u1 hy, sum_mul]; sci n _
      --> n : ℕ;  x✝ : n ∈ range K
      --> ⊢ (∑ y ∈ range N, pq q s (qt N y) * ZW (f n) N u y) * ∑ i ∈ range (2 * n + 1), Gt k b k' d n i / (2 * ↑n + 1) * (ev y) (YP l a * YP l' c * YP n i) = (PKf k b k' d n y * ∑ y ∈ range N, pq q s (qt N y) * ZW (f n) N u y) * (ev y) (YP l a * YP l' c)
      generalize ∑ y ∈ range N, pq q s (qt N y)*ZW (f n) N u y = A
      --> A : ℝ  ⊢ A * … = PKf k b k' d n y * A * (ev y) (YP l a * YP l' c)
      simp only [PKf, sum_div, sum_mul, mul_sum, map_mul]; /-> ⊢ ∑ i ∈ range (2 * n + 1), A * (Gt k b k' d n i / (2 * ↑n + 1) * ((ev y) (YP l a) * (ev y) (YP l' c) * (ev y) (YP n i))) = ∑ i ∈ range (2 * n + 1), Gt k b k' d n i * (ev y) (YP n i) / (2 * ↑n + 1) * A * ((ev y) (YP l a) * (ev y) (YP l' c)) -/ scr
    --> ⊢ ∑ i ∈ range K, (∑ y ∈ range N, pq q s (qt N y) * ZW (f i) N u y) * ∑ i_1 ∈ range (2 * i + 1), Gt k b k' d i i_1 / (2 * ↑i + 1) * AP (YP l a * YP l' c * YP i i_1) = ∑ n ∈ range K, …
    · sci n _; rw [mul_comm]; congr 1; simp only [AK, sum_div, Gt]; /-> n : ℕ;  x✝ : n ∈ range K  ⊢ ∑ i ∈ range (2 * n + 1), AP (YP k b * YP k' d * YP n i) / (2 * ↑n + 1) * AP (YP l a * YP l' c * YP n i) = ∑ i ∈ range (2 * n + 1), AP (YP l a * YP l' c * YP n i) * AP (YP k b * YP k' d * YP n i) / (2 * ↑n + 1) -/ scr
  --> ⊢ Integrable (fun x => Loc (F x) (ob q k b) (ob s k' d) * (ob p l a x * ob r l' c x)) volume
  · refine (h.i2 (hp.or1 l a) (hq.or1 k b) (ob_orb r l' c) (ob_orb s k' d)).integral_prod_left.congr (.of_forall fun x => ?_)
    --> x : Space
    --> ⊢ (fun x => ∫ (y : Space), ob p l a (x, y).1 * ob r l' c (x, y).1 * (F (x, y).1 (x, y).2 * (ob q k b (x, y).2 * ob s k' d (x, y).2))) x = … x
    simp only [integral_const_mul, Loc]; /-> ⊢ ob p l a x * ob r l' c x * ∫ (a : Space), F x a * (ob q k b a * ob s k' d a) = (∫ (a : Space), F x a * (ob q k b a * ob s k' d a)) * (ob p l a x * ob r l' c x) -/ ring
end

end
section
open MeasureTheory Filter Topology Finset
noncomputable section
abbrev Fn := Space → ℝ
def Bd (v : Fn) := Measurable v ∧ ∃ C, ∀ x, |v x| ≤ C
lemma Bd.int {v g : Fn} (h : Bd v) (i : Integrable g) : Integrable fun x => v x*g x := by
  obtain ⟨m, C, b⟩ := h
  --> m : Measurable v;  C : ℝ;  b : ∀ (x : Space), |v x| ≤ C
  exact i.bdd_mul m.aestronglyMeasurable (ae_of_all _ b)
lemma xh_le (x : Space) (k) : |xh x k| ≤ 1 := by
  rw [xh, abs_div, abs_norm]; exact div_le_one_of_le₀ (PiLp.norm_apply_le x k) (norm_nonneg _)
lemma xh_sq {x : Space} (h : x ≠ 0) : xh x 0^2+xh x 1^2+xh x 2^2 = 1 := by
  have := nsq x; have := norm_pos_iff.2 h
  --> this✝ : x.ofLp 0 * x.ofLp 0 + x.ofLp 1 * x.ofLp 1 + x.ofLp 2 * x.ofLp 2 = ‖x‖ ^ 2;  this : 0 < ‖x‖
  unfold xh; field_simp; /-> ⊢ x.ofLp 0 ^ 2 + x.ofLp 1 ^ 2 + x.ofLp 2 ^ 2 = ‖x‖ ^ 2 -/ linarith
lemma ae_co (j : Fin 3) (c : ℝ) : ∀ᵐ x : Space, x j ≠ c := …  -- left out, as it's much like another proof
lemma ibp3 {F G : Fn} (y : Space) (k : Fin 3) (hF : Integrable F) (hG : Integrable G)
    (d : ∀ x, x ≠ 0 → x ≠ y → HasLineDerivAt ℝ F (G x) x (EuclideanSpace.single k 1)) : HI G 0 := by
  classical
  let c : Fn := fun x => if x (k+1) ≠ 0 ∧ x (k+1) ≠ y (k+1) then 1 else 0
  have e (H : Fn) : H =ᵐ[volume] fun x => c x*H x := by
    filter_upwards [ae_co (k+1) 0, ae_co (k+1) (y (k+1))] with x a b; /-> x : Space;  a : x.ofLp (k + 1) ≠ 0;  b : x.ofLp (k + 1) ≠ y.ofLp (k + 1)  ⊢ H x = c x * H x -/ simp [c, a, b]
  have := integral_bilinear_hasLineDerivAt_right_eq_neg_left_of_integrable (μ := volume) (f := fun _ : Space => (1:ℝ)) (f' := fun _ => 0)
    (g := fun x => c x*F x) (g' := fun x => c x*G x) (v := EuclideanSpace.single k 1) (B := ContinuousLinearMap.mul ℝ ℝ) (by simp)
    (by simpa using hG.congr (e G)) (by simpa using hF.congr (e F)) (fun x _ => hasDerivAt_const _ _) (fun x _ => by
      --> x : Space;  x✝ : x ∈ tsupport fun x => 1
      --> ⊢ HasLineDerivAt ℝ (fun x => c x * F x) (c x * G x) x (EuclideanSpace.single k 1)
      have k1 : k+1 ≠ k := by clear * -; revert k; /-> ⊢ ∀ (k : Fin 3), k + 1 ≠ k -/ decide
      have (t : ℝ) : c (x+t • EuclideanSpace.single k 1) = c x := by simp [c]
      simp only [HasLineDerivAt, this]
      --> ⊢ HasDerivAt (fun t => c x * F (x + t • EuclideanSpace.single k 1)) (c x * G x) 0
      by_cases h : x (k+1) ≠ 0 ∧ x (k+1) ≠ y (k+1)
      --> h : x.ofLp (k + 1) ≠ 0 ∧ x.ofLp (k + 1) ≠ y.ofLp (k + 1)
      · exact HasDerivAt.const_mul _ (d x (by rintro rfl; simp at h) (by rintro rfl; /-> d : ∀ (x_1 : Space), x_1 ≠ 0 → x_1 ≠ x → HasLineDerivAt ℝ F (G x_1) x_1 (EuclideanSpace.single k 1);  h : x.ofLp (k + 1) ≠ 0 ∧ x.ofLp (k + 1) ≠ x.ofLp (k + 1)  ⊢ False -/ simp at h))
      --> h : ¬(x.ofLp (k + 1) ≠ 0 ∧ x.ofLp (k + 1) ≠ y.ofLp (k + 1))
      · simp only [c, if_neg h, zero_mul]; /-> ⊢ HasDerivAt (fun t => 0) 0 0 -/ exact hasDerivAt_const _ _)
  --> this : ∫ (x : Space), ((ContinuousLinearMap.mul ℝ ℝ) 1) (c x * G x) = -∫ (x : Space), ((ContinuousLinearMap.mul ℝ ℝ) 0) (c x * F x)
  exact ⟨hG, by rw [integral_congr_ae (e G)]; /-> ⊢ ∫ (a : Space), c a * G a = 0 -/ simpa using this⟩
lemma HI.pos3 {f : Fn} {v} (h : HI f v) (y : Space) (p : ∀ x, x ≠ 0 → x ≠ y → 0 ≤ f x) : 0 ≤ v :=
  h.2 ▸ integral_nonneg_of_ae (by filter_upwards [ae_ne' 0, ae_ne' y] with x a b using p x a b)
lemma Pot.hi {w f g : Fn} (h : Pot w) (a : f ∈ Orb) (b : g ∈ Orb) : HI (fun x => w x*(f x*g x)) (Loc w f g) := ⟨h.int a b, rfl⟩
lemma Kin_hi {f : Fn} (a : f ∈ Orb) : HI (fun x => 2⁻¹*∑ k, pd k f x*pd k f x) (Kin f f) :=
  ⟨(integrable_finset_sum _ fun k _ => pd_int a a k).const_mul _, by rw [integral_const_mul, integral_finset_sum _ fun k _ => pd_int a a k, Kin]; /-> ⊢ 2⁻¹ * ∑ i, ∫ (a : Space), pd i f a * pd i f a = (∑ k, ∫ (x : Space), pd k f x * pd k f x) / 2 -/ ring⟩
def sk (κ : ℝ) (x : Space) := (1+κ*‖x‖)⁻¹
lemma kato {κ ε : ℝ} (hκ : 0 ≤ κ) (hε : 0 < ε) (y : Space) {f : Fn} (hf : f ∈ Orb) : ∃ D, HI D (ε*Kin f f) ∧ ∀ x, x ≠ 0 → x ≠ y →
    (sk κ x^2*cou y x-sk κ x^4/(2*ε)-κ*sk κ x^3)*(f x*f x) ≤ D x := by
  have s0 (x) : 0 < sk κ x := by unfold sk; /-> ⊢ 0 < (1 + κ * ‖x‖)⁻¹ -/ positivity
  have bs : Bd (sk κ) := ⟨by unfold sk; fun_prop, 1, fun x => by rw [abs_of_pos (s0 x)]; /-> x : Space  ⊢ sk κ x ≤ 1 -/ exact inv_le_one_of_one_le₀ (by simp; /-> ⊢ 0 ≤ κ * ‖x‖ -/ positivity)⟩
  have bn (k) : Bd fun x => xh (x-y) k := ⟨by unfold xh; fun_prop, 1, fun x => xh_le _ _⟩
  have bx (k) : Bd fun x => xh x k := ⟨by unfold xh; fun_prop, 1, fun x => xh_le _ _⟩
  have i0 := Orb_int hf hf
  --> i0 : Integrable (fun x => f x * f x) volume
  have i1 := (Pot_cou y).int hf hf
  --> i1 : Integrable (fun x => cou y x * (f x * f x)) volume
  have i2 (k) : Integrable fun x => f x*pd k f x :=
    MemLp.integrable_mul (p := 2) (q := 2) ((memLp_two_iff_integrable_sq (Orb_meas hf).aestronglyMeasurable).2 (by simpa [sq] using i0)) (pd_L2 hf k)
  have H (k : Fin 3) : HI (fun x => sk κ x*(sk κ x*(cou y x*(f x*f x)+xh (x-y) k*(2*(f x*pd k f x)-xh (x-y) k*(cou y x*(f x*f x))-2*κ*(sk κ x*(xh x k*(f x*f x))))))) 0 := by
    refine ibp3 y k (bs.int (bs.int ((bn k).int i0))) (bs.int (bs.int (i1.add ((bn k).int ((((i2 k).const_mul 2).sub ((bn k).int i1)).sub ((bs.int ((bx k).int i0)).const_mul _)))))) fun x a b => ?_
    --> x : Space;  a : x ≠ 0;  b : x ≠ y
    --> ⊢ HasLineDerivAt ℝ (fun x => sk κ x * (sk κ x * (xh (x - y) k * (f x * f x)))) (sk κ x * …) x (EuclideanSpace.single k 1)
    have b := sub_ne_zero.2 b
    --> b : x - y ≠ 0
    have a1 := norm_pos_iff.2 a; have b1 := norm_pos_iff.2 b
    --> a1 : 0 < ‖x‖;  b1 : 0 < ‖x - y‖
    have d1 : HasFDerivAt (sk κ) _ x := ((((hasDerivAt_id' ‖x‖).const_mul κ).const_add 1).fun_inv (by positivity)).comp_hasFDerivAt x (norm_der2 a)
    --> d1 : HasFDerivAt (sk κ) ((-(κ * 1) / (1 + κ * ‖x‖) ^ 2) • ‖x‖⁻¹ • (innerSL ℝ) x) x
    have d0 := ((EuclideanSpace.proj k : Space →L[ℝ] ℝ).hasFDerivAt (x := x-y)).fun_mul ((hasDerivAt_inv b1.ne').comp_hasFDerivAt (x-y) (norm_der2 b))
    --> d0 : HasFDerivAt (fun i => (EuclideanSpace.proj k) i * ((fun y => y⁻¹) ∘ norm) i) ((EuclideanSpace.proj k) (x - y) • -(‖x - y‖ ^ 2)⁻¹ • ‖x - y‖⁻¹ • (innerSL ℝ) (x - y) + ((fun y => y⁻¹) ∘ norm) (x - y) • EuclideanSpace.proj k) (x - y)
    have d2 : HasFDerivAt (fun x => xh (x-y) k) _ x := HasFDerivAt.comp x (f := fun x => x-y) d0 ((hasFDerivAt_id x).sub_const y)
    --> d2 : HasFDerivAt (fun x => xh (x - y) k) (((EuclideanSpace.proj k) (x - y) • -(‖x - y‖ ^ 2)⁻¹ • ‖x - y‖⁻¹ • (innerSL ℝ) (x - y) + ((fun y => y⁻¹) ∘ norm) (x - y) • EuclideanSpace.proj k) ∘SL ContinuousLinearMap.id ℝ Space) x
    have d3 := (Orb_df hf a).hasFDerivAt
    --> d3 : HasFDerivAt f (fderiv ℝ f x) x
    refine HasDerivAt.congr_deriv ((d1.fun_mul (d1.fun_mul (d2.fun_mul (d3.fun_mul d3)))).hasLineDerivAt (EuclideanSpace.single k 1)) ?_
    simp [sk, xh, pd, cou, EuclideanSpace.inner_single_right]; field_simp; ring
  refine ⟨_, (((Kin_hi hf).mul ε).add ((((H 0).add (H 1)).add (H 2)).mul 2⁻¹)).cg (fun _ => rfl) (by simp), fun x a b => ?_⟩
  --> x : Space;  a : x ≠ 0;  b : x ≠ y  ⊢ (long)
  have e1 := xh_sq a; have e2 := xh_sq (sub_ne_zero.2 b); have := s0 x
  --> e1 : xh x 0 ^ 2 + xh x 1 ^ 2 + xh x 2 ^ 2 = 1
  --> e2 : xh (x - y) 0 ^ 2 + xh (x - y) 1 ^ 2 + xh (x - y) 2 ^ 2 = 1;  this : 0 < sk κ x  ⊢ (long)
  have p : 0 ≤ ∑ k, (ε/2*(pd k f x+sk κ x^2*xh (x-y) k*f x/ε)^2+κ*sk κ x^3*f x^2/2*(xh x k-xh (x-y) k)^2) := by positivity
  simp only [Fin.sum_univ_three] at p ⊢
  --> p : 0 ≤ ε / 2 * (pd 0 f x + sk κ x ^ 2 * xh (x - y) 0 * f x / ε) ^ 2 + κ * sk κ x ^ 3 * f x ^ 2 / 2 * (xh x 0 - xh (x - y) 0) ^ 2 + (ε / 2 * (pd 1 f x + sk κ x ^ 2 * xh (x - y) 1 * f x / ε) ^ 2 + κ * sk κ x ^ 3 * f x ^ 2 / 2 * (xh x 1 - xh (x - y) 1) ^ 2) + (ε / 2 * (pd 2 f x + sk κ x ^ 2 * xh (x - y) 2 * f x / ε) ^ 2 + κ * sk κ x ^ 3 * f x ^ 2 / 2 * (xh x 2 - xh (x - y) 2) ^ 2)
  --> ⊢ (long)
  linear_combination (norm := skip) p+κ*sk κ x^3*f x^2/2*(e1+e2)+(sk κ x^4/(2*ε)+sk κ x^2*cou y x/2)*f x^2*e2
  apply le_of_eq; field_simp; ring
def LC {ι} (s : Finset ι) (x : ι → ℝ) (φ : ι → Fn) : Fn := ∑ a ∈ s, x a • φ a
lemma LC_ap {ι} (s : Finset ι) (x φ y) : LC s x φ y = ∑ a ∈ s, x a*φ a y := by simp [LC]
lemma LC_mem {ι} {T : Submodule ℝ Fn} {φ : ι → Fn} (h : ∀ a, φ a ∈ T) (s x) : LC s x φ ∈ T := T.sum_mem fun a _ => T.smul_mem _ (h a)
structure Bi (T : Submodule ℝ Fn) (B : Fn → Fn → ℝ) : Prop where
  sy : ∀ f g, B f g = B g f
  add : ∀ {f g h}, f ∈ T → g ∈ T → h ∈ T → B (f+g) h = B f h+B g h
  sm : ∀ {f h} (c : ℝ), f ∈ T → B (c • f) h = c*B f h
section
variable {T : Submodule ℝ Fn} {B : Fn → Fn → ℝ} (b : Bi T B) {ι : Type} {φ ψ : ι → Fn} {f g : Fn}
include b
lemma Bi.lc (h : ∀ a, φ a ∈ T) (hg : g ∈ T) (s x) : B (LC s x φ) g = ∑ a ∈ s, x a*B (φ a) g := by
  classical
  induction s using Finset.induction with
  --> ⊢ B (LC ∅ x φ) g = ∑ a ∈ ∅, x a * B (φ a) g
  | empty => simpa [LC] using b.sm (h := g) 0 hg
  --> i : ι;  hi : i ∉ s;  ih : B (LC s x φ) g = ∑ a ∈ s, x a * B (φ a) g
  --> ⊢ B (LC (insert i s) x φ) g = ∑ a ∈ insert i s, x a * B (φ a) g
  | insert i s hi ih => rw [LC, sum_insert hi, sum_insert hi, ← ih, ← b.sm _ (h i)]; /-> ⊢ B (x i • φ i + ∑ x_1 ∈ s, x x_1 • φ x_1) g = B (x i • φ i) g + B (LC s x φ) g -/ exact b.add (T.smul_mem _ (h i)) (LC_mem h _ _) hg
lemma Bi.bf (h : ∀ a, φ a ∈ T) (k : ∀ a, ψ a ∈ T) (s x y) : B (LC s x φ) (LC s y ψ) = BF s (fun a c => B (φ a) (ψ c)) x y := by
  rw [b.lc h (LC_mem k _ _), BF]; sc; rw [b.sy, b.lc k (h _), mul_sum]; sc; rw [b.sy]; /-> x✝³ : ι;  x✝² : x✝³ ∈ s;  x✝¹ : ι;  x✝ : x✝¹ ∈ s  ⊢ x x✝³ * (y x✝¹ * B (φ x✝³) (ψ x✝¹)) = B (φ x✝³) (ψ x✝¹) * (x x✝³ * y x✝¹) -/ ring
lemma Bi.sq (h : f ∈ T) (k : g ∈ T) : B (f+g) (f+g) = B f f+2*B f g+B g g := by
  rw [b.add h k (add_mem h k), b.sy f, b.sy g, b.add h k h, b.add h k k, b.sy g f]; /-> ⊢ B f f + B f g + (B f g + B g g) = B f f + 2 * B f g + B g g -/ ring
end
lemma Bi_loc {T : Submodule ℝ Fn} {w : Fn} (i : ∀ f ∈ T, ∀ g ∈ T, Integrable fun x => w x*(f x*g x)) : Bi T (Loc w) where
  sy f g := by simp [Loc, mul_comm]
  add a b c := by unfold Loc; rw [← integral_add (i _ a _ c) (i _ b _ c)]; congr 1; ext; simp; /-> x✝ : Space  ⊢ w x✝ * ((f✝ x✝ + g✝ x✝) * h✝ x✝) = w x✝ * (f✝ x✝ * h✝ x✝) + w x✝ * (g✝ x✝ * h✝ x✝) -/ ring
  sm c a := by unfold Loc; rw [← integral_const_mul]; congr 1; ext; simp; /-> x✝ : Space  ⊢ w x✝ * (c * f✝ x✝ * h✝ x✝) = c * (w x✝ * (f✝ x✝ * h✝ x✝)) -/ ring
lemma Pot.bi {w} (h : Pot w) : Bi Orb (Loc w) := Bi_loc fun _ a _ b => h.int a b
lemma Bi_kin : Bi Orb Kin where
  sy f g := by simp [Kin, mul_comm]
  add a b c := by
    --> ⊢ Kin (f✝ + g✝) h✝ = Kin f✝ h✝ + Kin g✝ h✝
    unfold Kin; rw [← add_div, ← sum_add_distrib]; congr 1; sc
    --> x✝¹ : Fin 3;  x✝ : x✝¹ ∈ univ
    --> ⊢ ∫ (x : Space), pd x✝¹ (f✝ + g✝) x * pd x✝¹ h✝ x = (∫ (x : Space), pd x✝¹ f✝ x * pd x✝¹ h✝ x) + ∫ (x : Space), pd x✝¹ g✝ x * pd x✝¹ h✝ x
    rw [← integral_add (pd_int a c _) (pd_int b c _)]; apply integral_congr_ae
    --> ⊢ (fun a => pd x✝¹ (f✝ + g✝) a * pd x✝¹ h✝ a) =ᵐ[volume] fun a => pd x✝¹ f✝ a * pd x✝¹ h✝ a + pd x✝¹ g✝ a * pd x✝¹ h✝ a
    filter_upwards [ae_ne' 0] with x h; /-> x : Space;  h : x ≠ 0  ⊢ pd x✝¹ (f✝ + g✝) x * pd x✝¹ h✝ x = pd x✝¹ f✝ x * pd x✝¹ h✝ x + pd x✝¹ g✝ x * pd x✝¹ h✝ x -/ simp [pd, fderiv_add (Orb_df a h) (Orb_df b h), add_mul]
  sm c a := by simp [Kin, pd, fderiv_const_smul_field, mul_assoc, integral_const_mul, ← mul_sum, mul_div_assoc]
def OrS : Submodule ℝ Fn := Orb.map (LinearMap.mulLeft ℝ sf)
lemma OrS_iff {f} : f ∈ OrS ↔ Or1 f := exists_congr fun g => and_congr_right fun _ => eq_comm
lemma OrS_orb {f} (h : f ∈ OrS) : f ∈ Orb := (OrS_iff.1 h).orb
lemma Bi_rho (y) : Bi OrS (Loc (rho y)) := Bi_loc fun _ a _ b => KF_rho.i1 y (OrS_iff.1 a) (OrS_orb b)
abbrev pT : RX := Polynomial.X
abbrev pS : RX := 1-Polynomial.X
abbrev pC : ℝ →+* RX := Polynomial.C
def wr (W : RX) (x : Space) := W.eval (1-sf x)*(1+cou 0 x)
lemma Pot_wr (W) : Pot (wr W) := by
  obtain ⟨C, h⟩ := isCompact_Icc.exists_bound_of_continuousOn (s := Set.Icc (0:ℝ) 1) W.continuousOn
  --> C : ℝ;  h : ∀ x ∈ Set.Icc 0 1, ‖Polynomial.eval x W‖ ≤ C
  exact (Pot_one.add (Pot_cou 0)).bdd (W.continuous.measurable.comp (measurable_const.sub sf_meas)) fun x _ => h (1-sf x) ⟨by linarith [sf1 x], by linarith [sf0 x]⟩
def SF (a : ℝ) (W : RX) (f g : Fn) := a*Kin f g+Loc (wr W) f g
lemma Bi_sp (a W) : Bi Orb (SF a W) where
  sy f g := by rw [SF, SF, Bi_kin.sy, (Pot_wr W).bi.sy]
  add a b c := by simp only [SF, Bi_kin.add a b c, (Pot_wr W).bi.add a b c]; /-> ⊢ a✝ * (Kin f✝ h✝ + Kin g✝ h✝) + (Loc (wr W) f✝ h✝ + Loc (wr W) g✝ h✝) = a✝ * Kin f✝ h✝ + Loc (wr W) f✝ h✝ + (a✝ * Kin g✝ h✝ + Loc (wr W) g✝ h✝) -/ ring
  sm c a := by simp only [SF, Bi_kin.sm c a, (Pot_wr W).bi.sm c a]; /-> ⊢ a✝ * (c * Kin f✝ h✝) + c * Loc (wr W) f✝ h✝ = c * (a✝ * Kin f✝ h✝ + Loc (wr W) f✝ h✝) -/ ring
lemma Sp_lin {f g} (hf : f ∈ Orb) (hg : g ∈ Orb) (a b c W V) : SF a W f g+c*SF b V f g = SF (a+c*b) (W+pC c*V) f g := by
  have : Loc (wr (W+pC c*V)) f g = _ := ((((Pot_wr W).hi hf hg).add (((Pot_wr V).hi hf hg).mul c)).cg (fun x => by simp [wr]; ring) rfl).2
  --> this : Loc (wr (W + pC c * V)) f g = Loc (wr W) f g + c * Loc (wr V) f g
  simp only [SF, this]; /-> ⊢ a * Kin f g + Loc (wr W) f g + c * (b * Kin f g + Loc (wr V) f g) = (a + c * b) * Kin f g + (Loc (wr W) f g + c * Loc (wr V) f g) -/ ring
lemma int_cg0 {f g : Fn} (h : ∀ x, x ≠ 0 → 0 < ‖x‖ → f x = g x) : ∫ x, f x = ∫ x, g x :=
  integral_congr_ae (by filter_upwards [ae_ne' 0] with x a using h x a (norm_pos_iff.2 a))
lemma Sp_T (f g : Fn) : SF 0 pT f g = ∫ x, f x*g x := by
  rw [SF, zero_mul, zero_add]; refine int_cg0 fun x a b => ?_; simp [wr, cou, sf_eq a]; field_simp; /-> x : Space;  a : x ≠ 0;  b : 0 < ‖x‖  ⊢ (1 + ‖x‖ - 1) * (‖x‖ + 1) * f x * g x = ‖x‖ * (1 + ‖x‖) * f x * g x -/ ring
lemma Sp_S (f g : Fn) : SF 0 pS f g = Loc (cou 0) f g := by
  rw [SF, zero_mul, zero_add]; refine int_cg0 fun x a b => ?_; congr 1; simp [wr, cou, sf_eq a]; field_simp; /-> x : Space;  a : x ≠ 0;  b : 0 < ‖x‖  ⊢ ‖x‖ + 1 = 1 + ‖x‖ -/ ring
def Mj (s : ℝ) := 0.8*s^32+0.165*s^16+0.0423*s^6+0.000453
def MjP : RX := pS^4*(pC 0.8*pS^32+pC 0.165*pS^16+pC 0.0423*pS^6+pC 0.000453)
def WT (Z C2 Cw : ℝ) : RX := pC Z*pS+pC C2*pT*MjP+pC Cw*pS^3
def WTf (Z C2 Cw t s : ℝ) := Z*s+C2*t*(s^4*Mj s)+Cw*s^3
lemma WT_ev (Z C2 Cw t) : (WT Z C2 Cw).eval t = WTf Z C2 Cw t (1-t) := by simp [WT, MjP, WTf, Mj]
def MajOK := ∀ t : ℝ, 0 < t → t < 1 → 1 ≤ (1+9*t)^4*Mj (1-t)
lemma ptw {r ρ z Lam th Lt : ℝ} (M : MajOK) (r0 : 0 < r) (p0 : 0 < ρ) (h : |r-ρ| ≤ 0.0583) (t0 : 0 < th) (L0 : 0 < Lt) (hL : Lt = 3*(Lam+2.55*max z 0)) :
    Lam*(1+10*r)⁻¹^2*ρ⁻¹ ≤ z*(r⁻¹-ρ⁻¹)+Lt/3*((1+10*r)⁻¹^2*ρ⁻¹-(1+10*r)⁻¹^4/(2*(th/Lt))-10*(1+10*r)⁻¹^3)
    +WTf (0.09*|z|) (Lt^2/(2*th)) (0.17*Lt+3.75*|z|) (1-(1+r)⁻¹) (1+r)⁻¹*(1+r⁻¹)/3 := by
  obtain ⟨h1, h2⟩ := abs_le.1 h
  --> h1 : -583e-4 ≤ r - ρ;  h2 : r - ρ ≤ 583e-4
  have a1 : ρ⁻¹-r⁻¹ ≤ 2.55*((1+10*r)⁻¹^2*ρ⁻¹)+(1.25/(1+r)^2+0.03)/r := by
    have : r*(1-2.55/(1+10*r)^2) ≤ ρ*(1.03+1.25/(1+r)^2) := by
      rcases le_total r 0.0583 with c | c
      --> c : r ≤ 583e-4
      · refine (mul_nonpos_of_nonneg_of_nonpos r0.le ?_).trans (by positivity)
        --> ⊢ 1 - 2.55 / (1 + 10 * r) ^ 2 ≤ 0
        rw [sub_nonpos, le_div_iff₀ (by positivity)]; /-> ⊢ 1 * (1 + 10 * r) ^ 2 ≤ 2.55 -/ nlinarith
      --> c : 583e-4 ≤ r
      · refine le_trans ?_ (mul_le_mul_of_nonneg_right (show r-0.0583 ≤ ρ by linarith) (by positivity))
        --> ⊢ r * (1 - 2.55 / (1 + 10 * r) ^ 2) ≤ (r - 583e-4) * (1.03 + 1.25 / (1 + r) ^ 2)
        have u := sub_nonneg.2 c
        --> u : 0 ≤ r - 583e-4
        field_simp
        --> ⊢ r * ((1 + r * 10) ^ 2 - 2.55) * (1 + r) ^ 2 ≤ (1 + r * 10) ^ 2 * (r - 583e-4) * (1.03 * (1 + r) ^ 2 + 1.25)
        linarith [mul_nonneg (pow_nonneg u 0) (sq_nonneg (r-0.0583)), mul_nonneg (pow_nonneg u 0) (sq_nonneg (r-0.08)), mul_nonneg (pow_nonneg u 0) (sq_nonneg (r-0.1)), mul_nonneg (pow_nonneg u 0) (sq_nonneg (r-0.15)), mul_nonneg (pow_nonneg u 0) (sq_nonneg (r-0.3)), mul_nonneg (pow_nonneg u 0) (sq_nonneg (r-1)), mul_nonneg (pow_nonneg u 0) (sq_nonneg (r-2)), mul_nonneg (pow_nonneg u 1) (sq_nonneg (r-0.0583)), mul_nonneg (pow_nonneg u 1) (sq_nonneg (r-0.08)), mul_nonneg (pow_nonneg u 1) (sq_nonneg (r-0.1)), mul_nonneg (pow_nonneg u 1) (sq_nonneg (r-0.15)), mul_nonneg (pow_nonneg u 1) (sq_nonneg (r-0.3)), mul_nonneg (pow_nonneg u 1) (sq_nonneg (r-1)), mul_nonneg (pow_nonneg u 1) (sq_nonneg (r-2)), mul_nonneg (pow_nonneg u 2) (sq_nonneg (r-0.0583)), mul_nonneg (pow_nonneg u 2) (sq_nonneg (r-0.08)), mul_nonneg (pow_nonneg u 2) (sq_nonneg (r-0.1)), mul_nonneg (pow_nonneg u 2) (sq_nonneg (r-0.15)), mul_nonneg (pow_nonneg u 2) (sq_nonneg (r-0.3)), mul_nonneg (pow_nonneg u 2) (sq_nonneg (r-1)), mul_nonneg (pow_nonneg u 2) (sq_nonneg (r-2)), mul_nonneg (pow_nonneg u 3) (sq_nonneg (r-0.0583)), mul_nonneg (pow_nonneg u 3) (sq_nonneg (r-0.08)), mul_nonneg (pow_nonneg u 3) (sq_nonneg (r-0.1)), mul_nonneg (pow_nonneg u 3) (sq_nonneg (r-0.15)), mul_nonneg (pow_nonneg u 3) (sq_nonneg (r-0.3)), mul_nonneg (pow_nonneg u 3) (sq_nonneg (r-1)), mul_nonneg (pow_nonneg u 3) (sq_nonneg (r-2)), u]
    have := mul_le_mul_of_nonneg_right this (show 0 ≤ r⁻¹*ρ⁻¹ by positivity)
    --> this : r * (1 - 2.55 / (1 + 10 * r) ^ 2) * (r⁻¹ * ρ⁻¹) ≤ ρ * (1.03 + 1.25 / (1 + r) ^ 2) * (r⁻¹ * ρ⁻¹)
    linear_combination (norm := skip) this
    --> ⊢ ρ⁻¹ - r⁻¹ + ρ * (1.03 + 1.25 / (1 + r) ^ 2) * (r⁻¹ * ρ⁻¹) - (… + r * (1 - 2.55 / (1 + 10 * r) ^ 2) * (r⁻¹ * ρ⁻¹)) ≤ 0
    apply le_of_eq; field_simp; /-> ⊢ ((r - ρ) * (1 + r) ^ 2 + ρ * (1.03 * (1 + r) ^ 2 + 1.25)) * (1 + r * 10) ^ 2 - (r * (1 + r) ^ 2 * 2.55 + ρ * (1 + r * 10) ^ 2 * (1.25 + (1 + r) ^ 2 * 3e-2) + r * (1 + r) ^ 2 * ((1 + r * 10) ^ 2 - 2.55)) = ρ * r * (1 + r) ^ 2 * (1 + r * 10) ^ 2 * 0 -/ ring
  have a2 : r⁻¹-ρ⁻¹ ≤ (1.25/(1+r)^2+0.03)/r := by
    have : (r+0.0583)⁻¹ ≤ ρ⁻¹ := inv_anti₀ p0 (by linarith)
    have : r⁻¹-(r+0.0583)⁻¹ ≤ (1.25/(1+r)^2+0.03)/r := by field_simp; /-> ⊢ (r + 583e-4 - r) * (1 + r) ^ 2 ≤ (r + 583e-4) * (1.25 + (1 + r) ^ 2 * 3e-2) -/ nlinarith [pow_pos r0 3, pow_pos r0 2]
    linarith
  have a3 : 10*(1+10*r)⁻¹^3 ≤ 0.17/(1+r)^2/r := by
    field_simp; /-> ⊢ 10 * r * (1 + r) ^ 2 ≤ (1 + 10 * r) ^ 3 * 0.17 -/ nlinarith [sq_nonneg (r-0.059), mul_nonneg r0.le (sq_nonneg (r-0.059))]
  have a4 : (1+10*r)⁻¹^4 ≤ (1+r)⁻¹^4*Mj (1+r)⁻¹ := by
    have := M (1-(1+r)⁻¹) (sub_pos.2 (inv_lt_one_of_one_lt₀ (by linarith))) (sub_lt_self _ (by positivity))
    --> this : 1 ≤ (1 + 9 * (1 - (1 + r)⁻¹)) ^ 4 * Mj (1 - (1 - (1 + r)⁻¹))
    rw [sub_sub_cancel] at this
    --> this : 1 ≤ (1 + 9 * (1 - (1 + r)⁻¹)) ^ 4 * Mj (1 + r)⁻¹
    have := mul_le_mul_of_nonneg_right this (show 0 ≤ (1+10*r)⁻¹^4 by positivity)
    --> this : 1 * (1 + 10 * r)⁻¹ ^ 4 ≤ (1 + 9 * (1 - (1 + r)⁻¹)) ^ 4 * Mj (1 + r)⁻¹ * (1 + 10 * r)⁻¹ ^ 4
    generalize Mj _ = m at *
    --> m : ℝ;  this✝ : 1 ≤ (1 + 9 * (1 - (1 + r)⁻¹)) ^ 4 * m
    --> this : 1 * (1 + 10 * r)⁻¹ ^ 4 ≤ (1 + 9 * (1 - (1 + r)⁻¹)) ^ 4 * m * (1 + 10 * r)⁻¹ ^ 4
    --> ⊢ (1 + 10 * r)⁻¹ ^ 4 ≤ (1 + r)⁻¹ ^ 4 * m
    linear_combination (norm := skip) this
    --> ⊢ (1 + 10 * r)⁻¹ ^ 4 + (1 + 9 * (1 - (1 + r)⁻¹)) ^ 4 * m * (1 + 10 * r)⁻¹ ^ 4 - ((1 + r)⁻¹ ^ 4 * m + 1 * (1 + 10 * r)⁻¹ ^ 4) ≤ 0
    apply le_of_eq; field_simp; /-> ⊢ (1 + r) ^ 4 + (1 + r + 9 * (1 + r - 1)) ^ 4 * m - ((1 + 10 * r) ^ 4 * m + (1 + r) ^ 4) = (1 + 10 * r) ^ 4 * (1 + r) ^ 4 * 0 -/ ring
  have a5 : 0 ≤ z*(r⁻¹-ρ⁻¹)+2.55*max z 0*((1+10*r)⁻¹^2*ρ⁻¹)+|z| *((1.25/(1+r)^2+0.03)/r) := by
    rcases le_total 0 z with c | c
    --> c : 0 ≤ z
    · rw [max_eq_left c, abs_of_nonneg c]; /-> ⊢ 0 ≤ z * (r⁻¹ - ρ⁻¹) + 2.55 * z * ((1 + 10 * r)⁻¹ ^ 2 * ρ⁻¹) + z * ((1.25 / (1 + r) ^ 2 + 3e-2) / r) -/ linarith [mul_le_mul_of_nonneg_left a1 c]
    --> c : z ≤ 0
    · rw [max_eq_right c, abs_of_nonpos c]; /-> ⊢ 0 ≤ z * (r⁻¹ - ρ⁻¹) + 2.55 * 0 * ((1 + 10 * r)⁻¹ ^ 2 * ρ⁻¹) + -z * ((1.25 / (1 + r) ^ 2 + 3e-2) / r) -/ linarith [mul_le_mul_of_nonpos_left a2 c]
  obtain rfl : Lam = Lt/3-2.55*max z 0 := by linarith
  --> ⊢ (Lt / 3 - 2.55 * max z 0) * (1 + 10 * r)⁻¹ ^ 2 * ρ⁻¹ ≤ …
  unfold WTf; generalize Mj _ = m at *
  --> m : ℝ;  a4 : (1 + 10 * r)⁻¹ ^ 4 ≤ (1 + r)⁻¹ ^ 4 * m
  --> ⊢ … ≤ … + (9e-2 * |z| * (1 + r)⁻¹ + Lt ^ 2 / (2 * th) * (1 - (1 + r)⁻¹) * ((1 + r)⁻¹ ^ 4 * m) + (0.17 * Lt + 3.75 * |z|) * (1 + r)⁻¹ ^ 3) * (1 + r⁻¹) / 3
  linear_combination (norm := skip) a5+Lt/3*a3+Lt^2/(6*th)*a4
  --> ⊢ … + (z * (r⁻¹ - ρ⁻¹) + 2.55 * max z 0 * ((1 + 10 * r)⁻¹ ^ 2 * ρ⁻¹) + |z| * ((1.25 / (1 + r) ^ 2 + 3e-2) / r) + Lt / 3 * (0.17 / (1 + r) ^ 2 / r) + Lt ^ 2 / (6 * th) * ((1 + r)⁻¹ ^ 4 * m)) - (… + (0 + Lt / 3 * (10 * (1 + 10 * r)⁻¹ ^ 3) + Lt ^ 2 / (6 * th) * (1 + 10 * r)⁻¹ ^ 4)) ≤ 0
  apply le_of_eq; field_simp; ring
lemma prot {z Lam th Lt : ℝ} (M : MajOK) {y : Space} (hy : ‖y‖ ≤ 0.0583) (t0 : 0 < th) (L0 : 0 < Lam) (hL : Lt = 3*(Lam+2.55*max z 0))
    {f g τ F G : Fn} (hf : f ∈ Orb) (hg : g ∈ OrS) (hτ : τ ∈ Orb) (hF : F ∈ Orb) (hG : G ∈ Orb) (e1 : ∀ x, x ≠ 0 → F x = sk 10 x*f x) (e2 : ∀ x, x ≠ 0 → G x = sk 10 x*g x) :
    0 ≤ z^2/Lam*(Loc (rho y) g g-2*SF 0 pT g f+Loc (cou y) f f)+2*z*(SF 0 pT G τ-Loc (cou y) F τ)+z*(SF 0 pS τ τ-Loc (cou y) τ τ)
    +SF th (WT (0.09*|z|) (Lt^2/(2*th)) (0.17*Lt+3.75*|z|)) τ τ/3 := by
  have L1 : 0 < Lt := by rw [hL]; /-> ⊢ 0 < 3 * (Lam + 2.55 * max z 0) -/ positivity
  obtain ⟨D, d, k⟩ := kato (κ := 10) (by simp) (div_pos t0 L1) y hτ
  --> D : Space → ℝ;  d : HI D (th / Lt * Kin τ τ)
  --> k : ∀ (x : Space), x ≠ 0 → x ≠ y → (sk 10 x ^ 2 * cou y x - sk 10 x ^ 4 / (2 * (th / Lt)) - 10 * sk 10 x ^ 3) * (τ x * τ x) ≤ D x
  have o {f g : Fn} (a : f ∈ Orb) (b : g ∈ Orb) : HI (fun x => f x*g x) (SF 0 pT f g) := ⟨Orb_int a b, (Sp_T _ _).symm⟩
  have r : HI _ (Loc (rho y) g g) := ⟨KF_rho.i1 y (OrS_iff.1 hg) (OrS_orb hg), rfl⟩
  --> r : HI (fun x => rho y x * (g x * g x)) (Loc (rho y) g g)
  have := (((((((r.sub ((o (OrS_orb hg) hf).mul 2)).add ((Pot_cou y).hi hf hf)).mul (z^2/Lam)).add (((o hG hτ).sub ((Pot_cou y).hi hF hτ)).mul (2*z))).add
    ((((Pot_cou 0).hi hτ hτ).sub ((Pot_cou y).hi hτ hτ)).mul z)).add (d.mul (Lt/3))).add (((Pot_wr (WT (0.09*|z|) (Lt^2/(2*th)) (0.17*Lt+3.75*|z|))).hi hτ hτ).mul 3⁻¹)).pos3 y fun x a b => by
    --> x : Space;  a : x ≠ 0;  b : x ≠ y
    --> ⊢ 0 ≤ z ^ 2 / Lam * (rho y x * (g x * g x) - 2 * (g x * f x) + cou y x * (f x * f x)) + 2 * z * (G x * τ x - cou y x * (F x * τ x)) + z * (cou 0 x * (τ x * τ x) - cou y x * (τ x * τ x)) + Lt / 3 * D x + 3⁻¹ * (wr … x * (τ x * τ x))
    have p0 := norm_pos_iff.2 (sub_ne_zero.2 b)
    --> p0 : 0 < ‖x - y‖
    have p := mul_le_mul_of_nonneg_right (ptw M (norm_pos_iff.2 a) p0 ((abs_norm_sub_norm_le _ _).trans (by simpa using hy)) t0 L1 hL) (sq_nonneg (τ x))
    --> p : Lam * (1 + 10 * ‖x‖)⁻¹ ^ 2 * ‖x - y‖⁻¹ * τ x ^ 2 ≤ (z * (‖x‖⁻¹ - ‖x - y‖⁻¹) + Lt / 3 * ((1 + 10 * ‖x‖)⁻¹ ^ 2 * ‖x - y‖⁻¹ - (1 + 10 * ‖x‖)⁻¹ ^ 4 / (2 * (th / Lt)) - 10 * (1 + 10 * ‖x‖)⁻¹ ^ 3) + WTf (9e-2 * |z|) (Lt ^ 2 / (2 * th)) (0.17 * Lt + 3.75 * |z|) (1 - (1 + ‖x‖)⁻¹) (1 + ‖x‖)⁻¹ * (1 + ‖x‖⁻¹) / 3) * τ x ^ 2
    have k := k x a b
    --> k : (sk 10 x ^ 2 * cou y x - sk 10 x ^ 4 / (2 * (th / Lt)) - 10 * sk 10 x ^ 3) * (τ x * τ x) ≤ D x
    have q : 0 ≤ (z*(‖x-y‖*g x-f x)+Lam*sk 10 x*τ x)^2/Lam/‖x-y‖ := by positivity
    simp only [wr, WT_ev, sub_sub_cancel, sf_eq a, e1 x a, e2 x a, sk, cou, rho, sub_zero] at k q ⊢
    --> k : ((1 + 10 * ‖x‖)⁻¹ ^ 2 * ‖x - y‖⁻¹ - (1 + 10 * ‖x‖)⁻¹ ^ 4 / (2 * (th / Lt)) - 10 * (1 + 10 * ‖x‖)⁻¹ ^ 3) * (τ x * τ x) ≤ D x
    --> q : 0 ≤ (z * (‖x - y‖ * g x - f x) + Lam * (1 + 10 * ‖x‖)⁻¹ * τ x) ^ 2 / Lam / ‖x - y‖
    --> ⊢ 0 ≤ z ^ 2 / Lam * (‖x - y‖ * (g x * g x) - 2 * (g x * f x) + ‖x - y‖⁻¹ * (f x * f x)) + 2 * z * ((1 + 10 * ‖x‖)⁻¹ * g x * τ x - ‖x - y‖⁻¹ * ((1 + 10 * ‖x‖)⁻¹ * f x * τ x)) + z * (‖x‖⁻¹ * (τ x * τ x) - ‖x - y‖⁻¹ * (τ x * τ x)) + Lt / 3 * D x + 3⁻¹ * (WTf (9e-2 * |z|) (Lt ^ 2 / (2 * th)) (0.17 * Lt + 3.75 * |z|) (1 - (1 + ‖x‖)⁻¹) (1 + ‖x‖)⁻¹ * (1 + ‖x‖⁻¹) * (τ x * τ x))
    generalize WTf _ _ _ _ _ = w at *; generalize (1+10*‖x‖)⁻¹ = s at *; generalize ‖x‖⁻¹ = ir at *
    --> w s : ℝ;  k : (s ^ 2 * ‖x - y‖⁻¹ - s ^ 4 / (2 * (th / Lt)) - 10 * s ^ 3) * (τ x * τ x) ≤ D x
    --> q : 0 ≤ (z * (‖x - y‖ * g x - f x) + Lam * s * τ x) ^ 2 / Lam / ‖x - y‖;  ir : ℝ
    --> p : Lam * s ^ 2 * ‖x - y‖⁻¹ * τ x ^ 2 ≤ (z * (ir - ‖x - y‖⁻¹) + Lt / 3 * (s ^ 2 * ‖x - y‖⁻¹ - s ^ 4 / (2 * (th / Lt)) - 10 * s ^ 3) + w * (1 + ir) / 3) * τ x ^ 2
    --> ⊢ 0 ≤ … + 2 * z * (s * g x * τ x - ‖x - y‖⁻¹ * (s * f x * τ x)) + z * (ir * (τ x * τ x) - ‖x - y‖⁻¹ * (τ x * τ x)) + Lt / 3 * D x + 3⁻¹ * (w * (1 + ir) * (τ x * τ x))
    linear_combination (norm := skip) p+q+Lt/3*k
    --> ⊢ 0 + ((z * (ir - ‖x - y‖⁻¹) + Lt / 3 * (s ^ 2 * ‖x - y‖⁻¹ - s ^ 4 / (2 * (th / Lt)) - 10 * s ^ 3) + w * (1 + ir) / 3) * τ x ^ 2 + (z * (‖x - y‖ * g x - f x) + Lam * s * τ x) ^ 2 / Lam / ‖x - y‖ + Lt / 3 * D x) - (… + (Lam * s ^ 2 * ‖x - y‖⁻¹ * τ x ^ 2 + 0 + Lt / 3 * ((s ^ 2 * ‖x - y‖⁻¹ - s ^ 4 / (2 * (th / Lt)) - 10 * s ^ 3) * (τ x * τ x)))) ≤ 0
    apply le_of_eq; field_simp; ring
  --> this : 0 ≤ z ^ 2 / Lam * (Loc (rho y) g g - 2 * SF 0 pT g f + Loc (cou y) f f) + 2 * z * (SF 0 pT G τ - Loc (cou y) F τ) + z * (Loc (cou 0) τ τ - Loc (cou y) τ τ) + Lt / 3 * (th / Lt * Kin τ τ) + 3⁻¹ * Loc (wr (WT (9e-2 * |z|) (Lt ^ 2 / (2 * th)) (0.17 * Lt + 3.75 * |z|))) τ τ
  refine this.trans_eq ?_
  --> ⊢ … + z * (Loc (cou 0) τ τ - Loc (cou y) τ τ) + Lt / 3 * (th / Lt * Kin τ τ) + 3⁻¹ * Loc (wr …) τ τ = z ^ 2 / Lam * (Loc (rho y) g g - 2 * SF 0 pT g f + Loc (cou y) f f) + 2 * z * (SF 0 pT G τ - Loc (cou y) F τ) + z * (SF 0 pS τ τ - Loc (cou y) τ τ) + SF th (WT (9e-2 * |z|) (Lt ^ 2 / (2 * th)) (0.17 * Lt + 3.75 * |z|)) τ τ / 3
  rw [Sp_S]; unfold SF; field_simp; ring
def sgk (e : ℕ) (k : Fin 3) : ℝ := (-1)^(e/2^k.1)
lemma sgk_c (e k) : sgk e k = 1 ∨ sgk e k = -1 := neg_one_pow_eq_or _ _
lemma sgk2 (e k) : sgk e k*sgk e k = 1 := by rcases sgk_c e k with h | h <;> simp [h]
def fl (e : ℕ) : Space ≃ₗᵢ[ℝ] Space where
  toFun x := WithLp.toLp 2 fun k => sgk e k*x k
  invFun x := WithLp.toLp 2 fun k => sgk e k*x k
  map_add' x y := by ext; simp; /-> i✝ : Fin 3  ⊢ sgk e i✝ * (x.ofLp i✝ + y.ofLp i✝) = sgk e i✝ * x.ofLp i✝ + sgk e i✝ * y.ofLp i✝ -/ ring
  map_smul' x y := by ext; simp; /-> i✝ : Fin 3  ⊢ sgk e i✝ * (x * y.ofLp i✝) = x * (sgk e i✝ * y.ofLp i✝) -/ ring
  left_inv x := by ext; /-> i✝ : Fin 3  ⊢ ((fun x => WithLp.toLp 2 fun k => sgk e k * x.ofLp k) ((fun x => WithLp.toLp 2 fun k => sgk e k * x.ofLp k) x)).ofLp i✝ = x.ofLp i✝ -/ simp [← mul_assoc, sgk2]
  right_inv x := by ext; simp [← mul_assoc, sgk2]
  norm_map' x := by simp [EuclideanSpace.norm_eq, sgk]
lemma fl_ap (e x k) : fl e x k = sgk e k*x k := rfl
lemma fl_int (e) (f : Fn) : ∫ x, f (fl e x) = ∫ x, f x := (fl e).measurePreserving.integral_comp (fl e).toHomeomorph.measurableEmbedding f
lemma fl_sf (e x) : sf (fl e x) = sf x := by simp [sf]
lemma fl_orb (e) {f : Fn} (h : f ∈ Orb) : f ∘ fl e ∈ Orb := by
  obtain ⟨g, hg, rfl⟩ := h
  --> g : Space → ℝ;  hg : g ∈ ↑(Subalgebra.toSubmodule Alg)
  --> ⊢ (LinearMap.mulLeft ℝ (sf * sf)) g ∘ ⇑(fl e) ∈ Orb
  refine ⟨g ∘ fl e, ?_, by ext; /-> x✝ : Space  ⊢ (LinearMap.mulLeft ℝ (sf * sf)) (g ∘ ⇑(fl e)) x✝ = ((LinearMap.mulLeft ℝ (sf * sf)) g ∘ ⇑(fl e)) x✝ -/ simp [fl_sf]⟩
  --> ⊢ g ∘ ⇑(fl e) ∈ ↑(Subalgebra.toSubmodule Alg)
  change g ∈ Alg at hg; change _ ∈ Alg
  --> ⊢ g ∘ ⇑(fl e) ∈ Alg
  induction hg using Algebra.adjoin_induction with
  | mem g h =>
    --> h : g ∈ insert sf (Set.range fun k x => xh x k)
    rcases h with rfl | ⟨k, rfl⟩
    --> ⊢ sf ∘ ⇑(fl e) ∈ Alg
    · convert sf_alg; ext; /-> x✝ : Space  ⊢ (sf ∘ ⇑(fl e)) x✝ = sf x✝ -/ simp [fl_sf]
    --> k : Fin 3  ⊢ (fun k x => xh x k) k ∘ ⇑(fl e) ∈ Alg
    · convert Alg.smul_mem (xh_alg k) (sgk e k); ext; simp [xh, fl_ap]; /-> x✝ : Space  ⊢ sgk e k * x✝.ofLp k / ‖x✝‖ = sgk e k * (x✝.ofLp k / ‖x✝‖) -/ ring
  --> r : ℝ  ⊢ (algebraMap ℝ (Space → ℝ)) r ∘ ⇑(fl e) ∈ Alg
  | algebraMap r => exact Alg.algebraMap_mem r
  --> hx✝ : x✝ ∈ Algebra.adjoin ℝ (insert sf (Set.range fun k x => xh x k))
  --> hy✝ : y✝ ∈ Algebra.adjoin ℝ (insert sf (Set.range fun k x => xh x k));  a : x✝ ∘ ⇑(fl e) ∈ Alg
  --> b : y✝ ∘ ⇑(fl e) ∈ Alg  ⊢ (x✝ + y✝) ∘ ⇑(fl e) ∈ Alg
  | add _ _ _ _ a b => exact Alg.add_mem a b
  --> hx✝ : x✝ ∈ Algebra.adjoin ℝ (insert sf (Set.range fun k x => xh x k))
  --> hy✝ : y✝ ∈ Algebra.adjoin ℝ (insert sf (Set.range fun k x => xh x k));  a : x✝ ∘ ⇑(fl e) ∈ Alg
  --> b : y✝ ∘ ⇑(fl e) ∈ Alg  ⊢ (x✝ * y✝) ∘ ⇑(fl e) ∈ Alg
  | mul _ _ _ _ a b => exact Alg.mul_mem a b
lemma fl_sp (e a W) (f g : Fn) : SF a W (f ∘ fl e) (g ∘ fl e) = SF a W f g := by
  have p (k) (f : Fn) (x) : pd k (f ∘ fl e) x = sgk e k*pd k f (fl e x) := by
    have : fderiv ℝ (f ∘ fl e) x = _ := (fl e).toContinuousLinearEquiv.comp_right_fderiv
    --> this : fderiv ℝ (f ∘ ⇑(fl e)) x = fderiv ℝ f (↑(fl e) x) ∘SL ↑↑(fl e)
    rw [pd, pd, this, ← smul_eq_mul, ← map_smul]; simp only [ContinuousLinearMap.comp_apply]; congr 1
    --> ⊢ ↑↑(fl e) (EuclideanSpace.single k 1) = sgk e k • EuclideanSpace.single k 1
    ext j; /-> j : Fin 3  ⊢ (↑↑(fl e) (EuclideanSpace.single k 1)).ofLp j = (sgk e k • EuclideanSpace.single k 1).ofLp j -/ by_cases h : j = k <;> simp [fl_ap, h]
  unfold SF Kin Loc; congr 1
  --> ⊢ a * ((∑ k, ∫ (x : Space), pd k (f ∘ ⇑(fl e)) x * pd k (g ∘ ⇑(fl e)) x) / 2) = a * ((∑ k, ∫ (x : Space), pd k f x * pd k g x) / 2)
  · congr 2; sci k hk; rw [← fl_int e fun x => pd k f x*pd k g x]; congr 1; ext x; /-> k : Fin 3;  hk : k ∈ univ;  x : Space  ⊢ pd k (f ∘ ⇑(fl e)) x * pd k (g ∘ ⇑(fl e)) x = pd k f ((fl e) x) * pd k g ((fl e) x) -/ rw [p, p, mul_mul_mul_comm, sgk2, one_mul]
  --> ⊢ ∫ (x : Space), wr W x * ((f ∘ ⇑(fl e)) x * (g ∘ ⇑(fl e)) x) = ∫ (x : Space), wr W x * (f x * g x)
  · rw [← fl_int e fun x => wr W x*(f x*g x)]; /-> ⊢ … = ∫ (x : Space), wr W ((fl e) x) * (f ((fl e) x) * g ((fl e) x)) -/ simp [wr, fl_sf, cou]
lemma fl_eri (e) (a b c d : Fn) : Eri cou (a ∘ fl e) (b ∘ fl e) (c ∘ fl e) (d ∘ fl e) = Eri cou a b c d := by
  symm; rw [Eri, ← fl_int e]; congr 1; ext x; congr 1; rw [Loc, ← fl_int e]; /-> x : Space  ⊢ ∫ (x_1 : Space), cou ((fl e) x) ((fl e) x_1) * (b ((fl e) x_1) * d ((fl e) x_1)) = Loc (cou x) (b ∘ ⇑(fl e)) (d ∘ ⇑(fl e)) -/ simp [Loc, cou, ← map_sub]
def sgY (e l m : ℕ) := sgk e 0^(ma m+sn m)*sgk e 1^sn m*sgk e 2^(l-ma m)
lemma Geg_neg (m : ℕ) (t : ℝ) (n) : Geg m (-t) n = (-1)^n*Geg m t n := by
  induction n using Nat.twoStepInduction with
  --> ⊢ Geg m (-t) 0 = (-1) ^ 0 * Geg m t 0
  | zero => simp [Geg]
  --> ⊢ Geg m (-t) 1 = (-1) ^ 1 * Geg m t 1
  | one => simp [Geg]
  --> a : Geg m (-t) n = (-1) ^ n * Geg m t n;  b : Geg m (-t) (n + 1) = (-1) ^ (n + 1) * Geg m t (n + 1)
  --> ⊢ Geg m (-t) (n + 2) = (-1) ^ (n + 2) * Geg m t (n + 2)
  | more n a b => simp [Geg, a, b]; /-> ⊢ (-((2 * ↑m + 2 * ↑n + 3) * t * ((-1) ^ (n + 1) * Geg m t (n + 1))) - (2 * ↑m + ↑n + 1) * ((-1) ^ n * Geg m t n)) / (↑n + 2) = (-1) ^ (n + 2) * (((2 * ↑m + 2 * ↑n + 3) * t * Geg m t (n + 1) - (2 * ↑m + ↑n + 1) * Geg m t n) / (↑n + 2)) -/ ring
lemma fl_ob (e p l m) : ob p l m ∘ fl e = sgY e l m • ob p l m := by
  have Y (y : Space) (h : ‖y‖ = 1) : ev (fl e y) (Y0 l m) = sgY e l m*ev y (Y0 l m) := by
    rw [Y0_ev h, Y0_ev (by simpa), fl_ap, sgY]
    --> ⊢ Geg (ma m) (sgk e 2 * y.ofLp 2) (l - ma m) * (uC m * wC ((fl e) y) ^ ma m).re = sgk e 0 ^ (ma m + sn m) * sgk e 1 ^ sn m * sgk e 2 ^ (l - ma m) * (Geg (ma m) (y.ofLp 2) (l - ma m) * (uC m * wC y ^ ma m).re)
    have a : Geg (ma m) (sgk e 2*y 2) (l-ma m) = sgk e 2^(l-ma m)*Geg (ma m) (y 2) (l-ma m) := by rcases sgk_c e 2 with h | h <;> simp [h, Geg_neg]
    have b (n : ℕ) : (wC (fl e y)^n).re = sgk e 0^n*(wC y^n).re ∧ (wC (fl e y)^n).im = sgk e 0^(n+1)*sgk e 1*(wC y^n).im := by
      induction n with
      --> ⊢ (wC ((fl e) y) ^ 0).re = sgk e 0 ^ 0 * (wC y ^ 0).re ∧ (wC ((fl e) y) ^ 0).im = sgk e 0 ^ (0 + 1) * sgk e 1 * (wC y ^ 0).im
      | zero => simp
      | succ n ih =>
        --> ih : (wC ((fl e) y) ^ n).re = sgk e 0 ^ n * (wC y ^ n).re ∧ (wC ((fl e) y) ^ n).im = sgk e 0 ^ (n + 1) * sgk e 1 * (wC y ^ n).im
        --> ⊢ (wC ((fl e) y) ^ (n + 1)).re = sgk e 0 ^ (n + 1) * (wC y ^ (n + 1)).re ∧ (wC ((fl e) y) ^ (n + 1)).im = sgk e 0 ^ (n + 1 + 1) * sgk e 1 * (wC y ^ (n + 1)).im
        simp only [pow_succ, Complex.mul_re, Complex.mul_im, ih.1, ih.2]; simp only [wC, fl_ap]
        rcases sgk_c e 0 with h | h <;> rcases sgk_c e 1 with k | k <;> rw [h, k] <;> constructor <;> ring
    have c : sn m = 0 ∨ sn m = 1 := by unfold sn; /-> ⊢ (if m = 0 then 0 else (m + 1) % 2) = 0 ∨ (if m = 0 then 0 else (m + 1) % 2) = 1 -/ split <;> omega
    simp only [a, Complex.mul_re, (b _).1, (b _).2, uC]
    --> ⊢ sgk e 2 ^ (l - ma m) * Geg (ma m) (y.ofLp 2) (l - ma m) * ((1 - ↑(sn m)) * (sgk e 0 ^ ma m * (wC y ^ ma m).re) - -↑(sn m) * (sgk e 0 ^ (ma m + 1) * sgk e 1 * (wC y ^ ma m).im)) = … * (Geg (ma m) (y.ofLp 2) (l - ma m) * ((1 - ↑(sn m)) * (wC y ^ ma m).re - -↑(sn m) * (wC y ^ ma m).im))
    rcases c with c | c <;> rw [c] <;> push_cast <;> ring
  ext x; by_cases h : x = 0
  --> x : Space;  h : x = 0  ⊢ (ob p l m ∘ ⇑(fl e)) x = (sgY e l m • ob p l m) x
  · simp [h, ob, sf]
  --> x : Space;  h : ¬x = 0  ⊢ (ob p l m ∘ ⇑(fl e)) x = (sgY e l m • ob p l m) x
  have := Y (‖x‖⁻¹ • x) (norm_smul_inv_norm h)
  --> this : (ev ((fl e) (‖x‖⁻¹ • x))) (Y0 l m) = sgY e l m * (ev (‖x‖⁻¹ • x)) (Y0 l m)
  rw [map_smul] at this
  --> this : (ev (‖x‖⁻¹ • (fl e) x)) (Y0 l m) = sgY e l m * (ev (‖x‖⁻¹ • x)) (Y0 l m)
  simp only [Function.comp, ob, fl_sf, LinearIsometryEquiv.norm_map, YP, MvPolynomial.smul_eq_C_mul, map_mul, ev_C, this, Pi.smul_apply, smul_eq_mul]; /-> ⊢ kc * (sf x * sf x) * Polynomial.eval (1 - sf x) p * ((√(AP (Y0 l m * Y0 l m)))⁻¹ * (sgY e l m * (ev (‖x‖⁻¹ • x)) (Y0 l m))) = sgY e l m * (kc * (sf x * sf x) * Polynomial.eval (1 - sf x) p * ((√(AP (Y0 l m * Y0 l m)))⁻¹ * (ev (‖x‖⁻¹ • x)) (Y0 l m))) -/ ring
end

end
section
open MeasureTheory Filter Topology Finset
noncomputable section
def PI : RX →ₗ[ℝ] ℝ where
  toFun p := ∫ t in (0:ℝ)..1, p.eval t
  map_add' p q := by simpa using intervalIntegral.integral_add (p.continuous.intervalIntegrable 0 1) (q.continuous.intervalIntegrable 0 1)
  map_smul' c p := by simp
lemma PI_eq (p) : PI p = ∫ t in (0:ℝ)..1, p.eval t := rfl
lemma PI_C (c p) : PI (pC c*p) = c*PI p := by simp [PI_eq]
lemma PI_pos {p : RX} (h : ∀ t, 0 < t → t < 1 → 0 ≤ p.eval t) : 0 ≤ PI p := by
  rw [PI_eq, intervalIntegral.integral_of_le zero_le_one, integral_Ioc_eq_integral_Ioo]
  --> ⊢ 0 ≤ ∫ (t : ℝ) in Set.Ioo 0 1, Polynomial.eval t p ∂volume
  exact setIntegral_nonneg measurableSet_Ioo fun t a => h t a.1 a.2
abbrev pD : RX →ₗ[ℝ] RX := Polynomial.derivative
lemma PI_der (p) : PI (pD p) = p.eval 1-p.eval 0 :=
  intervalIntegral.integral_eq_sub_of_hasDerivAt (fun x _ => p.hasDerivAt x) ((pD p).continuous.intervalIntegrable _ _)
lemma PI_cg {p q : RX} (h : ∀ t, p.eval t = q.eval t) : PI p = PI q := by simp only [PI_eq, h]
macro "pev" : tactic => `(tactic| simp only [Polynomial.eval_add, Polynomial.eval_sub, Polynomial.eval_mul, Polynomial.eval_pow, Polynomial.eval_neg, Polynomial.eval_X, Polynomial.eval_C, Polynomial.eval_one, Polynomial.eval_zero, Polynomial.eval_ofNat, Polynomial.eval_finset_sum, Polynomial.eval_smul, smul_eq_mul])
def F1 (a : ℝ) (V p q : RX) := PI (pC (a/2)*(pT^2*pS^4*(pD p*pD q))+V*(p*q))
lemma F1_sy (a V p q) : F1 a V p q = F1 a V q p := by unfold F1; congr 1; /-> ⊢ pC (a / 2) * (pT ^ 2 * pS ^ 4 * (pD p * pD q)) + V * (p * q) = pC (a / 2) * (pT ^ 2 * pS ^ 4 * (pD q * pD p)) + V * (q * p) -/ ring
lemma F1_add (a V p q r) : F1 a V (p+q) r = F1 a V p r+F1 a V q r := by unfold F1; rw [← map_add, pD.map_add]; congr 1; /-> ⊢ pC (a / 2) * (pT ^ 2 * pS ^ 4 * ((pD p + pD q) * pD r)) + V * ((p + q) * r) = pC (a / 2) * (pT ^ 2 * pS ^ 4 * (pD p * pD r)) + V * (p * r) + (pC (a / 2) * (pT ^ 2 * pS ^ 4 * (pD q * pD r)) + V * (q * r)) -/ ring
lemma F1_C (a V c p r) : F1 a V (pC c*p) r = c*F1 a V p r := by unfold F1; rw [← PI_C, Polynomial.derivative_C_mul]; congr 1; /-> ⊢ pC (a / 2) * (pT ^ 2 * pS ^ 4 * (Polynomial.C c * Polynomial.derivative p * pD r)) + V * (pC c * p * r) = pC c * (pC (a / 2) * (pT ^ 2 * pS ^ 4 * (pD p * pD r)) + V * (p * r)) -/ ring
lemma F1_sub (a V p q r) : F1 a V (p-q) r = F1 a V p r-F1 a V q r := by rw [eq_sub_iff_add_eq, ← F1_add]; /-> ⊢ F1 a V (p - q + q) r = F1 a V p r -/ simp
lemma F1_lc {ι} (a V r) (s : Finset ι) (x : ι → ℝ) (p : ι → RX) : F1 a V (∑ i ∈ s, pC (x i)*p i) r = ∑ i ∈ s, x i*F1 a V (p i) r := by
  classical
  induction s using Finset.induction with
  --> ⊢ F1 a V (∑ i ∈ ∅, pC (x i) * p i) r = ∑ i ∈ ∅, x i * F1 a V (p i) r
  | empty => simp [F1]
  --> i : ι;  h : i ∉ s;  e : F1 a V (∑ i ∈ s, pC (x i) * p i) r = ∑ i ∈ s, x i * F1 a V (p i) r
  --> ⊢ F1 a V (∑ i ∈ insert i s, pC (x i) * p i) r = ∑ i ∈ insert i s, x i * F1 a V (p i) r
  | insert i s h e => rw [sum_insert h, sum_insert h, F1_add, F1_C, e]
lemma F1_sq (a V p q) : F1 a V (p+q) (p+q) = F1 a V p p+2*F1 a V p q+F1 a V q q := by
  rw [F1_add, F1_sy a V p, F1_sy a V q, F1_add, F1_add, F1_sy a V q p]; /-> ⊢ F1 a V p p + F1 a V p q + (F1 a V p q + F1 a V q q) = F1 a V p p + 2 * F1 a V p q + F1 a V q q -/ ring
lemma F1_0 (V p q) : F1 0 V p q = PI (V*(p*q)) := by simp [F1]
def pJ : RX := pT*pS^3
abbrev JJ := F1 0 pJ
abbrev JA := F1 2 0
lemma F1_sp (a V p q) : F1 a V p q = a/2*JA p q+F1 0 V p q := by simp [F1, PI_C]
lemma F1_pos {V : RX} (h : ∀ t, 0 < t → t < 1 → 0 ≤ V.eval t) (p) : 0 ≤ F1 0 V p p := by
  rw [F1_0]; refine PI_pos fun t a b => ?_; pev; /-> t : ℝ;  a : 0 < t;  b : t < 1  ⊢ 0 ≤ Polynomial.eval t V * (Polynomial.eval t p * Polynomial.eval t p) -/ exact mul_nonneg (h t a b) (mul_self_nonneg _)
lemma JJ_pos (p) : 0 ≤ JJ p p := F1_pos (fun t a b => by have := sub_pos.2 b; unfold pJ; pev; positivity) p
lemma JA_pos (p) : 0 ≤ JA p p := PI_pos fun t a b => by pev; rw [zero_mul, ← sq]; /-> ⊢ 0 ≤ 2 / 2 * (t ^ 2 * (1 - t) ^ 4 * Polynomial.eval t (pD p) ^ 2) + 0 -/ positivity
def DLt (n : ℕ) (p : RX) := ∀ i, n ≤ i → p.coeff i = 0
lemma DLt_iff {n p} : DLt (n+1) p ↔ p.natDegree ≤ n := Polynomial.natDegree_le_iff_coeff_eq_zero.symm
lemma DLt.up {n p} (h : DLt n p) : DLt (n+1) p := fun i a => h i (by omega)
lemma JJ_proj (n) : ∀ τ, ∃ β, DLt n β ∧ ∀ q, DLt n q → JJ q (τ-β) = 0 := by
  induction n with
  --> ⊢ ∀ (τ : RX), ∃ β, DLt 0 β ∧ ∀ (q : RX), DLt 0 q → JJ q (τ - β) = 0
  | zero => exact fun τ => ⟨0, fun _ _ => rfl, fun q h => by rw [show q = 0 from Polynomial.ext fun i => h i (by omega)]; /-> τ q : RX;  h : DLt 0 q  ⊢ JJ 0 (τ - 0) = 0 -/ simp [F1]⟩
  | succ n ih =>
    --> ih : ∀ (τ : RX), ∃ β, DLt n β ∧ ∀ (q : RX), DLt n q → JJ q (τ - β) = 0
    --> ⊢ ∀ (τ : RX), ∃ β, DLt (n + 1) β ∧ ∀ (q : RX), DLt (n + 1) q → JJ q (τ - β) = 0
    intro τ; obtain ⟨β, b1, b2⟩ := ih τ; obtain ⟨γ, c1, c2⟩ := ih (pT^n)
    --> τ β : RX;  b1 : DLt n β;  b2 : ∀ (q : RX), DLt n q → JJ q (τ - β) = 0;  γ : RX;  c1 : DLt n γ
    --> c2 : ∀ (q : RX), DLt n q → JJ q (pT ^ n - γ) = 0
    have e1 (i) (h : n ≤ i) : (pT^n-γ).coeff i = if i = n then 1 else 0 := by simp [c1 i h]
    generalize pT^n-γ = e at *
    --> e : RX;  c2 : ∀ (q : RX), DLt n q → JJ q e = 0
    --> e1 : ∀ (i : ℕ), n ≤ i → Polynomial.coeff e i = if i = n then 1 else 0
    obtain ⟨c, hc⟩ : ∃ c, JJ e (τ-β) = c*JJ e e := by
      by_cases z : JJ e e = 0
      --> z : JJ e e = 0
      · refine ⟨0, ?_⟩
        --> ⊢ JJ e (τ - β) = 0 * JJ e e
        have := discrim_le_zero (a := JJ e e) (b := 2*JJ e (τ-β)) (c := JJ (τ-β) (τ-β)) fun x => by
          --> x : ℝ  ⊢ 0 ≤ JJ e e * (x * x) + 2 * JJ e (τ - β) * x + JJ (τ - β) (τ - β)
          have := JJ_pos (pC x*e+(τ-β)); unfold JJ at *; rw [F1_sq, F1_C, F1_C, F1_sy _ _ e, F1_C] at this; /-> ih : ∀ (τ : RX), ∃ β, DLt n β ∧ ∀ (q : RX), DLt n q → F1 0 pJ q (τ - β) = 0;  b2 : ∀ (q : RX), DLt n q → F1 0 pJ q (τ - β) = 0;  c2 : ∀ (q : RX), DLt n q → F1 0 pJ q e = 0;  z : F1 0 pJ e e = 0;  this : 0 ≤ x * (x * F1 0 pJ e e) + 2 * (x * F1 0 pJ e (τ - β)) + F1 0 pJ (τ - β) (τ - β)  ⊢ 0 ≤ F1 0 pJ e e * (x * x) + 2 * F1 0 pJ e (τ - β) * x + F1 0 pJ (τ - β) (τ - β) -/ linarith
        --> this : discrim (JJ e e) (2 * JJ e (τ - β)) (JJ (τ - β) (τ - β)) ≤ 0
        rw [discrim, z] at this; /-> this : (2 * JJ e (τ - β)) ^ 2 - 4 * 0 * JJ (τ - β) (τ - β) ≤ 0 -/ nlinarith
      --> z : ¬JJ e e = 0
      · exact ⟨_, (div_mul_cancel₀ _ z).symm⟩
    have E (q) : JJ q (τ-(β+pC c*e)) = JJ q (τ-β)-c*JJ q e := by
      unfold JJ; /-> ⊢ F1 0 pJ q (τ - (β + pC c * e)) = F1 0 pJ q (τ - β) - c * F1 0 pJ q e -/ rw [← sub_sub, F1_sy, F1_sub, F1_C, F1_sy _ _ q, F1_sy _ _ q]
    refine ⟨β+pC c*e, fun i h => ?_, fun q h => ?_⟩
    --> i : ℕ;  h : n + 1 ≤ i  ⊢ Polynomial.coeff (β + pC c * e) i = 0
    · simp [b1 i (by omega), e1 i (by omega), show i ≠ n by omega]
    --> q : RX;  h : DLt (n + 1) q  ⊢ JJ q (τ - (β + pC c * e)) = 0
    have d : DLt n (q-pC (q.coeff n)*e) := fun i a => by
      --> i : ℕ;  a : n ≤ i  ⊢ Polynomial.coeff (q - pC (Polynomial.coeff q n) * e) i = 0
      by_cases z : i = n
      --> z : i = n
      · simp [z, e1]
      --> z : ¬i = n
      · simp [z, e1 i a, h i (by omega)]
    have u := b2 _ d; have v := c2 _ d
    --> u : JJ (q - pC (Polynomial.coeff q n) * e) (τ - β) = 0
    --> v : JJ (q - pC (Polynomial.coeff q n) * e) e = 0
    rw [E]; unfold JJ at *; rw [F1_sub, F1_C] at u v; linear_combination u-c*v+q.coeff n*hc
def pL (p : RX) : RX := pT*(pT*pD (pD p))-pT*pD (pD p)+6*(pT*pD p)-2*pD p
lemma pL_co (p : RX) (i : ℕ) : (pL p).coeff i = i*(i+5)*p.coeff i-(i+1)*(i+2)*p.coeff (i+1) := by
  rcases i with _|_|i <;> simp [pL, Polynomial.coeff_derivative] <;> ring
lemma JA_L (p q) : JA p q = JJ (pL p) q := by
  have := PI_der (pT^2*pS^4*pD p*q)
  --> this : PI (pD (pT ^ 2 * pS ^ 4 * pD p * q)) = Polynomial.eval 1 (pT ^ 2 * pS ^ 4 * pD p * q) - Polynomial.eval 0 (pT ^ 2 * pS ^ 4 * pD p * q)
  rw [← sub_eq_zero, JA, JJ, F1, F1, ← map_sub]
  --> ⊢ PI (pC (2 / 2) * (pT ^ 2 * pS ^ 4 * (pD p * pD q)) + 0 * (p * q) - (pC (0 / 2) * (pT ^ 2 * pS ^ 4 * (pD (pL p) * pD q)) + pJ * (pL p * q))) = 0
  refine (PI_cg fun t => ?_).trans (this.trans (by simp))
  --> t : ℝ  ⊢ Polynomial.eval t … = Polynomial.eval t (pD (pT ^ 2 * pS ^ 4 * pD p * q))
  simp [pL, pJ, Polynomial.derivative_pow]; ring
lemma DLt.L {n p} (h : DLt n p) : DLt n (pL p) := fun i a => by simp [pL_co, h i a, h (i+1) (by omega)]
lemma JA_gap (k) : ∀ (n : ℕ) τ, DLt (n+k) τ → (∀ q, DLt n q → JJ q τ = 0) → n*(n+5)*JJ τ τ ≤ JA τ τ := by
  induction k with
  --> ⊢ ∀ (n : ℕ) (τ : RX), DLt (n + 0) τ → (∀ (q : RX), DLt n q → JJ q τ = 0) → ↑n * (↑n + 5) * JJ τ τ ≤ JA τ τ
  | zero => intro n τ a b; rw [b τ a]; /-> n : ℕ;  τ : RX;  a : DLt (n + 0) τ;  b : ∀ (q : RX), DLt n q → JJ q τ = 0  ⊢ ↑n * (↑n + 5) * 0 ≤ JA τ τ -/ simpa using JA_pos τ
  | succ k ih =>
    --> ih : ∀ (n : ℕ) (τ : RX), DLt (n + k) τ → (∀ (q : RX), DLt n q → JJ q τ = 0) → ↑n * (↑n + 5) * JJ τ τ ≤ JA τ τ
    --> ⊢ ∀ (n : ℕ) (τ : RX), DLt (n + (k + 1)) τ → (∀ (q : RX), DLt n q → JJ q τ = 0) → ↑n * (↑n + 5) * JJ τ τ ≤ JA τ τ
    intro n τ a b; obtain ⟨β, b1, b2⟩ := JJ_proj (n+1) τ
    --> n : ℕ;  τ : RX;  a : DLt (n + (k + 1)) τ;  b : ∀ (q : RX), DLt n q → JJ q τ = 0;  β : RX
    --> b1 : DLt (n + 1) β;  b2 : ∀ (q : RX), DLt (n + 1) q → JJ q (τ - β) = 0
    have I := ih (n+1) (τ-β) (fun i h => by simp [a i (by omega), b1 i (by omega)]) b2
    --> I : ↑(n + 1) * (↑(n + 1) + 5) * JJ (τ - β) (τ - β) ≤ JA (τ - β) (τ - β)
    have d : DLt n (pL β-pC (n*(n+5))*β) := fun i h => by
      --> i : ℕ;  h : n ≤ i  ⊢ Polynomial.coeff (pL β - pC (↑n * (↑n + 5)) * β) i = 0
      rw [Polynomial.coeff_sub, Polynomial.coeff_C_mul, pL_co, b1 (i+1) (by omega)]
      --> ⊢ ↑i * (↑i + 5) * Polynomial.coeff β i - (↑i + 1) * (↑i + 2) * 0 - ↑n * (↑n + 5) * Polynomial.coeff β i = 0
      rcases h.eq_or_lt with rfl|h
      --> h : n ≤ n
      --> ⊢ ↑n * (↑n + 5) * Polynomial.coeff β n - (↑n + 1) * (↑n + 2) * 0 - ↑n * (↑n + 5) * Polynomial.coeff β n = 0
      · ring
      --> h : n < i
      · simp [b1 i h]
    have u := b _ d; have v := b2 _ d.up; have w := (JA_L _ _).trans (b2 _ b1.L); have z := b2 _ b1; have y := JA_L β β
    --> u : JJ (pL β - pC (↑n * (↑n + 5)) * β) τ = 0;  v : JJ (pL β - pC (↑n * (↑n + 5)) * β) (τ - β) = 0
    --> w : JA β (τ - β) = 0;  z : JJ β (τ - β) = 0;  y : JA β β = JJ (pL β) β
    obtain ⟨σ, rfl⟩ : ∃ σ, τ = β+σ := ⟨τ-β, by ring⟩
    --> ⊢ ↑n * (↑n + 5) * JJ (β + σ) (β + σ) ≤ JA (β + σ) (β + σ)
    have p := JJ_pos σ
    --> p : 0 ≤ JJ σ σ
    simp only [JJ, JA, add_sub_cancel_left] at I u v w z y p ⊢
    --> y : F1 2 0 β β = F1 0 pJ (pL β) β;  u : F1 0 pJ (pL β - pC (↑n * (↑n + 5)) * β) (β + σ) = 0
    --> p : 0 ≤ F1 0 pJ σ σ;  I : ↑(n + 1) * (↑(n + 1) + 5) * F1 0 pJ σ σ ≤ F1 2 0 σ σ
    --> v : F1 0 pJ (pL β - pC (↑n * (↑n + 5)) * β) σ = 0;  w : F1 2 0 β σ = 0;  z : F1 0 pJ β σ = 0
    --> ⊢ ↑n * (↑n + 5) * F1 0 pJ (β + σ) (β + σ) ≤ F1 2 0 (β + σ) (β + σ)
    rw [F1_sy, F1_add, F1_sy _ _ σ, v, F1_sy, F1_sub, F1_C] at u
    --> u : F1 0 pJ (pL β) β - ↑n * (↑n + 5) * F1 0 pJ β β + 0 = 0
    rw [F1_sq, F1_sq, w, z]; push_cast at I; /-> I : (↑n + 1) * (↑n + 1 + 5) * F1 0 pJ σ σ ≤ F1 2 0 σ σ  ⊢ ↑n * (↑n + 5) * (F1 0 pJ β β + 2 * 0 + F1 0 pJ σ σ) ≤ F1 2 0 β β + 2 * 0 + F1 2 0 σ σ -/ nlinarith [mul_nonneg (Nat.cast_nonneg (α := ℝ) n) p]
def VV (a : ℝ) (W : RX) (l : ℕ) : RX := pT*W+pC a*(2*pT*pS^3-pT^2*pS^2+pC (l*(l+1)/2)*pS^2)
def Nic (l : ℕ) (p : RX) := ∃ (g : RX) (e : ℕ), p = pT^e*pS^3*g ∧ (l = 0 ∨ 0 < e) ∧ e+g.natDegree ≤ 101
lemma pS_deg : pS.natDegree ≤ 1 := by unfold pS; /-> ⊢ Polynomial.natDegree (1 - Polynomial.X) ≤ 1 -/ compute_degree
lemma deg_ts (e k : ℕ) (g : RX) : (pT^e*pS^k*g).natDegree ≤ e+k+g.natDegree :=
  Polynomial.natDegree_mul_le_of_le (Polynomial.natDegree_mul_le_of_le (by simp) (by simpa only [mul_one] using Polynomial.natDegree_pow_le_of_le k pS_deg)) le_rfl
lemma Nic.deg {l p} (h : Nic l p) : p.natDegree ≤ 104 := by
  obtain ⟨g, e, rfl, _, h⟩ := h; have := deg_ts e 3 g; /-> g : RX;  e : ℕ;  left✝ : l = 0 ∨ 0 < e;  h : e + Polynomial.natDegree g ≤ 101;  this : Polynomial.natDegree (pT ^ e * pS ^ 3 * g) ≤ e + 3 + Polynomial.natDegree g  ⊢ Polynomial.natDegree (pT ^ e * pS ^ 3 * g) ≤ 104 -/ omega
lemma PD.t1 : PD 1 fun t : ℝ => 1-t := ⟨pS, pS_deg, by simp⟩
lemma Nic.z {l p} (h : Nic l p) {σ} (o : ∀ q, DLt 139 q → JJ q σ = 0) {W : RX} (w : W.natDegree ≤ 37) (b a c) : F1 b (VV a W l+pC c*pJ) p σ = 0 := by
  rw [F1_sp, JA_L, o _ (DLt_iff.2 (h.deg.trans (by norm_num))).L, mul_zero, zero_add]
  --> ⊢ F1 0 (VV a W l + pC c * pJ) p σ = 0
  have dp := PD.p h.deg
  --> dp : PD 104 fun t => Polynomial.eval t p
  obtain ⟨g, e, hp, u, d⟩ := h
  --> g : RX;  e : ℕ;  hp : p = pT ^ e * pS ^ 3 * g;  u : l = 0 ∨ 0 < e
  --> d : e + Polynomial.natDegree g ≤ 101
  have dh : PD 101 fun t => (pT^e*pS^0*g).eval t := PD.p ((deg_ts _ _ _).trans (by omega))
  have dk : PD 103 fun t => (pT^(e-1)*pS^2*g).eval t := PD.p ((deg_ts _ _ _).trans (by omega))
  have dm : PD 104 fun t => (pT^(e+1)*pS^2*g).eval t := PD.p ((deg_ts _ _ _).trans (by omega))
  obtain ⟨q, q1, q2⟩ : PD 138 _ := ((((PD.p w).mul dh).add ((dp.cm (2*a+c)).le (by norm_num))).add ((dk.cm (a*(l*(l+1)/2))).le (by norm_num))).add ((dm.cm (-a)).le (by norm_num))
  --> q : Polynomial ℝ;  q1 : q.natDegree ≤ 138
  --> q2 : ∀ (x : ℝ), (fun x => Polynomial.eval x W * Polynomial.eval x (pT ^ e * pS ^ 0 * g) + (2 * a + c) * Polynomial.eval x p + a * (↑l * (↑l + 1) / 2) * Polynomial.eval x (pT ^ (e - 1) * pS ^ 2 * g) + -a * Polynomial.eval x (pT ^ (e + 1) * pS ^ 2 * g)) x = Polynomial.eval x q
  refine Eq.trans ?_ (o q (DLt_iff.2 q1)); rw [JJ, F1_0, F1_0]; refine PI_cg fun t => ?_
  --> t : ℝ  ⊢ Polynomial.eval t ((VV a W l + pC c * pJ) * (p * σ)) = Polynomial.eval t (pJ * (q * σ))
  unfold VV pJ; pev; rw [← q2, hp]; pev
  rcases u with rfl|u
  --> q2 : ∀ (x : ℝ), (fun x => … + a * (↑0 * (↑0 + 1) / 2) * … + …) x = Polynomial.eval x q  ⊢ (long)
  · push_cast; ring
  --> u : 0 < e  ⊢ (long)
  · obtain ⟨e, rfl⟩ := Nat.exists_eq_add_one.2 u; rw [Nat.add_sub_cancel]; ring
def PSD (n : ℕ) (m : ℕ → ℕ → ℝ) := … (left out)
lemma PSD.bf {n m} (h : PSD n m) (x) : 0 ≤ BF (range n) m x x := (h x).trans_eq (by unfold BF; scr)
lemma push1 {ι : Type} {n} {s : Finset ι} {r : ι → ℕ} (h : ∀ a ∈ s, r a < n) (x : ι → ℝ) (f : ℕ → ℝ) : ∑ i ∈ range n, (∑ a ∈ s, if r a = i then x a else 0)*f i = ∑ a ∈ s, x a*f (r a) := by
  simp only [sum_mul]; rw [sum_comm]; sci a ha; /-> a : ι;  ha : a ∈ s  ⊢ ∑ x_1 ∈ range n, (if r a = x_1 then x a else 0) * f x_1 = x a * f (r a) -/ simp [h a ha]
lemma BF_n {ι : Type} (s : Finset ι) (K x y) : BF s K x y = ∑ i ∈ s, x i*∑ j ∈ s, y j*K i j := by simp only [BF, mul_sum]; /-> ⊢ ∑ i ∈ s, ∑ j ∈ s, K i j * (x i * y j) = ∑ x_1 ∈ s, ∑ i ∈ s, x x_1 * (y i * K x_1 i) -/ scr
lemma PSD.push {n m} (h : PSD n m) {ι : Type} (s : Finset ι) (r : ι → ℕ) (hr : ∀ a ∈ s, r a < n) (x) : 0 ≤ BF s (fun a b => m (r a) (r b)) x x := by
  simpa only [BF_n, push1 hr] using h.bf fun i => ∑ a ∈ s, if r a = i then x a else 0
lemma PSD.two {n k} {A B D : ℕ → ℕ → ℝ} (h : PSD (n+k) fun i j => if i < n then (if j < n then A i j else B (j-n) i) else if j < n then B (i-n) j else D (i-n) (j-n))
    {ι : Type} (s : Finset ι) (r : ι → ℕ) (hr : ∀ a ∈ s, r a < k) (y x) : 0 ≤ BF (range n) A y y+2*∑ a ∈ s, x a*∑ i ∈ range n, y i*B (r a) i+BF s (fun a b => D (r a) (r b)) x x := by
  have := h.push ((range n).disjSum s) (Sum.elim id fun a => n+r a) (by rintro (a|a) u; simp at u ⊢; omega; simpa using hr a (by simpa using u)) (Sum.elim y x)
  simp +contextual only [BF, sum_disjSum, Sum.elim_inl, Sum.elim_inr, id, add_lt_iff_neg_left, not_lt_zero, if_false, Nat.add_sub_cancel_left, sum_add_distrib] at this
  refine this.trans_eq ?_
  simp only [BF, sum_range, Fin.is_lt, if_true]; rw [sum_comm (s := univ) (t := s), two_mul]; simp only [mul_sum]
  --> ⊢ ∑ x, ∑ x_1, A ↑x ↑x_1 * (y ↑x * y ↑x_1) + ∑ x_1 ∈ s, ∑ x_2, B (r x_1) ↑x_2 * (x x_1 * y ↑x_2) + (∑ y_1 ∈ s, ∑ x_1, B (r y_1) ↑x_1 * (y ↑x_1 * x y_1) + ∑ x_1 ∈ s, ∑ x_2 ∈ s, D (r x_1) (r x_2) * (x x_1 * x x_2)) = ∑ x, ∑ x_1, A ↑x ↑x_1 * (y ↑x * y ↑x_1) + (∑ x_1 ∈ s, ∑ i, x x_1 * (y ↑i * B (r x_1) ↑i) + ∑ x_1 ∈ s, ∑ i, x x_1 * (y ↑i * B (r x_1) ↑i)) + ∑ x_1 ∈ s, ∑ x_2 ∈ s, D (r x_1) (r x_2) * (x x_1 * x x_2)
  rw [← add_assoc, ← add_assoc]; congr 2; congr 1; /-> ⊢ ∑ x_1 ∈ s, ∑ x_2, B (r x_1) ↑x_2 * (x x_1 * y ↑x_2) = ∑ x_1 ∈ s, ∑ i, x x_1 * (y ↑i * B (r x_1) ↑i) -/ all_goals scr
def LgP (N x : ℕ) : RX := pC (Lp0 N x (qt N x))⁻¹*∏ y ∈ (range N).erase x, (pT-pC (qt N y))
lemma LgP_ev (N x t) : (LgP N x).eval t = Lg N x t := by simp [LgP, Lg, Lp0_eq, Polynomial.eval_prod, div_eq_inv_mul]
lemma LgP_deg {N x} (h : x < N+1) : (LgP (N+1) x).natDegree ≤ N :=
  (Polynomial.natDegree_C_mul_le _ _).trans ((Polynomial.natDegree_prod_le _ _).trans (by simp [h]))
lemma LgP_itp {N} {p : RX} (h : p.natDegree < N) : p = ∑ x ∈ range N, pC (p.eval (qt N x))*LgP N x :=
  Polynomial.eq_of_infinite_eval_eq _ _ ((Set.Ioo_infinite zero_lt_one).mono fun t a => by
    --> ⊢ t ∈ {x | Polynomial.eval x p = Polynomial.eval x (∑ x ∈ range N, pC (Polynomial.eval (qt N x) p) * LgP N x)}
    show _ = _; pev; simp only [LgP_ev]; /-> ⊢ Polynomial.eval t p = ∑ x ∈ range N, Polynomial.eval (qt N x) p * Lg N x t -/ exact (PD.p le_rfl).po.itp h a.1 a.2)
lemma LgP_der {N x t} (h : ∀ y < N, t ≠ qt N y) : (pD (LgP N x)).eval t = Lg N x t*∑ y ∈ range N, if y = x then 0 else 1/(t-qt N y) := by
  rw [← LgP_ev, LgP, Polynomial.derivative_C_mul, Polynomial.derivative_prod_finset]; pev
  --> ⊢ (Lp0 N x (qt N x))⁻¹ * ∑ x_1 ∈ (range N).erase x, Polynomial.eval t (∏ b ∈ ((range N).erase x).erase x_1, (pT - pC (qt N b))) * Polynomial.eval t (Polynomial.derivative (pT - pC (qt N x_1))) = (Lp0 N x (qt N x))⁻¹ * Polynomial.eval t (∏ b ∈ (range N).erase x, (pT - pC (qt N b))) * …
  rw [mul_assoc, sum_ite, sum_const_zero, zero_add, filter_ne', mul_sum _ _ (Polynomial.eval _ _)]; congr 1; sci y hy
  --> y : ℕ;  hy : y ∈ (range N).erase x
  --> ⊢ Polynomial.eval t (∏ b ∈ ((range N).erase x).erase y, (pT - pC (qt N b))) * Polynomial.eval t (Polynomial.derivative (pT - pC (qt N y))) = … * (1 / (t - qt N y))
  have := sub_ne_zero.2 (h y (mem_range.1 (mem_of_mem_erase hy)))
  --> this : t - qt N y ≠ 0
  rw [← mul_prod_erase _ _ hy]; simp; /-> ⊢ … = (t - qt N y) * Polynomial.eval t (∏ b ∈ ((range N).erase x).erase y, (pT - pC (qt N b))) * (t - qt N y)⁻¹ -/ field_simp
def TH (a c : ℝ) (W : RX) (l : ℕ) (z : ℕ → RX) (i j : ℕ) := F1 a (pC (-c)*pJ) (LgP 139 i) (LgP 139 j)+
  ∑ k ∈ range 100, F1 0 (VV a W l+pC c*pJ) (z k) (LgP 139 i)*F1 0 (VV a W l+pC c*pJ) (z k) (LgP 139 j)
lemma F1_bf (a V) (s : Finset ℕ) (x : ℕ → ℝ) (p : ℕ → RX) : F1 a V (∑ i ∈ s, pC (x i)*p i) (∑ i ∈ s, pC (x i)*p i) = BF s (fun i j => F1 a V (p i) (p j)) x x := by
  rw [F1_lc, BF_n]; sc; rw [F1_sy, F1_lc]; congr 1; sc; /-> x✝³ : ℕ;  x✝² : x✝³ ∈ s;  x✝¹ : ℕ;  x✝ : x✝¹ ∈ s  ⊢ x x✝¹ * F1 a V (p x✝¹) (p x✝³) = x x✝¹ * F1 a V (p x✝³) (p x✝¹) -/ rw [F1_sy]
lemma tail1 {a c : ℝ} {W : RX} {l} {z : ℕ → RX} (ha : 0 ≤ a) (hc : c ≤ a*10008) (w : W.natDegree ≤ 37) (hz : ∀ k, Nic l (z k))
    (hG : ∀ t, 0 < t → t < 1 → 0 ≤ (VV a W l+pC c*pJ).eval t) (hB : PSD 100 fun i j => (if i = j then 1 else 0)-F1 0 (VV a W l+pC c*pJ) (z i) (z j)) (τ) :
    ∃ y, BF (range 139) (TH a c W l z) y y ≤ F1 a (VV a W l) τ τ ∧ ∀ b (U p : RX), U.natDegree ≤ 37 → Nic l p → F1 b (VV b U l) p τ = ∑ i ∈ range 139, y i*F1 b (VV b U l) p (LgP 139 i) := by
  obtain ⟨β, b1, b2⟩ := JJ_proj 139 τ
  --> β : RX;  b1 : DLt 139 β;  b2 : ∀ (q : RX), DLt 139 q → JJ q (τ - β) = 0
  obtain ⟨σ, rfl⟩ : ∃ σ, τ = β+σ := ⟨τ-β, by ring⟩
  --> ⊢ ∃ y, BF (range 139) (TH a c W l z) y y ≤ F1 a (VV a W l) (β + σ) (β + σ) ∧ ∀ (b : ℝ) (U p : RX), Polynomial.natDegree U ≤ 37 → Nic l p → F1 b (VV b U l) p (β + σ) = …
  rw [add_sub_cancel_left] at b2
  --> b2 : ∀ (q : RX), DLt 139 q → JJ q σ = 0
  have e := LgP_itp (N := 139) (Nat.lt_succ_of_le (DLt_iff.1 b1))
  --> e : β = ∑ x ∈ range 139, pC (Polynomial.eval (qt 139 x) β) * LgP 139 x
  obtain ⟨y, e⟩ : ∃ y : ℕ → ℝ, β = ∑ x ∈ range 139, pC (y x)*LgP 139 x := ⟨_, e⟩
  have E (b a c) (U p : RX) (u : U.natDegree ≤ 37) (n : Nic l p) : F1 b (VV a U l+pC c*pJ) p (β+σ) = ∑ i ∈ range 139, y i*F1 b (VV a U l+pC c*pJ) p (LgP 139 i) := by
    rw [F1_sy, F1_add, F1_sy _ _ σ, n.z b2 u, add_zero, e, F1_lc]; sc; /-> x✝ : x✝¹ ∈ range 139  ⊢ y x✝¹ * F1 b (VV a U l + pC c * pJ) (LgP 139 x✝¹) p = y x✝¹ * F1 b (VV a U l + pC c * pJ) p (LgP 139 x✝¹) -/ rw [F1_sy]
  refine ⟨y, ?_, fun b U p u n => by simpa only [map_zero, zero_mul, add_zero] using E b b 0 U p u n⟩
  --> ⊢ BF (range 139) (TH a c W l z) y y ≤ F1 a (VV a W l) (β + σ) (β + σ)
  have E := fun k => E 0 a c W _ w (hz k)
  --> E : ∀ (k : ℕ), F1 0 (VV a W l + pC c * pJ) (z k) (β + σ) = ∑ i ∈ range 139, y i * F1 0 (VV a W l + pC c * pJ) (z k) (LgP 139 i)
  have s (τ) : F1 a (VV a W l) τ τ = F1 a (pC (-c)*pJ) τ τ+F1 0 (VV a W l+pC c*pJ) τ τ := by
    unfold F1; rw [← map_add]; /-> ⊢ PI (pC (a / 2) * (pT ^ 2 * pS ^ 4 * (pD τ * pD τ)) + VV a W l * (τ * τ)) = PI (pC (a / 2) * (pT ^ 2 * pS ^ 4 * (pD τ * pD τ)) + pC (-c) * pJ * (τ * τ) + (pC (0 / 2) * (pT ^ 2 * pS ^ 4 * (pD τ * pD τ)) + (VV a W l + pC c * pJ) * (τ * τ))) -/ exact PI_cg fun t => by pev; /-> t : ℝ  ⊢ (long) -/ ring
  have k (p q) : F1 a (pC (-c)*pJ) p q = a/2*JA p q-c*JJ p q := by rw [F1_sp, JJ, F1_0, F1_0, mul_assoc, PI_C]; /-> ⊢ a / 2 * JA p q + -c * PI (pJ * (p * q)) = a / 2 * JA p q - c * PI (pJ * (p * q)) -/ ring
  unfold TH; rw [s, BF_add, ← F1_bf, ← e]; refine add_le_add ?_ ?_
  --> ⊢ F1 a (pC (-c) * pJ) β β ≤ F1 a (pC (-c) * pJ) (β + σ) (β + σ)
  · have g := JA_gap (σ.natDegree+1) 139 σ (DLt_iff.2 (Nat.le_add_left _ _)) b2
    --> g : ↑139 * (↑139 + 5) * JJ σ σ ≤ JA σ σ
    rw [F1_sq, k β σ, k σ σ, JA_L β σ, b2 _ b1, b2 _ b1.L]; push_cast at g; /-> g : 139 * (139 + 5) * JJ σ σ ≤ JA σ σ  ⊢ F1 a (pC (-c) * pJ) β β ≤ F1 a (pC (-c) * pJ) β β + 2 * (a / 2 * 0 - c * 0) + (a / 2 * JA σ σ - c * JJ σ σ) -/ (set_option maxRecDepth 10000 in nlinarith [JJ_pos σ])
  --> ⊢ BF (range 139) (fun i j => ∑ k ∈ range 100, F1 0 (VV a W l + pC c * pJ) (z k) (LgP 139 i) * F1 0 (VV a W l + pC c * pJ) (z k) (LgP 139 j)) y y ≤ F1 0 (VV a W l + pC c * pJ) (β + σ) (β + σ)
  generalize VV a W l+pC c*pJ = G at *
  --> G : RX;  hG : ∀ (t : ℝ), 0 < t → t < 1 → 0 ≤ Polynomial.eval t G
  --> hB : PSD 100 fun i j => (if i = j then 1 else 0) - F1 0 G (z i) (z j)
  --> E : ∀ (k : ℕ), F1 0 G (z k) (β + σ) = ∑ i ∈ range 139, y i * F1 0 G (z k) (LgP 139 i)
  --> s : ∀ (τ : RX), F1 a (VV a W l) τ τ = F1 a (pC (-c) * pJ) τ τ + F1 0 G τ τ
  --> ⊢ BF (range 139) (fun i j => ∑ k ∈ range 100, F1 0 G (z k) (LgP 139 i) * F1 0 G (z k) (LgP 139 j)) y y ≤ F1 0 G (β + σ) (β + σ)
  generalize β+σ = τ at *
  --> E✝ : ∀ (b a c : ℝ) (U p : RX), Polynomial.natDegree U ≤ 37 → Nic l p → F1 b (VV a U l + pC c * pJ) p τ = ∑ i ∈ range 139, y i * F1 b (VV a U l + pC c * pJ) p (LgP 139 i)
  --> E : ∀ (k : ℕ), F1 0 G (z k) τ = ∑ i ∈ range 139, y i * F1 0 G (z k) (LgP 139 i)  ⊢ … ≤ F1 0 G τ τ
  have p := F1_pos hG (∑ k ∈ range 100, pC (-F1 0 G (z k) τ)*z k+τ)
  --> p : 0 ≤ F1 0 G (∑ k ∈ range 100, pC (-F1 0 G (z k) τ) * z k + τ) (∑ k ∈ range 100, pC (-F1 0 G (z k) τ) * z k + τ)
  have q := hB.bf fun k => -F1 0 G (z k) τ
  --> q : 0 ≤ BF (range 100) (fun i j => (if i = j then 1 else 0) - F1 0 G (z i) (z j)) (fun k => -F1 0 G (z k) τ) fun k => -F1 0 G (z k) τ
  rw [F1_sq, F1_bf, F1_lc] at p; rw [BF_sub] at q
  --> p : 0 ≤ (BF (range 100) (fun i j => F1 0 G (z i) (z j)) (fun k => -F1 0 G (z k) τ) fun k => -F1 0 G (z k) τ) + 2 * ∑ i ∈ range 100, -F1 0 G (z i) τ * F1 0 G (z i) τ + F1 0 G τ τ
  --> q : 0 ≤ (BF (range 100) (fun i j => if i = j then 1 else 0) (fun k => -F1 0 G (z k) τ) fun k => -F1 0 G (z k) τ) - BF (range 100) (fun i j => F1 0 G (z i) (z j)) (fun k => -F1 0 G (z k) τ) fun k => -F1 0 G (z k) τ
  have r (x : ℕ → ℝ) : BF (range 100) (fun i j => if i = j then 1 else 0) x x = ∑ k ∈ range 100, x k*x k := by
    unfold BF; sci i hi; /-> i : ℕ;  hi : i ∈ range 100  ⊢ ∑ j ∈ range 100, (fun i j => if i = j then 1 else 0) i j * (x i * x j) = x i * x i -/ simp only [ite_mul, zero_mul, one_mul, sum_ite_eq, hi, if_true]
  rw [r] at q; simp only [neg_mul, mul_neg, neg_neg, sum_neg_distrib] at p q
  --> p : 0 ≤ … + -(2 * ∑ x ∈ range 100, F1 0 G (z x) τ * F1 0 G (z x) τ) + F1 0 G τ τ
  --> q : 0 ≤ ∑ x ∈ range 100, F1 0 G (z x) τ * F1 0 G (z x) τ - …
  refine le_trans (le_of_eq ?_) (show ∑ k ∈ range 100, F1 0 G (z k) τ*F1 0 G (z k) τ ≤ _ by linarith)
  --> ⊢ … = ∑ k ∈ range 100, F1 0 G (z k) τ * F1 0 G (z k) τ
  rw [BF_sum]; sc; rw [E, sum_mul_sum, BF]; /-> x✝ : x✝¹ ∈ range 100  ⊢ ∑ i ∈ range 139, ∑ j ∈ range 139, F1 0 G (z x✝¹) (LgP 139 i) * F1 0 G (z x✝¹) (LgP 139 j) * (y i * y j) = ∑ i ∈ range 139, ∑ j ∈ range 139, y i * F1 0 G (z x✝¹) (LgP 139 i) * (y j * F1 0 G (z x✝¹) (LgP 139 j)) -/ scr
lemma SF_ob (a W p q) {l m k n} (ha : m < 2*l+1) (hb : n < 2*k+1) : SF a W (ob p l m) (ob q k n) = if l = k ∧ m = n then F1 a (VV a W l) p q else 0 := by
  rw [SF, kin_ob p q ha hb, loc_sph (Pot_wr W) (W := fun t => t*W.eval t) (fun t y u v w => by
    --> t : ℝ;  y : Space;  u : 0 < t;  v : t < 1;  w : ‖y‖ = 1
    --> ⊢ t ^ 2 * wr W (rr t • y) = t * Polynomial.eval t W
    have := sub_pos.2 v
    --> this : 0 < 1 - t
    rw [wr, sf_rr u v w, cou, sub_zero, nsm (rr0 u v) w, rr, sub_sub_cancel]; field_simp; ring) p q ha hb]
  --> ⊢ a * ((if l = k ∧ m = n then 1 else 0) * ∫ (t : ℝ) in 0..1, kinI l p q t) + (if l = k ∧ m = n then 1 else 0) * ∫ (t : ℝ) in 0..1, t * Polynomial.eval t W * (Polynomial.eval t p * Polynomial.eval t q) = …
  split_ifs; swap; /-> h✝ : ¬(l = k ∧ m = n)  ⊢ a * (0 * ∫ (t : ℝ) in 0..1, kinI l p q t) + 0 * … = 0 -/ simp
  --> h✝ : l = k ∧ m = n  ⊢ a * (1 * ∫ (t : ℝ) in 0..1, kinI l p q t) + 1 * … = F1 a (VV a W l) p q
  have d := PI_der (pT^2*pS^3*p*q)
  --> d : PI (pD (pT ^ 2 * pS ^ 3 * p * q)) = Polynomial.eval 1 (pT ^ 2 * pS ^ 3 * p * q) - Polynomial.eval 0 (pT ^ 2 * pS ^ 3 * p * q)
  have e : ∫ t in (0:ℝ)..1, kinI l p q t = F1 1 (VV 1 0 l) p q-PI (pD (pT^2*pS^3*p*q)) := by
    rw [F1, ← map_sub, PI_eq]; congr 1; ext t; simp [kinI, VV, Polynomial.derivative_pow]; ring
  have f : ∫ t in (0:ℝ)..1, t*W.eval t*(p.eval t*q.eval t) = PI (pT*W*(p*q)) := by simp [PI_eq]
  rw [e, f, d.trans (show _ = 0 by simp), sub_zero, one_mul, one_mul, F1, F1, ← PI_C, ← map_add]; /-> ⊢ PI (pC a * (pC (1 / 2) * (pT ^ 2 * pS ^ 4 * (pD p * pD q)) + VV 1 0 l * (p * q)) + pT * W * (p * q)) = PI (pC (a / 2) * (pT ^ 2 * pS ^ 4 * (pD p * pD q)) + VV a W l * (p * q)) -/ exact PI_cg fun t => by unfold VV; pev; ring
lemma tail3 {a b w : ℝ} {W : RX} {U P : ℕ → RX} {s : Finset ℕ} {L m : ℕ → ℕ} {K : ℕ → ℕ → ℝ} (hm : ∀ i ∈ s, m i < 2*L i+1) (x : ℕ → ℝ)
    (H : ∀ l, ∀ t ⊆ s, (∀ i ∈ t, L i = l) → ∀ n < 2*l+1, ∀ τ, (∀ i ∈ s, L i = l → m i = n → F1 0 (VV 0 pT l) (P i) τ = 0) →
      0 ≤ w*F1 a (VV a W l) τ τ+2*∑ i ∈ t, x i*F1 b (VV b (U i) l) (P i) τ+BF t K x x)
    {τ} (hτ : τ ∈ Orb) (o : ∀ i ∈ s, SF 0 pT (ob (P i) (L i) (m i)) τ = 0) :
    0 ≤ w*SF a W τ τ+2*∑ i ∈ s, x i*SF b (U i) (ob (P i) (L i) (m i)) τ+BF s (fun i j => if L i = L j ∧ m i = m j then K i j else 0) x x := by
  obtain ⟨N, ⟨p, e⟩, hN⟩ := ((Orb_exp hτ).and ((eventually_all_finset s).2 fun i _ => eventually_gt_atTop (L i))).exists
  --> N : ℕ;  hN : ∀ i ∈ s, L i < N;  p : ℕ → ℕ → RX
  --> e : τ = ∑ l ∈ range N, ∑ m ∈ range (2 * l + 1), ob (p l m) l m
  let T := (range N).sigma fun l => range (2*l+1)
  have hT {u : (_ : ℕ) × ℕ} (h : u ∈ T) : u.2 < 2*u.1+1 := mem_range.1 (mem_sigma.1 h).2
  have e : τ = LC T (fun _ => 1) fun u => ob (p u.1 u.2) u.1 u.2 := by simp [e, LC, T, sum_sigma]
  --> e : τ = LC T (fun x => 1) fun u => ob (p u.fst u.snd) u.fst u.snd
  have E (a W q) (u) (h : u ∈ T) : SF a W (ob q u.1 u.2) τ = F1 a (VV a W u.1) q (p u.1 u.2) := by
    rw [(Bi_sp a W).sy, e, (Bi_sp a W).lc (fun _ => ob_orb _ _ _) (ob_orb _ _ _), sum_eq_single_of_mem u h]
    --> ⊢ 1 * SF a W (ob (p u.fst u.snd) u.fst u.snd) (ob q u.fst u.snd) = F1 a (VV a W u.fst) q (p u.fst u.snd)
    · simp [SF_ob _ _ _ _ (hT h) (hT h), F1_sy _ _ q]
    --> ⊢ ∀ b ∈ T, b ≠ u → 1 * SF a W (ob (p b.fst b.snd) b.fst b.snd) (ob q u.fst u.snd) = 0
    · intro v hv n; /-> v : (_ : ℕ) × ℕ;  hv : v ∈ T;  n : v ≠ u  ⊢ 1 * SF a W (ob (p v.fst v.snd) v.fst v.snd) (ob q u.fst u.snd) = 0 -/ rw [SF_ob _ _ _ _ (hT hv) (hT h), if_neg fun z => n (Sigma.ext z.1 (heq_of_eq z.2)), mul_zero]
  have M (i) (h : i ∈ s) : (⟨L i, m i⟩ : (_ : ℕ) × ℕ) ∈ T := mem_sigma.2 ⟨mem_range.2 (hN i h), mem_range.2 (hm i h)⟩
  --> M : ∀ i ∈ s, ⟨L i, m i⟩ ∈ T
  have e1 : SF a W τ τ = ∑ u ∈ T, F1 a (VV a W u.1) (p u.1 u.2) (p u.1 u.2) := by
    nth_rw 1 [e]; rw [(Bi_sp a W).lc (fun _ => ob_orb _ _ _) hτ]; sci u h; /-> u : (_ : ℕ) × ℕ;  h : u ∈ T  ⊢ 1 * SF a W (ob (p u.fst u.snd) u.fst u.snd) τ = F1 a (VV a W u.fst) (p u.fst u.snd) (p u.fst u.snd) -/ rw [E _ _ _ u h, one_mul]
  rw [e1, BF, ← sum_fiberwise_of_maps_to M, ← sum_fiberwise_of_maps_to M, mul_sum, mul_sum, ← sum_add_distrib, ← sum_add_distrib]
  --> ⊢ 0 ≤ ∑ x_1 ∈ T, (w * F1 a (VV a W x_1.fst) (p x_1.fst x_1.snd) (p x_1.fst x_1.snd) + 2 * ∑ i ∈ s with ⟨L i, m i⟩ = x_1, … + ∑ i ∈ s with ⟨L i, m i⟩ = x_1, ∑ j ∈ s, (if L i = L j ∧ m i = m j then K i j else 0) * (x i * x j))
  refine sum_nonneg fun ⟨l, n⟩ h => ?_
  --> x✝ : (_ : ℕ) × ℕ;  l n : ℕ;  h : ⟨l, n⟩ ∈ T
  --> ⊢ 0 ≤ w * F1 a (VV a W ⟨l, n⟩.fst) (p ⟨l, n⟩.fst ⟨l, n⟩.snd) (p ⟨l, n⟩.fst ⟨l, n⟩.snd) + 2 * ∑ i ∈ s with ⟨L i, m i⟩ = ⟨l, n⟩, … + ∑ i ∈ s with ⟨L i, m i⟩ = ⟨l, n⟩, …
  simp only [Sigma.mk.injEq, heq_eq_eq]
  --> ⊢ 0 ≤ w * F1 a (VV a W l) (p l n) (p l n) + 2 * ∑ x_1 ∈ s with L x_1 = l ∧ m x_1 = n, x x_1 * SF b (U x_1) (ob (P x_1) (L x_1) (m x_1)) τ + ∑ x_1 ∈ s with L x_1 = l ∧ m x_1 = n, ∑ j ∈ s, (if L x_1 = L j ∧ m x_1 = m j then K x_1 j else 0) * (x x_1 * x j)
  refine (H l (s.filter fun i => L i = l ∧ m i = n) (filter_subset _ _) (fun i h => (mem_filter.1 h).2.1) n (hT h) (p l n) (by
    --> ⊢ ∀ i ∈ s, L i = l → m i = n → F1 0 (VV 0 pT l) (P i) (p l n) = 0
    rintro i hi rfl rfl; exact (E _ _ _ _ h).symm.trans (o i hi))).trans_eq ?_
  --> ⊢ w * F1 a (VV a W l) (p l n) (p l n) + 2 * ∑ i ∈ s with L i = l ∧ m i = n, x i * F1 b (VV b (U i) l) (P i) (p l n) + BF ({i ∈ s | L i = l ∧ m i = n}) K x x = …
  congr 1; congr 2
  --> ⊢ ∑ i ∈ s with L i = l ∧ m i = n, x i * F1 b (VV b (U i) l) (P i) (p l n) = ∑ x_1 ∈ s with L x_1 = l ∧ m x_1 = n, x x_1 * SF b (U x_1) (ob (P x_1) (L x_1) (m x_1)) τ
  · sci i hi; obtain ⟨rfl, rfl⟩ := (mem_filter.1 hi).2; /-> i : ℕ;  h : ⟨L i, m i⟩ ∈ T;  hi : i ∈ {x ∈ s | L x = L i ∧ m x = m i}  ⊢ x i * F1 b (VV b (U i) (L i)) (P i) (p (L i) (m i)) = x i * SF b (U i) (ob (P i) (L i) (m i)) τ -/ rw [E _ _ _ _ h]
  --> ⊢ BF ({i ∈ s | L i = l ∧ m i = n}) K x x = ∑ x_1 ∈ s with L x_1 = l ∧ m x_1 = n, ∑ j ∈ s, (if L x_1 = L j ∧ m x_1 = m j then K x_1 j else 0) * (x x_1 * x j)
  · unfold BF; sci i hi; obtain ⟨rfl, rfl⟩ := (mem_filter.1 hi).2; rw [sum_filter]; sc; /-> i : ℕ;  h : ⟨L i, m i⟩ ∈ T;  hi : i ∈ {x ∈ s | L x = L i ∧ m x = m i};  x✝ : x✝¹ ∈ s  ⊢ (if L x✝¹ = L i ∧ m x✝¹ = m i then K i x✝¹ * (x i * x x✝¹) else 0) = (if L i = L x✝¹ ∧ m i = m x✝¹ then K i x✝¹ else 0) * (x i * x x✝¹) -/ simp [eq_comm]
end

end
section
open MeasureTheory Filter Topology Finset
noncomputable section
namespace Numerics
lemma nqt_eq {N} (h : N ≠ 0) (i) : nqt N i = qt N i := by simp [nqt, h, qt, nqa, qa]
lemma nqw_eq (N i) : nqw N i = qw N i := by simp [nqw, qw, nqa, qa, ncI, cI]
lemma gn_ne (n) : gn n ≠ 0 := by unfold gn; /-> ⊢ (if n = 0 then 320 else if n = 1 then 139 else if n = 2 then 159 else if n = 3 then 318 else 58) ≠ 0 -/ split_ifs <;> simp
lemma gn0 : gn 0 = 320 := rfl
lemma gn1 : gn 1 = 139 := rfl
lemma gn2 : gn 2 = 159 := rfl
lemma gn3 : gn 3 = 318 := rfl
lemma gn4 : gn 4 = 58 := rfl
lemma nLg_eq (n x t) : nLg n x t = Lg (gn n) x t := by simp only [nLg, tLp, nLp, nqt_eq (gn_ne n), Lg, Lp0]
lemma ndl_eq (a b) : ndl a b = dl a b := by simp [ndl, dl]
def LNp (l x : ℕ) : RX := ∏ y ∈ (range (nno l)).erase x, pC (nod l x-nod l y)⁻¹*(pT-pC (nod l y))
lemma LNp_ev (l n j x) : (LNp l x).eval (nqt (gn n) j) = LN l n j x := by
  rw [LN, LNp, Polynomial.eval_prod, ← filter_ne', prod_filter]
  --> ⊢ (∏ a ∈ range (nno l), if a ≠ x then Polynomial.eval (nqt (gn n) j) (pC (nod l x - nod l a)⁻¹ * (pT - pC (nod l a))) else 1) = ∏ y ∈ range (nno l), if y = x then 1 else (nqt (gn n) j - nod l y) / (nod l x - nod l y)
  refine prod_congr rfl fun y _ => ?_
  --> y : ℕ;  x✝ : y ∈ range (nno l)
  --> ⊢ (if y ≠ x then Polynomial.eval (nqt (gn n) j) (pC (nod l x - nod l y)⁻¹ * (pT - pC (nod l y))) else 1) = …
  by_cases h : y = x <;> simp [h, div_eq_inv_mul]
def LNs (l : ℕ) (c : ℕ → ℝ) : RX := ∑ x ∈ range (nno l), pC (c x)*LNp l x
lemma LNs_deg (l c) : (LNs l c).natDegree ≤ nno l-1 := by
  refine Polynomial.natDegree_sum_le_of_forall_le _ _ fun x h => (Polynomial.natDegree_C_mul_le _ _).trans ((Polynomial.natDegree_prod_le _ _).trans ?_)
  --> x : ℕ;  h : x ∈ range (nno l)
  --> ⊢ ∑ i ∈ (range (nno l)).erase x, Polynomial.natDegree (pC (nod l x - nod l i)⁻¹ * (pT - pC (nod l i))) ≤ nno l - 1
  refine (sum_le_card_nsmul _ _ 1 fun y _ => (Polynomial.natDegree_C_mul_le _ _).trans (by simp)).trans (by simp [card_erase_of_mem h])
lemma LNs_ev (l c n j) : (LNs l c).eval (nqt (gn n) j) = ∑ x ∈ range (nno l), c x*LN l n j x := by unfold LNs; pev; /-> ⊢ ∑ x ∈ range (nno l), c x * Polynomial.eval (nqt (gn n) j) (LNp l x) = ∑ x ∈ range (nno l), c x * LN l n j x -/ simp only [LNp_ev]
def gP (l i : ℕ) : RX := if i < nb l then pC (√(Chd l i))⁻¹*(LNs l (cf0 l i)-∑ k : Fin i, pC (Cho l k i)*gP l k) else 0
lemma gP_eq (l i) : gP l i = if i < nb l then pC (√(Chd l i))⁻¹*(LNs l (cf0 l i)-∑ k ∈ range i, pC (Cho l k i)*gP l k) else 0 := by rw [gP, sum_range]
lemma gP_ev (l i n j) : (gP l i).eval (nqt (gn n) j) = gv l i n j := by
  induction i using Nat.strong_induction_on with | _ i ih =>
  --> ih : ∀ m < i, Polynomial.eval (nqt (gn n) j) (gP l m) = gv l m n j
  rw [gP_eq, gv]; split_ifs <;> pev
  --> h✝ : i < nb l
  --> ⊢ (√(Chd l i))⁻¹ * (Polynomial.eval (nqt (gn n) j) (LNs l (cf0 l i)) - ∑ x ∈ range i, Cho l x i * Polynomial.eval (nqt (gn n) j) (gP l x)) = (gv0 l i n j - ∑ k ∈ range i, Cho l k i * gv l k n j) / √(Chd l i)
  rw [LNs_ev, div_eq_inv_mul]; congr 2; /-> ⊢ ∑ x ∈ range i, Cho l x i * Polynomial.eval (nqt (gn n) j) (gP l x) = ∑ k ∈ range i, Cho l k i * gv l k n j -/ exact sum_congr rfl fun k h => by rw [ih k (mem_range.1 h)]
lemma gP_deg (l i) : (gP l i).natDegree ≤ nno l-1 := by
  induction i using Nat.strong_induction_on with | _ i ih =>
  --> ih : ∀ m < i, Polynomial.natDegree (gP l m) ≤ nno l - 1
  rw [gP_eq]; split_ifs
  --> h✝ : i < nb l
  --> ⊢ Polynomial.natDegree (pC (√(Chd l i))⁻¹ * (LNs l (cf0 l i) - ∑ k ∈ range i, pC (Cho l k i) * gP l k)) ≤ nno l - 1
  · exact (Polynomial.natDegree_C_mul_le _ _).trans ((Polynomial.natDegree_sub_le _ _).trans (max_le (LNs_deg _ _) (Polynomial.natDegree_sum_le_of_forall_le _ _ fun k h => (Polynomial.natDegree_C_mul_le _ _).trans (ih k (mem_range.1 h)))))
  --> h✝ : ¬i < nb l  ⊢ Polynomial.natDegree 0 ≤ nno l - 1
  · simp
def muP (i : ℕ) : RX := if i = 0 then pS else if i = 1 then 1+9*pT else (∑ j ∈ range 24, pS^(j+1))*(1+9*pT)
def prP (i l : ℕ) (g : RX) : RX := pT^l*pS^(l+1)*(muP i*(pS^dex l*g))
def PP (i p : ℕ) : RX := prP i (ls p) (gP (ls p) (ix p))
lemma muP_ev (i t) : (muP i).eval t = mulf i t := by unfold muP mulf pS; /-> ⊢ Polynomial.eval t (if i = 0 then 1 - Polynomial.X else if i = 1 then 1 + 9 * pT else (∑ j ∈ range 24, (1 - Polynomial.X) ^ (j + 1)) * (1 + 9 * pT)) = if i = 0 then 1 - t else if i = 1 then 1 + 9 * t else (∑ j ∈ range 24, (1 - t) ^ (j + 1)) * (1 + 9 * t) -/ split_ifs <;> pev
lemma prP_ev (i l g t) : (prP i l g).eval t = mulf i t*(pre l t*g.eval t) := by unfold prP pre pS; pev; rw [muP_ev]; /-> ⊢ t ^ l * (1 - t) ^ (l + 1) * (mulf i t * ((1 - t) ^ dex l * Polynomial.eval t g)) = mulf i t * (t ^ l * (1 - t) ^ (l + 1) * (1 - t) ^ dex l * Polynomial.eval t g) -/ ring
lemma PP_ev (i p n j) : (PP i p).eval (nqt (gn n) j) = pv p i n j := by rw [PP, prP_ev, gP_ev, pv]
lemma pSk_deg (k : ℕ) : (pS^k).natDegree ≤ k := by simpa only [mul_one] using Polynomial.natDegree_pow_le_of_le k pS_deg
def dgP (i : ℕ) := if i < 2 then 1 else 25
lemma muP_deg (i) : (muP i).natDegree ≤ dgP i := by
  have a : (1+9*Polynomial.X : RX).natDegree ≤ 1 := by compute_degree
  rcases i with _|_|i
  --> ⊢ Polynomial.natDegree (muP 0) ≤ dgP 0
  · exact pS_deg
  --> ⊢ Polynomial.natDegree (muP (0 + 1)) ≤ dgP (0 + 1)
  · exact a
  --> ⊢ Polynomial.natDegree (muP (i + 1 + 1)) ≤ dgP (i + 1 + 1)
  · simp only [muP, dgP, show ¬ i+1+1 < 2 by omega, show i+1+1 ≠ 0 by omega, show i+1+1 ≠ 1 by omega, if_false]
    --> ⊢ Polynomial.natDegree ((∑ j ∈ range 24, pS ^ (j + 1)) * (1 + 9 * pT)) ≤ 25
    exact Polynomial.natDegree_mul_le_of_le (m := 24) (Polynomial.natDegree_sum_le_of_forall_le _ _ fun k h => (pSk_deg _).trans (mem_range.1 h)) a
lemma prP_rd (i) {l} (h : l < 15) {g : RX} (d : g.natDegree ≤ nno l-1) : Rd l (77+dgP i) (prP i l g) := by
  refine ⟨_, rfl, ?_⟩
  --> ⊢ 2 * l + 1 + Polynomial.natDegree (muP i * (pS ^ dex l * g)) ≤ 77 + dgP i
  have := Polynomial.natDegree_mul_le_of_le (muP_deg i) (Polynomial.natDegree_mul_le_of_le (pSk_deg (dex l)) d)
  --> this : (muP i * (pS ^ dex l * g)).natDegree ≤ dgP i + (dex l + (nno l - 1))
  have e : dex l = 4-l := rfl
  rw [nno, if_pos h] at this; /-> this : (muP i * (pS ^ dex l * g)).natDegree ≤ dgP i + (dex l + (77 - 2 * l - dex l - 1)) -/ omega
lemma rd_deg {l n} {p : RX} (h : Rd l n p) : p.natDegree ≤ n := by
  obtain ⟨g, rfl, h⟩ := h; /-> g : RX;  h : 2 * l + 1 + Polynomial.natDegree g ≤ n  ⊢ Polynomial.natDegree (Polynomial.X ^ l * (1 - Polynomial.X) ^ (l + 1) * g) ≤ n -/ exact (deg_ts l (l+1) g).trans (by omega)
lemma PI_q {p : RX} (h : p.natDegree ≤ 319) : PI p = ∑ k ∈ range 320, tqw 0 k*p.eval (nqt (gn 0) k) := by
  rw [PI_eq, (PD.p h).quad (N := 320) (by norm_num)]; simp only [tqw, nqw_eq, nqt_eq (gn_ne 0)]; /-> ⊢ ∑ i ∈ range 320, qw 320 i * Polynomial.eval (qt 320 i) p = ∑ x ∈ range 320, qw (gn 0) x * Polynomial.eval (qt (gn 0) x) p -/ rfl
lemma F1_q {V p q : RX} (v : V.natDegree ≤ 43) (a : p.natDegree ≤ 138) (b : q.natDegree ≤ 138) :
    F1 0 V p q = ∑ k ∈ range 320, tqw 0 k*(V.eval (nqt 320 k)*(p.eval (nqt (gn 0) k)*q.eval (nqt (gn 0) k))) := by
  simp only [F1, zero_div, map_zero, zero_mul, zero_add]
  --> ⊢ PI (V * (p * q)) = …
  rw [PI_q (Polynomial.natDegree_mul_le_of_le v (Polynomial.natDegree_mul_le_of_le a b))]; pev; /-> ⊢ ∑ x ∈ range 320, tqw 0 x * (Polynomial.eval (nqt (gn 0) x) V * (Polynomial.eval (nqt (gn 0) x) p * Polynomial.eval (nqt (gn 0) x) q)) = … -/ rfl
lemma VV_deg {W : RX} (a l) (h : W.natDegree ≤ 42) : (VV a W l).natDegree ≤ 43 := by
  refine Polynomial.natDegree_add_le_of_degree_le (Polynomial.natDegree_mul_le_of_le Polynomial.natDegree_X_le h) ?_
  --> ⊢ Polynomial.natDegree (pC a * (2 * pT * pS ^ 3 - pT ^ 2 * pS ^ 2 + pC (↑l * (↑l + 1) / 2) * pS ^ 2)) ≤ 43
  simp only [pS, pT, pC]; /-> ⊢ Polynomial.natDegree (Polynomial.C a * (2 * Polynomial.X * (1 - Polynomial.X) ^ 3 - Polynomial.X ^ 2 * (1 - Polynomial.X) ^ 2 + Polynomial.C (↑l * (↑l + 1) / 2) * (1 - Polynomial.X) ^ 2)) ≤ 43 -/ compute_degree!
lemma VV_ev (a W l t) : (VV a W l).eval t = nVV a (W.eval t) l t := by unfold VV nVV pS; /-> ⊢ Polynomial.eval t (pT * W + pC a * (2 * pT * (1 - Polynomial.X) ^ 3 - pT ^ 2 * (1 - Polynomial.X) ^ 2 + pC (↑l * (↑l + 1) / 2) * (1 - Polynomial.X) ^ 2)) = t * Polynomial.eval t W + a * (2 * t * (1 - t) ^ 3 - t ^ 2 * (1 - t) ^ 2 + ↑l * (↑l + 1) / 2 * (1 - t) ^ 2) -/ pev
variable [Fa1]
lemma gP_on {l} (hl : l < 15) {i j} (hi : i < nb l) (hj : j < nb l) : F1 0 (VV 0 pT l) (prP 0 l (gP l i)) (prP 0 l (gP l j)) = if i = j then 1 else 0 := by
  let B (p q : RX) := F1 0 (VV 0 pT l) (prP 0 l p) (prP 0 l q)
  have sy (p q : RX) : B p q = B q p := F1_sy ..
  have G (i j : ℕ) : B (LNs l (cf0 l i)) (LNs l (cf0 l j)) = Gr l i j := by
    have d (i : ℕ) := (rd_deg (prP_rd 0 hl (LNs_deg l (cf0 l i)))).trans (show _ ≤ 138 by decide)
    --> d : ∀ (i : ℕ), Polynomial.natDegree (prP 0 l (LNs l (cf0 l i))) ≤ 138
    refine (F1_q (VV_deg _ _ (by simp)) (d i) (d j)).trans (sum_congr rfl fun k _ => ?_)
    --> k : ℕ;  x✝ : k ∈ range 320
    --> ⊢ tqw 0 k * (Polynomial.eval (nqt 320 k) (VV 0 pT l) * (Polynomial.eval (nqt (gn 0) k) (prP 0 l (LNs l (cf0 l i))) * Polynomial.eval (nqt (gn 0) k) (prP 0 l (LNs l (cf0 l j))))) = tqw 0 k * ((nqt 320 k * pre l (nqt 320 k) * (1 - nqt 320 k)) ^ 2 * (gv0 l i 0 k * gv0 l j 0 k))
    simp only [prP_ev, LNs_ev, VV_ev]; simp only [gn0, gv0, mulf, nVV, if_true]; pev; ring
  have R (i : ℕ) (h : i < nb l) (q : RX) : B (gP l i) q = (√(Chd l i))⁻¹*(B (LNs l (cf0 l i)) q-∑ k ∈ range i, Cho l k i*B (gP l k) q) := by
    simp only [B]; rw [← F1_lc, ← F1_sub, ← F1_C, gP_eq, if_pos h]; refine congrArg (fun p => F1 0 (VV 0 pT l) p (prP 0 l q)) ?_
    --> ⊢ prP 0 l (pC (√(Chd l i))⁻¹ * (LNs l (cf0 l i) - ∑ k ∈ range i, pC (Cho l k i) * gP l k)) = pC (√(Chd l i))⁻¹ * (prP 0 l (LNs l (cf0 l i)) - ∑ i_1 ∈ range i, pC (Cho l i_1 i) * prP 0 l (gP l i_1))
    simp only [prP, mul_sub, mul_sum]; refine congrArg₂ _ ?_ ?_; ring; sc; /-> x✝ : x✝¹ ∈ range i  ⊢ pT ^ l * pS ^ (l + 1) * (muP 0 * (pS ^ dex l * (pC (√(Chd l i))⁻¹ * (pC (Cho l x✝¹ i) * gP l x✝¹)))) = pC (√(Chd l i))⁻¹ * (pC (Cho l x✝¹ i) * (pT ^ l * pS ^ (l + 1) * (muP 0 * (pS ^ dex l * gP l x✝¹)))) -/ ring
  have A (i : ℕ) : i < nb l → ∀ j, B (gP l i) (LNs l (cf0 l j)) = Cho l i j := by
    induction i using Nat.strong_induction_on with | _ i ih =>
    --> ih : ∀ m < i, m < nb l → ∀ (j : ℕ), B (gP l m) (LNs l (cf0 l j)) = Cho l m j
    intro h j; rw [R i h, Cho, if_pos h, G, div_eq_inv_mul]; refine congrArg _ (congrArg _ ?_)
    --> hj : j✝ < nb l;  h : i < nb l
    --> ⊢ ∑ k ∈ range i, Cho l k i * B (gP l k) (LNs l (cf0 l j)) = ∑ k ∈ range i, Cho l k i * Cho l k j
    exact sum_congr rfl fun k a => by rw [ih k (mem_range.1 a) ((mem_range.1 a).trans h)]
  have O (n : ℕ) : n ≤ nb l → ∀ i < n, ∀ j < n, B (gP l i) (gP l j) = if i = j then 1 else 0 := by
    induction n with
    --> ⊢ 0 ≤ nb l → ∀ i < 0, ∀ j < 0, B (gP l i) (gP l j) = if i = j then 1 else 0
    | zero => simp
    | succ n ih =>
      --> ih : n ≤ nb l → ∀ i < n, ∀ j < n, B (gP l i) (gP l j) = if i = j then 1 else 0
      --> ⊢ n + 1 ≤ nb l → ∀ i < n + 1, ∀ j < n + 1, B (gP l i) (gP l j) = if i = j then 1 else 0
      intro h; replace ih := ih (by omega)
      --> h : n + 1 ≤ nb l;  ih : ∀ i < n, ∀ j < n, B (gP l i) (gP l j) = if i = j then 1 else 0
      have z (j : ℕ) (a : j < n) : B (gP l n) (gP l j) = 0 := by
        rw [R n h, sy, A j (by omega), sum_congr rfl fun k b => by rw [ih k (mem_range.1 b) j a]]; /-> ⊢ (√(Chd l n))⁻¹ * (Cho l j n - ∑ k ∈ range n, Cho l k n * if k = j then 1 else 0) = 0 -/ simp [a]
      intro i a j b
      --> hi : i✝ < nb l;  hj : j✝ < nb l;  a : i < n + 1;  b : j < n + 1
      rcases Nat.lt_succ_iff_lt_or_eq.1 a with a|a <;> rcases Nat.lt_succ_iff_lt_or_eq.1 b with b|b
      --> a : i < n;  b : j < n
      · exact ih i a j b
      --> a : i < n;  b : j = n
      · rw [b, sy, z i a, if_neg a.ne]
      --> a : i = n;  b : j < n
      · rw [a, z j b, if_neg b.ne']
      --> a : i = n;  b : j = n
      · rw [a, b, R n h, sy, A n h, sum_eq_zero fun k b => by rw [sy, z k (mem_range.1 b), mul_zero], Cho, if_pos (show n < nb l from h), if_pos rfl]
        --> ⊢ (√(Chd l n))⁻¹ * ((Gr l n n - ∑ k ∈ range n, Cho l k n * Cho l k n) / √(Gr l n n - ∑ k ∈ range n, Cho l k n * Cho l k n) - 0) = 1
        have p := Fa1.chd l hl n h
        --> p : 0 < Chd l n
        change _*(Chd l n/√(Chd l n)-0) = 1
        --> ⊢ (√(Chd l n))⁻¹ * (Chd l n / √(Chd l n) - 0) = 1
        rw [Real.div_sqrt, sub_zero, inv_mul_cancel₀ (by positivity)]
  exact O _ le_rfl i hi j hj
def Bm (i a : ℕ) : Fn := ob (PP i (sh a)) (ls (sh a)) (mm a)
lemma Bm_orb (i a) : Bm i a ∈ Orb := ob_orb ..
lemma sh_lt {a} (h : a < NB) : sh a < SB := (Fa1.orb a h).1
lemma mm_lt {a} (h : a < NB) : mm a < 2*ls (sh a)+1 := (Fa1.orb a h).2.1
lemma of_eq {a} (h : a < NB) : off (sh a)+mm a = a := (Fa1.orb a h).2.2.1
lemma NP_iff {a} (h : a < NB) : a < NP ↔ sh a < SP := by have := (Fa1.orb a h).2.2.2.1; /-> this : a < NP ∧ sh a < SP ∨ NP ≤ a ∧ SP ≤ sh a -/ omega
lemma N0_iff {a} (h : a < NB) : a < N0 ↔ sh a < SZ := by have := (Fa1.orb a h).2.2.2.2; /-> this : a < N0 ∧ sh a < SZ ∨ N0 ≤ a ∧ SZ ≤ sh a -/ omega
lemma ls_lt {p} (h : p < SB) : ls p < 15 := (Fa1.shl p h).1
lemma off_lt {p q m} (h : p < q) (k : m < 2*ls p+1) : off p+m < off q := by
  have : off (p+1) ≤ off q := sum_le_sum_of_subset (range_mono h)
  rw [off, sum_range_succ] at this; rw [off]; /-> this : ∑ x ∈ range p, (2 * ls x + 1) + (2 * ls p + 1) ≤ off q  ⊢ ∑ q ∈ range p, (2 * ls q + 1) + m < off q -/ omega
lemma PP_rd (i) {p} (h : p < SB) : Rd (ls p) (77+dgP i) (PP i p) := prP_rd i (ls_lt h) (gP_deg _ _)
lemma PP_deg (i) {p} (h : p < SB) : (PP i p).natDegree ≤ 138 := (rd_deg (PP_rd i h)).trans (by unfold dgP; /-> ⊢ (77 + if i < 2 then 1 else 25) ≤ 138 -/ split_ifs <;> simp)
lemma Bm_on : ON (range NB) (Bm 0) := by
  refine ⟨Bm_orb 0, fun a h b k => ?_⟩
  --> a : ℕ;  h : a ∈ range NB;  b : ℕ;  k : b ∈ range NB
  --> ⊢ ∫ (x : Space), Bm 0 a x * Bm 0 b x = if a = b then 1 else 0
  rw [mem_range] at h k
  --> h : a < NB;  k : b < NB
  rw [← Sp_T, Bm, Bm, SF_ob _ _ _ _ (mm_lt h) (mm_lt k)]
  --> ⊢ (if ls (sh a) = ls (sh b) ∧ mm a = mm b then F1 0 (VV 0 pT (ls (sh a))) (PP 0 (sh a)) (PP 0 (sh b)) else 0) = if a = b then 1 else 0
  by_cases e : ls (sh a) = ls (sh b) ∧ mm a = mm b
  --> e : ls (sh a) = ls (sh b) ∧ mm a = mm b
  · rw [if_pos e, PP, PP, ← e.1, gP_on (ls_lt (sh_lt h)) (Fa1.shl _ (sh_lt h)).2 (e.1 ▸ (Fa1.shl _ (sh_lt k)).2)]
    --> ⊢ (if ix (sh a) = ix (sh b) then 1 else 0) = if a = b then 1 else 0
    have : ix (sh a) = ix (sh b) ↔ a = b := ⟨fun i => by
      --> i : ix (sh a) = ix (sh b)  ⊢ a = b
      have := Fa1.inj _ (sh_lt h) _ (sh_lt k)
      --> this : sh a = sh b ∨ ls (sh a) ≠ ls (sh b) ∨ ix (sh a) ≠ ix (sh b)
      rw [← of_eq h, e.2, show sh a = sh b by tauto, of_eq k], fun i => by rw [i]⟩
    simp [this]
  --> e : ¬(ls (sh a) = ls (sh b) ∧ mm a = mm b)
  · rw [if_neg e, if_neg]; rintro rfl; /-> k : a < NB;  e : ¬(ls (sh a) = ls (sh a) ∧ mm a = mm a)  ⊢ False -/ simp at e
lemma PP_nic {p} (h : p < SB) : Nic (ls p) (PP 0 p) := by
  have l := ls_lt h
  --> l : ls p < 15
  have e : dex (ls p) = 4-ls p := rfl
  obtain ⟨k, hk⟩ : ∃ k, ls p+1+1+dex (ls p) = 3+k := ⟨ls p+dex (ls p)-1, by omega⟩
  refine ⟨pS^k*gP (ls p) (ix p), ls p, ?_, by omega, ?_⟩
  --> ⊢ PP 0 p = pT ^ ls p * pS ^ 3 * (pS ^ k * gP (ls p) (ix p))
  · have := congrArg (pS^·) hk
    --> this : pS ^ (ls p + 1 + 1 + dex (ls p)) = pS ^ (3 + k)
    simp only [PP, prP, muP, if_true] at this ⊢; generalize pS = S at *; /-> S : RX;  this : S ^ (ls p + 1 + 1 + dex (ls p)) = S ^ (3 + k)  ⊢ pT ^ ls p * S ^ (ls p + 1) * (S * (S ^ dex (ls p) * gP (ls p) (ix p))) = pT ^ ls p * S ^ 3 * (S ^ k * gP (ls p) (ix p)) -/ linear_combination pT^ls p*gP (ls p) (ix p)*this
  --> ⊢ ls p + Polynomial.natDegree (pS ^ k * gP (ls p) (ix p)) ≤ 101
  · have := Polynomial.natDegree_mul_le_of_le (pSk_deg k) (gP_deg (ls p) (ix p))
    --> this : (pS ^ k * gP (ls p) (ix p)).natDegree ≤ k + (nno (ls p) - 1)
    rw [nno, if_pos l] at this; /-> this : (pS ^ k * gP (ls p) (ix p)).natDegree ≤ k + (77 - 2 * ls p - dex (ls p) - 1) -/ omega
end Numerics
end

end
section
open MeasureTheory Filter Topology Finset
noncomputable section
namespace Numerics
def FP (i : ℕ) : RX := if i < 139 then LgP 139 i else PP 0 (i-139)
def WTs (s : ℕ) := WT (12+Zt s+0.09*|zz s|) (nLt s^2/(2*par s 3)) (0.17*nLt s+3.75*|zz s|)
def Wp (s : ℕ) : RX := pC (mu s)*pT-WTs s
def Up (s j p : ℕ) : RX := if j = 0 then pC (-(12+if p < SP then 0 else Zt s))*pS else pC (3*zz s)*pS^25
def zP (l s i : ℕ) : RX := pT^min l 1*pS^3*LNs (15+min l 1) (zcf s l i)
lemma FP_ev (i n k) : (FP i).eval (nqt (gn n) k) = fv i n k := by
  unfold FP fv; split_ifs
  --> h✝ : i < 139  ⊢ Polynomial.eval (nqt (gn n) k) (LgP 139 i) = nLg 1 i (nqt (gn n) k)
  · rw [LgP_ev, nLg_eq, gn1]
  --> h✝ : ¬i < 139  ⊢ Polynomial.eval (nqt (gn n) k) (PP 0 (i - 139)) = pv (i - 139) 0 n k
  · rw [PP_ev]
lemma Wp_ev (s t) : (Wp s).eval t = mu s*t-nWT s t (1-t) := by unfold Wp WTs; pev; rw [WT_ev]; unfold WTf nWT Mj; norm_num
lemma Wp_deg (s) : (Wp s).natDegree ≤ 37 := by simp only [Wp, WTs, WT, MjP, pS, pT, pC]; compute_degree!
lemma Up_deg (s j p) : (Up s j p).natDegree ≤ 37 := by
  unfold Up; split <;> refine (Polynomial.natDegree_C_mul_le _ _).trans ?_
  --> h✝ : j = 0  ⊢ Polynomial.natDegree pS ≤ 37
  exacts [pS_deg.trans (by simp), (pSk_deg _).trans (by simp)]
lemma Up_ev (s j p t) : (Up s j p).eval t = nU s j p t := by unfold Up nU pS; /-> ⊢ Polynomial.eval t (if j = 0 then pC (-(12 + if p < SP then 0 else Zt s)) * (1 - Polynomial.X) else pC (3 * zz s) * (1 - Polynomial.X) ^ 25) = if j = 0 then -(12 + if p < SP then 0 else Zt s) * (1 - t) else 3 * zz s * (1 - t) ^ 25 -/ split <;> pev
lemma gd_ex {t : ℝ} (a : 0 < t) (b : t < 1) : ∃ i < 200000, 0 ≤ gd i ∧ gd i ≤ t ∧ t ≤ gd (i+1) ∧ 0 ≤ 1-gd (i+1) := by
  have h : ⌊200000*t⌋₊ < 200000 := (Nat.floor_lt (by positivity)).2 (by push_cast; /-> ⊢ 200000 * t < 200000 -/ linarith)
  have h1 := Nat.floor_le (show 0 ≤ 200000*t by positivity)
  --> h1 : ↑⌊200000 * t⌋₊ ≤ 200000 * t
  have h2 := Nat.lt_floor_add_one (200000*t)
  --> h2 : 200000 * t < ↑⌊200000 * t⌋₊ + 1
  have h3 : (⌊200000*t⌋₊+1 : ℝ) ≤ 200000 := by exact_mod_cast h
  refine ⟨_, h, ?_⟩; unfold gd; push_cast
  --> ⊢ 0 ≤ ↑⌊200000 * t⌋₊ / 200000 ∧ ↑⌊200000 * t⌋₊ / 200000 ≤ t ∧ t ≤ (↑⌊200000 * t⌋₊ + 1) / 200000 ∧ 0 ≤ 1 - (↑⌊200000 * t⌋₊ + 1) / 200000
  exact ⟨by positivity, by linarith, by linarith, by linarith⟩
variable [Fa1]
lemma majOK : MajOK := fun t a b => by
  --> ⊢ 1 ≤ (1 + 9 * t) ^ 4 * Mj (1 - t)
  obtain ⟨i, h, c, d, e, f⟩ := gd_ex a b
  --> i : ℕ;  h : i < 200000;  c : 0 ≤ gd i;  d : gd i ≤ t;  e : t ≤ gd (i + 1);  f : 0 ≤ 1 - gd (i + 1)
  have : (1+9*gd i)^4*Mj (1-gd (i+1)) ≤ (1+9*t)^4*Mj (1-t) := by unfold Mj; /-> ⊢ (1 + 9 * gd i) ^ 4 * (0.8 * (1 - gd (i + 1)) ^ 32 + 0.165 * (1 - gd (i + 1)) ^ 16 + 423e-4 * (1 - gd (i + 1)) ^ 6 + 453e-6) ≤ (1 + 9 * t) ^ 4 * (0.8 * (1 - t) ^ 32 + 0.165 * (1 - t) ^ 16 + 423e-4 * (1 - t) ^ 6 + 453e-6) -/ gcongr
  refine le_trans ((Fa1.maj i h).trans_eq ?_) this
  --> ⊢ (1 + 9 * gd i) ^ 4 * (0.8 * (1 - gd (i + 1)) ^ 32 + 0.165 * (1 - gd (i + 1)) ^ 16 + 423e-4 * (1 - gd (i + 1)) ^ 6 + 453e-6) = (1 + 9 * gd i) ^ 4 * Mj (1 - gd (i + 1))
  unfold Mj; /-> ⊢ … = (1 + 9 * gd i) ^ 4 * (0.8 * (1 - gd (i + 1)) ^ 32 + 0.165 * (1 - gd (i + 1)) ^ 16 + 423e-4 * (1 - gd (i + 1)) ^ 6 + 453e-6) -/ norm_num
lemma grd_ok {s} (hs : s < 2) {t : ℝ} (a : 0 < t) (b : t < 1) : nWT s t (1-t)+aa s*t*(1-t)^2 ≤ mu s*t+(par s 7+2*aa s)*(1-t)^3 ∧ t*nWT s t (1-t) ≤ mu s*t^2+119*aa s*(1-t)^2 := by
  obtain ⟨i, h, c, d, e, f⟩ := gd_ex a b
  --> i : ℕ;  h : i < 200000;  c : 0 ≤ gd i;  d : gd i ≤ t;  e : t ≤ gd (i + 1);  f : 0 ≤ 1 - gd (i + 1)
  obtain ⟨p1, p2, p3, p4, p5, p6, p7, p8, p9, p10, p11⟩ := Fa1.par s hs
  --> p1 : 0 < lam s;  p2 : 0 < eta s;  p3 : 0 < mu s;  p4 : 0 < par s 3;  p5 : 0 < par s 4;  p6 : 0 < Zt s
  --> p7 : 0 < aa s;  p8 : 0 < par s 6;  p9 : par s 6 < 1;  p10 : 0 < par s 7;  p11 : par s 7 ≤ aa s * 10008
  obtain ⟨g1, g2⟩ := Fa1.grd s hs i h
  --> g1 : nWT s (gd (i + 1)) (1 - gd i) + aa s * gd (i + 1) * (1 - gd i) ^ 2 ≤ mu s * gd i + (par s 7 + 2 * aa s) * (1 - gd (i + 1)) ^ 3
  --> g2 : gd (i + 1) * nWT s (gd (i + 1)) (1 - gd i) ≤ mu s * gd i ^ 2 + 119 * aa s * (1 - gd (i + 1)) ^ 2
  have u : 0 ≤ 1-t := by linarith
  have v : 0 ≤ gd (i+1) := by linarith
  have L : 0 ≤ nLt s := by unfold nLt; /-> ⊢ 0 ≤ 3 * (par s 4 + 2.55 * max (zz s) 0) -/ positivity
  have m : nWT s t (1-t) ≤ nWT s (gd (i+1)) (1-gd i) := by unfold nWT; gcongr
  have n : 0 ≤ nWT s t (1-t) := by unfold nWT; /-> ⊢ 0 ≤ (12 + Zt s + 9e-2 * |zz s|) * (1 - t) + nLt s ^ 2 / (2 * par s 3) * t * ((1 - t) ^ 4 * (0.8 * (1 - t) ^ 32 + 0.165 * (1 - t) ^ 16 + 423e-4 * (1 - t) ^ 6 + 453e-6)) + (0.17 * nLt s + 3.75 * |zz s|) * (1 - t) ^ 3 -/ positivity
  exact ⟨le_trans (by gcongr) (g1.trans (by gcongr)), le_trans (by gcongr) (g2.trans (by gcongr))⟩
lemma FP_deg {i} (h : i < 139+SB) : (FP i).natDegree ≤ 138 := by
  unfold FP; split_ifs with a; /-> a : i < 139  ⊢ Polynomial.natDegree (LgP 139 i) ≤ 138 -/ exacts [LgP_deg a, PP_deg 0 (by omega)]
lemma FP_der {i k} (h : i < 139+SB) (hk : k < 320) : (pD (FP i)).eval (nqt 320 k) = fd i k := by
  rw [LgP_itp (N := 139) (Nat.lt_succ_of_le (FP_deg h))]
  --> ⊢ Polynomial.eval (nqt 320 k) (pD (∑ x ∈ range 139, pC (Polynomial.eval (qt 139 x) (FP i)) * LgP 139 x)) = fd i k
  simp only [map_sum, Polynomial.derivative_C_mul]; pev
  --> ⊢ ∑ x ∈ range 139, Polynomial.eval (qt 139 x) (FP i) * Polynomial.eval (nqt 320 k) (Polynomial.derivative (LgP 139 x)) = fd i k
  refine sum_congr rfl fun x _ => ?_
  --> x : ℕ;  x✝ : x ∈ range 139  ⊢ … = fv i 1 x * DLg k x
  rw [LgP_der fun y hy => by have := Fa1.qne k hk y hy; rwa [abs_pos, sub_ne_zero, nqt_eq (N := 139) (by simp)] at this, ← FP_ev, DLg, nLg_eq]
  --> ⊢ Polynomial.eval (qt 139 x) (FP i) * (Lg 139 x (nqt 320 k) * ∑ y ∈ range 139, if y = x then 0 else 1 / (nqt 320 k - qt 139 y)) = Polynomial.eval (nqt (gn 1) x) (FP i) * (Lg (gn 1) x (nqt 320 k) * ∑ y ∈ range 139, if y = x then 0 else 1 / (nqt 320 k - nqt 139 y))
  simp only [gn1, nqt_eq (N := 139) (by simp)]
lemma F1_fp {i j} (a) {V : RX} (v : V.natDegree ≤ 43) (h : i < 139+SB) (k : j < 139+SB) :
    F1 a V (FP i) (FP j) = a/2*nJA i j+∑ k ∈ range 320, tqw 0 k*(V.eval (nqt 320 k)*(fv i 0 k*fv j 0 k)) := by
  rw [F1_sp, F1_q v (FP_deg h) (FP_deg k)]; simp only [FP_ev]; congr 2
  --> ⊢ JA (FP i) (FP j) = nJA i j
  have d {i} (h : i < 139+SB) : (pD (FP i)).natDegree ≤ 138 := (Polynomial.natDegree_derivative_le _).trans ((Nat.sub_le _ _).trans (FP_deg h))
  have : JA (FP i) (FP j) = F1 0 (pT^2*pS^4*1) (pD (FP i)) (pD (FP j)) := by simp [JA, F1]
  rw [this, F1_q ((deg_ts _ _ _).trans (by simp)) (d h) (d k)]
  --> ⊢ ∑ k ∈ range 320, tqw 0 k * (Polynomial.eval (nqt 320 k) (pT ^ 2 * pS ^ 4 * 1) * (Polynomial.eval (nqt (gn 0) k) (pD (FP i)) * Polynomial.eval (nqt (gn 0) k) (pD (FP j)))) = nJA i j
  refine sum_congr rfl fun x m => ?_
  --> x : ℕ;  m : x ∈ range 320
  --> ⊢ tqw 0 x * (Polynomial.eval (nqt 320 x) (pT ^ 2 * pS ^ 4 * 1) * (Polynomial.eval (nqt (gn 0) x) (pD (FP i)) * Polynomial.eval (nqt (gn 0) x) (pD (FP j)))) = tqw 0 x * (nqt 320 x ^ 2 * (1 - nqt 320 x) ^ 4 * (fd i x * fd j x))
  rw [gn0, FP_der h (mem_range.1 m), FP_der k (mem_range.1 m)]; unfold pS; pev; /-> ⊢ tqw 0 x * (nqt 320 x ^ 2 * (1 - nqt 320 x) ^ 4 * 1 * (fd i x * fd j x)) = … -/ ring
lemma tailT {s j} (hs : s < 2) (hj : j < 2) (x : ℕ → ℝ) {τ} (hτ : τ ∈ Orb) (o : ∀ a ∈ range NB, SF 0 pT (Bm 0 a) τ = 0) :
    0 ≤ wj s j*SF (aa s) (Wp s) τ τ+2*∑ a ∈ range NB, x a*SF (ndl j 0) (Up s j (sh a)) (Bm 0 a) τ+BF (range NB) (KM s j) x x := by
  obtain ⟨p1, p2, p3, p4, p5, p6, p7, p8, p9, p10, p11⟩ := Fa1.par s hs
  --> p1 : 0 < lam s;  p2 : 0 < eta s;  p3 : 0 < mu s;  p4 : 0 < par s 3;  p5 : 0 < par s 4;  p6 : 0 < Zt s
  --> p7 : 0 < aa s;  p8 : 0 < par s 6;  p9 : par s 6 < 1;  p10 : 0 < par s 7;  p11 : par s 7 ≤ aa s * 10008
  have w : 0 ≤ wj s j := by unfold wj; /-> ⊢ 0 ≤ if j = 0 then par s 6 else 1 - par s 6 -/ split_ifs <;> linarith
  refine tail3 (U := fun a => Up s j (sh a)) (P := fun a => PP 0 (sh a)) (L := fun a => ls (sh a)) (m := mm) (K := fun a b => kkd s j (sh a) (sh b)) (fun a h => mm_lt (mem_range.1 h)) x ?_ hτ o
  --> ⊢ ∀ (l : ℕ), ∀ t ⊆ range NB, (∀ i ∈ t, ls (sh i) = l) → ∀ n < 2 * l + 1, ∀ (τ : RX), (∀ i ∈ range NB, ls (sh i) = l → mm i = n → F1 0 (VV 0 pT l) (PP 0 (sh i)) τ = 0) → 0 ≤ wj s j * F1 (aa s) (VV (aa s) (Wp s) l) τ τ + 2 * ∑ i ∈ t, x i * F1 (ndl j 0) (VV (ndl j 0) (Up s j (sh i)) l) (PP 0 (sh i)) τ + BF t (fun a b => kkd s j (sh a) (sh b)) x x
  intro l t ts tl n hn τ o
  --> hτ : τ✝ ∈ Orb;  o✝ : ∀ a ∈ range NB, SF 0 pT (Bm 0 a) τ✝ = 0;  l : ℕ;  t : Finset ℕ
  --> ts : t ⊆ range NB;  tl : ∀ i ∈ t, ls (sh i) = l;  n : ℕ;  hn : n < 2 * l + 1;  τ : RX
  --> o : ∀ i ∈ range NB, ls (sh i) = l → mm i = n → F1 0 (VV 0 pT l) (PP 0 (sh i)) τ = 0
  have tb (a : ℕ) (h : a ∈ t) := sh_lt (mem_range.1 (ts h))
  --> tb : ∀ a ∈ t, sh a < SB
  by_cases hl : l < 15
  swap
  --> hl : ¬l < 15
  · obtain rfl : t = ∅ := eq_empty_of_forall_notMem fun a h => hl (tl a h ▸ ls_lt (tb a h))
    --> ⊢ 0 ≤ … + 2 * ∑ i ∈ ∅, … + BF ∅ (fun a b => kkd s j (sh a) (sh b)) x x
    have L : (15:ℝ) ≤ l := by exact_mod_cast not_lt.1 hl
    have a := JA_pos τ
    --> a : 0 ≤ JA τ τ
    have b := F1_pos (V := VV (aa s) (Wp s) l) (fun t a b => by
      --> t : ℝ;  a : 0 < t;  b : t < 1  ⊢ 0 ≤ Polynomial.eval t (VV (aa s) (Wp s) l)
      have := (grd_ok hs a b).2
      --> this : t * nWT s t (1 - t) ≤ mu s * t ^ 2 + 119 * aa s * (1 - t) ^ 2
      have u : 0 ≤ 1-t := by linarith
      have v : 0 ≤ (l:ℝ)*(l+1)/2-119-t^2 := by nlinarith
      have : 0 ≤ aa s*(2*t*(1-t)^3+((l:ℝ)*(l+1)/2-119-t^2)*(1-t)^2) := by positivity
      rw [VV_ev, Wp_ev, nVV]; linarith) τ
    --> b : 0 ≤ F1 0 (VV (aa s) (Wp s) l) τ τ
    rw [F1_sp]; simp only [BF, sum_empty, mul_zero, add_zero]; /-> ⊢ 0 ≤ wj s j * (aa s / 2 * JA τ τ + F1 0 (VV (aa s) (Wp s) l) τ τ) -/ positivity
  --> hl : l < 15
  have Ge (t : ℝ) : (VV (aa s) (Wp s) l+pC (par s 7)*pJ).eval t = nVV (aa s) (mu s*t-nWT s t (1-t)) l t+par s 7*(t*(1-t)^3) := by
    unfold pJ pS; pev; /-> ⊢ Polynomial.eval t (VV (aa s) (Wp s) l) + par s 7 * (t * (1 - t) ^ 3) = … -/ rw [VV_ev, Wp_ev]
  have Jd (c : ℝ) : (pC c*pJ).natDegree ≤ 43 := by simp only [pJ, pS, pT, pC]; /-> ⊢ Polynomial.natDegree (Polynomial.C c * (Polynomial.X * (1 - Polynomial.X) ^ 3)) ≤ 43 -/ compute_degree!
  have Gd := Polynomial.natDegree_add_le_of_degree_le (VV_deg (aa s) l ((Wp_deg s).trans (by simp))) (Jd (par s 7))
  --> Gd : (VV (aa s) (Wp s) l + pC (par s 7) * pJ).natDegree ≤ 43
  have zn (k : ℕ) : Nic l (zP l s k) := ⟨_, _, rfl, by omega, by
    --> k : ℕ  ⊢ min l 1 + Polynomial.natDegree (LNs (15 + min l 1) (zcf s l k)) ≤ 101
    have := LNs_deg (15+min l 1) (zcf s l k); rw [nno, if_neg (by omega)] at this; /-> this : Polynomial.natDegree (LNs (15 + min l 1) (zcf s l k)) ≤ 100 - 1 -/ omega⟩
  have zd (k : ℕ) := (zn k).deg.trans (show 104 ≤ 138 by simp)
  --> zd : ∀ (k : ℕ), Polynomial.natDegree (zP l s k) ≤ 138
  have ze (i k : ℕ) : (zP l s i).eval (nqt (gn 0) k) = zv l s i k := by unfold zP pS; pev; rw [LNs_ev]; /-> ⊢ nqt (gn 0) k ^ min l 1 * (1 - nqt (gn 0) k) ^ 3 * ∑ x ∈ range (nno (15 + min l 1)), zcf s l i x * LN (15 + min l 1) 0 k x = zv l s i k -/ rfl
  obtain ⟨y, y1, y2⟩ := tail1 p7.le p11 (Wp_deg s) zn (fun t a b => by
    --> ts : t✝ ⊆ range NB;  tl : ∀ i ∈ t✝, ls (sh i) = l;  tb : ∀ a ∈ t✝, sh a < SB;  t : ℝ;  a : 0 < t
    --> b : t < 1  ⊢ 0 ≤ Polynomial.eval t (VV (aa s) (Wp s) l + pC (par s 7) * pJ)
    have := mul_le_mul_of_nonneg_left (grd_ok hs a b).1 a.le
    --> this : t * (nWT s t (1 - t) + aa s * t * (1 - t) ^ 2) ≤ t * (mu s * t + (par s 7 + 2 * aa s) * (1 - t) ^ 3)
    have : 0 ≤ aa s*((l:ℝ)*(l+1)/2*(1-t)^2) := by positivity
    rw [Ge, nVV]; linarith) (by simp only [F1_q Gd (zd _) (zd _), ze, Ge]; have hzz := Fa1.zps l hl s hs; simp only [ndl_eq, dl] at hzz; exact hzz) τ
  --> y : ℕ → ℝ
  --> y1 : BF (range 139) (TH (aa s) (par s 7) (Wp s) l (zP l s)) y y ≤ F1 (aa s) (VV (aa s) (Wp s) l) τ τ
  --> y2 : ∀ (b : ℝ) (U p : RX), Polynomial.natDegree U ≤ 37 → Nic l p → F1 b (VV b U l) p τ = ∑ i ∈ range 139, y i * F1 b (VV b U l) p (LgP 139 i)
  have f1 {i} (h : i ∈ range 139) : LgP 139 i = FP i := (if_pos (mem_range.1 h)).symm
  have f2 (p : ℕ) : PP 0 p = FP (139+p) := by simp [FP]
  have f3 {i} (h : i ∈ range 139) : i < 139+SB := by have := mem_range.1 h; /-> this : i < 139 -/ omega
  have P := PSD.two (A := TA l s j) (B := TB l s j) (D := TD l s j) (Fa1.tps l hl s hs j hj) t sh tb y x
  --> P : 0 ≤ BF (range 139) (TA l s j) y y + 2 * ∑ a ∈ t, x a * ∑ i ∈ range 139, y i * TB l s j (sh a) i + BF t (fun a b => TD l s j (sh a) (sh b)) x x
  have e1 : BF (range 139) (TH (aa s) (par s 7) (Wp s) l (zP l s)) y y = BF (range 139) (nTH l s) y y := by
    refine sum_congr rfl fun a h => sum_congr rfl fun b k => ?_
    --> a : ℕ;  h : a ∈ range 139;  b : ℕ;  k : b ∈ range 139
    --> ⊢ TH (aa s) (par s 7) (Wp s) l (zP l s) a b * (y a * y b) = nTH l s a b * (y a * y b)
    congr 1; unfold TH
    --> ⊢ F1 (aa s) (pC (-par s 7) * pJ) (LgP 139 a) (LgP 139 b) + ∑ k ∈ range 100, F1 0 (VV (aa s) (Wp s) l + pC (par s 7) * pJ) (zP l s k) (LgP 139 a) * F1 0 (VV (aa s) (Wp s) l + pC (par s 7) * pJ) (zP l s k) (LgP 139 b) = nTH l s a b
    simp only [f1 h, f1 k, F1_fp _ (Jd _) (f3 h) (f3 k), F1_q Gd (zd _) (FP_deg (f3 h)), F1_q Gd (zd _) (FP_deg (f3 k)), ze, Ge, FP_ev]
    unfold pJ pS; pev; rfl
  have e2 : BF (range 139) (Pen l) y y = 0 := by
    unfold Pen; rw [BF_sum]; refine sum_eq_zero fun p h => ?_
    --> p : ℕ;  h : p ∈ range SB
    --> ⊢ BF (range 139) (fun i j => if ls p = l then nOv (139 + p) i * nOv (139 + p) j else 0) y y = 0
    rw [mem_range] at h
    --> h : p < SB
    by_cases e : ls p = l
    --> e : ls p = l
    · obtain ⟨i1, i2⟩ := Fa1.idx p h n (e ▸ hn)
      --> i1 : sh (off p + n) = p;  i2 : mm (off p + n) = n
      have := o (off p+n) (mem_range.2 (Fa1.siz.2.2.1 ▸ off_lt h (e ▸ hn))) (by rw [i1, e]) i2
      --> this : F1 0 (VV 0 pT l) (PP 0 (sh (off p + n))) τ = 0
      rw [i1, y2 0 pT _ (by simp) (e ▸ PP_nic h)] at this
      --> this : ∑ i ∈ range 139, y i * F1 0 (VV 0 pT l) (PP 0 p) (LgP 139 i) = 0
      have z : ∑ i ∈ range 139, y i*nOv (139+p) i = 0 := by
        rw [← this]; refine sum_congr rfl fun i k => ?_
        --> i : ℕ;  k : i ∈ range 139  ⊢ y i * nOv (139 + p) i = y i * F1 0 (VV 0 pT l) (PP 0 p) (LgP 139 i)
        rw [f1 k, f2, F1_fp _ (VV_deg _ _ (by simp)) (by omega) (f3 k)]; /-> ⊢ y i * nOv (139 + p) i = y i * (0 / 2 * nJA (139 + p) i + ∑ k ∈ range 320, tqw 0 k * (Polynomial.eval (nqt 320 k) (VV 0 pT l) * (fv (139 + p) 0 k * fv i 0 k))) -/ simp [nOv, VV_ev, nVV, sq]
      have := congrArg₂ (·*·) z z
      --> this : (∑ i ∈ range 139, y i * nOv (139 + p) i) * ∑ i ∈ range 139, y i * nOv (139 + p) i = 0 * 0
      simp only [sum_mul_sum, mul_zero] at this
      --> this : ∑ i ∈ range 139, ∑ j ∈ range 139, y i * nOv (139 + p) i * (y j * nOv (139 + p) j) = 0
      simp only [e, if_true, BF]; rw [← this]; /-> ⊢ ∑ x ∈ range 139, ∑ x_1 ∈ range 139, nOv (139 + p) x * nOv (139 + p) x_1 * (y x * y x_1) = ∑ i ∈ range 139, ∑ j ∈ range 139, y i * nOv (139 + p) i * (y j * nOv (139 + p) j) -/ scr
    --> e : ¬ls p = l
    · simp [e, BF]
  have e3 : ∑ a ∈ t, x a*∑ i ∈ range 139, y i*TB l s j (sh a) i = ∑ a ∈ t, x a*F1 (ndl j 0) (VV (ndl j 0) (Up s j (sh a)) l) (PP 0 (sh a)) τ := by
    refine sum_congr rfl fun a h => ?_
    --> a : ℕ;  h : a ∈ t
    --> ⊢ x a * ∑ i ∈ range 139, y i * TB l s j (sh a) i = x a * F1 (ndl j 0) (VV (ndl j 0) (Up s j (sh a)) l) (PP 0 (sh a)) τ
    have := tb a h
    --> this : sh a < SB
    rw [y2 _ _ _ (Up_deg ..) (tl a h ▸ PP_nic this)]; congr 1; refine sum_congr rfl fun i k => ?_
    --> i : ℕ;  k : i ∈ range 139
    --> ⊢ y i * TB l s j (sh a) i = y i * F1 (ndl j 0) (VV (ndl j 0) (Up s j (sh a)) l) (PP 0 (sh a)) (LgP 139 i)
    rw [f1 k, f2, F1_fp _ (VV_deg _ _ ((Up_deg ..).trans (by simp))) (by omega) (f3 k)]
    --> ⊢ y i * TB l s j (sh a) i = y i * (ndl j 0 / 2 * nJA (139 + sh a) i + ∑ k ∈ range 320, tqw 0 k * (Polynomial.eval (nqt 320 k) (VV (ndl j 0) (Up s j (sh a)) l) * (fv (139 + sh a) 0 k * fv i 0 k)))
    simp only [TB, Src, nUV, tl a h, if_true, VV_ev, Up_ev]
  have e4 : BF t (fun a b => TD l s j (sh a) (sh b)) x x = BF t (fun a b => kkd s j (sh a) (sh b)) x x :=
    sum_congr rfl fun a h => sum_congr rfl fun b k => by simp [TD, tl a h, tl b k]
  unfold TA at P
  --> P : 0 ≤ BF (range 139) (fun a b => wj s j * nTH l s a b + par s 8 * Pen l a b) y y + … + …
  rw [e3, e4, BF_add, BF_mul, BF_mul, e2, ← e1] at P
  --> P : 0 ≤ wj s j * BF (range 139) (TH (aa s) (par s 7) (Wp s) l (zP l s)) y y + par s 8 * 0 + 2 * ∑ a ∈ t, x a * F1 (ndl j 0) (VV (ndl j 0) (Up s j (sh a)) l) (PP 0 (sh a)) τ + BF t (fun a b => kkd s j (sh a) (sh b)) x x
  linarith [mul_le_mul_of_nonneg_left y1 w]
end Numerics
end

end
section
open MeasureTheory Filter Topology Finset
noncomputable section
namespace Numerics
lemma Gg_eq (m i : ℕ) : ∀ n, Gg m i n = Geg m (gzz i) n
  | 0 => by rw [Gg]; /-> ⊢ (if 0 = 0 then 1 else if 0 = 1 then (2 * ↑m + 1) * gzz i else ((2 * ↑m + 2 * ↑(0 - 2) + 3) * gzz i * Gg m i (0 - 1) - (2 * ↑m + ↑(0 - 2) + 1) * Gg m i (0 - 2)) / (↑(0 - 2) + 2)) = Geg m (gzz i) 0 -/ simp [Geg]
  | 1 => by rw [Gg]; /-> ⊢ (if 1 = 0 then 1 else if 1 = 1 then (2 * ↑m + 1) * gzz i else ((2 * ↑m + 2 * ↑(1 - 2) + 3) * gzz i * Gg m i (1 - 1) - (2 * ↑m + ↑(1 - 2) + 1) * Gg m i (1 - 2)) / (↑(1 - 2) + 2)) = Geg m (gzz i) 1 -/ simp [Geg]
  | n+2 => by rw [Gg]; /-> ⊢ (if n + 2 = 0 then 1 else if n + 2 = 1 then (2 * ↑m + 1) * gzz i else ((2 * ↑m + 2 * ↑(n + 2 - 2) + 3) * gzz i * Gg m i (n + 2 - 1) - (2 * ↑m + ↑(n + 2 - 2) + 1) * Gg m i (n + 2 - 2)) / (↑(n + 2 - 2) + 2)) = Geg m (gzz i) (n + 2) -/ simp [Geg, Gg_eq m i n, Gg_eq m i (n+1)]
lemma nma_eq : nma = ma := rfl
lemma nsn_eq : nsn = sn := by ext m; /-> m : ℕ  ⊢ nsn m = sn m -/ simp [nsn, sn]
lemma nph_eq (a b c : ℕ) : nph a b c = ph1 a b c := by simp only [nph, ph1, nma_eq, nsn_eq]
lemma nG0_eq {l a k b n c : ℕ} (ha : a < 2*l+1) (hb : b < 2*k+1) (hc : c < 2*n+1) (h : l+k+n < 58) :
    nG0 l a k b n c = AP (Y0 l a*Y0 k b*Y0 n c) := by
  have L : PD 1 fun t => 2*t-1 := (PD.lin 2 (-1)).cg le_rfl fun x => by ring
  have Q : PD 2 fun t => 1-(2*t-1)*(2*t-1) := ((PD.lin (-4) 4).mul .x).cg le_rfl fun x => by ring
  have P : PD (l+k+n) fun t => gz l a k b n c (2*t-1) :=
    ((((L.geg (ma a) (l-ma a)).mul (L.geg (ma b) (k-ma b))).mul (L.geg (ma c) (n-ma c))).mul (Q.pow ((ma a+ma b+ma c)/2))).cg (by unfold ma; omega) fun _ => rfl
  rw [Gt0, P.quad h]; simp only [nG0, phi, nph_eq, ndl_eq, dl, nma_eq]
  --> ⊢ ((if a + b + c = 0 then 1 else 0) + ph1 a b c + ph1 a c b + ph1 b c a) / 4 * ∑ i ∈ range 58, tqw 4 i * (Gg (ma a) i (l - ma a) * Gg (ma b) i (k - ma b) * Gg (ma c) i (n - ma c) * gpw i ((ma a + ma b + ma c) / 2)) = ((if a + b + c = 0 then 1 else 0) + ph1 a b c + ph1 a c b + ph1 b c a) / 4 * ∑ i ∈ range 58, qw 58 i * gz l a k b n c (2 * qt 58 i - 1)
  refine congrArg _ (sum_congr rfl fun i hi => ?_)
  --> i : ℕ;  hi : i ∈ range 58
  --> ⊢ tqw 4 i * (Gg (ma a) i (l - ma a) * Gg (ma b) i (k - ma b) * Gg (ma c) i (n - ma c) * gpw i ((ma a + ma b + ma c) / 2)) = qw 58 i * gz l a k b n c (2 * qt 58 i - 1)
  simp only [Gg_eq, gpw, gzz, if_pos (mem_range.1 hi), gz, tqw, gn4, nqt_eq (show 58 ≠ 0 by simp), nqw_eq]
lemma nrm_eq {l a : ℕ} (ha : a < 2*l+1) (h : l < 29) : YP l a = nrm l a • Y0 l a := by
  rw [nrm, if_pos ha, nG0_eq ha ha (by simp) (by omega), Y00, mul_one, one_div, YP]
lemma ntri_eq (l k n : ℕ) : ntri l k n = 1 ↔ tri l k n := by unfold ntri tri; split_ifs with h <;> simp only [h] <;> simp
lemma nGt_eq {l a k b n c : ℕ} (ha : a < 2*l+1) (hb : b < 2*k+1) (hc : c < 2*n+1) (hl : l < 15) (hk : k < 15) :
    nGt l a k b n c = Gt l a k b n c := by
  by_cases t : tri l k n
  swap; /-> t : ¬tri l k n -/ rw [Gt_z ha hb hc t, nGt, if_neg (by simp [ntri_eq, t])]
  --> t : tri l k n
  have := t.1
  --> this : n ≤ l + k
  have e : Gt l a k b n c = nrm l a*nrm k b*nrm n c*AP (Y0 l a*Y0 k b*Y0 n c) := by
    rw [Gt, nrm_eq ha (by omega), nrm_eq hb (by omega), nrm_eq hc (by omega)]
    --> ⊢ AP (nrm l a • Y0 l a * nrm k b • Y0 k b * nrm n c • Y0 n c) = …
    simp only [smul_mul_assoc, mul_smul_comm, map_smul, smul_eq_mul]; /-> ⊢ nrm n c * (nrm k b * (nrm l a * AP (Y0 l a * Y0 k b * Y0 n c))) = … -/ ring
  rw [e, nGt]; split_ifs with h
  --> h : ntri l k n = 1 ∧ (nma a + nma b = nma c ∨ nma a + nma c = nma b ∨ nma b + nma c = nma a)
  --> ⊢ nrm l a * nrm k b * nrm n c * nG0 l a k b n c = nrm l a * nrm k b * nrm n c * AP (Y0 l a * Y0 k b * Y0 n c)
  · rw [nG0_eq ha hb hc (by omega)]
  --> h : ¬(ntri l k n = 1 ∧ (nma a + nma b = nma c ∨ nma a + nma c = nma b ∨ nma b + nma c = nma a))
  --> ⊢ 0 = nrm l a * nrm k b * nrm n c * AP (Y0 l a * Y0 k b * Y0 n c)
  · simp only [ntri_eq, t, true_and, not_or] at h
    --> h : ¬nma a + nma b = nma c ∧ ¬nma a + nma c = nma b ∧ ¬nma b + nma c = nma a
    have : a+b+c ≠ 0 := by have := h.1; unfold nma at this; /-> this : ¬(a + 1) / 2 + (b + 1) / 2 = (c + 1) / 2 -/ omega
    rw [nma_eq] at h; rw [Gt0, phi, if_neg this]; /-> h : ¬ma a + ma b = ma c ∧ ¬ma a + ma c = ma b ∧ ¬ma b + ma c = ma a  ⊢ 0 = nrm l a * nrm k b * nrm n c * ((0 + ph1 a b c + ph1 a c b + ph1 b c a) / 4 * ∫ (t : ℝ) in 0..1, gz l a k b n c (2 * t - 1)) -/ simp [ph1, h]
def dir (j : ℕ) : Space := !₂[dirc j 0, dirc j 1, dirc j 2]
lemma dir_n {j} (h : j < 3) : ‖dir j‖ = 1 := by
  have := Real.mul_self_sqrt (show (0:ℝ) ≤ 2 by simp)
  --> this : √2 * √2 = 2
  rw [← pow_eq_one_iff_of_nonneg (norm_nonneg _) two_ne_zero, ← nsq]
  --> ⊢ (dir j).ofLp 0 * (dir j).ofLp 0 + (dir j).ofLp 1 * (dir j).ofLp 1 + (dir j).ofLp 2 * (dir j).ofLp 2 = 1
  interval_cases j <;> simp [dir, dirc] <;> linarith
lemma cw_eq (j : ℕ) : ∀ n, wC (dir j)^n = ⟨cw j n 0, cw j n 1⟩
  | 0 => by rw [cw, cw.eq_1 j 0 1]; simp [ndl, Complex.ext_iff]
  | n+1 => by rw [pow_succ, cw_eq j n, cw.eq_1 j (n+1) 0, cw.eq_1 j (n+1) 1]; /-> ⊢ { re := cw j n 0, im := cw j n 1 } * wC (dir j) = { re := if n + 1 = 0 then ndl 0 0 else if 0 = 0 then cw j (n + 1 - 1) 0 * dirc j 0 - cw j (n + 1 - 1) 1 * dirc j 1 else cw j (n + 1 - 1) 0 * dirc j 1 + cw j (n + 1 - 1) 1 * dirc j 0, im := if n + 1 = 0 then ndl 1 0 else if 1 = 0 then cw j (n + 1 - 1) 0 * dirc j 0 - cw j (n + 1 - 1) 1 * dirc j 1 else cw j (n + 1 - 1) 0 * dirc j 1 + cw j (n + 1 - 1) 1 * dirc j 0 } -/ simp [Complex.ext_iff, wC, dir]
lemma AN_eq {l a k b n j : ℕ} (ha : a < 2*l+1) (hb : b < 2*k+1) (hl : l < 15) (hk : k < 15) (hj : j < 3) :
    AN a l k b j n = PKf l a k b n (dir j) := by
  by_cases t : tri l k n
  swap; rw [PKf_z ha hb t, AN, if_neg (by simp [ntri_eq, t])]
  --> t : tri l k n
  have := t.1
  --> this : n ≤ l + k
  rw [AN, if_pos ⟨ha, hb, (ntri_eq ..).2 t⟩, PKf]; refine congrArg (· / _) (sum_congr rfl fun c hc => ?_)
  --> c : ℕ;  hc : c ∈ range (2 * n + 1)
  --> ⊢ nGt l a k b n c * nY j n c = Gt l a k b n c * (ev (dir j)) (YP n c)
  rw [mem_range] at hc
  --> hc : c < 2 * n + 1
  rw [nGt_eq ha hb hc hl hk, nrm_eq hc (by omega), map_smul, Y0_ev (dir_n hj), cw_eq]
  --> ⊢ Gt l a k b n c * nY j n c = Gt l a k b n c * nrm n c • (Geg (ma c) ((dir j).ofLp 2) (n - ma c) * (uC c * { re := cw j (ma c) 0, im := cw j (ma c) 1 }).re)
  simp [nY, Gg_eq, gzz, dir, uC, nma_eq, nsn_eq]
def yp (j : ℕ) : Space := rr uP • dir j
def Fe (e : ℕ) := if e = 0 then cou else rho
def fe (e : ℕ) := if e = 0 then vk else rk
lemma Fe_kf (e : ℕ) : KF (Fe e) (fe e) := by unfold Fe fe; split_ifs; /-> h✝ : e = 0  ⊢ KF cou vk -/ exacts [KF_cou, KF_rho]
lemma nkf_eq : nkf = fe := by ext e l a b; unfold nkf fe; /-> e l : ℕ;  a b : ℝ  ⊢ (if e = 0 then a ^ l / b ^ (l + 1) else a ^ l / b ^ (l + 1) * (a ^ 2 / (2 * ↑l + 3) - b ^ 2 / (2 * ↑l - 1))) = (if e = 0 then vk else rk) l a b -/ split_ifs <;> rfl
lemma nrr_eq : nrr = rr := rfl
lemma Rd_le {l n m p} (h : Rd l n p) (k : n ≤ m) : Rd l m p := let ⟨g, a, b⟩ := h; ⟨g, a, b.trans k⟩
lemma ob_mul (q p : RX) (l m : ℕ) (x : Space) : ob (q*p) l m x = q.eval (1-sf x)*ob p l m x := by
  simp only [ob, Polynomial.eval_mul]; /-> ⊢ kc * (sf x * sf x) * (Polynomial.eval (1 - sf x) q * Polynomial.eval (1 - sf x) p) * (ev (‖x‖⁻¹ • x)) (YP l m) = Polynomial.eval (1 - sf x) q * (kc * (sf x * sf x) * Polynomial.eval (1 - sf x) p * (ev (‖x‖⁻¹ • x)) (YP l m)) -/ ring
def h0 := SF 1 (pC (-12)*pS)
def dV (f g : Fn) := ∑ j ∈ range 3, (SF 0 pS f g-Loc (cou (yp j)) f g)
lemma _root_.Bi.sub {T B} (h : Bi T B) {f g k : Fn} (hf : f ∈ T) (hg : g ∈ T) (hk : k ∈ T) : B (f-g) k = B f k-B g k := by
  have := h.add (T.sub_mem hf hg) hg hk; rw [sub_add_cancel] at this; /-> this : B f k = B (f - g) k + B g k -/ linarith
lemma Bi_dV : Bi Orb dV := by
  refine ⟨fun f g => sum_congr rfl fun j _ => ?_, fun hf hg hh => ?_, fun c hf => ?_⟩
  --> f g : Fn;  j : ℕ;  x✝ : j ∈ range 3
  --> ⊢ SF 0 pS f g - Loc (cou (yp j)) f g = SF 0 pS g f - Loc (cou (yp j)) g f
  · rw [(Bi_sp _ _).sy, (Pot_cou _).bi.sy]
  --> f✝ g✝ h✝ : Fn;  hf : f✝ ∈ Orb;  hg : g✝ ∈ Orb;  hh : h✝ ∈ Orb
  --> ⊢ dV (f✝ + g✝) h✝ = dV f✝ h✝ + dV g✝ h✝
  · simp only [dV, ← sum_add_distrib]; sc; rw [(Bi_sp _ _).add hf hg hh, (Pot_cou _).bi.add hf hg hh]; /-> x✝¹ : ℕ;  x✝ : x✝¹ ∈ range 3  ⊢ SF 0 pS f✝ h✝ + SF 0 pS g✝ h✝ - (Loc (cou (yp x✝¹)) f✝ h✝ + Loc (cou (yp x✝¹)) g✝ h✝) = SF 0 pS f✝ h✝ - Loc (cou (yp x✝¹)) f✝ h✝ + (SF 0 pS g✝ h✝ - Loc (cou (yp x✝¹)) g✝ h✝) -/ ring
  --> f✝ h✝ : Fn;  c : ℝ;  hf : f✝ ∈ Orb  ⊢ dV (c • f✝) h✝ = c * dV f✝ h✝
  · simp only [dV, mul_sum]; sc; rw [(Bi_sp _ _).sm c hf, (Pot_cou _).bi.sm c hf]; /-> x✝¹ : ℕ;  x✝ : x✝¹ ∈ range 3  ⊢ c * SF 0 pS f✝ h✝ - c * Loc (cou (yp x✝¹)) f✝ h✝ = c * (SF 0 pS f✝ h✝ - Loc (cou (yp x✝¹)) f✝ h✝) -/ ring
variable [Fa1]
lemma LM_eq (y : ℕ) {j a b : ℕ} (hj : j < 3) (ha : a < NB) (hb : b < NB) :
    LM y j (sh a) (ls (sh a)) (mm a) (sh b) (ls (sh b)) (mm b) = Loc (Fe (ye y) (yp j)) (Bm (ya y) a) (Bm (yb y) b) := by
  have d (i : ℕ) : 77+dgP i ≤ 102 := by unfold dgP; /-> ⊢ (77 + if i < 2 then 1 else 25) ≤ 102 -/ split_ifs <;> omega
  have u0 : 0 < uP := by unfold uP; /-> ⊢ 0 < 412e-4 * √2 / (1 + 412e-4 * √2) -/ positivity
  have u1 : uP < 1 := by unfold uP; rw [div_lt_one (by positivity)]; /-> ⊢ 412e-4 * √2 < 1 + 412e-4 * √2 -/ linarith
  rw [Bm, Bm, yp, (Fe_kf _).loc (N := 320) (Rd_le (PP_rd _ (sh_lt ha)) (d _)) (Rd_le (PP_rd _ (sh_lt hb)) (d _)) (mm_lt ha) (mm_lt hb) (Nat.lt_add_one _) (by simp) u0 u1 (dir_n hj), LM]
  --> ⊢ ∑ n ∈ range (ls (sh a) + ls (sh b) + 1), AN (mm a) (ls (sh a)) (ls (sh b)) (mm b) j n * RL (sh a) y (sh b) n = ∑ n ∈ range (ls (sh a) + ls (sh b) + 1), PKf (ls (sh a)) (mm a) (ls (sh b)) (mm b) n (dir j) * ∑ y_1 ∈ range 320, pq (PP (ya y) (sh a)) (PP (yb y) (sh b)) (qt 320 y_1) * ZW (fe (ye y) n) 320 uP y_1
  refine sum_congr rfl fun n _ => ?_
  --> n : ℕ;  x✝ : n ∈ range (ls (sh a) + ls (sh b) + 1)
  --> ⊢ AN (mm a) (ls (sh a)) (ls (sh b)) (mm b) j n * RL (sh a) y (sh b) n = PKf (ls (sh a)) (mm a) (ls (sh b)) (mm b) n (dir j) * ∑ y_1 ∈ range 320, pq (PP (ya y) (sh a)) (PP (yb y) (sh b)) (qt 320 y_1) * ZW (fe (ye y) n) 320 uP y_1
  rw [AN_eq (mm_lt ha) (mm_lt hb) (ls_lt (sh_lt ha)) (ls_lt (sh_lt hb)) hj]
  --> ⊢ … * RL (sh a) y (sh b) n = PKf (ls (sh a)) (mm a) (ls (sh b)) (mm b) n (dir j) * …
  by_cases t : tri (ls (sh a)) (ls (sh b)) n
  swap; /-> t : ¬tri (ls (sh a)) (ls (sh b)) n -/ rw [PKf_z (mm_lt ha) (mm_lt hb) t, zero_mul, zero_mul]
  --> t : tri (ls (sh a)) (ls (sh b)) n
  simp only [RL, ntri_eq, t, if_true]; refine congrArg _ (sum_congr rfl fun k _ => ?_)
  --> k : ℕ;  x✝ : k ∈ range 320
  --> ⊢ pv (sh a) (ya y) 0 k * pv (sh b) (yb y) 0 k * nZW n (ye y) k = pq (PP (ya y) (sh a)) (PP (yb y) (sh b)) (qt 320 k) * ZW (fe (ye y) n) 320 uP k
  simp only [← PP_ev, nZW, LgU, nLg_eq, tqw, gn0, nqt_eq (show 320 ≠ 0 by simp), nqw_eq, nkf_eq, nrr_eq, ZW, pq, if_true, one_ne_zero, if_false]; ring
lemma LS_eq (y : ℕ) {a b : ℕ} (ha : a < NB) (hb : b < NB) : LS y a b = ∑ j ∈ range 3, Loc (Fe (ye y) (yp j)) (Bm (ya y) a) (Bm (yb y) b) := by
  simp only [LS, LM3, AN3, sum_mul]; rw [sum_comm]; /-> ⊢ ∑ y_1 ∈ range 3, ∑ x ∈ range (ls (sh a) + ls (sh b) + 1), AN (mm a) (ls (sh a)) (ls (sh b)) (mm b) y_1 x * RL (sh a) y (sh b) x = … -/ exact sum_congr rfl fun j hj => LM_eq y (mem_range.1 hj) ha hb
lemma OvM_eq (i : ℕ) {a b : ℕ} (ha : a < NB) (hb : b < NB) : OvM i a b = SF 0 pT (Bm (i+1) a) (Bm 1 b) := by
  rw [Bm, Bm, SF_ob _ _ _ _ (mm_lt ha) (mm_lt hb), OvM, F1_q (VV_deg _ _ (by simp)) (PP_deg _ (sh_lt ha)) (PP_deg _ (sh_lt hb))]
  --> ⊢ (if ls (sh a) = ls (sh b) ∧ mm a = mm b then OvR (sh a) (sh b) i else 0) = if ls (sh a) = ls (sh b) ∧ mm a = mm b then ∑ k ∈ range 320, tqw 0 k * (Polynomial.eval (nqt 320 k) (VV 0 pT (ls (sh a))) * (Polynomial.eval (nqt (gn 0) k) (PP (i + 1) (sh a)) * Polynomial.eval (nqt (gn 0) k) (PP 1 (sh b)))) else 0
  split_ifs; swap; /-> h✝ : ¬(ls (sh a) = ls (sh b) ∧ mm a = mm b)  ⊢ 0 = 0 -/ rfl
  --> h✝ : ls (sh a) = ls (sh b) ∧ mm a = mm b  ⊢ OvR (sh a) (sh b) i = …
  refine sum_congr rfl fun k _ => ?_
  --> k : ℕ;  x✝ : k ∈ range 320
  --> ⊢ tqw 0 k * (nqt 320 k ^ 2 * (pv (sh a) (i + 1) 0 k * pv (sh b) 1 0 k)) = …
  simp only [PP_ev, VV_ev, nVV]; pev; /-> ⊢ … = tqw 0 k * ((nqt 320 k * nqt 320 k + 0 * (2 * nqt 320 k * (1 - nqt 320 k) ^ 3 - nqt 320 k ^ 2 * (1 - nqt 320 k) ^ 2 + ↑(ls (sh a)) * (↑(ls (sh a)) + 1) / 2 * (1 - nqt 320 k) ^ 2)) * (pv (sh a) (i + 1) 0 k * pv (sh b) 1 0 k)) -/ ring
lemma H0M_eq (e : ℕ) {a b : ℕ} (ha : a < NB) (hb : b < NB) : H0M e a b = SF (ndl e 0) (pC (1-13*ndl e 0)*pS) (Bm 0 a) (Bm 0 b) := by
  have F (p : ℕ) : PP 0 p = FP (139+p) := by simp [FP]
  have := sh_lt ha; have := sh_lt hb
  --> this✝ : sh a < SB;  this : sh b < SB
  rw [Bm, Bm, SF_ob _ _ _ _ (mm_lt ha) (mm_lt hb), H0M, F, F, F1_fp _ (VV_deg _ _ (by generalize 1-13*ndl e 0 = c; unfold pS; compute_degree!)) (by omega) (by omega)]
  --> ⊢ (if ls (sh a) = ls (sh b) ∧ mm a = mm b then H0R (sh a) (sh b) e else 0) = if ls (sh a) = ls (sh b) ∧ mm a = mm b then ndl e 0 / 2 * nJA (139 + sh a) (139 + sh b) + ∑ k ∈ range 320, tqw 0 k * (Polynomial.eval (nqt 320 k) (VV (ndl e 0) (pC (1 - 13 * ndl e 0) * pS) (ls (sh a))) * (fv (139 + sh a) 0 k * fv (139 + sh b) 0 k)) else 0
  split_ifs with h; swap; /-> h : ¬(ls (sh a) = ls (sh b) ∧ mm a = mm b)  ⊢ 0 = 0 -/ rfl
  --> h : ls (sh a) = ls (sh b) ∧ mm a = mm b  ⊢ H0R (sh a) (sh b) e = …
  rw [H0R, if_pos h.1]; refine congrArg _ (sum_congr rfl fun k _ => ?_)
  --> k : ℕ;  x✝ : k ∈ range 320
  --> ⊢ tqw 0 k * (nVV (ndl e 0) ((1 - 13 * ndl e 0) * (1 - nqt 320 k)) (ls (sh a)) (nqt 320 k) * …) = tqw 0 k * (Polynomial.eval (nqt 320 k) (VV (ndl e 0) (pC (1 - 13 * ndl e 0) * pS) (ls (sh a))) * (fv (139 + sh a) 0 k * fv (139 + sh b) 0 k))
  rw [VV_ev]; unfold pS; /-> ⊢ … = tqw 0 k * (nVV (ndl e 0) (Polynomial.eval (nqt 320 k) (pC (1 - 13 * ndl e 0) * (1 - Polynomial.X))) (ls (sh a)) (nqt 320 k) * …) -/ pev
lemma H0M0 {a b : ℕ} (ha : a < NB) (hb : b < NB) : H0M 0 a b = h0 (Bm 0 a) (Bm 0 b) := by
  rw [H0M_eq 0 ha hb, h0, show ndl 0 0 = 1 by simp [ndl], show (1-13*1:ℝ) = -12 by norm_num]
lemma H0M1 {a b : ℕ} (ha : a < NB) (hb : b < NB) : H0M 1 a b = SF 0 pS (Bm 0 a) (Bm 0 b) := by
  rw [H0M_eq 1 ha hb]; /-> ⊢ SF (ndl 1 0) (pC (1 - 13 * ndl 1 0) * pS) (Bm 0 a) (Bm 0 b) = SF 0 pS (Bm 0 a) (Bm 0 b) -/ simp [ndl]
lemma DVM_eq {a b : ℕ} (ha : a < NB) (hb : b < NB) : DVM a b = dV (Bm 0 a) (Bm 0 b) := by
  rw [DVM, H0M1 ha hb, LS_eq 0 ha hb]; /-> ⊢ 3 * SF 0 pS (Bm 0 a) (Bm 0 b) - ∑ j ∈ range 3, Loc (Fe (ye 0) (yp j)) (Bm (ya 0) a) (Bm (yb 0) b) = dV (Bm 0 a) (Bm 0 b) -/ simp [dV, Fe, ye, ya, yb]
lemma PP_mu (p : ℕ) : ∃ g, ∀ i, PP i p = muP i*(pS*g) := ⟨pT^ls p*pS^ls p*(pS^dex (ls p)*gP (ls p) (ix p)), fun i => by simp only [PP, prP]; /-> ⊢ pT ^ ls p * pS ^ (ls p + 1) * (muP i * (pS ^ dex (ls p) * gP (ls p) (ix p))) = muP i * (pS * (pT ^ ls p * pS ^ ls p * (pS ^ dex (ls p) * gP (ls p) (ix p)))) -/ ring⟩
lemma Bm_s (i a : ℕ) : Bm i a ∈ OrS := by
  obtain ⟨g, h⟩ := PP_mu (sh a)
  --> g : RX;  h : ∀ (i : ℕ), PP i (sh a) = muP i * (pS * g)
  exact OrS_iff.2 (Rd.or1 (l := 0) ⟨muP i*g, by rw [h, pS]; ring, le_rfl⟩ _ _)
lemma NPB : NP ≤ NB := Fa1.siz.2.2.2.2.2.2
lemma N0P : N0 ≤ NP := Fa1.siz.2.2.2.2.2.1
lemma fr_lt {b c : ℕ} (h : c ∈ range (fr b)) : c < NB := by have := NPB; rw [mem_range, fr] at h; /-> h : c < if b < NP then if b < 10 then NB else NP else 0;  this : NP ≤ NB -/ split_ifs at h <;> omega
def gF (j b : ℕ) : Fn := Bm 2 b-LC (range (fr b)) (Fd b j) (Bm 1)
lemma gF_s (j b : ℕ) : gF j b ∈ OrS := sub_mem (Bm_s _ _) (LC_mem (Bm_s 1) _ _)
lemma NXM_eq {a b : ℕ} (ha : a < NB) (hb : b < NB) : NXM a b =
    ∑ j ∈ range 3, (Loc (rho (yp j)) (gF j a) (gF j b)-2*SF 0 pT (gF j a) (Bm 1 b)+Loc (cou (yp j)) (Bm 1 a) (Bm 1 b)) := by
  rw [NXM, LS_eq 1 ha hb, LS_eq 2 ha hb, ← sum_add_distrib, ← sum_add_distrib]; refine sum_congr rfl fun j hj => ?_
  --> j : ℕ;  hj : j ∈ range 3
  --> ⊢ Loc (Fe (ye 1) (yp j)) (Bm (ya 1) a) (Bm (yb 1) b) + Loc (Fe (ye 2) (yp j)) (Bm (ya 2) a) (Bm (yb 2) b) + ((if b < NP then ∑ c ∈ range (fr a), Fd a j c * FR 1 j b c else 0) - FR 0 j a b - FR 0 j b a + 2 * (FR 2 j a b - OvM 1 a b)) = … + Loc (cou (yp j)) (Bm 1 a) (Bm 1 b)
  rw [mem_range] at hj
  --> hj : j < 3
  have R := Bi_rho (yp j)
  --> R : Bi OrS (Loc (rho (yp j)))
  have m (a : ℕ) := LC_mem (Bm_s 1) (range (fr a)) (Fd a j)
  --> m : ∀ (a : ℕ), LC (range (fr a)) (Fd a j) (Bm 1) ∈ OrS
  have E (y a b : ℕ) : FR y j a b = FRt b y j a := by rw [FR]; split_ifs with h; rfl; /-> h : ¬a < NP  ⊢ 0 = FRt b y j a -/ simp [FRt, fr, h]
  have A (y : ℕ) (hy : y < 2) (a : ℕ) {b} (hb : b < NB) : FR y j a b = Loc (rho (yp j)) (LC (range (fr a)) (Fd a j) (Bm 1)) (Bm (2-y) b) := by
    rw [E, FRt, if_pos hy, R.lc (Bm_s 1) (Bm_s _ _)]; refine sum_congr rfl fun c hc => ?_
    --> c : ℕ;  hc : c ∈ range (fr a)
    --> ⊢ Fd a j c * LT2 b y j c = Fd a j c * Loc (rho (yp j)) (Bm 1 c) (Bm (2 - y) b)
    rw [LT2, LM_eq _ hj (fr_lt hc) hb]; /-> ⊢ Fd a j c * Loc (Fe (ye (y + 3)) (yp j)) (Bm (ya (y + 3)) c) (Bm (yb (y + 3)) b) = … -/ interval_cases y <;> simp [Fe, ye, ya, yb]
  have B : FR 2 j a b = SF 0 pT (LC (range (fr a)) (Fd a j) (Bm 1)) (Bm 1 b) := by
    rw [E, FRt, if_neg (by simp), (Bi_sp _ _).lc (Bm_orb 1) (Bm_orb _ _)]; /-> ⊢ ∑ c ∈ range (fr a), Fd a j c * OvM 0 c b = ∑ a_1 ∈ range (fr a), Fd a j a_1 * SF 0 pT (Bm 1 a_1) (Bm 1 b) -/ exact sum_congr rfl fun c hc => by rw [OvM_eq 0 (fr_lt hc) hb]
  have C : (if b < NP then ∑ c ∈ range (fr a), Fd a j c*FR 1 j b c else 0) = Loc (rho (yp j)) (LC (range (fr a)) (Fd a j) (Bm 1)) (LC (range (fr b)) (Fd b j) (Bm 1)) := by
    rw [R.lc (Bm_s 1) (m b)]; trans ∑ c ∈ range (fr a), Fd a j c*FR 1 j b c
    --> ⊢ (if b < NP then ∑ c ∈ range (fr a), Fd a j c * FR 1 j b c else 0) = ∑ c ∈ range (fr a), Fd a j c * FR 1 j b c
    · split_ifs with h; rfl; /-> h : ¬b < NP  ⊢ 0 = ∑ c ∈ range (fr a), Fd a j c * FR 1 j b c -/ simp [FR, h]
    --> ⊢ … = ∑ a_1 ∈ range (fr a), Fd a j a_1 * Loc (rho (yp j)) (Bm 1 a_1) (LC (range (fr b)) (Fd b j) (Bm 1))
    · exact sum_congr rfl fun c hc => by rw [A 1 (by simp) b (fr_lt hc), R.sy]
  rw [C, B, A 0 (by simp) a hb, A 0 (by simp) b ha, OvM_eq 1 ha hb, gF.eq_1 j a, R.sub (Bm_s _ _) (m a) (gF_s _ _), R.sy _ (gF j b), R.sy _ (gF j b), gF,
    R.sub (Bm_s _ _) (m b) (Bm_s _ _), R.sub (Bm_s _ _) (m b) (m a), (Bi_sp _ _).sub (Bm_orb _ _) (OrS_orb (m a)) (Bm_orb _ _), R.sy (Bm 2 b), R.sy (Bm 2 b), R.sy (LC _ _ _) (LC _ _ _)]
  simp [Fe, ye, ya, yb]; ring
def Bf (x : ℕ → ℝ) : Fn := LC (range NB) x (Bm 0)
lemma Bf_orb (x : ℕ → ℝ) : Bf x ∈ Orb := LC_mem (Bm_orb 0) _ _
omit [Fa1] in
lemma BF_cg {n : ℕ} {K L : ℕ → ℕ → ℝ} (h : ∀ a < n, ∀ b < n, K a b = L a b) (x y : ℕ → ℝ) : BF (range n) K x y = BF (range n) L x y :=
  sum_congr rfl fun a ha => sum_congr rfl fun b hb => by rw [h a (mem_range.1 ha) b (mem_range.1 hb)]
def Wq (s : ℕ) := WT (0.09*|zz s|) (nLt s^2/(2*par s 3)) (0.17*nLt s+3.75*|zz s|)
lemma protT {s} (hs : s < 2) (x : ℕ → ℝ) {τ : Fn} (hτ : τ ∈ Orb) (o : ∀ a ∈ range NB, SF 0 pT (Bm 0 a) τ = 0) :
    BF (range NB) (fun a b => zz s*DVM a b-zz s^2/par s 4*NXM a b-KM s 1 a b) x x ≤ zz s*dV (Bf x+τ) (Bf x+τ)+wj s 1*SF (aa s) (Wp s) τ τ+SF (par s 3) (Wq s) τ τ := by
  obtain ⟨-, -, -, p3, p4, -⟩ := Fa1.par s hs
  --> p3 : 0 < par s 3;  p4 : 0 < par s 4
  let ν : RX := ∑ j ∈ range 24, pS^(j+1)
  have hν : pT*ν = pS+pC (-1)*pS^25 := by
    rw [show pT = 1-pS by simp [pS]]; simp only [ν, sum_range_succ, sum_range_zero, map_neg, map_one]; /-> ⊢ (1 - pS) * (0 + pS ^ (0 + 1) + pS ^ (1 + 1) + pS ^ (2 + 1) + pS ^ (3 + 1) + pS ^ (4 + 1) + pS ^ (5 + 1) + pS ^ (6 + 1) + pS ^ (7 + 1) + pS ^ (8 + 1) + pS ^ (9 + 1) + pS ^ (10 + 1) + pS ^ (11 + 1) + pS ^ (12 + 1) + pS ^ (13 + 1) + pS ^ (14 + 1) + pS ^ (15 + 1) + pS ^ (16 + 1) + pS ^ (17 + 1) + pS ^ (18 + 1) + pS ^ (19 + 1) + pS ^ (20 + 1) + pS ^ (21 + 1) + pS ^ (22 + 1) + pS ^ (23 + 1)) = pS + -1 * pS ^ 25 -/ ring
  let N (b : ℕ) : Fn := ob (ν*PP 0 (sh b)) (ls (sh b)) (mm b)
  have k0 (y : Space) (h : y ≠ 0) : sk 10 y*(1+9*(1-sf y)) = sf y := by
    have := norm_nonneg y; rw [sk, sf_eq h]; field_simp; /-> this : 0 ≤ ‖y‖  ⊢ 1 + ‖y‖ + 9 * (1 + ‖y‖ - 1) = 1 + 10 * ‖y‖ -/ ring
  have k1 (b : ℕ) (y : Space) (h : y ≠ 0) : Bm 0 b y = sk 10 y*Bm 1 b y := by
    obtain ⟨g, e⟩ := PP_mu (sh b)
    --> g : RX;  e : ∀ (i : ℕ), PP i (sh b) = muP i * (pS * g)
    rw [Bm, Bm, e, e, ob_mul, ob_mul (muP 1), ← mul_assoc]; congr 1; /-> ⊢ Polynomial.eval (1 - sf y) (muP 0) = sk 10 y * Polynomial.eval (1 - sf y) (muP 1) -/ simpa [muP, pS] using (k0 y h).symm
  have k2 (b : ℕ) (y : Space) (h : y ≠ 0) : N b y = sk 10 y*Bm 2 b y := by
    have : PP 2 (sh b) = ν*PP 1 (sh b) := by obtain ⟨g, e⟩ := PP_mu (sh b); /-> g : RX;  e : ∀ (i : ℕ), PP i (sh b) = muP i * (pS * g) -/ simp [e, muP, ν, mul_assoc]
    have k := k1 b y h
    --> k : Bm 0 b y = sk 10 y * Bm 1 b y
    simp only [N, Bm, this, ob_mul] at k ⊢; rw [k]; /-> k : ob (PP 0 (sh b)) (ls (sh b)) (mm b) y = sk 10 y * ob (PP 1 (sh b)) (ls (sh b)) (mm b) y  ⊢ Polynomial.eval (1 - sf y) ν * (sk 10 y * ob (PP 1 (sh b)) (ls (sh b)) (mm b) y) = sk 10 y * (Polynomial.eval (1 - sf y) ν * ob (PP 1 (sh b)) (ls (sh b)) (mm b) y) -/ ring
  have k3 (b : ℕ) : SF 0 pT (N b) τ = SF 0 pS (Bm 0 b) τ-SF 0 (pS^25) (Bm 0 b) τ := by
    have := Sp_lin (Bm_orb 0 b) hτ 0 0 (-1) pS (pS^25)
    --> this : SF 0 pS (Bm 0 b) τ + -1 * SF 0 (pS ^ 25) (Bm 0 b) τ = SF (0 + -1 * 0) (pS + pC (-1) * pS ^ 25) (Bm 0 b) τ
    have e : SF 0 pT (N b) τ = SF (0+-1*0) (pT*ν) (Bm 0 b) τ := by
      simp only [SF, mul_zero, add_zero, zero_mul, zero_add, Loc, wr, N, ob_mul, Bm, Polynomial.eval_mul]; congr 1; ext y; /-> y : Space  ⊢ Polynomial.eval (1 - sf y) pT * (1 + cou 0 y) * (Polynomial.eval (1 - sf y) ν * ob (PP 0 (sh b)) (ls (sh b)) (mm b) y * τ y) = Polynomial.eval (1 - sf y) pT * Polynomial.eval (1 - sf y) ν * (1 + cou 0 y) * (ob (PP 0 (sh b)) (ls (sh b)) (mm b) y * τ y) -/ ring
    rw [e, hν]; /-> ⊢ SF (0 + -1 * 0) (pS + pC (-1) * pS ^ 25) (Bm 0 b) τ = SF 0 pS (Bm 0 b) τ - SF 0 (pS ^ 25) (Bm 0 b) τ -/ linarith
  have P (j : ℕ) : 0 ≤ zz s^2/par s 4*BF (range NB) (fun a b => Loc (rho (yp j)) (gF j a) (gF j b)-2*SF 0 pT (gF j a) (Bm 1 b)+Loc (cou (yp j)) (Bm 1 a) (Bm 1 b)) x x
      +2*zz s*(SF 0 pS (Bf x) τ-SF 0 (pS^25) (Bf x) τ-Loc (cou (yp j)) (Bf x) τ)+zz s*(SF 0 pS τ τ-Loc (cou (yp j)) τ τ)+SF (par s 3) (Wq s) τ τ/3 ∨ 3 ≤ j := by
    refine (lt_or_ge j 3).imp (fun hj => ?_) id
    --> hj : j < 3
    --> ⊢ 0 ≤ zz s ^ 2 / par s 4 * BF (range NB) (fun a b => Loc (rho (yp j)) (gF j a) (gF j b) - 2 * SF 0 pT (gF j a) (Bm 1 b) + Loc (cou (yp j)) (Bm 1 a) (Bm 1 b)) x x + 2 * zz s * (SF 0 pS (Bf x) τ - SF 0 (pS ^ 25) (Bf x) τ - Loc (cou (yp j)) (Bf x) τ) + zz s * (SF 0 pS τ τ - Loc (cou (yp j)) τ τ) + SF (par s 3) (Wq s) τ τ / 3
    let G (b : ℕ) : Fn := N b-LC (range (fr b)) (Fd b j) (Bm 0)
    have Go (b : ℕ) : G b ∈ Orb := sub_mem (ob_orb ..) (LC_mem (Bm_orb 0) _ _)
    have hy : ‖yp j‖ ≤ 0.0583 := by
      have : rr uP = 0.0412*√2 := by unfold rr uP; field_simp; /-> ⊢ 1 = 1 + 412e-4 * √2 - 412e-4 * √2 -/ ring
      have h : √2 ≤ 1.415 := Real.sqrt_le_iff.2 (by norm_num)
      rw [yp, nsm (by rw [this]; positivity) (dir_n hj), this]; /-> ⊢ 412e-4 * √2 ≤ 583e-4 -/ linarith
    have := prot majOK hy p3 p4 (z := zz s) (Lt := nLt s) rfl (LC_mem (Bm_orb 1) (range NB) x) (LC_mem (gF_s j) (range NB) x) hτ (Bf_orb x) (LC_mem Go (range NB) x)
      (fun y h => by simp only [Bf, LC_ap, k1 _ y h, mul_sum]; /-> y : Space;  h : y ≠ 0  ⊢ ∑ x_1 ∈ range NB, x x_1 * (sk 10 y * Bm 1 x_1 y) = ∑ i ∈ range NB, sk 10 y * (x i * Bm 1 i y) -/ scr)
      (fun y h => by simp only [G, gF, Pi.sub_apply, LC_ap, k1 _ y h, k2 _ y h, mul_sum, mul_sub]; sc; congr 1; ring; /-> y : Space;  h : y ≠ 0;  x✝ : x✝¹ ∈ range NB  ⊢ ∑ i ∈ range (fr x✝¹), x x✝¹ * (Fd x✝¹ j i * (sk 10 y * Bm 1 i y)) = ∑ i ∈ range (fr x✝¹), sk 10 y * (x x✝¹ * (Fd x✝¹ j i * Bm 1 i y)) -/ scr)
    have e : SF 0 pT (LC (range NB) x G) τ = SF 0 pS (Bf x) τ-SF 0 (pS^25) (Bf x) τ := by
      simp only [Bf, (Bi_sp _ _).lc Go hτ, (Bi_sp _ _).lc (Bm_orb 0) hτ, ← sum_sub_distrib]; sc
      --> x✝ : x✝¹ ∈ range NB
      --> ⊢ x x✝¹ * SF 0 pT (G x✝¹) τ = x x✝¹ * SF 0 pS (Bm 0 x✝¹) τ - x x✝¹ * SF 0 (pS ^ 25) (Bm 0 x✝¹) τ
      rw [(Bi_sp _ _).sub (ob_orb ..) (LC_mem (Bm_orb 0) _ _) hτ, k3, (Bi_sp _ _).lc (Bm_orb 0) hτ, sum_eq_zero fun c hc => by rw [o c (mem_range.2 (fr_lt hc)), mul_zero]]; /-> ⊢ x x✝¹ * (SF 0 pS (Bm 0 x✝¹) τ - SF 0 (pS ^ 25) (Bm 0 x✝¹) τ - 0) = … -/ ring
    rw [e, (Bi_rho _).bf (gF_s j) (gF_s j), (Bi_sp _ _).bf (fun b => OrS_orb (gF_s j b)) (Bm_orb 1), (Pot_cou _).bi.bf (Bm_orb 1) (Bm_orb 1)] at this
    rw [BF_add, BF_sub, BF_mul]; /-> ⊢ 0 ≤ zz s ^ 2 / par s 4 * (BF (range NB) (fun a b => Loc (rho (yp j)) (gF j a) (gF j b)) x x - 2 * BF (range NB) (fun a b => SF 0 pT (gF j a) (Bm 1 b)) x x + BF (range NB) (fun a b => Loc (cou (yp j)) (Bm 1 a) (Bm 1 b)) x x) + … + … + SF (par s 3) (Wq s) τ τ / 3 -/ exact this
  have T := tailT hs one_lt_two x hτ o
  --> T : 0 ≤ wj s 1 * SF (aa s) (Wp s) τ τ + 2 * ∑ a ∈ range NB, x a * SF (ndl 1 0) (Up s 1 (sh a)) (Bm 0 a) τ + BF (range NB) (KM s 1) x x
  have e : ∑ a ∈ range NB, x a*SF (ndl 1 0) (Up s 1 (sh a)) (Bm 0 a) τ = 3*zz s*SF 0 (pS^25) (Bf x) τ := by
    rw [Bf, (Bi_sp _ _).lc (Bm_orb 0) hτ, mul_sum]; refine sum_congr rfl fun a _ => ?_
    --> a : ℕ;  x✝ : a ∈ range NB
    --> ⊢ x a * SF (ndl 1 0) (Up s 1 (sh a)) (Bm 0 a) τ = 3 * zz s * (x a * SF 0 (pS ^ 25) (Bm 0 a) τ)
    have := Sp_lin (Bm_orb 0 a) hτ 0 0 (3*zz s) 0 (pS^25)
    --> this : SF 0 0 (Bm 0 a) τ + 3 * zz s * SF 0 (pS ^ 25) (Bm 0 a) τ = SF (0 + 3 * zz s * 0) (0 + pC (3 * zz s) * pS ^ 25) (Bm 0 a) τ
    rw [show SF 0 0 (Bm 0 a) τ = 0 by simp [SF, Loc, wr]] at this; simp only [mul_zero, zero_add] at this
    --> this : 3 * zz s * SF 0 (pS ^ 25) (Bm 0 a) τ = SF 0 (pC (3 * zz s) * pS ^ 25) (Bm 0 a) τ
    rw [show ndl 1 0 = 0 by simp [ndl], Up, if_neg one_ne_zero, ← this]; /-> ⊢ x a * (3 * zz s * SF 0 (pS ^ 25) (Bm 0 a) τ) = 3 * zz s * (x a * SF 0 (pS ^ 25) (Bm 0 a) τ) -/ ring
  rw [e] at T
  --> T : 0 ≤ wj s 1 * SF (aa s) (Wp s) τ τ + 2 * (3 * zz s * SF 0 (pS ^ 25) (Bf x) τ) + BF (range NB) (KM s 1) x x
  rw [BF_sub, BF_sub, BF_mul, BF_mul, BF_cg fun a ha b hb => DVM_eq ha hb, BF_cg fun a ha b hb => NXM_eq ha hb, BF_sum, ← Bi_dV.bf (Bm_orb 0) (Bm_orb 0), Bi_dV.sq (Bf_orb x) hτ, ← Bf]
  --> ⊢ zz s * dV (Bf x) (Bf x) - zz s ^ 2 / par s 4 * ∑ k ∈ range 3, BF (range NB) (fun a b => Loc (rho (yp k)) (gF k a) (gF k b) - 2 * SF 0 pT (gF k a) (Bm 1 b) + Loc (cou (yp k)) (Bm 1 a) (Bm 1 b)) x x - BF (range NB) (KM s 1) x x ≤ zz s * (dV (Bf x) (Bf x) + 2 * dV (Bf x) τ + dV τ τ) + wj s 1 * SF (aa s) (Wp s) τ τ + SF (par s 3) (Wq s) τ τ
  simp only [dV, sum_range_succ, sum_range_zero]
  linarith [(P 0).resolve_right (by simp), (P 1).resolve_right (by simp), (P 2).resolve_right (by simp)]
end Numerics
end

end
section
open MeasureTheory Filter Topology Finset
noncomputable section
lemma sum_lt {n m : ℕ} (h : n ≤ m) (f : ℕ → ℝ) : ∑ a ∈ range m, (if a < n then f a else 0) = ∑ a ∈ range n, f a := by
  rw [← sum_filter]; congr 1; ext a; simp; omega
lemma sum_z {n m : ℕ} (h : n ≤ m) {f : ℕ → ℝ} (z : ∀ a < m, ¬ a < n → f a = 0) : ∑ a ∈ range m, f a = ∑ a ∈ range n, f a :=
  (sum_subset (range_subset_range.2 h) fun a h k => z a (mem_range.1 h) (by simpa using k)).symm
lemma BF_lt {n m : ℕ} (h : n ≤ m) (K : ℕ → ℕ → ℝ) (x y) : BF (range m) (fun a b => if a < n ∧ b < n then K a b else 0) x y = BF (range n) K x y := by
  unfold BF; rw [← sum_lt h]; sci a ha; /-> a : ℕ;  ha : a ∈ range m  ⊢ ∑ j ∈ range m, … a j * (x a * y j) = if a < n then ∑ j ∈ range n, K a j * (x a * y j) else 0 -/ by_cases k : a < n <;> simp [k, sum_lt h]
lemma BF_T {ι : Type} (s : Finset ι) (K x y) : BF s (fun a b => K b a) x y = BF s K y x := by
  unfold BF; rw [sum_comm]; /-> ⊢ ∑ y_1 ∈ s, ∑ x_1 ∈ s, (fun a b => K b a) x_1 y_1 * (x x_1 * y y_1) = ∑ i ∈ s, ∑ j ∈ s, K i j * (y i * x j) -/ scr
lemma BF_dg (m : ℕ) (d x y : ℕ → ℝ) : BF (range m) (fun a b => if a = b then d a else 0) x y = ∑ a ∈ range m, d a*(x a*y a) := by
  unfold BF; sci a ha; /-> a : ℕ;  ha : a ∈ range m  ⊢ ∑ j ∈ range m, (fun a b => if a = b then d a else 0) a j * (x a * y j) = d a * (x a * y a) -/ simp only [ite_mul, zero_mul, sum_ite_eq, if_pos ha]
namespace Numerics
def Du (s : ℕ) (u : ℕ → ℝ) (a : ℕ) := ∑ b ∈ range N0, Do s a b*u b
lemma Du_z (s u) {a} (h : ¬ a < N0) : Du s u a = 0 := by simp [Du, Do, h]
def Ut (s : ℕ) (t : ℝ) (u : ℕ → ℝ) (a : ℕ) := u a+t*Du s u a
def ddV (s : ℕ) (f g : Fn) := (∑ e ∈ range (ng s), dV (f ∘ fl e) (g ∘ fl e))/ng s
def hhV (s : ℕ) (t : ℝ) (f g : Fn) := h0 f g+(1-t)*ddV s f g
def Qu (u : ℕ → ℝ) (a : ℕ) := if a < NP then 0 else u a
lemma ng0 (s) : (0:ℝ) < ng s := by unfold ng; /-> ⊢ 0 < ↑(if s = 0 then 1 else 8) -/ split_ifs <;> simp
variable [Fa1]
lemma BF_Do (s t) (K : ℕ → ℕ → ℝ) (x y) : BF (range NB) (fun a b => K a b+if b < N0 then t*∑ c ∈ range N0, K a c*Do s c b else 0) x y = BF (range NB) K x (Ut s t y) := by
  have h := N0P.trans NPB
  --> h : N0 ≤ NB
  unfold BF Ut; sci a ha; simp only [add_mul, mul_add, sum_add_distrib, ite_mul, zero_mul, sum_lt h]; refine congrArg _ ?_
  --> a : ℕ;  ha : a ∈ range NB
  --> ⊢ ∑ a_1 ∈ range N0, (t * ∑ c ∈ range N0, K a c * Do s c a_1) * (x a * y a_1) = ∑ x_1 ∈ range NB, K a x_1 * (x a * (t * Du s y x_1))
  rw [sum_z h fun b _ k => by simp [Du_z _ _ k]]; simp only [Du, mul_sum, sum_mul]; rw [sum_comm]; /-> ⊢ ∑ y_1 ∈ range N0, ∑ x_1 ∈ range N0, t * (K a y_1 * Do s y_1 x_1) * (x a * y x_1) = ∑ x_1 ∈ range N0, ∑ i ∈ range N0, K a x_1 * (x a * (t * (Do s x_1 i * y i))) -/ scr
lemma KZ_eq (s j u) : BF (range NB) (KZ s j) u u = BF (range NB) (KX s j) (Ut s (tj s j) u) (Ut s (tj s j) u) := by
  rw [← BF_T]; refine (BF_Do s (tj s j) (fun a b => KY s j b a) u u).trans ?_
  --> ⊢ BF (range NB) (fun a b => KY s j b a) u (Ut s (tj s j) u) = …
  rw [BF_T]; /-> ⊢ BF (range NB) (KY s j) (Ut s (tj s j) u) u = BF (range NB) (KX s j) (Ut s (tj s j) u) (Ut s (tj s j) u) -/ exact BF_Do s _ (KX s j) _ _
lemma oneb {s M} (hs : s < 2) (hM : NB ≤ M) {φ : ℕ → Fn} (on : ON (range M) φ) (hφ : ∀ a < NB, φ a = Bm 0 a) (u : ℕ → ℝ) :
    BF (range NP) (Yd s) u u+∑ a ∈ range NB, tax s (sh a)*(u a*u a)+Zt s*SF 0 pS (LC (range M) (Qu u) φ) (LC (range M) (Qu u) φ) ≤
    (1+lam s)*hhV s s (LC (range M) u φ) (LC (range M) u φ)-lam s*hhV s (1-s) (LC (range M) (Ut s 1 u) φ) (LC (range M) (Ut s 1 u) φ)+mu s*∑ a ∈ range M, u a*u a := by
  have n1 := N0P; have n2 := NPB
  --> n1 : N0 ≤ NP;  n2 : NP ≤ NB
  obtain ⟨τ, eτ⟩ : ∃ τ, τ = LC (Ico NB M) u φ := ⟨_, rfl⟩
  have hτ : τ ∈ Orb := eτ ▸ LC_mem on.1 _ _
  have sp (x : ℕ → ℝ) (h : ∀ a, NB ≤ a → x a = u a) : LC (range M) x φ = Bf x+τ := by
    rw [eτ]; unfold Bf LC; rw [← sum_range_add_sum_Ico _ hM]; refine congrArg₂ _ ?_ ?_ <;> sci a ha
    --> a : ℕ;  ha : a ∈ range NB  ⊢ x a • φ a = x a • Bm 0 a
    · rw [hφ a (mem_range.1 ha)]
    --> a : ℕ;  ha : a ∈ Ico NB M  ⊢ x a • φ a = u a • φ a
    · rw [h a (mem_Ico.1 ha).1]
  have oo {a b} (ha : a < M) (hb : b < M) : SF 0 pT (φ a) (φ b) = if a = b then 1 else 0 := by
    rw [Sp_T]; /-> ⊢ ∫ (x : Space), φ a x * φ b x = if a = b then 1 else 0 -/ exact on.2 a (mem_range.2 ha) b (mem_range.2 hb)
  have o : ∀ a ∈ range NB, SF 0 pT (Bm 0 a) τ = 0 := fun a ha => by
    --> a : ℕ;  ha : a ∈ range NB  ⊢ SF 0 pT (Bm 0 a) τ = 0
    rw [mem_range] at ha
    --> ha : a < NB
    rw [(Bi_sp _ _).sy, eτ, ← hφ a ha, (Bi_sp _ _).lc on.1 (on.1 _)]
    --> ⊢ ∑ a_1 ∈ Ico NB M, u a_1 * SF 0 pT (φ a_1) (φ a) = 0
    refine sum_eq_zero fun b hb => ?_
    --> b : ℕ;  hb : b ∈ Ico NB M  ⊢ u b * SF 0 pT (φ b) (φ a) = 0
    rw [mem_Ico] at hb; /-> hb : NB ≤ b ∧ b < M -/ rw [oo hb.2 (by omega), if_neg (by omega), mul_zero]
  have nτ : SF 0 pT τ τ = ∑ a ∈ Ico NB M, u a*u a := by
    rw [eτ, (Bi_sp _ _).bf on.1 on.1, BF]; sci a ha
    --> a : ℕ;  ha : a ∈ Ico NB M  ⊢ ∑ j ∈ Ico NB M, SF 0 pT (φ a) (φ j) * (u a * u j) = u a * u a
    rw [sum_congr rfl fun b hb => by rw [oo (mem_Ico.1 ha).2 (mem_Ico.1 hb).2]]
    --> ⊢ ∑ b ∈ Ico NB M, (if a = b then 1 else 0) * (u a * u b) = u a * u a
    simp only [ite_mul, zero_mul, sum_ite_eq, if_pos ha, one_mul]
  have B0 : Bi Orb h0 := Bi_sp _ _
  have e0 (x) : h0 (Bf x) (Bf x) = BF (range NB) (H0M 0) x x :=
    (B0.bf (Bm_orb 0) (Bm_orb 0) _ _ _).trans (BF_cg (fun a ha b hb => (H0M0 ha hb).symm) _ _)
  have P0 (x) : BF (range NB) (KX s 0) x x+h0 τ τ-Zt s*SF 0 pS τ τ ≤ h0 (Bf x+τ) (Bf x+τ)-Zt s*SF 0 pS (Bf (Qu x)+τ) (Bf (Qu x)+τ)+wj s 0*SF (aa s) (Wp s) τ τ := by
    have T := tailT hs (j := 0) (by simp) x hτ o
    --> T : 0 ≤ wj s 0 * SF (aa s) (Wp s) τ τ + 2 * ∑ a ∈ range NB, x a * SF (ndl 0 0) (Up s 0 (sh a)) (Bm 0 a) τ + BF (range NB) (KM s 0) x x
    have a1 : BF (range NB) (KX s 0) x x = h0 (Bf x) (Bf x)-BF (range NB) (KM s 0) x x-Zt s*SF 0 pS (Bf (Qu x)) (Bf (Qu x)) := by
      rw [e0, Bf, (Bi_sp _ _).bf (Bm_orb 0) (Bm_orb 0)]; simp only [BF, mul_sum, ← sum_sub_distrib]; sci a ha; sci b hb
      --> a : ℕ;  ha : a ∈ range NB;  b : ℕ;  hb : b ∈ range NB
      --> ⊢ KX s 0 a b * (x a * x b) = H0M 0 a b * (x a * x b) - KM s 0 a b * (x a * x b) - Zt s * (SF 0 pS (Bm 0 a) (Bm 0 b) * (Qu x a * Qu x b))
      rw [← H0M1 (mem_range.1 ha) (mem_range.1 hb)]; unfold KX Qu
      --> ⊢ (if 0 = 0 then H0M 0 a b - KM s 0 a b - Zt s * if a < NP ∨ b < NP then 0 else H0M 1 a b else (∑ e ∈ range (ng s), sgo a e * sgo b e) / ↑(ng s) * (zz s * DVM a b - zz s ^ 2 / par s 4 * NXM a b - KM s 1 a b)) * (x a * x b) = … - Zt s * (H0M 1 a b * ((if a < NP then 0 else x a) * if b < NP then 0 else x b))
      by_cases p : a < NP <;> by_cases q : b < NP <;> simp [p, q] <;> ring
    have a2 : ∑ a ∈ range NB, x a*SF (ndl 0 0) (Up s 0 (sh a)) (Bm 0 a) τ = h0 (Bf x) τ-Zt s*SF 0 pS (Bf (Qu x)) τ := by
      rw [Bf, Bf, B0.lc (Bm_orb 0) hτ, (Bi_sp _ _).lc (Bm_orb 0) hτ, mul_sum, ← sum_sub_distrib]; sci a ha
      --> a : ℕ;  ha : a ∈ range NB
      --> ⊢ x a * SF (ndl 0 0) (Up s 0 (sh a)) (Bm 0 a) τ = x a * h0 (Bm 0 a) τ - Zt s * (Qu x a * SF 0 pS (Bm 0 a) τ)
      simp only [Qu, Up, NP_iff (mem_range.1 ha), ndl_eq, dl, if_true]; split_ifs
      --> h✝ : sh a < SP
      --> ⊢ x a * SF 1 (pC (-(12 + 0)) * pS) (Bm 0 a) τ = x a * h0 (Bm 0 a) τ - Zt s * (0 * SF 0 pS (Bm 0 a) τ)
      · simp [h0]
      --> h✝ : ¬sh a < SP
      --> ⊢ x a * SF 1 (pC (-(12 + Zt s)) * pS) (Bm 0 a) τ = x a * h0 (Bm 0 a) τ - Zt s * (x a * SF 0 pS (Bm 0 a) τ)
      have := Sp_lin (Bm_orb 0 a) hτ 1 0 (-Zt s) (pC (-12)*pS) pS
      --> this : SF 1 (pC (-12) * pS) (Bm 0 a) τ + -Zt s * SF 0 pS (Bm 0 a) τ = SF (1 + -Zt s * 0) (pC (-12) * pS + pC (-Zt s) * pS) (Bm 0 a) τ
      rw [mul_zero, add_zero, ← add_mul, ← map_add, ← neg_add] at this
      --> this : SF 1 (pC (-12) * pS) (Bm 0 a) τ + -Zt s * SF 0 pS (Bm 0 a) τ = SF 1 (pC (-(12 + Zt s)) * pS) (Bm 0 a) τ
      rw [← this, h0]; /-> ⊢ x a * (SF 1 (pC (-12) * pS) (Bm 0 a) τ + -Zt s * SF 0 pS (Bm 0 a) τ) = x a * SF 1 (pC (-12) * pS) (Bm 0 a) τ - Zt s * (x a * SF 0 pS (Bm 0 a) τ) -/ ring
    rw [B0.sq (Bf_orb _) hτ, (Bi_sp _ _).sq (Bf_orb _) hτ]; /-> ⊢ … ≤ h0 (Bf x) (Bf x) + 2 * h0 (Bf x) τ + h0 τ τ - Zt s * (SF 0 pS (Bf (Qu x)) (Bf (Qu x)) + 2 * SF 0 pS (Bf (Qu x)) τ + SF 0 pS τ τ) + wj s 0 * SF (aa s) (Wp s) τ τ -/ linarith
  have P1 (x) : BF (range NB) (KX s 1) x x ≤ zz s*ddV s (Bf x+τ) (Bf x+τ)+wj s 1*SF (aa s) (Wp s) τ τ+SF (par s 3) (Wq s) τ τ := by
    have f (e a) : Bm 0 a ∘ fl e = sgo a e • Bm 0 a := by
      rw [Bm, fl_ob]; /-> ⊢ sgY e (ls (sh a)) (mm a) • ob (PP 0 (sh a)) (ls (sh a)) (mm a) = sgo a e • ob (PP 0 (sh a)) (ls (sh a)) (mm a) -/ simp [sgY, sgo, nma_eq, nsn_eq, sgk, nsg]
    have k (e) := protT hs (fun a => x a*sgo a e) (fl_orb e hτ) fun a ha => by
      --> e a : ℕ;  ha : a ∈ range NB  ⊢ SF 0 pT (Bm 0 a) (τ ∘ ⇑(fl e)) = 0
      have := o a ha
      --> this : SF 0 pT (Bm 0 a) τ = 0
      rw [← fl_sp e, f, (Bi_sp _ _).sm _ (Bm_orb _ _)] at this
      --> this : sgo a e * SF 0 pT (Bm 0 a) (τ ∘ ⇑(fl e)) = 0
      exact (mul_eq_zero.1 this).resolve_left (by simp [sgo, nsg])
    --> k : ∀ (e : ℕ), (BF (range NB) (fun a b => zz s * DVM a b - zz s ^ 2 / par s 4 * NXM a b - KM s 1 a b) (fun a => x a * sgo a e) fun a => x a * sgo a e) ≤ zz s * dV ((Bf fun a => x a * sgo a e) + τ ∘ ⇑(fl e)) ((Bf fun a => x a * sgo a e) + τ ∘ ⇑(fl e)) + wj s 1 * SF (aa s) (Wp s) (τ ∘ ⇑(fl e)) (τ ∘ ⇑(fl e)) + SF (par s 3) (Wq s) (τ ∘ ⇑(fl e)) (τ ∘ ⇑(fl e))
    have g (e) : Bf (fun a => x a*sgo a e)+τ ∘ fl e = (Bf x+τ) ∘ fl e := by
      ext y; simp only [Pi.add_apply, Function.comp, Bf, LC_ap, add_left_inj]; sci a ha
      --> y : Space;  a : ℕ;  ha : a ∈ range NB  ⊢ x a * sgo a e * Bm 0 a y = x a * Bm 0 a ((fl e) y)
      have := congrFun (f e a) y; simp at this; rw [this]; /-> this : Bm 0 a ((fl e) y) = sgo a e * Bm 0 a y  ⊢ x a * sgo a e * Bm 0 a y = x a * (sgo a e * Bm 0 a y) -/ ring
    simp only [g, fl_sp] at k
    --> k : ∀ (e : ℕ), … ≤ zz s * dV ((Bf x + τ) ∘ ⇑(fl e)) ((Bf x + τ) ∘ ⇑(fl e)) + wj s 1 * SF (aa s) (Wp s) τ τ + SF (par s 3) (Wq s) τ τ
    have := sum_le_sum fun e (_ : e ∈ range (ng s)) => k e
    --> this : (∑ i ∈ range (ng s), BF (range NB) (fun a b => zz s * DVM a b - zz s ^ 2 / par s 4 * NXM a b - KM s 1 a b) (fun a => x a * sgo a i) fun a => x a * sgo a i) ≤ ∑ i ∈ range (ng s), (zz s * dV ((Bf x + τ) ∘ ⇑(fl i)) ((Bf x + τ) ∘ ⇑(fl i)) + wj s 1 * SF (aa s) (Wp s) τ τ + SF (par s 3) (Wq s) τ τ)
    have p := ng0 s
    --> p : 0 < ↑(ng s)
    refine le_of_mul_le_mul_left (le_trans (le_of_eq ?_) (this.trans (le_of_eq ?_))) p
    --> ⊢ ↑(ng s) * BF (range NB) (KX s 1) x x = ∑ i ∈ range (ng s), BF (range NB) (fun a b => zz s * DVM a b - zz s ^ 2 / par s 4 * NXM a b - KM s 1 a b) (fun a => x a * sgo a i) fun a => x a * sgo a i
    · unfold BF; rw [sum_comm (s := range (ng s)), mul_sum]; sc; rw [sum_comm, mul_sum]; sc
      --> x✝² : x✝³ ∈ range NB;  x✝ : x✝¹ ∈ range NB
      --> ⊢ ↑(ng s) * (KX s 1 x✝³ x✝¹ * (x x✝³ * x x✝¹)) = ∑ x_1 ∈ range (ng s), … x✝³ x✝¹ * ((fun a => x a * sgo a x_1) x✝³ * (fun a => x a * sgo a x_1) x✝¹)
      simp only [KX, one_ne_zero, if_false, sum_div, sum_mul, mul_sum]; sc; /-> x✝⁴ : x✝⁵ ∈ range NB;  x✝ : x✝¹ ∈ range (ng s)  ⊢ ↑(ng s) * (sgo x✝⁵ x✝¹ * sgo x✝³ x✝¹ / ↑(ng s) * (zz s * DVM x✝⁵ x✝³ - zz s ^ 2 / par s 4 * NXM x✝⁵ x✝³ - KM s 1 x✝⁵ x✝³) * (x x✝⁵ * x x✝³)) = (zz s * DVM x✝⁵ x✝³ - zz s ^ 2 / par s 4 * NXM x✝⁵ x✝³ - KM s 1 x✝⁵ x✝³) * (x x✝⁵ * sgo x✝⁵ x✝¹ * (x x✝³ * sgo x✝³ x✝¹)) -/ field_simp
    --> ⊢ ∑ i ∈ range (ng s), (zz s * dV ((Bf x + τ) ∘ ⇑(fl i)) ((Bf x + τ) ∘ ⇑(fl i)) + wj s 1 * SF (aa s) (Wp s) τ τ + SF (par s 3) (Wq s) τ τ) = ↑(ng s) * (… + SF (par s 3) (Wq s) τ τ)
    · simp only [sum_add_distrib, ← mul_sum, sum_const, card_range, nsmul_eq_mul, ddV]; /-> ⊢ zz s * ∑ i ∈ range (ng s), … + wj s 1 * (↑(ng s) * SF (aa s) (Wp s) τ τ) + ↑(ng s) * SF (par s 3) (Wq s) τ τ = ↑(ng s) * (zz s * ((∑ i ∈ range (ng s), dV ((Bf x + τ) ∘ ⇑(fl i)) ((Bf x + τ) ∘ ⇑(fl i))) / ↑(ng s)) + wj s 1 * SF (aa s) (Wp s) τ τ + SF (par s 3) (Wq s) τ τ) -/ field_simp
  have H := PSD.bf (Fa1.hps s hs) u
  --> H : 0 ≤ BF (range NB) (fun a b => HM s a b) u u
  unfold HM at H; simp only [BF_add, BF_sub, BF_mul, BF_lt n2, BF_dg, sub_mul, sum_sub_distrib, ← mul_sum] at H
  --> H : 0 ≤ BF (range NB) (KZ s 0) u u + BF (range NB) (KZ s 1) u u - cc s * BF (range NB) (KD s) u u + (mu s * ∑ i ∈ range NB, u i * u i - ∑ x ∈ range NB, tax s (sh x) * (u x * u x)) - BF (range NP) (Yd s) u u
  rw [KZ_eq, KZ_eq] at H
  --> H : 0 ≤ BF (range NB) (KX s 0) (Ut s (tj s 0) u) (Ut s (tj s 0) u) + BF (range NB) (KX s 1) (Ut s (tj s 1) u) (Ut s (tj s 1) u) - cc s * BF (range NB) (KD s) u u + … - BF (range NP) (Yd s) u u
  have kd : BF (range NB) (KD s) u u = h0 (Bf (Du s u)) (Bf (Du s u)) := by
    have h := n1.trans n2
    --> h : N0 ≤ NB
    unfold KD; rw [e0, BF_lt h]; symm
    --> ⊢ BF (range NB) (H0M 0) (Du s u) (Du s u) = BF (range N0) (fun a b => ∑ c ∈ range N0, (∑ d ∈ range N0, H0M 0 c d * Do s d b) * Do s c a) u u
    trans BF (range N0) (H0M 0) (Du s u) (Du s u)
    --> ⊢ BF (range NB) (H0M 0) (Du s u) (Du s u) = BF (range N0) (H0M 0) (Du s u) (Du s u)
    · rw [← BF_lt h]; unfold BF; sci a ha; sci b hb
      --> a : ℕ;  ha : a ∈ range NB;  b : ℕ;  hb : b ∈ range NB
      --> ⊢ H0M 0 a b * (Du s u a * Du s u b) = (fun a b => if a < N0 ∧ b < N0 then H0M 0 a b else 0) a b * (Du s u a * Du s u b)
      by_cases p : a < N0 <;> by_cases q : b < N0 <;> simp [p, q, Du_z]
    --> ⊢ BF (range N0) (H0M 0) (Du s u) (Du s u) = …
    simp only [BF, Du]; simp only [sum_mul]; simp only [mul_sum]
    --> ⊢ ∑ x ∈ range N0, ∑ x_1 ∈ range N0, ∑ x_2 ∈ range N0, ∑ i ∈ range N0, H0M 0 x x_1 * (Do s x x_2 * u x_2 * (Do s x_1 i * u i)) = ∑ x ∈ range N0, ∑ x_1 ∈ range N0, ∑ x_2 ∈ range N0, ∑ i ∈ range N0, H0M 0 x_2 i * Do s i x_1 * Do s x_2 x * (u x * u x_1)
    simp only [← sum_product']
    --> ⊢ ∑ x ∈ range N0 ×ˢ range N0 ×ˢ range N0 ×ˢ range N0, H0M 0 x.1 x.2.1 * (Do s x.1 x.2.2.1 * u x.2.2.1 * (Do s x.2.1 x.2.2.2 * u x.2.2.2)) = ∑ x ∈ range N0 ×ˢ range N0 ×ˢ range N0 ×ˢ range N0, H0M 0 x.2.2.1 x.2.2.2 * Do s x.2.2.2 x.2.1 * Do s x.2.2.1 x.1 * (u x.1 * u x.2.1)
    refine sum_nbij' (fun i => (i.2.2.1,i.2.2.2,i.1,i.2.1)) (fun i => (i.2.2.1,i.2.2.2,i.1,i.2.1)) (by simp +contextual) (by simp +contextual) (by simp) (by simp) fun _ _ => by ring
  have tt : h0 τ τ+mu s*SF 0 pT τ τ = SF (aa s) (Wp s) τ τ+1*SF (par s 3) (Wq s) τ τ+Zt s*SF 0 pS τ τ := by
    simp only [h0, Sp_lin hτ hτ]; refine congrArg₂ (SF · · τ τ) (by simp [aa]) ?_
    --> ⊢ pC (-12) * pS + pC (mu s) * pT = Wp s + pC 1 * Wq s + pC (Zt s) * pS
    simp only [Wp, Wq, WTs, WT, map_add, map_neg, map_one]; /-> ⊢ -pC 12 * pS + pC (mu s) * pT = pC (mu s) * pT - ((pC 12 + pC (Zt s) + pC (9e-2 * |zz s|)) * pS + pC (nLt s ^ 2 / (2 * par s 3)) * pT * MjP + (pC (0.17 * nLt s) + pC (3.75 * |zz s|)) * pS ^ 3) + 1 * (pC (9e-2 * |zz s|) * pS + pC (nLt s ^ 2 / (2 * par s 3)) * pT * MjP + (pC (0.17 * nLt s) + pC (3.75 * |zz s|)) * pS ^ 3) + pC (Zt s) * pS -/ ring
  have q (t) : Qu (Ut s t u) = Qu u := by
    ext a; unfold Qu Ut; split_ifs; rfl; rw [Du_z _ _ (by omega)]; /-> a : ℕ;  h✝ : ¬a < NP  ⊢ u a + t * 0 = u a -/ ring
  have ex (t) : h0 (Bf (Ut s t u)+τ) (Bf (Ut s t u)+τ) = h0 (Bf u+τ) (Bf u+τ)+2*t*h0 (Bf (Du s u)) (Bf u+τ)+t^2*h0 (Bf (Du s u)) (Bf (Du s u)) := by
    have : Bf (Ut s t u)+τ = t • Bf (Du s u)+(Bf u+τ) := by
      ext y; simp [Bf, LC_ap, Ut, add_mul, sum_add_distrib, mul_sum, mul_assoc]; /-> y : Space  ⊢ ∑ x ∈ range NB, u x * Bm 0 x y + ∑ x ∈ range NB, t * (Du s u x * Bm 0 x y) + τ y = ∑ i ∈ range NB, t * (Du s u i * Bm 0 i y) + (∑ x ∈ range NB, u x * Bm 0 x y + τ y) -/ ring
    rw [this, B0.sq (Orb.smul_mem _ (Bf_orb _)) (add_mem (Bf_orb _) hτ), B0.sm _ (Bf_orb _), B0.sm _ (Bf_orb _), B0.sy _ (t • _), B0.sm _ (Bf_orb _)]; /-> ⊢ t * (t * h0 (Bf (Du s u)) (Bf (Du s u))) + 2 * (t * h0 (Bf (Du s u)) (Bf u + τ)) + h0 (Bf u + τ) (Bf u + τ) = … -/ ring
  have p0 := P0 (Ut s (tj s 0) u); have p1 := P1 (Ut s (tj s 1) u)
  --> p0 : BF (range NB) (KX s 0) (Ut s (tj s 0) u) (Ut s (tj s 0) u) + h0 τ τ - Zt s * SF 0 pS τ τ ≤ h0 (Bf (Ut s (tj s 0) u) + τ) (Bf (Ut s (tj s 0) u) + τ) - Zt s * SF 0 pS (Bf (Qu (Ut s (tj s 0) u)) + τ) (Bf (Qu (Ut s (tj s 0) u)) + τ) + wj s 0 * SF (aa s) (Wp s) τ τ
  --> p1 : BF (range NB) (KX s 1) (Ut s (tj s 1) u) (Ut s (tj s 1) u) ≤ zz s * ddV s (Bf (Ut s (tj s 1) u) + τ) (Bf (Ut s (tj s 1) u) + τ) + wj s 1 * SF (aa s) (Wp s) τ τ + SF (par s 3) (Wq s) τ τ
  rw [q, ex] at p0
  --> p0 : … ≤ h0 (Bf u + τ) (Bf u + τ) + 2 * tj s 0 * h0 (Bf (Du s u)) (Bf u + τ) + tj s 0 ^ 2 * h0 (Bf (Du s u)) (Bf (Du s u)) - Zt s * SF 0 pS (Bf (Qu u) + τ) (Bf (Qu u) + τ) + wj s 0 * SF (aa s) (Wp s) τ τ
  rw [sp u fun _ _ => rfl, sp (Qu u) fun a h => if_neg (by omega), sp (Ut s 1 u) fun a h => by rw [Ut, Du_z _ _ (by omega)]; ring, ← sum_range_add_sum_Ico _ hM, ← nτ, hhV, hhV, ex]
  --> ⊢ … + Zt s * SF 0 pS (Bf (Qu u) + τ) (Bf (Qu u) + τ) ≤ (1 + lam s) * (h0 (Bf u + τ) (Bf u + τ) + (1 - ↑s) * ddV s (Bf u + τ) (Bf u + τ)) - lam s * (h0 (Bf u + τ) (Bf u + τ) + 2 * 1 * h0 (Bf (Du s u)) (Bf u + τ) + 1 ^ 2 * h0 (Bf (Du s u)) (Bf (Du s u)) + (1 - (1 - ↑s)) * ddV s (Bf (Ut s 1 u) + τ) (Bf (Ut s 1 u) + τ)) + mu s * (∑ k ∈ range NB, u k * u k + SF 0 pT τ τ)
  have u0 : Ut s 0 u = u := by ext; /-> ⊢ Ut s 0 u x✝ = u x✝ -/ simp [Ut]
  rw [kd] at H
  --> H : 0 ≤ … - cc s * h0 (Bf (Du s u)) (Bf (Du s u)) + … - BF (range NP) (Yd s) u u
  interval_cases s <;> simp [tj, wj, zz, cc, u0] at H p0 p1 ⊢ <;> linarith
omit [Fa1] in lemma h0_eq {f g} (hf : f ∈ Orb) (hg : g ∈ Orb) : h0 f g = Kin f g-12*Loc (cou 0) f g := by
  have := Sp_lin hf hg 1 0 (-12) 0 pS
  --> this : SF 1 0 f g + -12 * SF 0 pS f g = SF (1 + -12 * 0) (0 + pC (-12) * pS) f g
  rw [mul_zero, add_zero, zero_add] at this
  --> this : SF 1 0 f g + -12 * SF 0 pS f g = SF 1 (pC (-12) * pS) f g
  rw [h0, ← this, Sp_S]; simp [SF, Loc, wr]; /-> ⊢ Kin f g + -(12 * ∫ (x : Space), cou 0 x * (f x * g x)) = Kin f g - 12 * ∫ (x : Space), cou 0 x * (f x * g x) -/ ring
omit [Fa1] in lemma Ham_eq {f g} (hf : f ∈ Orb) (hg : g ∈ Orb) : Ham united f g = h0 f g ∧ Ham nuclei f g = h0 f g+dV f g := by
  have z : (!₂[0,0,0] : Space) = 0 := by ext i; /-> i : Fin 3  ⊢ !₂[0, 0, 0].ofLp i = WithLp.ofLp 0 i -/ fin_cases i <;> simp
  have r : rr uP = 0.0412*√2 := by unfold rr uP; field_simp; ring
  have t := Real.mul_self_sqrt zero_le_two
  --> t : √2 * √2 = 2
  have y : yp 0 = !₂[0.0412, -0.0412, 0] ∧ yp 1 = !₂[-0.0412, 0, 0.0412] ∧ yp 2 = !₂[0, 0.0412, -0.0412] := by
    refine ⟨?_, ?_, ?_⟩ <;> ext i <;> fin_cases i <;> simp [yp, r, dir, dirc] <;> linarith
  have H (nu) : Ham nu f g = Kin f g-(nu.map fun n => n.1*Loc (cou n.2) f g).sum := by
    rw [Ham, ← Fin.sum_univ_fun_getElem]
  simp only [H, h0_eq hf hg, united, nuclei, dV, sum_range_succ, y, z, Sp_S, List.map, List.sum_cons, List.sum_nil, sum_range_zero]
  constructor <;> ring
end Numerics
end

end
section
class Fa2 : Prop where
  cgr : (∀ «B» : ℕ, «B» < (29 : ℕ) → (∀ «l» : ℕ, «l» < (15 : ℕ) → (∀ «k» : ℕ, «k» < (15 : ℕ) → (((Numerics.«vl» «B» «l» «k») = (Numerics.«vl» «B» «k» «l»)) ∧ (∀ «M» : ℕ, «M» < (Numerics.«ml» «B») → (∀ «t» : ℕ, «t» < (Numerics.«cn» «B» «M» «l» «k») → (((Numerics.«cad» … (the rest restates the numerics in Lean)
end
section
open MeasureTheory Filter Topology Finset
noncomputable section
theorem BF_nest {ι : Type} (s : Finset ι) (K : ι → ι → ℝ) (x y : ι → ℝ) :
    BF s K x y = ∑ i ∈ s, x i * ∑ j ∈ s, y j * K i j := by
  simp only [BF, mul_sum]; scr
namespace Numerics
abbrev I2 := ℕ × ℕ
def NN : Finset I2 := range NB ×ˢ range NB
def NQ : Finset I2 := range NP ×ˢ range NP
abbrev RT := ℕ → ℕ → ℕ → ℕ → ℕ → ℝ
def Rv (R : RT) (kb p q r t : ℕ) : ℝ :=
  if vg kb (ls r) (ls p) = 1 ∧ vg kb (ls q) (ls t) = 1 then R kb p q r t else 0
def TK0 (R : RT) (p q a b r t c d : ℕ) : ℝ :=
  ∑ kb ∈ range 58, Rv R kb p q r t * kr kb (ls p) (ls q) (ls r) (ls t) a b c d
def TK (R : RT) (i j : I2) : ℝ :=
  TK0 R (sh i.1) (sh i.2) (mm i.1) (mm i.2) (sh j.1) (sh j.2) (mm j.1) (mm j.2)
def TBl (R : RT) (B p q r t : ℕ) : ℝ :=
  ∑ kb ∈ range 58, Rv R kb p q r t * Xv B kb (ls p) (ls q) (ls r) (ls t)
def EE (B M p q : ℕ) (i : I2) : ℝ :=
  if sh i.1 = p ∧ sh i.2 = q then Cd B M (ls p) (ls q) (mm i.1) (mm i.2) else 0
def Ok (B p q : ℕ) : Prop := p < SB ∧ q < SB ∧ vl B (ls p) (ls q) = 1
variable [Fa1] [Fa2]
theorem sum_sh {p : ℕ} (hp : p < SB) {m : ℕ} (hm : m < 2 * ls p + 1) {a : ℕ} (ha : a < NB) :
    (sh a = p ∧ mm a = m) ↔ a = off p + m := by
  constructor
  --> ⊢ sh a = p ∧ mm a = m → a = off p + m
  · rintro ⟨rfl, rfl⟩; have := of_eq ha; /-> hp : sh a < SB;  hm : mm a < 2 * ls (sh a) + 1;  this : off (sh a) + mm a = a  ⊢ a = off (sh a) + mm a -/ omega
  --> ⊢ a = off p + m → sh a = p ∧ mm a = m
  · rintro rfl; /-> ha : off p + m < NB  ⊢ sh (off p + m) = p ∧ mm (off p + m) = m -/ exact Fa1.idx p hp m hm
theorem off_NB {p : ℕ} (hp : p < SB) {m : ℕ} (hm : m < 2 * ls p + 1) : off p + m < NB := by
  rw [← Fa1.siz.2.2.1]; /-> ⊢ off p + m < off SB -/ exact off_lt hp hm
theorem EE_sum {B M p q : ℕ} (hB : B < 29) (hM : M < ml B) (h : Ok B p q) (F : ℕ → ℕ → ℕ → ℕ → ℝ) :
    ∑ i ∈ NN, EE B M p q i * F (sh i.1) (sh i.2) (mm i.1) (mm i.2) =
    ∑ t ∈ range (cnd (cj B M) (ls p) (ls q)), cv (co B M (ls p) (ls q) + t) *
      F p q (cad (co B M (ls p) (ls q) + t)) (cbd (co B M (ls p) (ls q) + t)) := by
  have e : cn B M (ls p) (ls q) = cnd (cj B M) (ls p) (ls q) := by rw [cn, if_pos h.2.2]
  rw [← e]
  --> ⊢ … = ∑ t ∈ range (cn B M (ls p) (ls q)), …
  have : ∀ i, EE B M p q i = ∑ t ∈ range (cn B M (ls p) (ls q)),
      if (sh i.1 = p ∧ mm i.1 = cad (co B M (ls p) (ls q) + t)) ∧ (sh i.2 = q ∧ mm i.2 = cbd (co B M (ls p) (ls q) + t))
      then cv (co B M (ls p) (ls q) + t) else 0 := by
    intro i; unfold EE Cd; split_ifs with g
    --> i : I2;  g : sh i.1 = p ∧ sh i.2 = q
    --> ⊢ (∑ t ∈ range (cn B M (ls p) (ls q)), if … ∧ … then cv (co B M (ls p) (ls q) + t) else 0) = ∑ t ∈ range (cn B M (ls p) (ls q)), if (sh i.1 = p ∧ mm i.1 = cad (co B M (ls p) (ls q) + t)) ∧ sh i.2 = q ∧ mm i.2 = cbd (co B M (ls p) (ls q) + t) then cv (co B M (ls p) (ls q) + t) else 0
    · simp [g]
    --> i : I2;  g : ¬(sh i.1 = p ∧ sh i.2 = q)
    --> ⊢ 0 = ∑ t ∈ range (cn B M (ls p) (ls q)), if (sh i.1 = p ∧ mm i.1 = cad (co B M (ls p) (ls q) + t)) ∧ sh i.2 = q ∧ mm i.2 = cbd (co B M (ls p) (ls q) + t) then cv (co B M (ls p) (ls q) + t) else 0
    · exact (sum_eq_zero fun t _ => if_neg (by tauto)).symm
  simp only [this, sum_mul]; rw [sum_comm]; refine sum_congr rfl fun t ht => ?_
  --> t : ℕ;  ht : t ∈ range (cn B M (ls p) (ls q))
  --> ⊢ ∑ x ∈ NN, (if (sh x.1 = p ∧ mm x.1 = cad (co B M (ls p) (ls q) + t)) ∧ sh x.2 = q ∧ mm x.2 = cbd (co B M (ls p) (ls q) + t) then cv (co B M (ls p) (ls q) + t) else 0) * F (sh x.1) (sh x.2) (mm x.1) (mm x.2) = …
  obtain ⟨h1, h2⟩ := (Fa2.cgr B hB _ (ls_lt h.1) _ (ls_lt h.2.1)).2 M hM t (mem_range.1 ht)
  --> h1 : cad (co B M (ls p) (ls q) + t) < 2 * ls p + 1
  --> h2 : cbd (co B M (ls p) (ls q) + t) < 2 * ls q + 1
  have a1 := Fa1.idx p h.1 _ h1; have a2 := Fa1.idx q h.2.1 _ h2
  --> a1 : sh (off p + cad (co B M (ls p) (ls q) + t)) = p ∧ mm (off p + cad (co B M (ls p) (ls q) + t)) = cad (co B M (ls p) (ls q) + t)
  --> a2 : sh (off q + cbd (co B M (ls p) (ls q) + t)) = q ∧ mm (off q + cbd (co B M (ls p) (ls q) + t)) = cbd (co B M (ls p) (ls q) + t)
  rw [sum_eq_single_of_mem (off p + cad (co B M (ls p) (ls q) + t), off q + cbd (co B M (ls p) (ls q) + t))]
  · simp [a1, a2]
  --> ⊢ (off p + cad (co B M (ls p) (ls q) + t), off q + cbd (co B M (ls p) (ls q) + t)) ∈ NN
  · simp [NN, off_NB h.1 h1, off_NB h.2.1 h2]
  --> ⊢ ∀ b ∈ NN, b ≠ (off p + cad (co B M (ls p) (ls q) + t), off q + cbd (co B M (ls p) (ls q) + t)) → (if (sh b.1 = p ∧ mm b.1 = cad (co B M (ls p) (ls q) + t)) ∧ sh b.2 = q ∧ mm b.2 = cbd (co B M (ls p) (ls q) + t) then cv (co B M (ls p) (ls q) + t) else 0) * F (sh b.1) (sh b.2) (mm b.1) (mm b.2) = 0
  · intro i hi n; simp only [NN, mem_product, mem_range] at hi
    --> i : ℕ × ℕ;  n : i ≠ (off p + cad (co B M (ls p) (ls q) + t), off q + cbd (co B M (ls p) (ls q) + t))
    --> hi : i.1 < NB ∧ i.2 < NB
    --> ⊢ (if (sh i.1 = p ∧ mm i.1 = cad (co B M (ls p) (ls q) + t)) ∧ sh i.2 = q ∧ mm i.2 = cbd (co B M (ls p) (ls q) + t) then cv (co B M (ls p) (ls q) + t) else 0) * F (sh i.1) (sh i.2) (mm i.1) (mm i.2) = 0
    rw [if_neg, zero_mul]; rw [sum_sh h.1 h1 hi.1, sum_sh h.2.1 h2 hi.2]
    --> ⊢ ¬(i.1 = off p + cad (co B M (ls p) (ls q) + t) ∧ i.2 = off q + cbd (co B M (ls p) (ls q) + t))
    exact fun g => n (Prod.ext g.1 g.2)
def kk2 (kb l1 l2 l3 l4 J K : ℕ) : ℝ :=
  ∑ t ∈ range (cnd J l1 l2), cv (cof J l1 l2 + t) * ∑ u ∈ range (cnd K l3 l4), cv (cof K l3 l4 + u) *
    kr kb l1 l2 l3 l4 (cad (cof J l1 l2 + t)) (cbd (cof J l1 l2 + t)) (cad (cof K l3 l4 + u)) (cbd (cof K l3 l4 + u))
theorem ite_one {P : Prop} {d : Decidable P} (h : (@ite ℕ P d 1 0) = 1) : P := by
  by_contra g; /-> g : ¬P  ⊢ False -/ simp [g] at h
theorem racah {B C M N p q r t kb : ℕ} (hB : B < 29) (hM : M < ml B) (hC : C < 29) (hN : N < ml C)
    (h : Ok B p q) (g : Ok C r t) (hk : kb < 58) (v : vg kb (ls r) (ls p) = 1 ∧ vg kb (ls q) (ls t) = 1)
    (o : kb % 2 = 0 ∨ (p < SP ∧ q < SP ∧ r < SP ∧ t < SP)) :
    |kk2 kb (ls p) (ls q) (ls r) (ls t) (cj B M) (cj C N) -
      (if B = C ∧ M = N then Xv B kb (ls p) (ls q) (ls r) (ls t) else 0)| ≤ 1e-25 := by
  have a := Fa2.rac _ (ls_lt g.2.1) _ (ls_lt g.1) _ (ls_lt h.1) _ (ls_lt h.2.1)
  --> a : gid (ls p) (ls q) = 99 ∨ gid (ls r) (ls t) = 99 ∨ ∀ kb < 58, vg kb (ls r) (ls p) ≠ 1 ∨ vg kb (ls q) (ls t) ≠ 1 ∨ kb % 2 = 1 ∧ (8 ≤ ls p ∨ 8 ≤ ls q ∨ 8 ≤ ls r ∨ 8 ≤ ls t) ∨ (if 8 ≤ ls p ∨ 8 ≤ ls q then Ra2 kb (ls p) (ls q) (ls r) (ls t) else if 8 ≤ ls r ∨ 8 ≤ ls t then Ra1 kb (ls p) (ls q) (ls r) (ls t) else Ra0 kb (ls p) (ls q) (ls r) (ls t)) = 1
  have b1 := (Fa2.gdv.1 B hB _ (ls_lt h.1) _ (ls_lt h.2.1)).resolve_left (not_not.2 h.2.2)
  --> b1 : gid (ls p) (ls q) ≠ 99
  have b2 := (Fa2.gdv.1 C hC _ (ls_lt g.1) _ (ls_lt g.2.1)).resolve_left (not_not.2 g.2.2)
  --> b2 : gid (ls r) (ls t) ≠ 99
  have a := ((((a.resolve_left b1).resolve_left b2 kb hk).resolve_left (not_not.2 v.1)).resolve_left
    (not_not.2 v.2)).resolve_left (by
      --> ⊢ ¬(kb % 2 = 1 ∧ (8 ≤ ls p ∨ 8 ≤ ls q ∨ 8 ≤ ls r ∨ 8 ≤ ls t))
      have := Fa2.gdv.2 p; have := Fa2.gdv.2 q; have := Fa2.gdv.2 r; have := Fa2.gdv.2 t; /-> this✝² : p < SP → ls p < 8;  this✝¹ : q < SP → ls q < 8;  this✝ : r < SP → ls r < 8;  this : t < SP → ls t < 8 -/ omega)
  --> a : (if 8 ≤ ls p ∨ 8 ≤ ls q then Ra2 kb (ls p) (ls q) (ls r) (ls t) else if 8 ≤ ls r ∨ 8 ≤ ls t then Ra1 kb (ls p) (ls q) (ls r) (ls t) else Ra0 kb (ls p) (ls q) (ls r) (ls t)) = 1
  split_ifs at a
  --> h✝ : 8 ≤ ls p ∨ 8 ≤ ls q;  a : Ra2 kb (ls p) (ls q) (ls r) (ls t) = 1
  all_goals
    first | rw [Ra0] at a | rw [Ra1] at a | rw [Ra2] at a
    have a := ((ite_one a B hB).resolve_left (not_not.2 h.2.2) C hC).resolve_left (not_not.2 g.2.2) M hM N hN
    exact le_trans a (by norm_num)
def RB (R : RT) (m : ℝ) (p q r t : ℕ) : Prop :=
  ∀ kb < 58, vg kb (ls r) (ls p) = 1 ∧ vg kb (ls q) (ls t) = 1 → |R kb p q r t| ≤ m ∧
    (R kb p q r t = 0 ∨ kb % 2 = 0 ∨ (p < SP ∧ q < SP ∧ r < SP ∧ t < SP))
theorem TK_EE {B C M N p q r t : ℕ} (hB : B < 29) (hM : M < ml B) (hC : C < 29) (hN : N < ml C)
    (h : Ok B p q) (g : Ok C r t) {R : RT} {m : ℝ} (m0 : 0 ≤ m) (hR : RB R m p q r t) :
    |BF NN (TK R) (EE B M p q) (EE C N r t) - (if B = C ∧ M = N then TBl R B p q r t else 0)| ≤ 58 * (m * 1e-25) := by
  have e : BF NN (TK R) (EE B M p q) (EE C N r t) =
      ∑ kb ∈ range 58, Rv R kb p q r t * kk2 kb (ls p) (ls q) (ls r) (ls t) (cj B M) (cj C N) := by
    rw [BF_nest]; simp only [TK, EE_sum hC hN g]
    --> ⊢ ∑ x ∈ NN, EE B M p q x * ∑ t_1 ∈ range (cnd (cj C N) (ls r) (ls t)), cv (co C N (ls r) (ls t) + t_1) * TK0 R (sh x.1) (sh x.2) (mm x.1) (mm x.2) r t (cad (co C N (ls r) (ls t) + t_1)) (cbd (co C N (ls r) (ls t) + t_1)) = …
    rw [EE_sum hB hM h (fun p q a b => ∑ u ∈ range (cnd (cj C N) (ls r) (ls t)), cv (co C N (ls r) (ls t) + u) *
      TK0 R p q a b r t (cad (co C N (ls r) (ls t) + u)) (cbd (co C N (ls r) (ls t) + u)))]
    --> ⊢ ∑ t_1 ∈ range (cnd (cj B M) (ls p) (ls q)), cv (co B M (ls p) (ls q) + t_1) * ∑ u ∈ range (cnd (cj C N) (ls r) (ls t)), cv (co C N (ls r) (ls t) + u) * TK0 R p q (cad (co B M (ls p) (ls q) + t_1)) (cbd (co B M (ls p) (ls q) + t_1)) r t (cad (co C N (ls r) (ls t) + u)) (cbd (co C N (ls r) (ls t) + u)) = …
    simp only [TK0, kk2, mul_sum, co]; rw [sum_comm (s := range 58)]; sc; rw [sum_comm]; /-> x✝ : x✝¹ ∈ range (cnd (cj B M) (ls p) (ls q))  ⊢ (long) -/ scr
  have e2 : (if B = C ∧ M = N then TBl R B p q r t else 0) = ∑ kb ∈ range 58, Rv R kb p q r t *
      (if B = C ∧ M = N then Xv B kb (ls p) (ls q) (ls r) (ls t) else 0) := by
    split_ifs <;> simp [TBl]
  rw [e, e2, ← sum_sub_distrib]
  --> ⊢ |∑ x ∈ range 58, (Rv R x p q r t * kk2 x (ls p) (ls q) (ls r) (ls t) (cj B M) (cj C N) - Rv R x p q r t * if B = C ∧ M = N then Xv B x (ls p) (ls q) (ls r) (ls t) else 0)| ≤ 58 * (m * 1e-25)
  refine (abs_sum_le_sum_abs _ _).trans ((sum_le_sum (g := fun _ => m * 1e-25) fun kb hk => ?_).trans (by simp))
  --> kb : ℕ;  hk : kb ∈ range 58
  --> ⊢ |Rv R kb p q r t * kk2 kb (ls p) (ls q) (ls r) (ls t) (cj B M) (cj C N) - Rv R kb p q r t * if B = C ∧ M = N then Xv B kb (ls p) (ls q) (ls r) (ls t) else 0| ≤ m * 1e-25
  rw [← mul_sub, abs_mul, Rv]; rw [mem_range] at hk
  --> hk : kb < 58
  --> ⊢ |if vg kb (ls r) (ls p) = 1 ∧ vg kb (ls q) (ls t) = 1 then R kb p q r t else 0| * |… - …| ≤ m * 1e-25
  by_cases v : vg kb (ls r) (ls p) = 1 ∧ vg kb (ls q) (ls t) = 1
  --> v : vg kb (ls r) (ls p) = 1 ∧ vg kb (ls q) (ls t) = 1
  · rw [if_pos v]; obtain ⟨a, b | b⟩ := hR kb hk v
    --> a : |R kb p q r t| ≤ m;  b : R kb p q r t = 0  ⊢ |R kb p q r t| * … ≤ m * 1e-25
    · rw [b, abs_zero, zero_mul]; /-> ⊢ 0 ≤ m * 1e-25 -/ positivity
    --> a : |R kb p q r t| ≤ m;  b : kb % 2 = 0 ∨ p < SP ∧ q < SP ∧ r < SP ∧ t < SP
    --> ⊢ |R kb p q r t| * … ≤ m * 1e-25
    · exact mul_le_mul a (racah hB hM hC hN h g hk v b) (abs_nonneg _) m0
  --> v : ¬(vg kb (ls r) (ls p) = 1 ∧ vg kb (ls q) (ls t) = 1)
  · rw [if_neg v, abs_zero, zero_mul]; positivity
theorem kl_sum {p q r t u : ℕ} (hp : p < SB) (hq : q < SB) (hr : r < SB) (ht : t < SB) (hu : u < 2)
    (R : RT) (X : ℕ → ℝ) (z : ∀ kb, ¬ kb % 2 ≤ u → R kb p q r t = 0) :
    ∑ j ∈ range (knd u (ls p) (ls q) (ls r) (ls t)), R (kld u (ls p) (ls q) (ls r) (ls t) j) p q r t *
      X (kld u (ls p) (ls q) (ls r) (ls t) j) = ∑ kb ∈ range 58, Rv R kb p q r t * X kb := by
  obtain ⟨a, b⟩ := Fa2.kls _ (ls_lt hp) _ (ls_lt hq) _ (ls_lt hr) _ (ls_lt ht) u hu
  --> a : ∀ j < knd u (ls p) (ls q) (ls r) (ls t), kld u (ls p) (ls q) (ls r) (ls t) j < 58
  --> b : ∀ kb < 58, (∑ j ∈ range (knd u (ls p) (ls q) (ls r) (ls t)), if kld u (ls p) (ls q) (ls r) (ls t) j = kb then 1 else 0) = if (vg kb (ls r) (ls p) = 1 ∧ vg kb (ls q) (ls t) = 1) ∧ kb % 2 ≤ u then 1 else 0
  rw [← sum_fiberwise_of_maps_to' (t := range 58) (g := kld u (ls p) (ls q) (ls r) (ls t))
    (by simpa using a) (fun k => R k p q r t * X k)]
  --> ⊢ ∑ j ∈ range 58, ∑ i ∈ … with kld u (ls p) (ls q) (ls r) (ls t) i = j, R j p q r t * X j = …
  refine sum_congr rfl fun k hk => ?_
  --> k : ℕ;  hk : k ∈ range 58
  --> ⊢ ∑ i ∈ … with kld u (ls p) (ls q) (ls r) (ls t) i = k, R k p q r t * X k = Rv R k p q r t * X k
  rw [sum_const, card_filter, b k (mem_range.1 hk), Rv]
  --> ⊢ (if (vg k (ls r) (ls p) = 1 ∧ vg k (ls q) (ls t) = 1) ∧ k % 2 ≤ u then 1 else 0) • (R k p q r t * X k) = (if vg k (ls r) (ls p) = 1 ∧ vg k (ls q) (ls t) = 1 then R k p q r t else 0) * X k
  by_cases o : k % 2 ≤ u
  --> o : k % 2 ≤ u
  · simp only [o, and_true]; /-> ⊢ (if … then 1 else 0) • (R k p q r t * X k) = (if vg k (ls r) (ls p) = 1 ∧ vg k (ls q) (ls t) = 1 then R k p q r t else 0) * X k -/ split_ifs <;> simp
  --> o : ¬k % 2 ≤ u
  · simp [z k o]
theorem SPB : SP ≤ SB := Fa1.siz.2.2.2.2.1
theorem nTK_eq (f s : ℕ) {a b c d : ℕ} (ha : a < NB) (hb : b < NB) (hc : c < NB) (hd : d < NB) :
    nTK f s a b c d = TK (Rf f s) (a, b) (c, d) := by
  rw [nTK, TKq]
  --> ⊢ ∑ j ∈ range (knd 1 (ls (sh a)) (ls (sh b)) (ls (sh c)) (ls (sh d))), Rf f s (kld 1 (ls (sh a)) (ls (sh b)) (ls (sh c)) (ls (sh d)) j) (sh a) (sh b) (sh c) (sh d) * kr (kld 1 (ls (sh a)) (ls (sh b)) (ls (sh c)) (ls (sh d)) j) (ls (sh a)) (ls (sh b)) (ls (sh c)) (ls (sh d)) (mm a) (mm b) (mm c) (mm d) = TK (Rf f s) (a, b) (c, d)
  exact kl_sum (sh_lt ha) (sh_lt hb) (sh_lt hc) (sh_lt hd) (u := 1) (by omega) (Rf f s)
    (fun k => kr k (ls (sh a)) (ls (sh b)) (ls (sh c)) (ls (sh d)) (mm a) (mm b) (mm c) (mm d)) (by omega)
theorem nTB_eq (f s B : ℕ) {p q r t : ℕ} (hp : p < SB) (hq : q < SB) (hr : r < SB) (ht : t < SB) :
    nTB f s B p q r t = TBl (Rf f s) B p q r t := by
  rw [nTB, TBq]
  --> ⊢ ∑ j ∈ range (knd 1 (ls p) (ls q) (ls r) (ls t)), Rf f s (kld 1 (ls p) (ls q) (ls r) (ls t) j) p q r t * Xv B (kld 1 (ls p) (ls q) (ls r) (ls t) j) (ls p) (ls q) (ls r) (ls t) = TBl (Rf f s) B p q r t
  exact kl_sum hp hq hr ht (u := 1) (by omega) (Rf f s) (fun k => Xv B k (ls p) (ls q) (ls r) (ls t)) (by omega)
theorem Gw_eq {l a k b n m : ℕ} (hl : l < 29) (hk : k < 29) (hn : n < 29) (ha : a < 2 * l + 1) (hb : b < 2 * k + 1)
    (hm : m < 2 * n + 1) : Gw (l * l + a) (k * k + b) (n * n + m) = Gq l a k b n m := by
  rw [Gw]; /-> ⊢ Gq (sqd (l * l + a)) (l * l + a - sqd (l * l + a) * sqd (l * l + a)) (sqd (k * k + b)) (k * k + b - sqd (k * k + b) * sqd (k * k + b)) (sqd (n * n + m)) (n * n + m - sqd (n * n + m) * sqd (n * n + m)) = Gq l a k b n m -/ simp only [Fa2.sqr l hl a ha, Fa2.sqr k hk b hb, Fa2.sqr n hn m hm, Nat.add_sub_cancel_left]
theorem Gw0 {l a b : ℕ} (hl : l < 15) (ha : a < 2 * l + 1) (hb : b < 2 * l + 1) :
    Gw (l * l + a) (l * l + b) 0 = dl a b := by
  have := Gw_eq (l := l) (k := l) (n := 0) (m := 0) (by omega) (by omega) (by omega) ha hb (by omega)
  --> this : Gw (l * l + a) (l * l + b) (0 * 0 + 0) = Gq l a l b 0 0
  rw [Gq, if_pos (by omega), nGt_eq ha hb (by omega) hl hl, Gt, YP00, mul_one] at this
  --> this : Gw (l * l + a) (l * l + b) (0 * 0 + 0) = AP (YP l a * YP l b)
  exact this.trans (YP_on l a b)
theorem vg_iff (kb l k : ℕ) : vg kb l k = 1 ↔ kb / 2 ≤ l + k ∧ l ≤ k + kb / 2 ∧ k ≤ l + kb / 2 ∧ (l + k + kb / 2) % 2 = kb % 2 := by
  rw [vg]; /-> ⊢ (if … then 1 else 0) = 1 ↔ kb / 2 ≤ l + k ∧ l ≤ k + kb / 2 ∧ k ≤ l + kb / 2 ∧ (l + k + kb / 2) % 2 = kb % 2 -/ split_ifs with h <;> simp only [h, zero_ne_one, and_self]
theorem kr_eq {kb l1 l2 l3 l4 a b c d : ℕ} (hk : kb < 58) (h1 : l1 < 15) (h2 : l2 < 15) (h3 : l3 < 15) (h4 : l4 < 15)
    (ha : a < 2 * l1 + 1) (hb : b < 2 * l2 + 1) (hc : c < 2 * l3 + 1) (hd : d < 2 * l4 + 1)
    (v : vg kb l3 l1 = 1 ∧ vg kb l2 l4 = 1) : kr kb l1 l2 l3 l4 a b c d =
    ∑ m ∈ range (ml kb), Gw (l3 * l3 + c) (l1 * l1 + a) (kb / 2 * (kb / 2) + m) * Gw (l2 * l2 + b) (l4 * l4 + d) (kb / 2 * (kb / 2) + m) := by
  rw [kr]; split_ifs with h
  swap; /-> h : ¬(kb % 2 = 0 ∧ kz a b c d = 0)  ⊢ … = ∑ m ∈ range (ml kb), Gw (l3 * l3 + c) (l1 * l1 + a) (kb / 2 * (kb / 2) + m) * Gw (l2 * l2 + b) (l4 * l4 + d) (kb / 2 * (kb / 2) + m) -/ rfl
  --> h : kb % 2 = 0 ∧ kz a b c d = 0
  --> ⊢ 0 = ∑ m ∈ range (ml kb), Gw (l3 * l3 + c) (l1 * l1 + a) (kb / 2 * (kb / 2) + m) * Gw (l2 * l2 + b) (l4 * l4 + d) (kb / 2 * (kb / 2) + m)
  refine (sum_eq_zero fun m hm => ?_).symm
  --> m : ℕ;  hm : m ∈ range (ml kb)
  --> ⊢ Gw (l3 * l3 + c) (l1 * l1 + a) (kb / 2 * (kb / 2) + m) * Gw (l2 * l2 + b) (l4 * l4 + d) (kb / 2 * (kb / 2) + m) = 0
  rw [mem_range, ml] at hm; rw [vg_iff, vg_iff] at v
  --> v : (kb / 2 ≤ l3 + l1 ∧ l3 ≤ l1 + kb / 2 ∧ l1 ≤ l3 + kb / 2 ∧ (l3 + l1 + kb / 2) % 2 = kb % 2) ∧ kb / 2 ≤ l2 + l4 ∧ l2 ≤ l4 + kb / 2 ∧ l4 ≤ l2 + kb / 2 ∧ (l2 + l4 + kb / 2) % 2 = kb % 2
  --> hm : m < 2 * (kb / 2) + 1
  have z := h.2; rw [kz] at z
  --> z : ∑ m ∈ range 57, azd c a m * azd b d m = 0
  rcases Nat.mul_eq_zero.1 (sum_eq_zero_iff.1 z m (mem_range.2 (by omega))) with z | z
  --> z : azd c a m = 0
  · rw [((Fa2.azz l3 h3 l1 h1 c hc a ha (kb / 2) (by omega) m hm).resolve_left (by omega)).resolve_right (by omega), zero_mul]
  --> z : azd b d m = 0
  · rw [((Fa2.azz l2 h2 l4 h4 b hb d hd (kb / 2) (by omega) m hm).resolve_left (by omega)).resolve_right (by omega), mul_zero]
def Sa (a c : ℕ) : ℝ := dl (ls (sh a)) (ls (sh c)) * dl (mm a) (mm c)
theorem vg0 (l k : ℕ) : vg 0 l k = 1 ↔ l = k := by rw [vg_iff]; /-> ⊢ 0 / 2 ≤ l + k ∧ l ≤ k + 0 / 2 ∧ k ≤ l + 0 / 2 ∧ (l + k + 0 / 2) % 2 = 0 % 2 ↔ l = k -/ omega
theorem TK_k0 (F : ℕ → ℕ → ℕ → ℕ → ℝ) {a b c d : ℕ} (ha : a < NB) (hb : b < NB) (hc : c < NB) (hd : d < NB) :
    TK (fun k p q r t => if k = 0 then F p q r t else 0) (a, b) (c, d) = F (sh a) (sh b) (sh c) (sh d) * (Sa a c * Sa b d) := by
  rw [TK, TK0, sum_eq_single_of_mem 0 (by simp) (by intro k _ h; /-> k : ℕ;  a✝ : k ∈ range 58;  h : k ≠ 0  ⊢ Rv … k (sh (a, b).1) (sh (a, b).2) (sh (c, d).1) (sh (c, d).2) * kr k (ls (sh (a, b).1)) (ls (sh (a, b).2)) (ls (sh (c, d).1)) (ls (sh (c, d).2)) (mm (a, b).1) (mm (a, b).2) (mm (c, d).1) (mm (c, d).2) = 0 -/ simp [Rv, h])]
  --> ⊢ Rv … 0 (sh (a, b).1) (sh (a, b).2) (sh (c, d).1) (sh (c, d).2) * kr 0 (ls (sh (a, b).1)) (ls (sh (a, b).2)) (ls (sh (c, d).1)) (ls (sh (c, d).2)) (mm (a, b).1) (mm (a, b).2) (mm (c, d).1) (mm (c, d).2) = …
  simp only [Rv, if_true]; split_ifs with v
  --> v : vg 0 (ls (sh c)) (ls (sh a)) = 1 ∧ vg 0 (ls (sh b)) (ls (sh d)) = 1
  --> ⊢ F (sh a) (sh b) (sh c) (sh d) * kr 0 (ls (sh a)) (ls (sh b)) (ls (sh c)) (ls (sh d)) (mm a) (mm b) (mm c) (mm d) = …
  · rw [kr_eq (by omega) (ls_lt (sh_lt ha)) (ls_lt (sh_lt hb)) (ls_lt (sh_lt hc)) (ls_lt (sh_lt hd)) (mm_lt ha) (mm_lt hb) (mm_lt hc) (mm_lt hd) v]
    --> ⊢ F (sh a) (sh b) (sh c) (sh d) * ∑ m ∈ range (ml 0), Gw (ls (sh c) * ls (sh c) + mm c) (ls (sh a) * ls (sh a) + mm a) (0 / 2 * (0 / 2) + m) * Gw (ls (sh b) * ls (sh b) + mm b) (ls (sh d) * ls (sh d) + mm d) (0 / 2 * (0 / 2) + m) = …
    rw [vg0, vg0] at v
    --> v : ls (sh c) = ls (sh a) ∧ ls (sh b) = ls (sh d)
    have m1 := mm_lt hc; have m2 := mm_lt hb
    --> m1 : mm c < 2 * ls (sh c) + 1;  m2 : mm b < 2 * ls (sh b) + 1
    rw [v.1] at m1; rw [v.2] at m2
    --> m1 : mm c < 2 * ls (sh a) + 1;  m2 : mm b < 2 * ls (sh d) + 1
    simp [ml, Sa, v.1, v.2, Gw0 (ls_lt (sh_lt ha)) m1 (mm_lt ha), Gw0 (ls_lt (sh_lt hd)) m2 (mm_lt hd), dl, eq_comm]
  --> v : ¬(vg 0 (ls (sh c)) (ls (sh a)) = 1 ∧ vg 0 (ls (sh b)) (ls (sh d)) = 1)
  --> ⊢ 0 * kr 0 (ls (sh a)) (ls (sh b)) (ls (sh c)) (ls (sh d)) (mm a) (mm b) (mm c) (mm d) = …
  · rw [vg0, vg0, not_and_or] at v
    --> v : ¬ls (sh c) = ls (sh a) ∨ ¬ls (sh b) = ls (sh d)
    rcases v with v | v
    --> v : ¬ls (sh c) = ls (sh a)
    · simp [Sa, dl, Ne.symm v]
    --> v : ¬ls (sh b) = ls (sh d)
    · simp [Sa, dl, v]
theorem Sa_dl {a c : ℕ} (ha : a < NB) (hc : c < NB) : dl (sh a) (sh c) * Sa a c = dl a c := by
  by_cases h : a = c
  --> h : a = c
  · simp [h, Sa, dl]
  --> h : ¬a = c
  · have := of_eq ha; have := of_eq hc
    --> this✝ : off (sh a) + mm a = a;  this : off (sh c) + mm c = c
    simp only [Sa, dl, h, if_false]; split_ifs with h1 <;> simp
    --> h1 : sh a = sh c;  h✝¹ : ls (sh a) = ls (sh c);  h✝ : mm a = mm c  ⊢ False
    rename_i h2 h3; have := congrArg off h1; /-> h2 : ls (sh a) = ls (sh c);  h3 : mm a = mm c;  this : off (sh a) = off (sh c) -/ omega
def RW (w : ℕ → ℕ → ℝ) : RT := fun k p q r t => if k = 0 then w p q * (dl p r * dl q t) else 0
def KW (w : ℕ → ℕ → ℝ) (i j : I2) : ℝ := dl i j * w (sh i.1) (sh i.2)
theorem KW_EE {B C M N p q r t : ℕ} (hB : B < 29) (hM : M < ml B) (hC : C < 29) (hN : N < ml C)
    (h : Ok B p q) (g : Ok C r t) {w : ℕ → ℕ → ℝ} {m : ℝ} (hw : |w p q| ≤ m) :
    |BF NN (KW w) (EE B M p q) (EE C N r t) - (if B = C ∧ M = N then w p q * (dl p r * dl q t) else 0)| ≤ 58 * (m * 1e-25) := by
  have m0 := (abs_nonneg _).trans hw
  --> m0 : 0 ≤ m
  have a := TK_EE hB hM hC hN h g (R := RW w) m0 (fun kb _ _ => by
    --> kb : ℕ;  x✝¹ : kb < 58;  x✝ : vg kb (ls r) (ls p) = 1 ∧ vg kb (ls q) (ls t) = 1
    --> ⊢ |RW w kb p q r t| ≤ m ∧ (RW w kb p q r t = 0 ∨ kb % 2 = 0 ∨ p < SP ∧ q < SP ∧ r < SP ∧ t < SP)
    by_cases k : kb = 0
    --> k : kb = 0
    · simp only [RW, k, if_true, dl]; /-> ⊢ |w p q * ((if p = r then 1 else 0) * if q = t then 1 else 0)| ≤ m ∧ (w p q * ((if p = r then 1 else 0) * if q = t then 1 else 0) = 0 ∨ True ∨ p < SP ∧ q < SP ∧ r < SP ∧ t < SP) -/ split_ifs <;> simp [hw, m0]
    --> k : ¬kb = 0
    · simp [RW, k, m0])
  --> a : |BF NN (TK (RW w)) (EE B M p q) (EE C N r t) - if B = C ∧ M = N then TBl (RW w) B p q r t else 0| ≤ 58 * (m * 1e-25)
  have e1 : TBl (RW w) B p q r t = w p q * (dl p r * dl q t) := by
    rw [TBl, sum_eq_single_of_mem 0 (by simp) (by intro k _ h; simp [Rv, RW, h]), Xv]
    --> ⊢ (Rv (RW w) 0 p q r t * if 0 = 0 then 1 else Xt (B / 2) (gid (ls p) (ls q)) (gid (ls r) (ls t)) (0 / 2)) = w p q * (dl p r * dl q t)
    simp only [Rv, RW, if_true, vg0, dl]; /-> ⊢ (if ls r = ls p ∧ ls q = ls t then w p q * ((if p = r then 1 else 0) * if q = t then 1 else 0) else 0) * 1 = w p q * ((if p = r then 1 else 0) * if q = t then 1 else 0) -/ split_ifs <;> simp_all
  have e2 : ∀ x y, BF NN (TK (RW w)) x y = BF NN (KW w) x y := by
    intro x y; refine sum_congr rfl fun ⟨a, b⟩ hi => sum_congr rfl fun ⟨c, d⟩ hj => ?_
    --> x y : I2 → ℝ;  x✝¹ : I2;  a b : ℕ;  hi : (a, b) ∈ NN;  x✝ : I2;  c d : ℕ;  hj : (c, d) ∈ NN
    --> ⊢ TK (RW w) (a, b) (c, d) * (x (a, b) * y (c, d)) = KW w (a, b) (c, d) * (x (a, b) * y (c, d))
    simp only [NN, mem_product, mem_range] at hi hj
    --> hi : a < NB ∧ b < NB;  hj : c < NB ∧ d < NB
    have : dl (a, b) (c, d) = dl a c * dl b d := by simp only [dl, Prod.mk.injEq, ite_and]; /-> ⊢ (if a = c then if b = d then 1 else 0 else 0) = (if a = c then 1 else 0) * if b = d then 1 else 0 -/ split_ifs <;> simp
    unfold RW; rw [TK_k0 _ hi.1 hi.2 hj.1 hj.2, KW, this, ← Sa_dl hi.1 hj.1, ← Sa_dl hi.2 hj.2]; /-> ⊢ w (sh a) (sh b) * (dl (sh a) (sh c) * dl (sh b) (sh d)) * (Sa a c * Sa b d) * (x (a, b) * y (c, d)) = dl (sh a) (sh c) * Sa a c * (dl (sh b) (sh d) * Sa b d) * w (sh (a, b).1) (sh (a, b).2) * (x (a, b) * y (c, d)) -/ ring
  rwa [e1, e2] at a
end Numerics
end

end
section
open MeasureTheory Filter Topology Finset
noncomputable section
def Wf2 (s : Finset (ℕ×ℕ)) (φ : ℕ → Fn) (x : ℕ×ℕ → ℝ) (z : Space×Space) : ℝ := ∑ i ∈ s, x i*(φ i.1 z.1*φ i.2 z.2)
def KEr (F : Space → Space → ℝ) (φ : ℕ → Fn) (i j : ℕ×ℕ) : ℝ := Eri F (φ i.1) (φ i.2) (φ j.1) (φ j.2)
abbrev Sq (M : ℕ) : Finset (ℕ×ℕ) := range M ×ˢ range M
lemma HI_eri {F : Space → Space → ℝ} {a b c d : Fn} (h : Integrable fun z : Space×Space => a z.1*c z.1*(F z.1 z.2*(b z.2*d z.2))) :
    HI (fun z : Space×Space => a z.1*c z.1*(F z.1 z.2*(b z.2*d z.2))) (Eri F a b c d) := by
  refine ⟨h, (integral_prod _ h).trans ?_⟩
  --> ⊢ ∫ (x : Space) (y : Space), a (x, y).1 * c (x, y).1 * (F (x, y).1 (x, y).2 * (b (x, y).2 * d (x, y).2)) = Eri F a b c d
  simp only [integral_const_mul, Eri, Loc]
lemma HI_W2 {F : Space → Space → ℝ} {φ : ℕ → Fn} (s t : Finset (ℕ×ℕ)) (x y : ℕ×ℕ → ℝ)
    (h : ∀ i ∈ s, ∀ j ∈ t, Integrable fun z : Space×Space => φ i.1 z.1*φ j.1 z.1*(F z.1 z.2*(φ i.2 z.2*φ j.2 z.2))) :
    HI (fun z : Space×Space => F z.1 z.2*(Wf2 s φ x z*Wf2 t φ y z)) (∑ i ∈ s, ∑ j ∈ t, KEr F φ i j*(x i*y j)) := by
  refine (HI.sum s fun i hi => HI.sum t fun j hj => (HI_eri (h i hi j hj)).mul (x i*y j)).cg (fun z => ?_) ?_
  --> z : Space × Space
  --> ⊢ ∑ i ∈ s, ∑ i_1 ∈ t, x i * y i_1 * (φ i.1 z.1 * φ i_1.1 z.1 * (F z.1 z.2 * (φ i.2 z.2 * φ i_1.2 z.2))) = …
  · rw [Wf2, Wf2, sum_mul_sum]; simp only [mul_sum]; /-> ⊢ … = ∑ x_1 ∈ s, ∑ i ∈ t, F z.1 z.2 * (x x_1 * (φ x_1.1 z.1 * φ x_1.2 z.2) * (y i * (φ i.1 z.1 * φ i.2 z.2))) -/ scr
  --> ⊢ ∑ i ∈ s, ∑ i_1 ∈ t, x i * y i_1 * Eri F (φ i.1) (φ i.2) (φ i_1.1) (φ i_1.2) = ∑ i ∈ s, ∑ j ∈ t, KEr F φ i j * (x i * y j)
  · unfold KEr; /-> ⊢ … = ∑ i ∈ s, ∑ j ∈ t, Eri F (φ i.1) (φ i.2) (φ j.1) (φ j.2) * (x i * y j) -/ scr
lemma HI_V {φ : ℕ → Fn} (h : ∀ a, φ a ∈ Orb) (s x) : HI (fun z : Space×Space => cou z.1 z.2*(Wf2 s φ x z*Wf2 s φ x z)) (BF s (KEr cou φ) x x) :=
  HI_W2 s s x x fun _ _ _ _ => pair_int (h _) (h _) (h _) (h _)
lemma V_psd {φ : ℕ → Fn} (h : ∀ a, φ a ∈ Orb) (s x) : 0 ≤ BF s (KEr cou φ) x x :=
  (HI_V h s x).2 ▸ integral_nonneg fun _ => mul_nonneg (cou0 _ _) (mul_self_nonneg _)
lemma Eri_swp {a b c d : Fn} (ha : a ∈ Orb) (hb : b ∈ Orb) (hc : c ∈ Orb) (hd : d ∈ Orb) : Eri cou a b c d = Eri cou b a d c := by
  rw [← (HI_eri (pair_int ha hb hc hd)).2, ← (HI_eri (pair_int hb ha hd hc)).2]
  --> ⊢ ∫ (x : Space × Space), (fun z => a z.1 * c z.1 * (cou z.1 z.2 * (b z.2 * d z.2))) x = ∫ (x : Space × Space), (fun z => b z.1 * d z.1 * (cou z.1 z.2 * (a z.2 * c z.2))) x
  refine (integral_prod_swap _).symm.trans (congrArg _ (funext fun z => ?_))
  --> z : Space × Space
  --> ⊢ a z.swap.1 * c z.swap.1 * (cou z.swap.1 z.swap.2 * (b z.swap.2 * d z.swap.2)) = … z
  simp only [Prod.swap, cou, norm_sub_rev z.1]; /-> ⊢ a z.2 * c z.2 * (‖z.2 - z.1‖⁻¹ * (b z.1 * d z.1)) = b z.1 * d z.1 * (‖z.2 - z.1‖⁻¹ * (a z.2 * c z.2)) -/ ring
lemma V_ineq {φ : ℕ → Fn} {M N : ℕ} (h : ON (range M) φ) (hN : N ≤ M) (h1 : ∀ a < N, Or1 (φ a)) (A w : ℕ×ℕ → ℝ) :
    2*∑ i ∈ Sq N, A i*w i - BF (Sq N) (KEr rho φ) A A ≤ BF (Sq M) (KEr cou φ) w w := by
  have a := HI_W2 (F := fun _ _ => 1) (φ := φ) (Sq N) (Sq M) A w fun i _ j _ => by
    --> i : ℕ × ℕ;  x✝¹ : i ∈ Sq N;  j : ℕ × ℕ;  x✝ : j ∈ Sq M
    --> ⊢ Integrable (fun z => φ i.1 z.1 * φ j.1 z.1 * (1 * (φ i.2 z.2 * φ j.2 z.2))) volume
    simp only [one_mul]; /-> ⊢ Integrable (fun z => φ i.1 z.1 * φ j.1 z.1 * (φ i.2 z.2 * φ j.2 z.2)) volume -/ exact (Orb_int (h.1 i.1) (h.1 j.1)).mul_prod (Orb_int (h.1 i.2) (h.1 j.2))
  --> a : HI (fun z => 1 * (Wf2 (Sq N) φ A z * Wf2 (Sq M) φ w z)) (∑ i ∈ Sq N, ∑ j ∈ Sq M, KEr (fun x x_1 => 1) φ i j * (A i * w j))
  have b := HI_W2 (F := rho) (φ := φ) (Sq N) (Sq N) A A fun i hi j _ => by
    --> i : ℕ × ℕ;  hi : i ∈ Sq N;  j : ℕ × ℕ;  x✝ : j ∈ Sq N
    --> ⊢ Integrable (fun z => φ i.1 z.1 * φ j.1 z.1 * (rho z.1 z.2 * (φ i.2 z.2 * φ j.2 z.2))) volume
    simp only [mem_product, mem_range] at hi; /-> hi : i.1 < N ∧ i.2 < N -/ exact KF_rho.i2 (h1 _ hi.1) (h1 _ hi.2) (h.1 _) (h.1 _)
  --> b : HI (fun z => rho z.1 z.2 * (Wf2 (Sq N) φ A z * Wf2 (Sq N) φ A z)) (∑ i ∈ Sq N, ∑ j ∈ Sq N, KEr rho φ i j * (A i * A j))
  have c := HI_V h.1 (Sq M) w
  --> c : HI (fun z => cou z.1 z.2 * (Wf2 (Sq M) φ w z * Wf2 (Sq M) φ w z)) (BF (Sq M) (KEr cou φ) w w)
  have d := (a.mul 2).sub b
  --> d : HI (fun x => 2 * (1 * (Wf2 (Sq N) φ A x * Wf2 (Sq M) φ w x)) - rho x.1 x.2 * (Wf2 (Sq N) φ A x * Wf2 (Sq N) φ A x)) (2 * ∑ i ∈ Sq N, ∑ j ∈ Sq M, KEr (fun x x_1 => 1) φ i j * (A i * w j) - ∑ i ∈ Sq N, ∑ j ∈ Sq N, KEr rho φ i j * (A i * A j))
  have n : ∀ᵐ z : Space×Space, z.2 ≠ z.1 :=
    (Measure.ae_prod_iff_ae_ae (measurableSet_eq_fun measurable_snd measurable_fst).compl).2 (ae_of_all _ ae_ne')
  have e := integral_mono_ae d.1 c.1 (n.mono fun z hz => by
    --> z : Space × Space;  hz : z.2 ≠ z.1
    --> ⊢ (fun x => 2 * (1 * (Wf2 (Sq N) φ A x * Wf2 (Sq M) φ w x)) - rho x.1 x.2 * (Wf2 (Sq N) φ A x * Wf2 (Sq N) φ A x)) z ≤ (fun z => cou z.1 z.2 * (Wf2 (Sq M) φ w z * Wf2 (Sq M) φ w z)) z
    have p : 0 < ‖z.2-z.1‖ := norm_pos_iff.2 (sub_ne_zero.2 hz)
    simp only [cou, rho]; rw [le_inv_mul_iff₀ p]
    --> ⊢ ‖z.2 - z.1‖ * (2 * (1 * (Wf2 (Sq N) φ A z * Wf2 (Sq M) φ w z)) - ‖z.2 - z.1‖ * (Wf2 (Sq N) φ A z * Wf2 (Sq N) φ A z)) ≤ Wf2 (Sq M) φ w z * Wf2 (Sq M) φ w z
    nlinarith [sq_nonneg (‖z.2-z.1‖*Wf2 (Sq N) φ A z-Wf2 (Sq M) φ w z)])
  --> e : ∫ (x : Space × Space), 2 * (1 * (Wf2 (Sq N) φ A x * Wf2 (Sq M) φ w x)) - rho x.1 x.2 * (Wf2 (Sq N) φ A x * Wf2 (Sq N) φ A x) ≤ ∫ (x : Space × Space), cou x.1 x.2 * (Wf2 (Sq M) φ w x * Wf2 (Sq M) φ w x)
  rw [d.2, c.2] at e
  --> e : 2 * ∑ i ∈ Sq N, ∑ j ∈ Sq M, KEr (fun x x_1 => 1) φ i j * (A i * w j) - ∑ i ∈ Sq N, ∑ j ∈ Sq N, KEr rho φ i j * (A i * A j) ≤ BF (Sq M) (KEr cou φ) w w
  refine le_trans (le_of_eq ?_) e
  --> ⊢ … = 2 * ∑ i ∈ Sq N, ∑ j ∈ Sq M, KEr (fun x x_1 => 1) φ i j * (A i * w j) - ∑ i ∈ Sq N, ∑ j ∈ Sq N, KEr rho φ i j * (A i * A j)
  refine congrArg (2*·-_) (sum_congr rfl fun i hi => ?_)
  --> i : ℕ × ℕ;  hi : i ∈ Sq N  ⊢ A i * w i = ∑ j ∈ Sq M, KEr (fun x x_1 => 1) φ i j * (A i * w j)
  have m : i ∈ Sq M := by simp only [mem_product, mem_range] at *; /-> hi : i.1 < N ∧ i.2 < N  ⊢ i.1 < M ∧ i.2 < M -/ omega
  have k : ∀ j ∈ Sq M, KEr (fun _ _ => 1) φ i j*(A i*w j) = if i = j then A i*w j else 0 := fun j hj => by
    --> j : ℕ × ℕ;  hj : j ∈ Sq M
    --> ⊢ KEr (fun x x_1 => 1) φ i j * (A i * w j) = if i = j then A i * w j else 0
    rw [mem_product] at m hj
    --> m : i.1 ∈ range M ∧ i.2 ∈ range M;  hj : j.1 ∈ range M ∧ j.2 ∈ range M
    simp only [KEr, Eri, Loc, one_mul, integral_mul_const]
    --> ⊢ ((∫ (a : Space), φ i.1 a * φ j.1 a) * ∫ (x : Space), φ i.2 x * φ j.2 x) * (A i * w j) = if i = j then A i * w j else 0
    rw [h.2 _ m.1 _ hj.1, h.2 _ m.2 _ hj.2]; simp only [Prod.ext_iff]
    --> ⊢ ((if i.1 = j.1 then 1 else 0) * if i.2 = j.2 then 1 else 0) * (A i * w j) = if i.1 = j.1 ∧ i.2 = j.2 then A i * w j else 0
    by_cases p : i.1 = j.1 <;> by_cases q : i.2 = j.2 <;> simp [p, q]
  --> k : ∀ j ∈ Sq M, KEr (fun x x_1 => 1) φ i j * (A i * w j) = if i = j then A i * w j else 0
  rw [sum_congr rfl k, sum_ite_eq, if_pos m]
lemma newt {f : Fn} {g : ℝ → ℝ} {y : Space} {u v : ℝ} (y0 : y ≠ 0) (a : HI f u) (b : HI (fun x => cou y x*f x) v)
    (g0 : ∀ r, 0 ≤ g r) (h : ∀ x, x ≠ 0 → f x = g ‖x‖) : v ≤ cou 0 y*u := by
  have p : 0 < ‖y‖ := norm_pos_iff.2 y0
  have l (x : Space) : (max ‖y‖ ‖x‖)⁻¹ ≤ ‖y‖⁻¹ := inv_anti₀ p (le_max_left _ _)
  have i : Integrable fun x : Space => (max ‖y‖ ‖x‖)⁻¹*f x :=
    a.1.bdd_mul (c := ‖y‖⁻¹) (Measurable.aestronglyMeasurable (by fun_prop)) (ae_of_all _ fun x => by
      --> x : Space  ⊢ ‖(max ‖y‖ ‖x‖)⁻¹‖ ≤ ‖y‖⁻¹
      rw [Real.norm_of_nonneg (by positivity)]; /-> ⊢ (max ‖y‖ ‖x‖)⁻¹ ≤ ‖y‖⁻¹ -/ exact l x)
  have e : v = ∫ x : Space, (max ‖y‖ ‖x‖)⁻¹*f x := by
    rw [← b.2, polar b.1, polar i]; refine congrArg _ (setIntegral_congr_ae measurableSet_Ioi ?_)
    --> ⊢ ∀ᵐ (x : ℝ), x ∈ Set.Ioi 0 → (x ^ 2 * Av fun y_1 => cou y (x • y_1) * f (x • y_1)) = x ^ 2 * Av fun y_1 => (max ‖y‖ ‖x • y_1‖)⁻¹ * f (x • y_1)
    filter_upwards [(volume : Measure ℝ).ae_ne ‖y‖] with r n (r0 : 0 < r)
    --> r : ℝ;  n : r ≠ ‖y‖;  r0 : 0 < r
    --> ⊢ (r ^ 2 * Av fun y_1 => cou y (r • y_1) * f (r • y_1)) = r ^ 2 * Av fun y_1 => (max ‖y‖ ‖r • y_1‖)⁻¹ * f (r • y_1)
    have k (x : Space) (hx : ‖x‖ = 1) : f (r • x) = g r := by
      rw [h _ (norm_pos_iff.1 (by rwa [nsm r0 hx])), nsm r0 hx]
    have z := (Zon_cou 0 _ (YP_har (l := 0) (m := 0) (by omega)) ‖y‖ r (‖y‖⁻¹ • y) p r0 n (by simp [norm_smul, p.ne'])).2
    --> z : (Av fun y_1 => cou (‖y‖ • ‖y‖⁻¹ • y) (r • y_1) * (ev y_1) (YP 0 0)) = vk 0 (min ‖y‖ r) (max ‖y‖ r) * (ev (‖y‖⁻¹ • y)) (YP 0 0) / (2 * ↑0 + 1)
    simp only [YP00, map_one, mul_one, smul_inv_smul₀ p.ne'] at z
    --> z : (Av fun y_1 => cou y (r • y_1)) = vk 0 (min ‖y‖ r) (max ‖y‖ r) / (2 * ↑0 + 1)
    refine congrArg _ ?_
    --> ⊢ (Av fun y_1 => cou y (r • y_1) * f (r • y_1)) = Av fun y_1 => (max ‖y‖ ‖r • y_1‖)⁻¹ * f (r • y_1)
    rw [Av_cg (g := fun x => g r*cou y (r • x)) fun x hx => by rw [k x hx, mul_comm], Av_mul, z,
      Av_cg (g := fun _ => (max ‖y‖ r)⁻¹*g r) fun x hx => by rw [k x hx, nsm r0 hx], Av_c]
    --> ⊢ g r * (vk 0 (min ‖y‖ r) (max ‖y‖ r) / (2 * ↑0 + 1)) = (max ‖y‖ r)⁻¹ * g r
    simp [vk, mul_comm]
  rw [e, ← (a.mul _).2]
  --> ⊢ ∫ (x : Space), (max ‖y‖ ‖x‖)⁻¹ * f x ≤ ∫ (x : Space), (fun x => cou 0 y * f x) x
  refine integral_mono_ae i (a.mul _).1 ((ae_ne' 0).mono fun x hx => ?_)
  --> x : Space;  hx : x ≠ 0  ⊢ (fun x => (max ‖y‖ ‖x‖)⁻¹ * f x) x ≤ (fun x => cou 0 y * f x) x
  simp only [cou, sub_zero, h x hx]; /-> ⊢ (max ‖y‖ ‖x‖)⁻¹ * g ‖x‖ ≤ ‖y‖⁻¹ * g ‖x‖ -/ exact mul_le_mul_of_nonneg_right (l x) (g0 _)
namespace Numerics
variable [Fa1] [Fa2]
lemma N0B : N0 ≤ NB := N0P.trans NPB
lemma SZP : SZ ≤ SP := Fa1.siz.2.2.2.1
lemma Ds_ne {s p q : ℕ} (h : Ds s p q ≠ 0) : ls p = ls q ∧ p < SZ ∧ q < SZ := by
  rw [Ds, Di] at h; /-> h : (if ls p = ls q then (if p < SZ ∧ q < SZ then Um s p q else 0) / Un s q else 0) ≠ 0 -/ split_ifs at h <;> simp_all
lemma Do_eq (s : ℕ) {a b : ℕ} (ha : a < NB) (hb : b < NB) : Do s a b = Ds s (sh a) (sh b)*dl (mm a) (mm b) := by
  simp only [Do, Dj, Ds, Di, dl, N0_iff ha, N0_iff hb]
  --> ⊢ (if sh a < SZ ∧ sh b < SZ then (if ls (sh a) = ls (sh b) ∧ mm a = mm b then if sh a < SZ ∧ sh b < SZ then Um s (sh a) (sh b) else 0 else 0) / Un s (sh b) else 0) = (if ls (sh a) = ls (sh b) then (if sh a < SZ ∧ sh b < SZ then Um s (sh a) (sh b) else 0) / Un s (sh b) else 0) * if mm a = mm b then 1 else 0
  by_cases p : sh a < SZ ∧ sh b < SZ <;> by_cases q : ls (sh a) = ls (sh b) <;> by_cases r : mm a = mm b <;> simp [p, q, r]
lemma Do_z (s : ℕ) {a : ℕ} (h : ¬a < N0) (b : ℕ) : Do s a b = 0 := by simp [Do, h]
lemma sum_N0 (F : ℕ → ℕ → ℝ) : ∑ a ∈ range N0, F (sh a) (mm a) = ∑ p ∈ range SZ, ∑ m ∈ range (2*ls p+1), F p m := by
  rw [sum_sigma']
  --> ⊢ ∑ a ∈ range N0, F (sh a) (mm a) = ∑ x ∈ (range SZ).sigma fun p => range (2 * ls p + 1), F x.fst x.snd
  have k {p m : ℕ} (hp : p < SZ) (hm : m < 2*ls p+1) : off p+m < N0 ∧ sh (off p+m) = p ∧ mm (off p+m) = m := by
    have b := hp.trans_le (SZP.trans SPB)
    --> b : p < SB
    have c := (sum_sh b hm (off_NB b hm)).2 rfl
    --> c : sh (off p + m) = p ∧ mm (off p + m) = m
    exact ⟨(N0_iff (off_NB b hm)).2 (c.1.symm ▸ hp), c⟩
  refine sum_nbij' (fun a => ⟨sh a, mm a⟩) (fun x => off x.1+x.2) ?_ ?_ ?_ ?_ (fun _ _ => rfl) <;> simp only [mem_sigma, mem_range]
  --> ⊢ ∀ a < N0, sh a < SZ ∧ mm a < 2 * ls (sh a) + 1
  · exact fun a h => ⟨(N0_iff (h.trans_le N0B)).1 h, mm_lt (h.trans_le N0B)⟩
  --> ⊢ ∀ (a : (_ : ℕ) × ℕ), a.fst < SZ ∧ a.snd < 2 * ls a.fst + 1 → off a.fst + a.snd < N0
  · exact fun a h => (k h.1 h.2).1
  --> ⊢ ∀ a < N0, off (sh a) + mm a = a
  · exact fun a h => of_eq (h.trans_le N0B)
  --> ⊢ ∀ (a : (_ : ℕ) × ℕ), a.fst < SZ ∧ a.snd < 2 * ls a.fst + 1 → ⟨sh (off a.fst + a.snd), mm (off a.fst + a.snd)⟩ = a
  · intro a h; /-> a : (_ : ℕ) × ℕ;  h : a.fst < SZ ∧ a.snd < 2 * ls a.fst + 1 -/ rw [(k h.1 h.2).2.1, (k h.1 h.2).2.2]
def psi (s b : ℕ) : Fn := LC (range N0) (fun a => Do s a b) (Bm 0)
lemma psi_orb (s b : ℕ) : psi s b ∈ Orb := LC_mem (Bm_orb 0) _ _
lemma psi_n (s : ℕ) {y : Space} (h : y ≠ 0) : ∑ b ∈ range N0, Loc (cou y) (psi s b) (psi s b) ≤ cou 0 y*∑ b ∈ range N0, ∑ a ∈ range N0, Do s a b*Do s a b := by
  let R (q : ℕ) (r : ℝ) : ℝ := ∑ p ∈ range SZ, Ds s p q*(kc*((1+r)⁻¹*(1+r)⁻¹)*(PP 0 p).eval (1-(1+r)⁻¹))
  refine newt (f := fun x => ∑ b ∈ range N0, psi s b x*psi s b x) (g := fun r => ∑ q ∈ range SZ, R q r^2*(2*ls q+1)) h ?_ ?_ (fun r => by positivity) fun x hx => ?_
  --> ⊢ HI (fun x => ∑ b ∈ range N0, psi s b x * psi s b x) (∑ b ∈ range N0, ∑ a ∈ range N0, Do s a b * Do s a b)
  · refine HI.sum _ fun b _ => (Pot_one.hi (psi_orb s b) (psi_orb s b)).cg (by simp) ?_
    --> b : ℕ;  x✝ : b ∈ range N0  ⊢ Loc 1 (psi s b) (psi s b) = ∑ a ∈ range N0, Do s a b * Do s a b
    rw [psi, Pot_one.bi.bf (Bm_orb 0) (Bm_orb 0), BF_cg (L := dl)]
    --> ⊢ (BF (range N0) dl (fun a => Do s a b) fun a => Do s a b) = ∑ a ∈ range N0, Do s a b * Do s a b
    · simp +contextual [BF, dl]
    --> ⊢ ∀ a < N0, ∀ b < N0, Loc 1 (Bm 0 a) (Bm 0 b) = dl a b
    · intro a ha c hc; /-> a : ℕ;  ha : a < N0;  c : ℕ;  hc : c < N0  ⊢ Loc 1 (Bm 0 a) (Bm 0 c) = dl a c -/ simpa [Loc, dl] using Bm_on.2 a (mem_range.2 (ha.trans_le N0B)) c (mem_range.2 (hc.trans_le N0B))
  --> ⊢ HI (fun x => cou y x * ∑ b ∈ range N0, psi s b x * psi s b x) (∑ b ∈ range N0, Loc (cou y) (psi s b) (psi s b))
  · exact (HI.sum _ fun b _ => (Pot_cou y).hi (psi_orb s b) (psi_orb s b)).cg (fun x => (mul_sum ..).symm) rfl
  --> x : Space;  hx : x ≠ 0
  --> ⊢ ∑ b ∈ range N0, psi s b x * psi s b x = ∑ q ∈ range SZ, R q ‖x‖ ^ 2 * (2 * ↑(ls q) + 1)
  have e : ∀ b ∈ range N0, psi s b x = R (sh b) ‖x‖*ev (‖x‖⁻¹ • x) (YP (ls (sh b)) (mm b)) := fun b hb => by
    --> b : ℕ;  hb : b ∈ range N0  ⊢ psi s b x = R (sh b) ‖x‖ * (ev (‖x‖⁻¹ • x)) (YP (ls (sh b)) (mm b))
    rw [psi, LC_ap, sum_congr rfl fun a ha => by rw [Do_eq s ((mem_range.1 ha).trans_le N0B) ((mem_range.1 hb).trans_le N0B), Bm],
      sum_N0 fun p m => Ds s p (sh b)*dl m (mm b)*ob (PP 0 p) (ls p) m x, sum_mul]
    --> ⊢ ∑ p ∈ range SZ, ∑ m ∈ range (2 * ls p + 1), Ds s p (sh b) * dl m (mm b) * ob (PP 0 p) (ls p) m x = ∑ i ∈ range SZ, Ds s i (sh b) * (kc * ((1 + ‖x‖)⁻¹ * (1 + ‖x‖)⁻¹) * Polynomial.eval (1 - (1 + ‖x‖)⁻¹) (PP 0 i)) * …
    refine sum_congr rfl fun p _ => ?_
    --> p : ℕ;  x✝ : p ∈ range SZ
    --> ⊢ … = Ds s p (sh b) * (kc * ((1 + ‖x‖)⁻¹ * (1 + ‖x‖)⁻¹) * Polynomial.eval (1 - (1 + ‖x‖)⁻¹) (PP 0 p)) * …
    by_cases z : Ds s p (sh b) = 0
    --> z : Ds s p (sh b) = 0
    · simp [z]
    --> z : ¬Ds s p (sh b) = 0
    rw [(Ds_ne z).1, sum_eq_single_of_mem (mm b) (mem_range.2 (mm_lt ((mem_range.1 hb).trans_le N0B))) fun m _ n => by simp [dl, n], ob, sf_eq hx, dl, if_pos rfl]; /-> ⊢ Ds s p (sh b) * 1 * (kc * ((1 + ‖x‖)⁻¹ * (1 + ‖x‖)⁻¹) * … * …) = Ds s p (sh b) * (kc * ((1 + ‖x‖)⁻¹ * (1 + ‖x‖)⁻¹) * Polynomial.eval (1 - (1 + ‖x‖)⁻¹) (PP 0 p)) * (ev (‖x‖⁻¹ • x)) (YP (ls (sh b)) (mm b)) -/ ring
  rw [sum_congr rfl fun b hb => by rw [e b hb, ← sq, mul_pow], sum_N0 fun q m => R q ‖x‖^2*ev (‖x‖⁻¹ • x) (YP (ls q) m)^2]
  --> ⊢ ∑ p ∈ range SZ, ∑ m ∈ range (2 * ls p + 1), R p ‖x‖ ^ 2 * (ev (‖x‖⁻¹ • x)) (YP (ls p) m) ^ 2 = …
  simp only [← mul_sum, unsold (x := ‖x‖⁻¹ • x) (by simp [norm_smul, hx])]
def DQ (s : ℕ) (u : I2 → ℝ) (i : I2) : ℝ := if i.1 < NP then 0 else ∑ b ∈ range N0, Do s i.2 b*u (i.1, b)
lemma V_u2 (s : ℕ) {φ : ℕ → Fn} {M : ℕ} (h : ∀ a, φ a ∈ Orb) (hM : NB ≤ M) (hB : ∀ a < NB, φ a = Bm 0 a) {α β : Type} [Fintype α] [Fintype β] (v : α → I2 → ℝ) (g : β → ℕ → ℝ)
    (P : ∀ x w : ℕ → ℝ, ∑ k, (∑ a ∈ range N0, x a*∑ b ∈ range M, w b*v k (b,a))^2 ≤ 2*(∑ a ∈ range N0, x a^2)*∑ l, (∑ b ∈ range M, w b*g l b)^2) :
    ∑ k, BF (Sq M) (KEr cou φ) (DQ s (v k)) (DQ s (v k)) ≤ 2*(∑ b ∈ range N0, ∑ a ∈ range N0, Do s a b*Do s a b)*∑ l, Loc (cou 0) (LC (range M) (Qu (g l)) φ) (LC (range M) (Qu (g l)) φ) := by
  have o (l : β) := LC_mem h (range M) (Qu (g l))
  --> o : ∀ (l : β), LC (range M) (Qu (g l)) φ ∈ Orb
  have pi (l : β) (b : ℕ) := pair_int (o l) (psi_orb s b) (o l) (psi_orb s b)
  --> pi : ∀ (l : β) (b : ℕ), Integrable (fun z => LC (range M) (Qu (g l)) φ z.1 * LC (range M) (Qu (g l)) φ z.1 * (cou z.1 z.2 * (psi s b z.2 * psi s b z.2))) volume
  have a := HI.sum univ fun k _ => HI_V h (Sq M) (DQ s (v k))
  --> a : HI (fun x => ∑ i, cou x.1 x.2 * (Wf2 (Sq M) φ (DQ s (v i)) x * Wf2 (Sq M) φ (DQ s (v i)) x)) (∑ i, BF (Sq M) (KEr cou φ) (DQ s (v i)) (DQ s (v i)))
  have b := (HI.sum univ fun l _ => HI.sum (range N0) fun b _ => HI_eri (pi l b)).mul 2
  --> b : HI (fun x => 2 * ∑ i, ∑ i_1 ∈ range N0, LC (range M) (Qu (g i)) φ x.1 * LC (range M) (Qu (g i)) φ x.1 * (cou x.1 x.2 * (psi s i_1 x.2 * psi s i_1 x.2))) (2 * ∑ i, ∑ i_1 ∈ range N0, Eri cou (LC (range M) (Qu (g i)) φ) (psi s i_1) (LC (range M) (Qu (g i)) φ) (psi s i_1))
  have c := integral_mono a.1 b.1 fun z => by
    --> z : Space × Space
    --> ⊢ ∑ i, cou z.1 z.2 * (Wf2 (Sq M) φ (DQ s (v i)) z * Wf2 (Sq M) φ (DQ s (v i)) z) ≤ 2 * ∑ i, ∑ i_1 ∈ range N0, LC (range M) (Qu (g i)) φ z.1 * LC (range M) (Qu (g i)) φ z.1 * (cou z.1 z.2 * (psi s i_1 z.2 * psi s i_1 z.2))
    have p := mul_le_mul_of_nonneg_left (P (fun a => psi s a z.2) (Qu fun b => φ b z.1)) (cou0 z.1 z.2)
    --> p : cou z.1 z.2 * ∑ k, (∑ a ∈ range N0, psi s a z.2 * ∑ b ∈ range M, Qu (fun b => φ b z.1) b * v k (b, a)) ^ 2 ≤ cou z.1 z.2 * ((2 * ∑ a ∈ range N0, psi s a z.2 ^ 2) * ∑ l, (∑ b ∈ range M, Qu (fun b => φ b z.1) b * g l b) ^ 2)
    have e (b : ℕ) : psi s b z.2 = ∑ a ∈ range M, Do s a b*φ a z.2 := by
      rw [psi, LC_ap, sum_z (N0B.trans hM) fun a _ n => by rw [Do_z s n, zero_mul]]
      --> ⊢ ∑ a ∈ range N0, Do s a b * Bm 0 a z.2 = ∑ a ∈ range N0, Do s a b * φ a z.2
      exact sum_congr rfl fun a ha => by rw [hB a ((mem_range.1 ha).trans_le N0B)]
    refine le_trans (le_of_eq ?_) (p.trans (le_of_eq ?_))
    --> ⊢ … = cou z.1 z.2 * ∑ k, (∑ a ∈ range N0, psi s a z.2 * ∑ b ∈ range M, Qu (fun b => φ b z.1) b * v k (b, a)) ^ 2
    · rw [mul_sum]; refine sum_congr rfl fun k _ => ?_
      --> k : α;  x✝ : k ∈ univ
      --> ⊢ cou z.1 z.2 * (Wf2 (Sq M) φ (DQ s (v k)) z * Wf2 (Sq M) φ (DQ s (v k)) z) = cou z.1 z.2 * …
      rw [← sq]; refine congrArg (fun t : ℝ => cou z.1 z.2*t^2) ?_
      --> ⊢ Wf2 (Sq M) φ (DQ s (v k)) z = ∑ a ∈ range N0, …
      simp only [mul_sum]; rw [Wf2, sum_product, sum_comm (s := range N0)]; refine sum_congr rfl fun b _ => ?_
      --> b : ℕ;  x✝ : b ∈ range M
      --> ⊢ ∑ y ∈ range M, DQ s (v k) (b, y) * (φ (b, y).1 z.1 * φ (b, y).2 z.2) = ∑ x ∈ range N0, psi s x z.2 * (Qu (fun b => φ b z.1) b * v k (b, x))
      simp only [DQ, Qu, e]; split_ifs; /-> h✝ : b < NP  ⊢ ∑ x ∈ range M, 0 * (φ b z.1 * φ x z.2) = ∑ x ∈ range N0, (∑ a ∈ range M, Do s a x * φ a z.2) * (0 * v k (b, x)) -/ · simp
      --> h✝ : ¬b < NP
      --> ⊢ ∑ x ∈ range M, (∑ x_1 ∈ range N0, Do s x x_1 * v k (b, x_1)) * (φ b z.1 * φ x z.2) = ∑ x ∈ range N0, (∑ a ∈ range M, Do s a x * φ a z.2) * (φ b z.1 * v k (b, x))
      simp only [sum_mul]; rw [sum_comm]; /-> ⊢ ∑ y ∈ range N0, ∑ x ∈ range M, Do s x y * v k (b, y) * (φ b z.1 * φ x z.2) = ∑ x ∈ range N0, ∑ i ∈ range M, Do s i x * φ i z.2 * (φ b z.1 * v k (b, x)) -/ scr
    --> ⊢ cou z.1 z.2 * ((2 * ∑ a ∈ range N0, psi s a z.2 ^ 2) * ∑ l, (∑ b ∈ range M, Qu (fun b => φ b z.1) b * g l b) ^ 2) = …
    · have f (l : β) : ∑ b ∈ range M, Qu (fun b => φ b z.1) b*g l b = LC (range M) (Qu (g l)) φ z.1 := by
        rw [LC_ap]; refine sum_congr rfl fun b _ => ?_; unfold Qu; /-> b : ℕ;  x✝ : b ∈ range M  ⊢ (if b < NP then 0 else (fun b => φ b z.1) b) * g l b = (if b < NP then 0 else g l b) * φ b z.1 -/ split_ifs <;> ring
      simp only [f]; rw [mul_sum]; simp only [mul_sum, sum_mul]; /-> ⊢ ∑ x, ∑ i ∈ range N0, cou z.1 z.2 * (2 * psi s i z.2 ^ 2 * LC (range M) (Qu (g x)) φ z.1 ^ 2) = ∑ x, ∑ i ∈ range N0, 2 * (LC (range M) (Qu (g x)) φ z.1 * LC (range M) (Qu (g x)) φ z.1 * (cou z.1 z.2 * (psi s i z.2 * psi s i z.2))) -/ scr
  --> c : ∫ (x : Space × Space), ∑ i, cou x.1 x.2 * (Wf2 (Sq M) φ (DQ s (v i)) x * Wf2 (Sq M) φ (DQ s (v i)) x) ≤ ∫ (x : Space × Space), 2 * ∑ i, ∑ i_1 ∈ range N0, LC (range M) (Qu (g i)) φ x.1 * LC (range M) (Qu (g i)) φ x.1 * (cou x.1 x.2 * (psi s i_1 x.2 * psi s i_1 x.2))
  rw [a.2, b.2] at c
  --> c : ∑ i, BF (Sq M) (KEr cou φ) (DQ s (v i)) (DQ s (v i)) ≤ 2 * ∑ i, ∑ i_1 ∈ range N0, Eri cou (LC (range M) (Qu (g i)) φ) (psi s i_1) (LC (range M) (Qu (g i)) φ) (psi s i_1)
  refine c.trans ?_
  --> ⊢ 2 * ∑ i, ∑ i_1 ∈ range N0, Eri cou (LC (range M) (Qu (g i)) φ) (psi s i_1) (LC (range M) (Qu (g i)) φ) (psi s i_1) ≤ …
  rw [mul_assoc, mul_sum univ _ (∑ _ ∈ _, _)]; refine mul_le_mul_of_nonneg_left (sum_le_sum fun l _ => ?_) zero_le_two
  --> l : β;  x✝ : l ∈ univ
  --> ⊢ ∑ i ∈ range N0, Eri cou (LC (range M) (Qu (g l)) φ) (psi s i) (LC (range M) (Qu (g l)) φ) (psi s i) ≤ (∑ x ∈ range N0, ∑ a ∈ range N0, Do s a x * Do s a x) * …
  have d := HI.sum (range N0) fun b _ => (⟨by simpa only [integral_const_mul, Loc] using (pi l b).integral_prod_left, rfl⟩ :
    HI (fun x => LC (range M) (Qu (g l)) φ x*LC (range M) (Qu (g l)) φ x*Loc (cou x) (psi s b) (psi s b)) (Eri cou _ (psi s b) _ (psi s b)))
  --> d : HI (fun x => ∑ i ∈ range N0, LC (range M) (Qu (g l)) φ x * LC (range M) (Qu (g l)) φ x * Loc (cou x) (psi s i) (psi s i)) (∑ i ∈ range N0, Eri cou (LC (range M) (Qu (g l)) φ) (psi s i) (LC (range M) (Qu (g l)) φ) (psi s i))
  have e := ((Pot_cou 0).hi (o l) (o l)).mul (∑ b ∈ range N0, ∑ a ∈ range N0, Do s a b*Do s a b)
  --> e : HI (fun x => (∑ b ∈ range N0, ∑ a ∈ range N0, Do s a b * Do s a b) * (cou 0 x * (LC (range M) (Qu (g l)) φ x * LC (range M) (Qu (g l)) φ x))) ((∑ b ∈ range N0, ∑ a ∈ range N0, Do s a b * Do s a b) * Loc (cou 0) (LC (range M) (Qu (g l)) φ) (LC (range M) (Qu (g l)) φ))
  rw [← d.2, ← e.2]; refine integral_mono_ae d.1 e.1 ((ae_ne' 0).mono fun x hx => ?_)
  --> x : Space;  hx : x ≠ 0
  --> ⊢ (fun x => ∑ i ∈ range N0, LC (range M) (Qu (g l)) φ x * LC (range M) (Qu (g l)) φ x * Loc (cou x) (psi s i) (psi s i)) x ≤ (fun x => (∑ b ∈ range N0, ∑ a ∈ range N0, Do s a b * Do s a b) * (cou 0 x * (LC (range M) (Qu (g l)) φ x * LC (range M) (Qu (g l)) φ x))) x
  dsimp only; rw [← mul_sum]
  --> ⊢ … * ∑ i ∈ range N0, Loc (cou x) (psi s i) (psi s i) ≤ …
  exact (mul_le_mul_of_nonneg_left (psi_n s hx) (mul_self_nonneg _)).trans (le_of_eq (by ring))
end Numerics
end

end
section
open MeasureTheory Filter Topology Finset
noncomputable section
theorem BF_syn {ι α β : Type} (s : Finset ι) (K : ι → ι → ℝ) (a : Finset α) (b : Finset β) (x : α → ℝ) (y : β → ℝ)
    (f : α → ι → ℝ) (g : β → ι → ℝ) : BF s K (fun i => ∑ k ∈ a, x k * f k i) (fun i => ∑ k ∈ b, y k * g k i) =
    ∑ k ∈ a, ∑ l ∈ b, BF s K (f k) (g l) * (x k * y l) := by
  simp only [BF, sum_mul_sum]; simp only [mul_sum, sum_mul]; simp only [← sum_product']
  --> ⊢ ∑ x_1 ∈ s ×ˢ s ×ˢ a ×ˢ b, K x_1.1 x_1.2.1 * (x x_1.2.2.1 * f x_1.2.2.1 x_1.1 * (y x_1.2.2.2 * g x_1.2.2.2 x_1.2.1)) = ∑ x_1 ∈ a ×ˢ b ×ˢ s ×ˢ s, K x_1.2.2.1 x_1.2.2.2 * (f x_1.1 x_1.2.2.1 * g x_1.2.1 x_1.2.2.2) * (x x_1.1 * y x_1.2.1)
  refine sum_nbij' (fun z => (z.2.2.1, z.2.2.2, z.1, z.2.1)) (fun z => (z.2.2.1, z.2.2.2, z.1, z.2.1))
    (by simp +contextual) (by simp +contextual) (by simp) (by simp) fun _ _ => by ring
theorem l1_bd {α β : Type} (a : Finset α) (b : Finset β) (x : α → ℝ) (y : β → ℝ) (K T : α → β → ℝ) {ε : ℝ}
    (h : ∀ k ∈ a, ∀ l ∈ b, |K k l - T k l| ≤ ε) :
    |∑ k ∈ a, ∑ l ∈ b, K k l * (x k * y l) - ∑ k ∈ a, ∑ l ∈ b, T k l * (x k * y l)| ≤ ε * ((∑ k ∈ a, |x k|) * ∑ l ∈ b, |y l|) := by
  rw [sum_mul_sum]; simp only [← sum_sub_distrib, mul_sum]
  --> ⊢ |∑ x_1 ∈ a, ∑ x_2 ∈ b, (K x_1 x_2 * (x x_1 * y x_2) - T x_1 x_2 * (x x_1 * y x_2))| ≤ ∑ x_1 ∈ a, ∑ i ∈ b, ε * (|x x_1| * |y i|)
  refine (abs_sum_le_sum_abs _ _).trans (sum_le_sum fun k hk => (abs_sum_le_sum_abs _ _).trans (sum_le_sum fun l hl => ?_))
  --> k : α;  hk : k ∈ a;  l : β;  hl : l ∈ b
  --> ⊢ |K k l * (x k * y l) - T k l * (x k * y l)| ≤ ε * (|x k| * |y l|)
  rw [← sub_mul, abs_mul, abs_mul]; /-> ⊢ |K k l - T k l| * (|x k| * |y l|) ≤ ε * (|x k| * |y l|) -/ exact mul_le_mul_of_nonneg_right (h k hk l hl) (by positivity)
theorem fin_surj {α β : Type} (s : Finset α) (t : Finset β) (E : α → β → ℝ) (hc : s.card = t.card)
    (h : ∀ x : α → ℝ, (∀ b ∈ t, ∑ a ∈ s, x a * E a b = 0) → ∀ a ∈ s, x a = 0) (u : β → ℝ) :
    ∃ x : α → ℝ, ∀ b ∈ t, ∑ a ∈ s, x a * E a b = u b := by
  classical
  let L : (s → ℝ) →ₗ[ℝ] (t → ℝ) := Matrix.mulVecLin (Matrix.of fun (b : t) (a : s) => E a b)
  have k : ∀ (x : s → ℝ) (b : t), ∑ a ∈ s, (if h : a ∈ s then x ⟨a, h⟩ else 0) * E a b = L x b := by
    intro x b; rw [← sum_coe_sort]; /-> x : ↥s → ℝ;  b : ↥t  ⊢ ∑ i, (if h : ↑i ∈ s then x ⟨↑i, h⟩ else 0) * E ↑i ↑b = L x b -/ simp [L, Matrix.mulVec, dotProduct, mul_comm]
  have i : Function.Injective L := by
    rw [injective_iff_map_eq_zero]; intro x hx; funext a
    --> x : ↥s → ℝ;  hx : L x = 0;  a : ↥s  ⊢ x a = 0 a
    simpa using h (fun a => if h : a ∈ s then x ⟨a, h⟩ else 0) (fun b hb => (k x ⟨b, hb⟩).trans (by rw [hx]; rfl)) a a.2
  obtain ⟨x, hx⟩ := (LinearMap.injective_iff_surjective_of_finrank_eq_finrank (by simpa using hc)).1 i (fun b => u b)
  --> x : ↥s → ℝ;  hx : L x = fun b => u ↑b
  exact ⟨_, fun b hb => (k x ⟨b, hb⟩).trans (by rw [hx])⟩
namespace Numerics
abbrev Fl := (ℕ → ℕ → ℝ) → ℝ
def Cmb (B : ℕ) (L : Fl) : Prop := ∃ (α : Type) (s : Finset α) (z : α → ℝ) (p q : α → ℕ),
  (∀ a ∈ s, Ok B (p a) (q a)) ∧ ∑ a ∈ s, |z a| ≤ 100 ∧ ∀ F, L F = ∑ a ∈ s, z a * F (p a) (q a)
def Lv (L : Fl) (B M : ℕ) (i : I2) : ℝ := L fun p q => EE B M p q i
def D0 (K : I2 → I2 → ℝ) (T : RT) (ε : ℝ) : Prop := ∀ B < 29, ∀ M < ml B, ∀ C < 29, ∀ N < ml C, ∀ p q r t, Ok B p q → Ok C r t →
  |BF NN K (EE B M p q) (EE C N r t) - (if B = C ∧ M = N then T B p q r t else 0)| ≤ ε
abbrev Fam := ℕ → ℕ → Fl
def Dg (K : I2 → I2 → ℝ) (n : ℕ → ℕ) (f g : Fam) (T : ℕ → ℕ → ℕ → ℝ) (ε : ℝ) : Prop :=
  ∀ B < 29, ∀ M < ml B, ∀ C < 29, ∀ N < ml C, ∀ i < n B, ∀ j < n C,
  |BF NN K (Lv (f B i) B M) (Lv (g C j) C N) - (if B = C ∧ M = N then T B i j else 0)| ≤ ε
def Cf (n : ℕ → ℕ) (f : Fam) : Prop := ∀ B < 29, ∀ i < n B, Cmb B (f B i)
theorem D0.dg {K T ε δ n f g} (h : D0 K T ε) (e0 : 0 ≤ ε) (e1 : ε * (100 * 100) ≤ δ) (hf : Cf n f) (hg : Cf n g) :
    Dg K n f g (fun B i j => f B i fun p q => g B j (T B p q)) δ := by
  intro B hB M hM C hC N hN i hi j hj
  --> B : ℕ;  hB : B < 29;  M : ℕ;  hM : M < ml B;  C : ℕ;  hC : C < 29;  N : ℕ;  hN : N < ml C;  i : ℕ
  --> hi : i < n B;  j : ℕ;  hj : j < n C
  --> ⊢ |BF NN K (Lv (f B i) B M) (Lv (g C j) C N) - if B = C ∧ M = N then … B i j else 0| ≤ δ
  obtain ⟨α, s, z, p, q, o, b, e⟩ := hf B hB i hi
  --> α : Type;  s : Finset α;  z : α → ℝ;  p q : α → ℕ;  o : ∀ a ∈ s, Ok B (p a) (q a)
  --> b : ∑ a ∈ s, |z a| ≤ 100;  e : ∀ (F : ℕ → ℕ → ℝ), f B i F = ∑ a ∈ s, z a * F (p a) (q a)
  obtain ⟨α', s', z', p', q', o', b', e'⟩ := hg C hC j hj
  --> α' : Type;  s' : Finset α';  z' : α' → ℝ;  p' q' : α' → ℕ;  o' : ∀ a ∈ s', Ok C (p' a) (q' a)
  --> b' : ∑ a ∈ s', |z' a| ≤ 100;  e' : ∀ (F : ℕ → ℕ → ℝ), g C j F = ∑ a ∈ s', z' a * F (p' a) (q' a)
  have := l1_bd s s' z z' _ _ fun k hk l hl => h B hB M hM C hC N hN _ _ _ _ (o k hk) (o' l hl)
  --> this : |∑ k ∈ s, ∑ l ∈ s', BF NN K (EE B M (p k) (q k)) (EE C N (p' l) (q' l)) * (z k * z' l) - ∑ k ∈ s, ∑ l ∈ s', (if B = C ∧ M = N then T B (p k) (q k) (p' l) (q' l) else 0) * (z k * z' l)| ≤ ε * ((∑ k ∈ s, |z k|) * ∑ l ∈ s', |z' l|)
  refine le_trans (le_of_eq ?_) (this.trans (le_trans (by gcongr) e1))
  --> ⊢ … = |∑ k ∈ s, ∑ l ∈ s', BF NN K (EE B M (p k) (q k)) (EE C N (p' l) (q' l)) * (z k * z' l) - ∑ k ∈ s, ∑ l ∈ s', (if B = C ∧ M = N then T B (p k) (q k) (p' l) (q' l) else 0) * (z k * z' l)|
  congr 2
  --> ⊢ BF NN K (Lv (f B i) B M) (Lv (g C j) C N) = ∑ k ∈ s, ∑ l ∈ s', BF NN K (EE B M (p k) (q k)) (EE C N (p' l) (q' l)) * (z k * z' l)
  · unfold Lv; simp only [e, e']; /-> ⊢ (BF NN K (fun i => ∑ a ∈ s, z a * EE B M (p a) (q a) i) fun i => ∑ a ∈ s', z' a * EE C N (p' a) (q' a) i) = … -/ exact BF_syn ..
  --> ⊢ (if B = C ∧ M = N then … else 0) = …
  · split_ifs with w
    --> w : B = C ∧ M = N  ⊢ … = ∑ x ∈ s, ∑ x_1 ∈ s', T B (p x) (q x) (p' x_1) (q' x_1) * (z x * z' x_1)
    · obtain ⟨rfl, rfl⟩ := w; simp only [e, e', mul_sum]; /-> hC : B < 29;  hj : j < n B;  o' : ∀ a ∈ s', Ok B (p' a) (q' a);  e' : ∀ (F : ℕ → ℕ → ℝ), g B j F = ∑ a ∈ s', z' a * F (p' a) (q' a);  hN : M < ml B;  this : |∑ k ∈ s, ∑ l ∈ s', BF NN K (EE B M (p k) (q k)) (EE B M (p' l) (q' l)) * (z k * z' l) - ∑ k ∈ s, ∑ l ∈ s', (if B = B ∧ M = M then T B (p k) (q k) (p' l) (q' l) else 0) * (z k * z' l)| ≤ …  ⊢ ∑ x ∈ s, ∑ i ∈ s', z x * (z' i * T B (p x) (q x) (p' i) (q' i)) = … -/ scr
    --> w : ¬(B = C ∧ M = N)  ⊢ 0 = ∑ x ∈ s, ∑ x_1 ∈ s', 0 * (z x * z' x_1)
    · simp
theorem Dg.cg {K n f g T T' ε} (h : Dg K n f g T ε) (e : ∀ B < 29, ∀ i < n B, ∀ j < n B, T B i j = T' B i j) : Dg K n f g T' ε := by
  intro B hB M hM C hC N hN i hi j hj
  --> B : ℕ;  hB : B < 29;  M : ℕ;  hM : M < ml B;  C : ℕ;  hC : C < 29;  N : ℕ;  hN : N < ml C;  i : ℕ
  --> hi : i < n B;  j : ℕ;  hj : j < n C
  --> ⊢ |BF NN K (Lv (f B i) B M) (Lv (g C j) C N) - if B = C ∧ M = N then T' B i j else 0| ≤ ε
  have := h B hB M hM C hC N hN i hi j hj
  --> this : |BF NN K (Lv (f B i) B M) (Lv (g C j) C N) - if B = C ∧ M = N then T B i j else 0| ≤ ε
  split_ifs at this ⊢ with w
  --> w : B = C ∧ M = N;  this : |BF NN K (Lv (f B i) B M) (Lv (g C j) C N) - T B i j| ≤ ε
  --> ⊢ |BF NN K (Lv (f B i) B M) (Lv (g C j) C N) - T' B i j| ≤ ε
  · rwa [← e B hB i hi j (w.1 ▸ hj)]
  --> w : ¬(B = C ∧ M = N);  this : |BF NN K (Lv (f B i) B M) (Lv (g C j) C N) - 0| ≤ ε
  --> ⊢ |BF NN K (Lv (f B i) B M) (Lv (g C j) C N) - 0| ≤ ε
  · exact this
abbrev Bt := Σ _ : ℕ, ℕ
abbrev Jt := Σ _ : Bt, ℕ
def BM : Finset Bt := (range 29).sigma fun B => range (ml B)
def Ix (n : ℕ → ℕ) : Finset Jt := BM.sigma fun b => range (n b.1)
theorem BM_mem {b : Bt} : b ∈ BM ↔ b.1 < 29 ∧ b.2 < ml b.1 := by simp only [BM, mem_sigma, mem_range]
theorem Ix_mem {n} {a : Jt} : a ∈ Ix n ↔ a.1.1 < 29 ∧ a.1.2 < ml a.1.1 ∧ a.2 < n a.1.1 := by
  simp only [Ix, BM, mem_sigma, mem_range, and_assoc]
theorem Ix_card (n : ℕ → ℕ) : (Ix n).card = ∑ B ∈ range 29, ml B * n B := by
  simp [Ix, BM, sum_sigma]
theorem Ix_sum (n : ℕ → ℕ) (f : Jt → ℝ) : ∑ a ∈ Ix n, f a = ∑ b ∈ BM, ∑ i ∈ range (n b.1), f ⟨b, i⟩ := sum_sigma ..
attribute [irreducible] BM Ix
def Fv (f : Fam) (a : Jt) : I2 → ℝ := Lv (f a.1.1 a.2) a.1.1 a.1.2
def Syn (n : ℕ → ℕ) (f : Fam) (x : Jt → ℝ) (i : I2) : ℝ := ∑ a ∈ Ix n, x a * Fv f a i
def Nr (n : ℕ → ℕ) (x : Jt → ℝ) : ℝ := ∑ a ∈ Ix n, x a ^ 2
def QB (n : ℕ → ℕ) (T : ℕ → ℕ → ℕ → ℝ) (x y : Jt → ℝ) : ℝ :=
  ∑ b ∈ BM, BF (range (n b.1)) (T b.1) (fun i => x ⟨b, i⟩) (fun i => y ⟨b, i⟩)
theorem Nr0 (n x) : 0 ≤ Nr n x := sum_nonneg fun _ _ => sq_nonneg _
theorem QB_dl (n x) : QB n (fun _ => dl) x x = Nr n x := by
  rw [Nr, Ix_sum, QB]; refine sum_congr rfl fun b _ => sum_congr rfl fun i hi => ?_
  --> b : Bt;  x✝ : b ∈ BM;  i : ℕ;  hi : i ∈ range (n b.fst)
  --> ⊢ ∑ j ∈ range (n b.fst), dl i j * ((fun i => x ⟨b, i⟩) i * (fun i => x ⟨b, i⟩) j) = x ⟨b, i⟩ ^ 2
  simp [dl, mem_range.1 hi, sq]
def LP : Fam := fun B i F => F (cp B i) (cq B i)
def LA0 (v B : ℕ) : Fl := fun F => ∑ g ∈ range (gnb B), ∑ i ∈ range (nb (gl1 B g)), ∑ j ∈ range (nb (gl2 B g)),
  Aw v g i j * F (sid (gl1 B g) i) (sid (gl2 B g) j)
def LA (s e : ℕ) : Fam := fun B j => LA0 (vid s e B j) B
def LX (s e : ℕ) : Fam := fun B k => if k < chn B then LP B k else LA s e B (k - chn B)
def LW (s e : ℕ) : Fam := fun B j F => ∑ k ∈ range (chn B), Wm s e B k j * F (cp B k) (cq B k)
variable [Fa1] [Fa2]
theorem Dg.quad {K n f g T} (h : Dg K n f g T 1e-14) (hn : ∀ B, n B ≤ che B) (x y : Jt → ℝ) :
    |BF NN K (Syn n f x) (Syn n g y) - QB n T x y| ≤ 1e-9 * (Nr n x + Nr n y) / 2 := by
  have a := l1_bd (Ix n) (Ix n) x y (fun a b => BF NN K (Fv f a) (Fv g b))
    (fun a b => if a.1 = b.1 then T a.1.1 a.2 b.2 else 0) (ε := 1e-14) (by
      --> ⊢ ∀ k ∈ Ix n, ∀ l ∈ Ix n, |BF NN K (Fv f k) (Fv g l) - if k.fst = l.fst then T k.fst.fst k.snd l.snd else 0| ≤ 1e-14
      rintro ⟨⟨B, M⟩, i⟩ h1 ⟨⟨C, N⟩, j⟩ h2; rw [Ix_mem] at h1 h2
      --> i B M : ℕ
      --> h1 : ⟨⟨B, M⟩, i⟩.fst.fst < 29 ∧ ⟨⟨B, M⟩, i⟩.fst.snd < ml ⟨⟨B, M⟩, i⟩.fst.fst ∧ ⟨⟨B, M⟩, i⟩.snd < n ⟨⟨B, M⟩, i⟩.fst.fst
      --> j C N : ℕ
      --> h2 : ⟨⟨C, N⟩, j⟩.fst.fst < 29 ∧ ⟨⟨C, N⟩, j⟩.fst.snd < ml ⟨⟨C, N⟩, j⟩.fst.fst ∧ ⟨⟨C, N⟩, j⟩.snd < n ⟨⟨C, N⟩, j⟩.fst.fst
      --> ⊢ |BF NN K (Fv f ⟨⟨B, M⟩, i⟩) (Fv g ⟨⟨C, N⟩, j⟩) - if ⟨⟨B, M⟩, i⟩.fst = ⟨⟨C, N⟩, j⟩.fst then T ⟨⟨B, M⟩, i⟩.fst.fst ⟨⟨B, M⟩, i⟩.snd ⟨⟨C, N⟩, j⟩.snd else 0| ≤ 1e-14
      simpa [Fv] using h B h1.1 M h1.2.1 C h2.1 N h2.2.1 i h1.2.2 j h2.2.2)
  --> a : |∑ k ∈ Ix n, ∑ l ∈ Ix n, BF NN K (Fv f k) (Fv g l) * (x k * y l) - ∑ k ∈ Ix n, ∑ l ∈ Ix n, (if k.fst = l.fst then T k.fst.fst k.snd l.snd else 0) * (x k * y l)| ≤ 1e-14 * ((∑ k ∈ Ix n, |x k|) * ∑ l ∈ Ix n, |y l|)
  have c : ((Ix n).card : ℝ) ≤ 100000 := by
    have : (Ix n).card ≤ 100000 := by
      rw [Ix_card]; /-> ⊢ ∑ B ∈ range 29, ml B * n B ≤ 100000 -/ exact le_trans (sum_le_sum fun B _ => Nat.mul_le_mul_left _ (hn B)) Fa2.cnt.2.1
    exact_mod_cast this
  have k : ∀ x : Jt → ℝ, (∑ a ∈ Ix n, |x a|) ^ 2 ≤ 100000 * Nr n x := fun x =>
    sq_sum_le_card_mul_sum_sq.trans (by simp only [sq_abs]; /-> a : |∑ k ∈ Ix n, ∑ l ∈ Ix n, BF NN K (Fv f k) (Fv g l) * (x✝ k * y l) - ∑ k ∈ Ix n, ∑ l ∈ Ix n, … * (x✝ k * y l)| ≤ 1e-14 * ((∑ k ∈ Ix n, |x✝ k|) * ∑ l ∈ Ix n, |y l|)  ⊢ ↑(#(Ix n)) * ∑ x_1 ∈ Ix n, x x_1 ^ 2 ≤ 100000 * Nr n x -/ exact mul_le_mul_of_nonneg_right c (Nr0 n x))
  refine le_trans (le_of_eq ?_) (a.trans (by nlinarith [k x, k y, sq_nonneg (∑ a ∈ Ix n, |x a| - ∑ a ∈ Ix n, |y a|)]))
  --> ⊢ … = |∑ k ∈ Ix n, ∑ l ∈ Ix n, BF NN K (Fv f k) (Fv g l) * (x k * y l) - ∑ k ∈ Ix n, ∑ l ∈ Ix n, (if k.fst = l.fst then T k.fst.fst k.snd l.snd else 0) * (x k * y l)|
  refine congrArg _ (congrArg₂ _ (BF_syn ..) ?_)
  --> ⊢ QB n T x y = ∑ k ∈ Ix n, ∑ l ∈ Ix n, (if k.fst = l.fst then T k.fst.fst k.snd l.snd else 0) * (x k * y l)
  simp only [Ix_sum, QB, BF]; refine sum_congr rfl fun b hb => sum_congr rfl fun i _ => ?_
  --> b : Bt;  hb : b ∈ BM;  i : ℕ;  x✝ : i ∈ range (n b.fst)
  --> ⊢ ∑ x_1 ∈ range (n b.fst), T b.fst i x_1 * (x ⟨b, i⟩ * y ⟨b, x_1⟩) = ∑ x_1 ∈ BM, ∑ x_2 ∈ range (n x_1.fst), (if b = x_1 then T b.fst i x_2 else 0) * (x ⟨b, i⟩ * y ⟨x_1, x_2⟩)
  rw [sum_eq_single_of_mem b hb]
  --> ⊢ … = ∑ x_1 ∈ range (n b.fst), (if b = b then T b.fst i x_1 else 0) * (x ⟨b, i⟩ * y ⟨b, x_1⟩)
  · simp
  --> ⊢ ∀ b_1 ∈ BM, b_1 ≠ b → ∑ x_1 ∈ range (n b_1.fst), (if b = b_1 then T b.fst i x_1 else 0) * (x ⟨b, i⟩ * y ⟨b_1, x_1⟩) = 0
  · intro c _ h; /-> c : Bt;  a✝ : c ∈ BM;  h : c ≠ b  ⊢ ∑ x_1 ∈ range (n c.fst), (if b = c then T b.fst i x_1 else 0) * (x ⟨b, i⟩ * y ⟨c, x_1⟩) = 0 -/ simp [h.symm]
theorem ch_ok {B i : ℕ} (hB : B < 29) (hi : i < chn B) : Ok B (cp B i) (cq B i) := by
  have := Fa2.ch1 B hB i hi; /-> this : cp B i < SP ∧ cq B i < SP ∧ vl B (ls (cp B i)) (ls (cq B i)) = 1 ∧ cid B (cp B i) (cq B i) = i ∧ (i < cho B ∧ cp B i < 3 ∧ cq B i < 3 ∨ cho B ≤ i ∧ (3 ≤ cp B i ∨ 3 ≤ cq B i)) -/ exact ⟨this.1.trans_le SPB, this.2.1.trans_le SPB, this.2.2.1⟩
theorem g_ok {B g i j : ℕ} (hB : B < 29) (hg : g < gnb B) (hi : i < nb (gl1 B g)) (hj : j < nb (gl2 B g)) :
    Ok B (sid (gl1 B g) i) (sid (gl2 B g) j) ∧ ls (sid (gl1 B g) i) = gl1 B g ∧ ls (sid (gl2 B g) j) = gl2 B g := by
  obtain ⟨a, b, -, c⟩ := Fa2.gls B hB g hg
  --> a : gl1 B g < 15;  b : gl2 B g < 15;  c : vl B (gl1 B g) (gl2 B g) = 1
  have x := Fa2.sdx _ a i hi; have y := Fa2.sdx _ b j hj
  --> x : sid (gl1 B g) i < SB ∧ ls (sid (gl1 B g) i) = gl1 B g ∧ ix (sid (gl1 B g) i) = i
  --> y : sid (gl2 B g) j < SB ∧ ls (sid (gl2 B g) j) = gl2 B g ∧ ix (sid (gl2 B g) j) = j
  exact ⟨⟨x.1, y.1, by rwa [x.2.1, y.2.1]⟩, x.2.1, y.2.1⟩
theorem Cf_P : Cf chn LP := fun B hB i hi =>
  ⟨Unit, univ, fun _ => 1, fun _ => cp B i, fun _ => cq B i, fun _ _ => ch_ok hB hi, by simp, by simp [LP]⟩
theorem Cf_W {s e : ℕ} (hs : s < 2) (he : e < 2) : Cf chn (LW s e) := fun B hB j hj =>
  ⟨ℕ, range (chn B), fun k => Wm s e B k j, cp B, cq B, fun _ h => ch_ok hB (mem_range.1 h), (Fa2.wl1 B hB s hs j hj).1 e he, fun _ => rfl⟩
theorem Cf_A {s e : ℕ} (hs : s < 2) (he : e < 2) : Cf cho (LA s e) := by
  intro B hB j hj
  --> B : ℕ;  hB : B < 29;  j : ℕ;  hj : j < cho B  ⊢ Cmb B (LA s e B j)
  obtain ⟨a, b⟩ := (Fa2.row B hB).2.2.2 s hs e he j hj
  --> a : vB (vid s e B j) = B;  b : vid s e B j < 44
  refine ⟨Σ _ : ℕ, ℕ × ℕ, (range (gnb B)).sigma fun g => range (nb (gl1 B g)) ×ˢ range (nb (gl2 B g)),
    fun k => Aw (vid s e B j) k.1 k.2.1 k.2.2, fun k => sid (gl1 B k.1) k.2.1, fun k => sid (gl2 B k.1) k.2.2, ?_, ?_, ?_⟩
  --> ⊢ ∀ a ∈ (range (gnb B)).sigma fun g => range (nb (gl1 B g)) ×ˢ range (nb (gl2 B g)), Ok B ((fun k => sid (gl1 B k.fst) k.snd.1) a) ((fun k => sid (gl2 B k.fst) k.snd.2) a)
  · intro k hk; simp only [mem_sigma, mem_product, mem_range] at hk; /-> k : (_ : ℕ) × ℕ × ℕ;  hk : k.fst < gnb B ∧ k.snd.1 < nb (gl1 B k.fst) ∧ k.snd.2 < nb (gl2 B k.fst)  ⊢ Ok B ((fun k => sid (gl1 B k.fst) k.snd.1) k) ((fun k => sid (gl2 B k.fst) k.snd.2) k) -/ exact (g_ok hB hk.1 hk.2.1 hk.2.2).1
  --> ⊢ ∑ a ∈ (range (gnb B)).sigma fun g => range (nb (gl1 B g)) ×ˢ range (nb (gl2 B g)), |(fun k => Aw (vid s e B j) k.fst k.snd.1 k.snd.2) a| ≤ 100
  · have := Fa2.al1 _ b; rw [a] at this; /-> this : ∑ g ∈ range (gnb B), ∑ i ∈ range (nb (gl1 B g)), ∑ j_1 ∈ range (nb (gl2 B g)), |Aw (vid s e B j) g i j_1| ≤ 100 -/ simpa only [sum_sigma, sum_product] using this
  --> ⊢ ∀ (F : ℕ → ℕ → ℝ), LA s e B j F = ∑ a ∈ (range (gnb B)).sigma fun g => range (nb (gl1 B g)) ×ˢ range (nb (gl2 B g)), (fun k => Aw (vid s e B j) k.fst k.snd.1 k.snd.2) a * F ((fun k => sid (gl1 B k.fst) k.snd.1) a) ((fun k => sid (gl2 B k.fst) k.snd.2) a)
  · intro F; /-> F : ℕ → ℕ → ℝ -/ simp only [sum_sigma, sum_product, LA, LA0]
theorem Cf_X {s e : ℕ} (hs : s < 2) (he : e < 2) : Cf che (LX s e) := by
  intro B hB j hj; rw [che] at hj; unfold LX; split_ifs with h
  --> B : ℕ;  hB : B < 29;  j : ℕ;  hj : j < chn B + cho B;  h : j < chn B  ⊢ Cmb B (LP B j)
  · exact Cf_P B hB j h
  --> B : ℕ;  hB : B < 29;  j : ℕ;  hj : j < chn B + cho B;  h : ¬j < chn B  ⊢ Cmb B (LA s e B (j - chn B))
  · exact Cf_A hs he B hB _ (by omega)
theorem D0_W {w : ℕ → ℕ → ℝ} {m : ℝ} (h : ∀ p < SB, ∀ q < SB, |w p q| ≤ m) :
    D0 (KW w) (fun _ p q r t => w p q * (dl p r * dl q t)) (58 * (m * 1e-25)) :=
  fun _ hB _ hM _ hC _ hN p q _ _ a b => KW_EE hB hM hC hN a b (h p a.1 q a.2.1)
theorem D0_I : D0 dl (fun _ p q r t => dl p r * dl q t) (58 * (1 * 1e-25)) := by
  have := D0_W (w := fun _ _ => 1) (m := 1) (by simp)
  --> this : D0 (KW fun x x_1 => 1) (fun x p q r t => 1 * (dl p r * dl q t)) (58 * (1 * 1e-25))
  unfold KW at this; /-> this : D0 (fun i j => dl i j * (fun x x_1 => 1) (sh i.1) (sh i.2)) … (58 * (1 * 1e-25)) -/ simpa only [mul_one, one_mul] using this
theorem ch_dl {B i j : ℕ} (hB : B < 29) (hi : i < chn B) (hj : j < chn B) : dl (cp B i) (cp B j) * dl (cq B i) (cq B j) = dl i j := by
  have a := (Fa2.ch1 B hB i hi).2.2.2.1; have b := (Fa2.ch1 B hB j hj).2.2.2.1
  --> a : cid B (cp B i) (cq B i) = i;  b : cid B (cp B j) (cq B j) = j
  by_cases h : i = j
  --> h : i = j
  · simp [h, dl]
  --> h : ¬i = j
  · simp only [dl, h, if_false]; split_ifs with h1 h2 <;> simp
    --> h1 : cp B i = cp B j;  h2 : cq B i = cq B j  ⊢ False
    rw [h1, h2] at a; /-> a : cid B (cp B j) (cq B j) = i -/ omega
theorem Dg_I : Dg dl chn LP LP (fun _ => dl) 1e-14 :=
  (D0_I.dg (by norm_num) (by norm_num) Cf_P Cf_P).cg fun _ hB _ hi _ hj => ch_dl hB hi hj
theorem Dg_IW {s e : ℕ} (hs : s < 2) (he : e < 2) : Dg dl chn LP (LW s e) (Wm s e) 1e-14 :=
  (D0_I.dg (by norm_num) (by norm_num) Cf_P (Cf_W hs he)).cg fun B hB i hi j hj => by
    --> ⊢ (LP B i fun p q => LW s e B j fun r t => dl p r * dl q t) = Wm s e B i j
    simp only [LP, LW]; rw [sum_congr rfl fun k hk => by rw [ch_dl hB hi (mem_range.1 hk)]]; /-> ⊢ ∑ k ∈ range (chn B), Wm s e B k j * dl i k = Wm s e B i j -/ simp [dl, hi]
theorem LA_dl {B g i j : ℕ} (hB : B < 29) (hg : g < gnb B) (hi : i < nb (gl1 B g)) (hj : j < nb (gl2 B g)) (v : ℕ) (w : ℝ) :
    LA0 v B (fun r t => w * (dl (sid (gl1 B g) i) r * dl (sid (gl2 B g) j) t)) = Aw v g i j * w := by
  trans ∑ g' ∈ range (gnb B), ∑ i' ∈ range (nb (gl1 B g')), ∑ j' ∈ range (nb (gl2 B g')),
    if g = g' then if i = i' then if j = j' then Aw v g i j * w else 0 else 0 else 0
  swap; /-> ⊢ (∑ g' ∈ range (gnb B), ∑ i' ∈ range (nb (gl1 B g')), ∑ j' ∈ range (nb (gl2 B g')), if g = g' then if i = i' then if j = j' then Aw v g i j * w else 0 else 0 else 0) = Aw v g i j * w -/ simp [hg, hi, hj]
  --> ⊢ … = ∑ g' ∈ range (gnb B), ∑ i' ∈ range (nb (gl1 B g')), ∑ j' ∈ range (nb (gl2 B g')), if g = g' then if i = i' then if j = j' then Aw v g i j * w else 0 else 0 else 0
  refine sum_congr rfl fun g' hg' => sum_congr rfl fun i' hi' => sum_congr rfl fun j' hj' => ?_
  --> g' : ℕ;  hg' : g' ∈ range (gnb B);  i' : ℕ;  hi' : i' ∈ range (nb (gl1 B g'));  j' : ℕ
  --> hj' : j' ∈ range (nb (gl2 B g'))
  --> ⊢ Aw v g' i' j' * (fun r t => …) (sid (gl1 B g') i') (sid (gl2 B g') j') = …
  rw [mem_range] at hg' hi' hj'
  --> hg' : g' < gnb B;  hi' : i' < nb (gl1 B g');  hj' : j' < nb (gl2 B g')
  by_cases h : sid (gl1 B g) i = sid (gl1 B g') i' ∧ sid (gl2 B g) j = sid (gl2 B g') j'
  --> h : sid (gl1 B g) i = sid (gl1 B g') i' ∧ sid (gl2 B g) j = sid (gl2 B g') j'
  · obtain ⟨a, b, c, -⟩ := Fa2.gls B hB g hg
    --> a : gl1 B g < 15;  b : gl2 B g < 15;  c : gp B (gl1 B g) (gl2 B g) = g
    obtain ⟨a', b', c', -⟩ := Fa2.gls B hB g' hg'
    --> a' : gl1 B g' < 15;  b' : gl2 B g' < 15;  c' : gp B (gl1 B g') (gl2 B g') = g'
    have x := Fa2.sdx _ a i hi; have y := Fa2.sdx _ b j hj
    --> x : sid (gl1 B g) i < SB ∧ ls (sid (gl1 B g) i) = gl1 B g ∧ ix (sid (gl1 B g) i) = i
    --> y : sid (gl2 B g) j < SB ∧ ls (sid (gl2 B g) j) = gl2 B g ∧ ix (sid (gl2 B g) j) = j
    have x' := Fa2.sdx _ a' i' hi'; have y' := Fa2.sdx _ b' j' hj'
    --> x' : sid (gl1 B g') i' < SB ∧ ls (sid (gl1 B g') i') = gl1 B g' ∧ ix (sid (gl1 B g') i') = i'
    --> y' : sid (gl2 B g') j' < SB ∧ ls (sid (gl2 B g') j') = gl2 B g' ∧ ix (sid (gl2 B g') j') = j'
    rw [h.1] at x; rw [h.2] at y
    --> x : sid (gl1 B g') i' < SB ∧ ls (sid (gl1 B g') i') = gl1 B g ∧ ix (sid (gl1 B g') i') = i
    --> y : sid (gl2 B g') j' < SB ∧ ls (sid (gl2 B g') j') = gl2 B g ∧ ix (sid (gl2 B g') j') = j
    rw [show gl1 B g = gl1 B g' by omega, show gl2 B g = gl2 B g' by omega] at c
    --> c : gp B (gl1 B g') (gl2 B g') = g
    obtain ⟨rfl, rfl, rfl⟩ : g = g' ∧ i = i' ∧ j = j' := by omega
    --> ⊢ Aw v g i j * … (sid (gl1 B g) i) (sid (gl2 B g) j) = if g = g then if i = i then if j = j then Aw v g i j * w else 0 else 0 else 0
    simp [dl]
  --> h : ¬(sid (gl1 B g) i = sid (gl1 B g') i' ∧ sid (gl2 B g) j = sid (gl2 B g') j')
  · have : dl (sid (gl1 B g) i) (sid (gl1 B g') i') * dl (sid (gl2 B g) j) (sid (gl2 B g') j') = 0 := by
      rcases not_and_or.1 h with h | h <;> simp [dl, h]
    simp only [this, mul_zero]; split_ifs with a b c <;> try rfl
    --> a : g = g';  b : i = i';  c : j = j'  ⊢ 0 = Aw v g i j * w
    subst a b c; /-> hg' : g < gnb B;  hi' : i < nb (gl1 B g);  hj' : j < nb (gl2 B g);  h : ¬(sid (gl1 B g) i = sid (gl1 B g) i ∧ sid (gl2 B g) j = sid (gl2 B g) j);  this : dl (sid (gl1 B g) i) (sid (gl1 B g) i) * dl (sid (gl2 B g) j) (sid (gl2 B g) j) = 0 -/ simp at h
theorem Dg_A {s u : ℕ} {m δ : ℝ} (hs : s < 2) (h : ∀ p < SB, ∀ q < SB, |wt s u p q| ≤ m) (m0 : 0 ≤ m)
    (e : 58 * (m * 1e-25) * (100 * 100) ≤ δ) : Dg (KW (wt s u)) cho (LA s 0) (LA s 0) (AWt s u) δ :=
  ((D0_W h).dg (by positivity) e (Cf_A hs (by omega)) (Cf_A hs (by omega))).cg fun B hB i hi j hj => by
    --> ⊢ (LA s 0 B i fun p q => LA s 0 B j fun r t => wt s u p q * (dl p r * dl q t)) = AWt s u B i j
    simp only [LA]; rw [LA0, AWt]
    --> ⊢ (∑ g ∈ range (gnb B), ∑ i_1 ∈ range (nb (gl1 B g)), ∑ j_1 ∈ range (nb (gl2 B g)), Aw (vid s 0 B i) g i_1 j_1 * LA0 (vid s 0 B j) B fun r t => wt s u (sid (gl1 B g) i_1) (sid (gl2 B g) j_1) * (dl (sid (gl1 B g) i_1) r * dl (sid (gl2 B g) j_1) t)) = ∑ g ∈ range (gnb B), ∑ x ∈ range (nb (gl1 B g)), ∑ y ∈ range (nb (gl2 B g)), wt s u (sid (gl1 B g) x) (sid (gl2 B g) y) * (Aw (vid s 0 B i) g x y * Aw (vid s 0 B j) g x y)
    refine sum_congr rfl fun g hg => sum_congr rfl fun x hx => sum_congr rfl fun y hy => ?_
    --> g : ℕ;  hg : g ∈ range (gnb B);  x : ℕ;  hx : x ∈ range (nb (gl1 B g));  y : ℕ
    --> hy : y ∈ range (nb (gl2 B g))
    --> ⊢ (Aw (vid s 0 B i) g x y * LA0 (vid s 0 B j) B fun r t => … * (dl (sid (gl1 B g) x) r * dl (sid (gl2 B g) y) t)) = wt s u (sid (gl1 B g) x) (sid (gl2 B g) y) * …
    rw [mem_range] at hg hx hy; rw [LA_dl hB hg hx hy]; /-> hg : g < gnb B;  hx : x < nb (gl1 B g);  hy : y < nb (gl2 B g)  ⊢ Aw (vid s 0 B i) g x y * (Aw (vid s 0 B j) g x y * …) = … -/ ring
theorem Dg_M {s f : ℕ} (hs : s < 2) (hf : f < 4) {B C M N p q r t : ℕ} (hB : B < 29) (hM : M < ml B) (hC : C < 29) (hN : N < ml C)
    (h : Ok B p q) (g : Ok C r t) (hp : p < SP) (hq : q < SP) (hr : r < SP) (ht : t < SP) :
    |BF NN (TK (Rf f s)) (EE B M p q) (EE C N r t) - (if B = C ∧ M = N then nTB f s B p q r t else 0)| ≤ 1e-14 := by
  rw [nTB_eq f s B h.1 h.2.1 g.1 g.2.1]
  --> ⊢ |BF NN (TK (Rf f s)) (EE B M p q) (EE C N r t) - if B = C ∧ M = N then TBl (Rf f s) B p q r t else 0| ≤ 1e-14
  refine (TK_EE hB hM hC hN h g (m := 1000000000) (by norm_num) fun kb hk v => ⟨?_, by tauto⟩).trans (by norm_num)
  --> kb : ℕ;  hk : kb < 58;  v : vg kb (ls r) (ls p) = 1 ∧ vg kb (ls q) (ls t) = 1
  --> ⊢ |Rf f s kb p q r t| ≤ 1000000000
  exact ((Fa2.mrb p hp r hr kb hk).resolve_left (not_not.2 v.1) q hq t ht).resolve_left (not_not.2 v.2) s hs f hf
end Numerics
end

end
section
open MeasureTheory Filter Topology Finset
noncomputable section
lemma sum_ev (n : ℕ) (f : ℕ → ℝ) (h : ∀ k, f (2*k+1) = 0) : ∑ k ∈ range (2*n), f k = ∑ k ∈ range n, f (2*k) := by
  induction n with
  --> ⊢ ∑ k ∈ range (2 * 0), f k = ∑ k ∈ range 0, f (2 * k)
  | zero => simp
  --> ih : ∑ k ∈ range (2 * n), f k = ∑ k ∈ range n, f (2 * k)
  --> ⊢ ∑ k ∈ range (2 * (n + 1)), f k = ∑ k ∈ range (n + 1), f (2 * k)
  | succ n ih => rw [show 2*(n+1) = 2*n+1+1 by ring, sum_range_succ, sum_range_succ, ih, h, sum_range_succ, add_zero]
lemma Eri_sy (w) (a b c d : Fn) : Eri w a b c d = Eri w c d a b := by
  unfold Eri Loc; /-> ⊢ ∫ (x : Space), a x * c x * ∫ (x_1 : Space), w x x_1 * (b x_1 * d x_1) = ∫ (x : Space), c x * a x * ∫ (x_1 : Space), w x x_1 * (d x_1 * b x_1) -/ simp only [mul_comm (a _), mul_comm (b _)]
namespace Numerics
lemma q2_eq (j) : q2 j = qt 159 j := by rw [q2, nqt_eq (by norm_num)]
lemma q3_eq (j) : q3 j = qt 318 j := by rw [q3, nqt_eq (by norm_num)]
lemma gL_eq (i h j : ℕ) {y : ℕ} (hy : y < 159) : gL i h y j = Lg 159 y (gu h i j) := by
  rw [gL]; split_ifs with g
  --> g : 1e-12 < |gu h i j - q2 y|  ⊢ gPr h i j / (gu h i j - q2 y) / gD y = Lg 159 y (gu h i j)
  · have z : gu h i j - q2 y ≠ 0 := fun e => by rw [e] at g; /-> g : 1e-12 < |0|;  e : gu h i j - q2 y = 0  ⊢ False -/ norm_num at g
    rw [Lg, Lp0_eq, gPr, ← mul_prod_erase _ _ (mem_range.2 hy), mul_div_cancel_left₀ _ z, gD, Lp0]
    --> ⊢ ((∏ x ∈ (range 159).erase y, (gu h i j - q2 x)) / ∏ k ∈ range 159, if k = y then 1 else q2 y - q2 k) = (∏ y ∈ (range 159).erase y, (gu h i j - qt 159 y)) / ∏ y_1 ∈ range 159, if y_1 = y then 1 else qt 159 y - qt 159 y_1
    simp only [q2_eq]
  --> g : ¬1e-12 < |gu h i j - q2 y|  ⊢ nLg 2 y (gu h i j) = Lg 159 y (gu h i j)
  · rw [nLg_eq, gn2]
lemma gK_eq (x e n : ℕ) {y : ℕ} (hy : y < 159) : gK x y e n = KK (fe e n) 159 x y/(2*n+1) := by
  rw [gK, KK]; refine congrArg₂ _ (sum_congr rfl fun i _ => ?_) rfl
  --> i : ℕ;  x✝ : i ∈ range (2 * 159)
  --> ⊢ gOu x i * gZ n e y i = qw (2 * 159) i * Lg 159 x (qt (2 * 159) i) * ZW (fe e n) 159 (qt (2 * 159) i) y
  simp only [gOu, tqw, gn3, gn2, nqw_eq, nLg_eq, q3_eq, gZ, gL_eq _ _ _ hy, gf0, gf1, nkf_eq, nrr_eq, ZW, sum_add_distrib, gu, q2_eq, if_true, one_ne_zero, if_false]
lemma Ru_eq (e n p q r t i j : ℕ) : Ru e n p q r t i j = Rq e n p q r t := by
  rw [Ru]; split_ifs with h
  --> h : i < chn (2 * n) ∧ j < chn (2 * n) ∧ cp (2 * n) i = p ∧ cq (2 * n) i = r ∧ cp (2 * n) j = q ∧ cq (2 * n) j = t
  --> ⊢ Rt i n e j = Rq e n p q r t
  · obtain ⟨a, b, rfl, rfl, rfl, rfl⟩ := h
    --> a : i < chn (2 * n);  b : j < chn (2 * n)
    --> ⊢ Rt i n e j = Rq e n (cp (2 * n) i) (cp (2 * n) j) (cq (2 * n) i) (cq (2 * n) j)
    simp only [Rt, Rp, a, b, and_self, if_true, tp, Rq]
  --> h : ¬(i < chn (2 * n) ∧ j < chn (2 * n) ∧ cp (2 * n) i = p ∧ cq (2 * n) i = r ∧ cp (2 * n) j = q ∧ cq (2 * n) j = t)
  --> ⊢ Rq e n p q r t = Rq e n p q r t
  · rfl
lemma RC_eq (e kb p q r t : ℕ) : RC e kb p q r t = if kb%2 = 0 then Rq e (kb/2) p q r t else 0 := by
  rw [RC, Ru_eq]
variable [Fa1] [Fa2]
lemma Rq_eq (e n p q r t : ℕ) : Rq e n p q r t = RadI (fe e n) 159 (PP 0 p) (PP 0 r) (PP 0 q) (PP 0 t)/(2*n+1) := by
  have (p x : ℕ) : tv p x = qt 159 x*(PP 0 p).eval (qt 159 x) := by
    rw [tv, q2_eq, ← PP_ev, gn2, nqt_eq (by norm_num)]
  rw [Rq, RadI, sum_div]; sc; rw [mul_sum, sum_div]; sci y hy
  --> x✝ : x✝¹ ∈ range 159;  y : ℕ;  hy : y ∈ range 159
  --> ⊢ tv p x✝¹ * tv r x✝¹ * (gK x✝¹ y e n * (tv q y * tv t y)) = pq (PP 0 p) (PP 0 r) (qt 159 x✝¹) * KK (fe e n) 159 x✝¹ y * pq (PP 0 q) (PP 0 t) (qt 159 y) / (2 * ↑n + 1)
  rw [gK_eq _ _ _ (mem_range.1 hy)]; simp only [this, pq]; ring
def KV (e : ℕ) (i j : I2) : ℝ := Eri (Fe e) (Bm 0 i.1) (Bm 0 i.2) (Bm 0 j.1) (Bm 0 j.2)
lemma KV_eq (e : ℕ) {a b c d : ℕ} (ha : a < NB) (hb : b < NB) (hc : c < NB) (hd : d < NB) : KV e (a,b) (c,d) = TK (RC e) (a,b) (c,d) := by
  have la := ls_lt (sh_lt ha); have lb := ls_lt (sh_lt hb); have lc := ls_lt (sh_lt hc); have ld := ls_lt (sh_lt hd)
  --> la : ls (sh a) < 15;  lb : ls (sh b) < 15;  lc : ls (sh c) < 15;  ld : ls (sh d) < 15
  have ma := mm_lt ha; have mb := mm_lt hb; have mc := mm_lt hc; have md := mm_lt hd
  --> ma : mm a < 2 * ls (sh a) + 1;  mb : mm b < 2 * ls (sh b) + 1;  mc : mm c < 2 * ls (sh c) + 1
  --> md : mm d < 2 * ls (sh d) + 1
  simp only [KV, Bm, TK, TK0]
  --> ⊢ Eri (Fe e) (ob (PP 0 (sh a)) (ls (sh a)) (mm a)) (ob (PP 0 (sh b)) (ls (sh b)) (mm b)) (ob (PP 0 (sh c)) (ls (sh c)) (mm c)) (ob (PP 0 (sh d)) (ls (sh d)) (mm d)) = ∑ x ∈ range 58, Rv (RC e) x (sh a) (sh b) (sh c) (sh d) * kr x (ls (sh a)) (ls (sh b)) (ls (sh c)) (ls (sh d)) (mm a) (mm b) (mm c) (mm d)
  rw [(Fe_kf e).eri (K := 29) (N := 159) (PP_rd 0 (sh_lt ha)) (PP_rd 0 (sh_lt hb)) (PP_rd 0 (sh_lt hc)) (PP_rd 0 (sh_lt hd)) ma mb mc md (by omega) (by simp [dgP]), sum_ev 29 _ (fun k => by simp [Rv, RC_eq])]
  --> ⊢ ∑ n ∈ range 29, AK (ls (sh a)) (mm a) (ls (sh b)) (mm b) (ls (sh c)) (mm c) (ls (sh d)) (mm d) n * RadI (fe e n) 159 (PP 0 (sh a)) (PP 0 (sh c)) (PP 0 (sh b)) (PP 0 (sh d)) = ∑ k ∈ range 29, Rv (RC e) (2 * k) (sh a) (sh b) (sh c) (sh d) * kr (2 * k) (ls (sh a)) (ls (sh b)) (ls (sh c)) (ls (sh d)) (mm a) (mm b) (mm c) (mm d)
  sci n hn; have hn := mem_range.1 hn
  --> n : ℕ;  hn✝ : n ∈ range 29;  hn : n < 29
  --> ⊢ … = Rv (RC e) (2 * n) (sh a) (sh b) (sh c) (sh d) * kr (2 * n) (ls (sh a)) (ls (sh b)) (ls (sh c)) (ls (sh d)) (mm a) (mm b) (mm c) (mm d)
  have n2 : 2*n/2 = n := by omega
  rw [Rv, AK]; split_ifs with v
  --> v : vg (2 * n) (ls (sh c)) (ls (sh a)) = 1 ∧ vg (2 * n) (ls (sh b)) (ls (sh d)) = 1
  --> ⊢ (∑ m ∈ range (2 * n + 1), Gt (ls (sh a)) (mm a) (ls (sh c)) (mm c) n m * Gt (ls (sh b)) (mm b) (ls (sh d)) (mm d) n m) / (2 * ↑n + 1) * … = RC e (2 * n) (sh a) (sh b) (sh c) (sh d) * …
  · rw [kr_eq (by omega) la lb lc ld ma mb mc md v, RC_eq, if_pos (by omega), ml, n2, Rq_eq, sum_div, sum_mul, mul_sum]
    --> ⊢ ∑ i ∈ range (2 * n + 1), Gt (ls (sh a)) (mm a) (ls (sh c)) (mm c) n i * Gt (ls (sh b)) (mm b) (ls (sh d)) (mm d) n i / (2 * ↑n + 1) * … = ∑ i ∈ range (2 * n + 1), RadI (fe e n) 159 (PP 0 (sh a)) (PP 0 (sh c)) (PP 0 (sh b)) (PP 0 (sh d)) / (2 * ↑n + 1) * (Gw (ls (sh c) * ls (sh c) + mm c) (ls (sh a) * ls (sh a) + mm a) (n * n + i) * Gw (ls (sh b) * ls (sh b) + mm b) (ls (sh d) * ls (sh d) + mm d) (n * n + i))
    sci m hm; have hm := mem_range.1 hm
    --> m : ℕ;  hm✝ : m ∈ range (2 * n + 1);  hm : m < 2 * n + 1
    --> ⊢ Gt (ls (sh a)) (mm a) (ls (sh c)) (mm c) n m * Gt (ls (sh b)) (mm b) (ls (sh d)) (mm d) n m / (2 * ↑n + 1) * … = … * (Gw (ls (sh c) * ls (sh c) + mm c) (ls (sh a) * ls (sh a) + mm a) (n * n + m) * Gw (ls (sh b) * ls (sh b) + mm b) (ls (sh d) * ls (sh d) + mm d) (n * n + m))
    simp only [vg_iff] at v
    --> v : (2 * n / 2 ≤ ls (sh c) + ls (sh a) ∧ ls (sh c) ≤ ls (sh a) + 2 * n / 2 ∧ ls (sh a) ≤ ls (sh c) + 2 * n / 2 ∧ (ls (sh c) + ls (sh a) + 2 * n / 2) % 2 = 2 * n % 2) ∧ 2 * n / 2 ≤ ls (sh b) + ls (sh d) ∧ ls (sh b) ≤ ls (sh d) + 2 * n / 2 ∧ ls (sh d) ≤ ls (sh b) + 2 * n / 2 ∧ (ls (sh b) + ls (sh d) + 2 * n / 2) % 2 = 2 * n % 2
    rw [Gw_eq (by omega) (by omega) hn mc ma hm, Gw_eq (by omega) (by omega) hn mb md hm, Gq, Gq, if_pos (by omega), if_pos (by omega), nGt_eq mc ma hm lc la, nGt_eq mb md hm lb ld]
    --> ⊢ … = … * (Gt (ls (sh c)) (mm c) (ls (sh a)) (mm a) n m * Gt (ls (sh b)) (mm b) (ls (sh d)) (mm d) n m)
    have (l a k b : ℕ) : Gt l a k b n m = Gt k b l a n m := by unfold Gt; /-> ⊢ AP (YP l a * YP k b * YP n m) = AP (YP k b * YP l a * YP n m) -/ rw [mul_comm (YP l a)]
    rw [this (ls (sh c))]; /-> ⊢ … = … * (Gt (ls (sh a)) (mm a) (ls (sh c)) (mm c) n m * …) -/ ring
  --> v : ¬(vg (2 * n) (ls (sh c)) (ls (sh a)) = 1 ∧ vg (2 * n) (ls (sh b)) (ls (sh d)) = 1)
  --> ⊢ (∑ m ∈ range (2 * n + 1), Gt (ls (sh a)) (mm a) (ls (sh c)) (mm c) n m * Gt (ls (sh b)) (mm b) (ls (sh d)) (mm d) n m) / (2 * ↑n + 1) * … = 0 * …
  · rw [sum_eq_zero]; /-> ⊢ 0 / (2 * ↑n + 1) * … = … -/ · simp
    --> ⊢ ∀ x ∈ range (2 * n + 1), Gt (ls (sh a)) (mm a) (ls (sh c)) (mm c) n x * Gt (ls (sh b)) (mm b) (ls (sh d)) (mm d) n x = 0
    intro m hm; have hm := mem_range.1 hm
    --> m : ℕ;  hm✝ : m ∈ range (2 * n + 1);  hm : m < 2 * n + 1
    --> ⊢ Gt (ls (sh a)) (mm a) (ls (sh c)) (mm c) n m * Gt (ls (sh b)) (mm b) (ls (sh d)) (mm d) n m = 0
    simp only [vg_iff] at v
    --> v : ¬((2 * n / 2 ≤ ls (sh c) + ls (sh a) ∧ ls (sh c) ≤ ls (sh a) + 2 * n / 2 ∧ ls (sh a) ≤ ls (sh c) + 2 * n / 2 ∧ (ls (sh c) + ls (sh a) + 2 * n / 2) % 2 = 2 * n % 2) ∧ 2 * n / 2 ≤ ls (sh b) + ls (sh d) ∧ ls (sh b) ≤ ls (sh d) + 2 * n / 2 ∧ ls (sh d) ≤ ls (sh b) + 2 * n / 2 ∧ (ls (sh b) + ls (sh d) + 2 * n / 2) % 2 = 2 * n % 2)
    by_cases t : tri (ls (sh a)) (ls (sh c)) n
    --> t : tri (ls (sh a)) (ls (sh c)) n
    · rw [Gt_z mb md hm (by unfold tri at *; omega), mul_zero]
    --> t : ¬tri (ls (sh a)) (ls (sh c)) n
    · rw [Gt_z ma mc hm t, zero_mul]
lemma NN_mem {i : I2} : i ∈ NN ↔ i.1 < NB ∧ i.2 < NB := by simp [NN]
lemma NQ_mem {i : I2} : i ∈ NQ ↔ i.1 < NP ∧ i.2 < NP := by simp [NQ]
lemma D0_V {e : ℕ} (he : e < 2) : D0 (KV e) (TBl (RC e)) (58*(100000*1e-25)) := by
  intro B hB M hM C hC N hN p q r t h g
  --> B : ℕ;  hB : B < 29;  M : ℕ;  hM : M < ml B;  C : ℕ;  hC : C < 29;  N : ℕ;  hN : N < ml C
  --> p q r t : ℕ;  h : Ok B p q;  g : Ok C r t
  --> ⊢ |BF NN (KV e) (EE B M p q) (EE C N r t) - if B = C ∧ M = N then TBl (RC e) B p q r t else 0| ≤ 58 * (100000 * 1e-25)
  have (x y : I2 → ℝ) : BF NN (KV e) x y = BF NN (TK (RC e)) x y := by
    unfold BF; sci i hi; sci j hj; rw [NN_mem] at hi hj; /-> i : I2;  hi : i.1 < NB ∧ i.2 < NB;  j : I2;  hj : j.1 < NB ∧ j.2 < NB  ⊢ KV e i j * (x i * y j) = TK (RC e) i j * (x i * y j) -/ rw [← KV_eq e hi.1 hi.2 hj.1 hj.2]
  rw [this]; refine TK_EE hB hM hC hN h g (by norm_num) fun kb hk _ => ?_
  --> kb : ℕ;  hk : kb < 58;  x✝ : vg kb (ls r) (ls p) = 1 ∧ vg kb (ls q) (ls t) = 1
  --> ⊢ |RC e kb p q r t| ≤ 100000 ∧ (RC e kb p q r t = 0 ∨ kb % 2 = 0 ∨ p < SP ∧ q < SP ∧ r < SP ∧ t < SP)
  rw [RC_eq]; split_ifs with k
  --> k : kb % 2 = 0  ⊢ |Rq e (kb / 2) p q r t| ≤ 100000 ∧ (Rq e (kb / 2) p q r t = 0 ∨ …)
  · refine ⟨le_trans ?_ (Fa2.rmb (kb/2) (by omega) e he), .inr (.inl k)⟩
    --> ⊢ |Rq e (kb / 2) p q r t| ≤ ∑ x ∈ range 159, ∑ y ∈ range 159, tm x * tm x * (|gK x y e (kb / 2)| * (tm y * tm y))
    rw [Rq]; refine (abs_sum_le_sum_abs _ _).trans (sum_le_sum fun x hx => ?_)
    --> x : ℕ;  hx : x ∈ range 159
    --> ⊢ |tv p x * tv r x * ∑ y ∈ range 159, gK x y e (kb / 2) * (tv q y * tv t y)| ≤ …
    rw [mul_sum]; refine (abs_sum_le_sum_abs _ _).trans (sum_le_sum fun y hy => ?_)
    --> y : ℕ;  hy : y ∈ range 159  ⊢ |tv p x * tv r x * (gK x y e (kb / 2) * (tv q y * tv t y))| ≤ …
    have a := Fa2.tmb p h.1 x (mem_range.1 hx); have b := Fa2.tmb r g.1 x (mem_range.1 hx)
    --> a : |tv p x| ≤ tm x;  b : |tv r x| ≤ tm x
    have c := Fa2.tmb q h.2.1 y (mem_range.1 hy); have d := Fa2.tmb t g.2.1 y (mem_range.1 hy)
    --> c : |tv q y| ≤ tm y;  d : |tv t y| ≤ tm y
    have := (abs_nonneg _).trans a; have := (abs_nonneg _).trans c
    --> this✝ : 0 ≤ tm x;  this : 0 ≤ tm y
    simp only [abs_mul]; /-> ⊢ |tv p x| * |tv r x| * (|gK x y e (kb / 2)| * (|tv q y| * |tv t y|)) ≤ … -/ gcongr
  --> k : ¬kb % 2 = 0  ⊢ |0| ≤ 100000 ∧ (0 = 0 ∨ kb % 2 = 0 ∨ p < SP ∧ q < SP ∧ r < SP ∧ t < SP)
  · simp
lemma kld_ev {a b c d j : ℕ} (ha : a < 15) (hb : b < 15) (hc : c < 15) (hd : d < 15) (hj : j < knd 0 a b c d) : kld 0 a b c d j%2 = 0 := by
  obtain ⟨x, y⟩ := Fa2.kls a ha b hb c hc d hd 0 (by norm_num)
  --> x : ∀ j < knd 0 a b c d, kld 0 a b c d j < 58
  --> y : ∀ kb < 58, (∑ j ∈ range (knd 0 a b c d), if kld 0 a b c d j = kb then 1 else 0) = if (vg kb c a = 1 ∧ vg kb b d = 1) ∧ kb % 2 ≤ 0 then 1 else 0
  have := y _ (x j hj); by_contra h
  --> this : (∑ j_1 ∈ range (knd 0 a b c d), if kld 0 a b c d j_1 = kld 0 a b c d j then 1 else 0) = if (vg (kld 0 a b c d j) c a = 1 ∧ vg (kld 0 a b c d j) b d = 1) ∧ kld 0 a b c d j % 2 ≤ 0 then 1 else 0
  --> h : ¬kld 0 a b c d j % 2 = 0  ⊢ False
  rw [if_neg (by omega), sum_eq_zero_iff] at this
  --> this : ∀ i ∈ range (knd 0 a b c d), (if kld 0 a b c d i = kld 0 a b c d j then 1 else 0) = 0
  simpa using this j (mem_range.2 hj)
lemma A5_eq {v B g i j : ℕ} (hv : vB v = B) (hB : B < 29) (hg : g < gnb B) (hi : i < nb (gl1 B g)) (hj : j < nb (gl2 B g)) :
    A5 v g i j = LA0 v B (TBl (RC 1) B (sid (gl1 B g) i) (sid (gl2 B g) j)) := by
  simp only [A5, A4, A4q, A3, A3q, hv, hg, hi, hj, and_self, if_true, LA0]
  --> ⊢ ∑ x ∈ range 159, tv (sid (gl1 B g) i) x * ∑ x_1 ∈ range 159, (∑ x_2 ∈ range (gnb B), A2 x v x_1 x_2 * ∑ x_3 ∈ range (xn B g x_2), xv B g x_2 x_3 * gK x x_1 1 (xk B g x_2 x_3)) * tv (sid (gl2 B g) j) x_1 = ∑ g_1 ∈ range (gnb B), ∑ i_1 ∈ range (nb (gl1 B g_1)), ∑ j_1 ∈ range (nb (gl2 B g_1)), Aw v g_1 i_1 j_1 * TBl (RC 1) B (sid (gl1 B g) i) (sid (gl2 B g) j) (sid (gl1 B g_1) i_1) (sid (gl2 B g_1) j_1)
  conv_lhs => simp only [sum_mul]; simp only [mul_sum (range 159), mul_sum (range (gnb B))]; enter [2, x]; rw [sum_comm]
  --> ⊢ ∑ x ∈ range 159, ∑ y ∈ range (gnb B), ∑ x_1 ∈ range 159, tv (sid (gl1 B g) i) x * ((A2 x v x_1 y * ∑ x_2 ∈ range (xn B g y), xv B g y x_2 * gK x x_1 1 (xk B g y x_2)) * tv (sid (gl2 B g) j) x_1) = …
  rw [sum_comm]; sci h hh; have hh := mem_range.1 hh
  --> h : ℕ;  hh✝ : h ∈ range (gnb B);  hh : h < gnb B
  --> ⊢ ∑ x ∈ range 159, ∑ x_1 ∈ range 159, tv (sid (gl1 B g) i) x * ((A2 x v x_1 h * ∑ x_2 ∈ range (xn B g h), xv B g h x_2 * gK x x_1 1 (xk B g h x_2)) * tv (sid (gl2 B g) j) x_1) = ∑ i_1 ∈ range (nb (gl1 B h)), ∑ j_1 ∈ range (nb (gl2 B h)), Aw v h i_1 j_1 * TBl (RC 1) B (sid (gl1 B g) i) (sid (gl2 B g) j) (sid (gl1 B h) i_1) (sid (gl2 B h) j_1)
  obtain ⟨o, e1, e2⟩ := g_ok hB hg hi hj
  --> o : Ok B (sid (gl1 B g) i) (sid (gl2 B g) j);  e1 : ls (sid (gl1 B g) i) = gl1 B g
  --> e2 : ls (sid (gl2 B g) j) = gl2 B g
  trans ∑ k ∈ range (nb (gl1 B h)), ∑ l ∈ range (nb (gl2 B h)), Aw v h k l*∑ m ∈ range (xn B g h), Rq 1 (xk B g h m) (sid (gl1 B g) i) (sid (gl2 B g) j) (sid (gl1 B h) k) (sid (gl2 B h) l)*xv B g h m
  --> ⊢ … = ∑ k ∈ range (nb (gl1 B h)), ∑ l ∈ range (nb (gl2 B h)), Aw v h k l * ∑ m ∈ range (xn B g h), Rq 1 (xk B g h m) (sid (gl1 B g) i) (sid (gl2 B g) j) (sid (gl1 B h) k) (sid (gl2 B h) l) * xv B g h m
  · have (x y : ℕ) : A2 x v y h = ∑ k ∈ range (nb (gl1 B h)), ∑ l ∈ range (nb (gl2 B h)), tv (sid (gl1 B h) k) x*(Aw v h k l*tv (sid (gl2 B h) l) y) := by
      simp only [A2, A2q, hv, hh, if_true]; sci k hk
      --> k : ℕ;  hk : k ∈ range (nb (gl1 B h))  ⊢ tw (gl1 B h) x k * A1 v h y k = …
      simp only [A1, hv, hh, mem_range.1 hk, and_self, if_true, tw, mul_sum]
    simp only [this, Rq]; generalize range 159 = S
    --> S : Finset ℕ  ⊢ (long)
    simp only [sum_mul]; simp only [mul_sum]; simp only [sum_mul]; simp only [mul_sum]
    simp only [← sum_product']
    refine sum_nbij' (fun (x, y, k, l, m) => (k, l, m, x, y)) (fun (k, l, m, x, y) => (x, y, k, l, m)) (by simp +contextual) (by simp +contextual) (by simp) (by simp) fun _ _ => by dsimp only; /-> x✝¹ : ℕ × ℕ × ℕ × ℕ × ℕ;  x✝ : x✝¹ ∈ S ×ˢ S ×ˢ range (nb (gl1 B h)) ×ˢ range (nb (gl2 B h)) ×ˢ range (xn B g h)  ⊢ (long) -/ ring
  --> ⊢ ∑ k ∈ range (nb (gl1 B h)), ∑ l ∈ range (nb (gl2 B h)), Aw v h k l * ∑ m ∈ range (xn B g h), Rq 1 (xk B g h m) (sid (gl1 B g) i) (sid (gl2 B g) j) (sid (gl1 B h) k) (sid (gl2 B h) l) * xv B g h m = …
  sci k hk; sci l hl; refine congrArg _ ?_
  --> k : ℕ;  hk : k ∈ range (nb (gl1 B h));  l : ℕ;  hl : l ∈ range (nb (gl2 B h))
  --> ⊢ … = TBl (RC 1) B (sid (gl1 B g) i) (sid (gl2 B g) j) (sid (gl1 B h) k) (sid (gl2 B h) l)
  obtain ⟨o', e3, e4⟩ := g_ok hB hh (mem_range.1 hk) (mem_range.1 hl)
  --> o' : Ok B (sid (gl1 B h) k) (sid (gl2 B h) l);  e3 : ls (sid (gl1 B h) k) = gl1 B h
  --> e4 : ls (sid (gl2 B h) l) = gl2 B h
  rw [TBl, ← kl_sum (u := 0) o.1 o.2.1 o'.1 o'.2.1 (by norm_num) _ _ fun kb h => by rw [RC_eq, if_neg (by omega)], e1, e2, e3, e4, xn]
  --> ⊢ ∑ m ∈ range (knd 0 (gl1 B g) (gl2 B g) (gl1 B h) (gl2 B h)), … = ∑ j_1 ∈ range (knd 0 (gl1 B g) (gl2 B g) (gl1 B h) (gl2 B h)), RC 1 (kld 0 (gl1 B g) (gl2 B g) (gl1 B h) (gl2 B h) j_1) (sid (gl1 B g) i) (sid (gl2 B g) j) (sid (gl1 B h) k) (sid (gl2 B h) l) * Xv B (kld 0 (gl1 B g) (gl2 B g) (gl1 B h) (gl2 B h) j_1) (gl1 B g) (gl2 B g) (gl1 B h) (gl2 B h)
  sci m hm; have G := Fa2.gls B hB g hg; have H := Fa2.gls B hB h hh
  --> m : ℕ;  hm : m ∈ range (knd 0 (gl1 B g) (gl2 B g) (gl1 B h) (gl2 B h))
  --> G : gl1 B g < 15 ∧ gl2 B g < 15 ∧ gp B (gl1 B g) (gl2 B g) = g ∧ vl B (gl1 B g) (gl2 B g) = 1
  --> H : gl1 B h < 15 ∧ gl2 B h < 15 ∧ gp B (gl1 B h) (gl2 B h) = h ∧ vl B (gl1 B h) (gl2 B h) = 1
  --> ⊢ … = RC 1 (kld 0 (gl1 B g) (gl2 B g) (gl1 B h) (gl2 B h) m) (sid (gl1 B g) i) (sid (gl2 B g) j) (sid (gl1 B h) k) (sid (gl2 B h) l) * Xv B (kld 0 (gl1 B g) (gl2 B g) (gl1 B h) (gl2 B h) m) (gl1 B g) (gl2 B g) (gl1 B h) (gl2 B h)
  rw [RC_eq, if_pos (kld_ev G.1 G.2.1 H.1 H.2.1 (mem_range.1 hm)), xk, xv]
lemma Rf4 (e : ℕ) : Rf 4 e = RC e := by ext; /-> ⊢ Rf 4 e x✝⁴ x✝³ x✝² x✝¹ x✝ = RC e x✝⁴ x✝³ x✝² x✝¹ x✝ -/ simp [Rf]
lemma rB_eq {B k : ℕ} (hB : B < 29) (hk : k < che B) : rB (ro B+k) = B := (Fa2.row B hB).2.2.1 k (by rwa [che] at hk)
lemma lt_che {B k : ℕ} (hk : k < chn B) : k < che B := by rw [che]; /-> ⊢ k < chn B + cho B -/ omega
lemma Rb_eq (e : ℕ) {B k l : ℕ} (hB : B < 29) (hk : k < chn B) (hl : l < chn B) : Rb (ro B+k) e l = TBl (RC e) B (cp B k) (cq B k) (cp B l) (cq B l) := by
  have o := ch_ok hB hk; have o' := ch_ok hB hl
  --> o : Ok B (cp B k) (cq B k);  o' : Ok B (cp B l) (cq B l)
  rw [Rb, rB_eq hB (lt_che hk), Nat.add_sub_cancel_left, Rbq, if_pos ⟨hk, hl⟩, nTB_eq _ _ _ o.1 o.2.1 o'.1 o'.2.1, Rf4]
lemma Dg_R {s e : ℕ} (hs : s < 2) (he : e < 2) : Dg (KV 1) che (LX s e) (LX s e) (REq s e) 1e-14 := by
  have D := (D0_V (e := 1) (by norm_num)).dg (δ := 1e-14) (by norm_num) (by norm_num) (Cf_X hs he) (Cf_X hs he)
  --> D : Dg (KV 1) che (LX s e) (LX s e) (fun B i j => LX s e B i fun p q => LX s e B j (TBl (RC 1) B p q)) 1e-14
  intro B hB M hM C hC N hN i hi j hj
  --> B : ℕ;  hB : B < 29;  M : ℕ;  hM : M < ml B;  C : ℕ;  hC : C < 29;  N : ℕ;  hN : N < ml C;  i : ℕ
  --> hi : i < che B;  j : ℕ;  hj : j < che C
  --> ⊢ |BF NN (KV 1) (Lv (LX s e B i) B M) (Lv (LX s e C j) C N) - if B = C ∧ M = N then REq s e B i j else 0| ≤ 1e-14
  have d1 := D B hB M hM C hC N hN i hi j hj
  --> d1 : |BF NN (KV 1) (Lv (LX s e B i) B M) (Lv (LX s e C j) C N) - if B = C ∧ M = N then (fun B i j => LX s e B i fun p q => LX s e B j (TBl (RC 1) B p q)) B i j else 0| ≤ 1e-14
  have d2 := D C hC N hN B hB M hM j hj i hi
  --> d2 : |BF NN (KV 1) (Lv (LX s e C j) C N) (Lv (LX s e B i) B M) - if C = B ∧ N = M then (fun B i j => LX s e B i fun p q => LX s e B j (TBl (RC 1) B p q)) C j i else 0| ≤ 1e-14
  by_cases h : B = C ∧ M = N
  swap; /-> h : ¬(B = C ∧ M = N) -/ · rwa [if_neg h] at d1 ⊢
  --> h : B = C ∧ M = N
  obtain ⟨rfl, rfl⟩ := h
  --> hC : B < 29;  hj : j < che B;  hN : M < ml B
  --> d1 : |BF NN (KV 1) (Lv (LX s e B i) B M) (Lv (LX s e B j) B M) - if B = B ∧ M = M then … else 0| ≤ 1e-14
  --> d2 : |BF NN (KV 1) (Lv (LX s e B j) B M) (Lv (LX s e B i) B M) - if B = B ∧ M = M then … B j i else 0| ≤ 1e-14
  --> ⊢ |BF NN (KV 1) (Lv (LX s e B i) B M) (Lv (LX s e B j) B M) - if B = B ∧ M = M then REq s e B i j else 0| ≤ 1e-14
  simp only [and_self, if_true] at d1 d2 ⊢
  --> d1 : |… - …| ≤ 1e-14;  d2 : |… - LX s e B j fun p q => LX s e B i (TBl (RC 1) B p q)| ≤ 1e-14
  --> ⊢ |BF NN (KV 1) (Lv (LX s e B i) B M) (Lv (LX s e B j) B M) - REq s e B i j| ≤ 1e-14
  rw [← BF_T, show (fun a b => KV 1 b a) = KV 1 from funext₂ fun _ _ => Eri_sy ..] at d2
  --> d2 : |BF NN (KV 1) (Lv (LX s e B i) B M) (Lv (LX s e B j) B M) - …| ≤ 1e-14
  have V {k : ℕ} (h : k < che B) (g : ¬k < chn B) : vB (vid s e B (k-chn B)) = B := ((Fa2.row B hB).2.2.2 s hs e he _ (by rw [che] at h; omega)).1
  have R {k l : ℕ} (h : k < che B) (g : ¬k < chn B) (hl : l < chn B) : RAk B (vid s e B (k-chn B)) l = LX s e B l fun p q => LX s e B k (TBl (RC 1) B p q) := by
    obtain ⟨a, b, c, d, f⟩ := (Fa2.cgl B hB).resolve_left (by rw [che] at h; omega) l hl
    --> a : cgi B l < gnb B;  b : ix (cp B l) < nb (gl1 B (cgi B l));  c : ix (cq B l) < nb (gl2 B (cgi B l))
    --> d : sid (gl1 B (cgi B l)) (ix (cp B l)) = cp B l;  f : sid (gl2 B (cgi B l)) (ix (cq B l)) = cq B l
    rw [RAk, A5_eq (V h g) hB a b c, d, f]; /-> ⊢ LA0 (vid s e B (k - chn B)) B (TBl (RC 1) B (cp B l) (cq B l)) = … -/ simp only [LX, g, hl, if_true, if_false, LP, LA]
  rw [REq]; split_ifs with a b b
  --> a : i < chn B;  b : j < chn B
  --> ⊢ |BF NN (KV 1) (Lv (LX s e B i) B M) (Lv (LX s e B j) B M) - Rb (ro B + i) 1 j| ≤ 1e-14
  · rw [Rb_eq 1 hB a b]; /-> ⊢ |… - TBl (RC 1) B (cp B i) (cq B i) (cp B j) (cq B j)| ≤ 1e-14 -/ simpa only [LX, a, b, if_true, LP] using d1
  --> a : i < chn B;  b : ¬j < chn B
  --> ⊢ |BF NN (KV 1) (Lv (LX s e B i) B M) (Lv (LX s e B j) B M) - RAk B (vid s e B (j - chn B)) i| ≤ 1e-14
  · rwa [R hj b a]
  --> a : ¬i < chn B;  b : j < chn B
  --> ⊢ |BF NN (KV 1) (Lv (LX s e B i) B M) (Lv (LX s e B j) B M) - RAk B (vid s e B (i - chn B)) j| ≤ 1e-14
  · rwa [R hi a b]
  --> a : ¬i < chn B;  b : ¬j < chn B
  --> ⊢ |… - ARA B (vid s e B (i - chn B)) (vid s e B (j - chn B))| ≤ 1e-14
  · have : ARA B (vid s e B (i-chn B)) (vid s e B (j-chn B)) = LX s e B i fun p q => LX s e B j (TBl (RC 1) B p q) := by
      simp only [LX, a, b, if_false, LA, ARA]; rw [LA0]; sci g hg; sci x hx; sci y hy
      --> g : ℕ;  hg : g ∈ range (gnb B);  x : ℕ;  hx : x ∈ range (nb (gl1 B g));  y : ℕ
      --> hy : y ∈ range (nb (gl2 B g))
      --> ⊢ Aw (vid s e B (i - chn B)) g x y * A5 (vid s e B (j - chn B)) g x y = Aw (vid s e B (i - chn B)) g x y * LA0 (vid s e B (j - chn B)) B (TBl (RC 1) B (sid (gl1 B g) x) (sid (gl2 B g) y))
      rw [A5_eq (V hj b) hB (mem_range.1 hg) (mem_range.1 hx) (mem_range.1 hy)]
    rwa [this]
lemma dm_z {s B j k : ℕ} (hs : s < 2) (hB : B < 29) (hj : j < chn B) (h : ¬j < ch0 B) (hk : k ∈ range (chn B)) : dm s B k j = 0 :=
  (Fa2.wl1 B hB s hs j hj).2.resolve_left h k (mem_range.1 hk)
lemma Dg_V {s : ℕ} (hs : s < 2) : Dg (KV 0) chn (LW s 1) (LW s 1) (dVd s) 1e-14 := by
  refine ((D0_V (e := 0) (by norm_num)).dg (δ := 1e-14) (by norm_num) (by norm_num) (Cf_W hs one_lt_two) (Cf_W hs one_lt_two)).cg fun B hB i hi j hj => ?_
  --> B : ℕ;  hB : B < 29;  i : ℕ;  hi : i < chn B;  j : ℕ;  hj : j < chn B
  --> ⊢ (LW s 1 B i fun p q => LW s 1 B j (TBl (RC 0) B p q)) = dVd s B i j
  simp only [LW, Wm, one_ne_zero, if_false, dVd]; split_ifs with h
  --> h : i < ch0 B ∧ j < ch0 B
  --> ⊢ ∑ x ∈ range (chn B), dm s B x i * ∑ x_1 ∈ range (chn B), dm s B x_1 j * TBl (RC 0) B (cp B x) (cq B x) (cp B x_1) (cq B x_1) = dVp s (ro B + i) (ro B + j) (chn B)
  · rw [dVp]; sci k hk; have hk := mem_range.1 hk
    --> k : ℕ;  hk✝ : k ∈ range (chn B);  hk : k < chn B
    --> ⊢ dm s B k i * ∑ x ∈ range (chn B), dm s B x j * TBl (RC 0) B (cp B k) (cq B k) (cp B x) (cq B x) = dT (ro B + i) s k * VD (ro B + j) s k
    simp only [dT, VD, VDq, VDp, rB_eq hB (lt_che hi), rB_eq hB (lt_che hj), Nat.add_sub_cancel_left, hk, h.2, and_self, if_true]
    --> ⊢ … = dm s B k i * ∑ x ∈ range (chn B), Rb (ro B + k) 0 x * dm s B x j
    refine congrArg _ ?_; sci l hl; /-> l : ℕ;  hl : l ∈ range (chn B)  ⊢ dm s B l j * TBl (RC 0) B (cp B k) (cq B k) (cp B l) (cq B l) = Rb (ro B + k) 0 l * dm s B l j -/ rw [Rb_eq 0 hB hk (mem_range.1 hl), mul_comm]
  --> h : ¬(i < ch0 B ∧ j < ch0 B)
  --> ⊢ ∑ x ∈ range (chn B), dm s B x i * ∑ x_1 ∈ range (chn B), dm s B x_1 j * TBl (RC 0) B (cp B x) (cq B x) (cp B x_1) (cq B x_1) = 0
  · refine sum_eq_zero fun k hk => ?_
    --> k : ℕ;  hk : k ∈ range (chn B)
    --> ⊢ dm s B k i * ∑ x ∈ range (chn B), dm s B x j * TBl (RC 0) B (cp B k) (cq B k) (cp B x) (cq B x) = 0
    by_cases a : i < ch0 B
    --> a : i < ch0 B
    · rw [sum_eq_zero fun l hl => by rw [dm_z hs hB hj (by tauto) hl, zero_mul], mul_zero]
    --> a : ¬i < ch0 B
    · rw [dm_z hs hB hi a hk, zero_mul]
end Numerics
end

end
section
open MeasureTheory Filter Topology Finset
noncomputable section
lemma BF_cv {ι : Type} {s : Finset ι} (K : ι → ι → ℝ) {x y x' y' : ι → ℝ} (a : ∀ i ∈ s, x i = x' i) (b : ∀ i ∈ s, y i = y' i) : BF s K x y = BF s K x' y' :=
  sum_congr rfl fun i hi => sum_congr rfl fun j hj => by rw [a i hi, b j hj]
lemma BF_sc {ι : Type} (s : Finset ι) (K : ι → ι → ℝ) (x y : ι → ℝ) (a b : ℝ) : BF s K (fun i => a*x i) (fun i => b*y i) = a*b*BF s K x y := by
  simp only [BF, mul_sum]; /-> ⊢ ∑ x_1 ∈ s, ∑ x_2 ∈ s, K x_1 x_2 * (a * x x_1 * (b * y x_2)) = ∑ x_1 ∈ s, ∑ i ∈ s, a * b * (K x_1 i * (x x_1 * y i)) -/ scr
lemma sum_swp (s : Finset ℕ) (f : ℕ×ℕ → ℝ) : ∑ i ∈ s ×ˢ s, f i = ∑ i ∈ s ×ˢ s, f i.swap := by
  rw [sum_product, sum_product_right]; /-> ⊢ ∑ x ∈ s, ∑ y ∈ s, f (x, y) = ∑ y ∈ s, ∑ x ∈ s, f (x, y).swap -/ rfl
lemma BF_rk {ι : Type} (s : Finset ι) (f g x y : ι → ℝ) : BF s (fun i j => f i*g j) x y = (∑ i ∈ s, f i*x i)*∑ i ∈ s, g i*y i := by
  rw [sum_mul_sum, BF]; /-> ⊢ ∑ i ∈ s, ∑ j ∈ s, f i * g j * (x i * y j) = ∑ i ∈ s, ∑ j ∈ s, f i * x i * (g j * y j) -/ scr
namespace Numerics
variable [Fa1] [Fa2]
def KAx (s e : ℕ) (x : Jt → ℝ) (a : Jt) : ℝ := ∑ j ∈ range (chn a.1.1), KAq s e a.1.1 a.2 j*x ⟨a.1, j⟩
def ZZe (s e : ℕ) (x : Jt → ℝ) : ℝ := 2*BF NN dl (Syn chn LP (KAx s e x)) (Syn chn (LW s e) x)-BF NN (KV 1) (Syn che (LX s e) (KAx s e x)) (Syn che (LX s e) (KAx s e x))
lemma chn_le (B : ℕ) : chn B ≤ che B := by rw [che]; /-> ⊢ chn B ≤ chn B + cho B -/ omega
lemma cho_le (B : ℕ) : cho B ≤ che B := by rw [che]; /-> ⊢ cho B ≤ chn B + cho B -/ omega
lemma cho_n {B : ℕ} (h : B < 29) : cho B ≤ chn B := (Fa2.row B h).1.trans (Fa2.row B h).2.1
lemma BZ_eq (s e : ℕ) {B : ℕ} (hB : B < 29) : ∀ i < chn B, ∀ j < chn B, BZ s e B i j = ∑ k ∈ range (che B), KAq s e B k i*(2*(if k < chn B then Wm s e B k j else 0)-∑ l ∈ range (che B), (REq s e B k l+2e-9*dl k l)*KAq s e B l j) := by
  intro i hi j hj
  --> i : ℕ;  hi : i < chn B;  j : ℕ;  hj : j < chn B
  rw [BZ]; split_ifs with h; swap; /-> h : ¬i < chc e B  ⊢ 0 = ∑ k ∈ range (che B), KAq s e B k i * ((2 * if k < chn B then Wm s e B k j else 0) - ∑ l ∈ range (che B), (REq s e B k l + 2e-9 * dl k l) * KAq s e B l j) -/ · simp [KAq, h]
  --> h : i < chc e B  ⊢ BZp s e (ro B + i) (ro B + j) (che B) = …
  rw [BZp]; refine sum_congr rfl fun k hk => ?_
  --> k : ℕ;  hk : k ∈ range (che B)  ⊢ KA (ro B + i) s e k * RK (ro B + j) s e k = …
  rw [mem_range] at hk
  --> hk : k < che B
  simp only [KA, RK, RKq, rB_eq hB (lt_che hi), rB_eq hB hk, rB_eq hB (lt_che hj), Nat.add_sub_cancel_left, hk, hj, and_self, if_true]
  --> ⊢ KAq s e B k i * (… - if j < chc e B then RKp s e (ro B + k) (ro B + j) (che B) else 0) = KAq s e B k i * ((2 * if k < chn B then Wm s e B k j else 0) - …)
  refine congrArg _ (congrArg₂ _ (by simp) ?_)
  --> ⊢ (if j < chc e B then … else 0) = …
  split_ifs with g; swap; /-> g : ¬j < chc e B  ⊢ 0 = ∑ l ∈ range (che B), (REq s e B k l + 2e-9 * dl k l) * KAq s e B l j -/ · simp [KAq, g]
  --> g : j < chc e B
  --> ⊢ RKp s e (ro B + k) (ro B + j) (che B) = ∑ l ∈ range (che B), (REq s e B k l + 2e-9 * dl k l) * KAq s e B l j
  rw [RKp]; refine sum_congr rfl fun l hl => ?_
  --> l : ℕ;  hl : l ∈ range (che B)
  --> ⊢ RE (ro B + k) s e l * KA (ro B + j) s e l = (REq s e B k l + 2e-9 * dl k l) * KAq s e B l j
  simp only [KA, RE, rB_eq hB (lt_che hj), rB_eq hB hk, Nat.add_sub_cancel_left, mem_range.1 hl, if_true, ndl_eq]
  try norm_num
lemma ZZ_ge {s e : ℕ} (hs : s < 2) (he : e < 2) (x : Jt → ℝ) : QB chn (BZ s e) x x-1e-9*Nr chn x ≤ ZZe s e x := by
  have a := abs_le.1 ((Dg_IW hs he).quad chn_le (KAx s e x) x)
  --> a : -(1e-9 * (Nr chn (KAx s e x) + Nr chn x) / 2) ≤ BF NN dl (Syn chn LP (KAx s e x)) (Syn chn (LW s e) x) - QB chn (Wm s e) (KAx s e x) x ∧ BF NN dl (Syn chn LP (KAx s e x)) (Syn chn (LW s e) x) - QB chn (Wm s e) (KAx s e x) x ≤ 1e-9 * (Nr chn (KAx s e x) + Nr chn x) / 2
  have b := abs_le.1 ((Dg_R hs he).quad (fun _ => le_rfl) (KAx s e x) (KAx s e x))
  --> b : -(1e-9 * (Nr che (KAx s e x) + Nr che (KAx s e x)) / 2) ≤ BF NN (KV 1) (Syn che (LX s e) (KAx s e x)) (Syn che (LX s e) (KAx s e x)) - QB che (REq s e) (KAx s e x) (KAx s e x) ∧ BF NN (KV 1) (Syn che (LX s e) (KAx s e x)) (Syn che (LX s e) (KAx s e x)) - QB che (REq s e) (KAx s e x) (KAx s e x) ≤ 1e-9 * (Nr che (KAx s e x) + Nr che (KAx s e x)) / 2
  have c : Nr chn (KAx s e x) ≤ Nr che (KAx s e x) := by
    simp only [Nr, Ix_sum]; /-> ⊢ ∑ b ∈ BM, ∑ i ∈ range (chn b.fst), KAx s e x ⟨b, i⟩ ^ 2 ≤ ∑ b ∈ BM, ∑ i ∈ range (che b.fst), KAx s e x ⟨b, i⟩ ^ 2 -/ exact sum_le_sum fun b _ => sum_le_sum_of_subset_of_nonneg (range_mono (chn_le _)) fun _ _ _ => sq_nonneg _
  have d : QB chn (BZ s e) x x = 2*QB chn (Wm s e) (KAx s e x) x-(QB che (REq s e) (KAx s e x) (KAx s e x)+2e-9*Nr che (KAx s e x)) := by
    rw [← QB_dl]; simp only [QB, mul_sum, ← sum_add_distrib, ← sum_sub_distrib]
    --> ⊢ (∑ b ∈ BM, BF (range (chn b.fst)) (BZ s e b.fst) (fun i => x ⟨b, i⟩) fun i => x ⟨b, i⟩) = ∑ x_1 ∈ BM, ((2 * BF (range (chn x_1.fst)) (Wm s e x_1.fst) (fun i => KAx s e x ⟨x_1, i⟩) fun i => x ⟨x_1, i⟩) - ((BF (range (che x_1.fst)) (REq s e x_1.fst) (fun i => KAx s e x ⟨x_1, i⟩) fun i => KAx s e x ⟨x_1, i⟩) + 2e-9 * BF (range (che x_1.fst)) dl (fun i => KAx s e x ⟨x_1, i⟩) fun i => KAx s e x ⟨x_1, i⟩))
    refine sum_congr rfl fun b hb => ?_
    --> b : Bt;  hb : b ∈ BM
    --> ⊢ (BF (range (chn b.fst)) (BZ s e b.fst) (fun i => x ⟨b, i⟩) fun i => x ⟨b, i⟩) = (2 * BF (range (chn b.fst)) (Wm s e b.fst) (fun i => KAx s e x ⟨b, i⟩) fun i => x ⟨b, i⟩) - ((BF (range (che b.fst)) (REq s e b.fst) (fun i => KAx s e x ⟨b, i⟩) fun i => KAx s e x ⟨b, i⟩) + 2e-9 * BF (range (che b.fst)) dl (fun i => KAx s e x ⟨b, i⟩) fun i => KAx s e x ⟨b, i⟩)
    rw [BF_cg (BZ_eq s e (BM_mem.1 hb).1), BF_sum]; simp only [BF_rk]
    --> ⊢ ∑ x_1 ∈ range (che b.fst), (∑ i ∈ range (chn b.fst), KAq s e b.fst x_1 i * x ⟨b, i⟩) * ∑ i ∈ range (chn b.fst), ((2 * if x_1 < chn b.fst then Wm s e b.fst x_1 i else 0) - ∑ l ∈ range (che b.fst), (REq s e b.fst x_1 l + 2e-9 * dl x_1 l) * KAq s e b.fst l i) * x ⟨b, i⟩ = …
    have y (k : ℕ) : ∑ j ∈ range (chn b.1), KAq s e b.1 k j*x ⟨b, j⟩ = KAx s e x ⟨b, k⟩ := rfl
    simp only [y]
    --> ⊢ ∑ x_1 ∈ range (che b.fst), KAx s e x ⟨b, x_1⟩ * … = …
    rw [BF, ← sum_lt (chn_le b.1), BF, BF, mul_sum, mul_sum, ← sum_add_distrib, ← sum_sub_distrib]
    --> ⊢ … = ∑ x_1 ∈ range (che b.fst), ((2 * if x_1 < chn b.fst then ∑ j ∈ range (chn b.fst), Wm s e b.fst x_1 j * (KAx s e x ⟨b, x_1⟩ * x ⟨b, j⟩) else 0) - (∑ j ∈ range (che b.fst), REq s e b.fst x_1 j * (KAx s e x ⟨b, x_1⟩ * KAx s e x ⟨b, j⟩) + 2e-9 * ∑ j ∈ range (che b.fst), dl x_1 j * (KAx s e x ⟨b, x_1⟩ * KAx s e x ⟨b, j⟩)))
    refine sum_congr rfl fun k _ => ?_
    --> k : ℕ;  x✝ : k ∈ range (che b.fst)  ⊢ (long)
    simp only [sub_mul, sum_sub_distrib]; rw [mul_sub]; refine congrArg₂ _ ?_ ?_
    --> ⊢ KAx s e x ⟨b, k⟩ * ∑ x_1 ∈ range (chn b.fst), (2 * if k < chn b.fst then Wm s e b.fst k x_1 else 0) * x ⟨b, x_1⟩ = 2 * if k < chn b.fst then ∑ j ∈ range (chn b.fst), Wm s e b.fst k j * (KAx s e x ⟨b, k⟩ * x ⟨b, j⟩) else 0
    · split_ifs; swap; /-> h✝ : ¬k < chn b.fst  ⊢ KAx s e x ⟨b, k⟩ * ∑ x_1 ∈ range (chn b.fst), 2 * 0 * x ⟨b, x_1⟩ = 2 * 0 -/ · simp
      --> h✝ : k < chn b.fst
      --> ⊢ KAx s e x ⟨b, k⟩ * ∑ x_1 ∈ range (chn b.fst), 2 * Wm s e b.fst k x_1 * x ⟨b, x_1⟩ = 2 * …
      simp only [mul_sum]; /-> ⊢ ∑ i ∈ range (chn b.fst), KAx s e x ⟨b, k⟩ * (2 * Wm s e b.fst k i * x ⟨b, i⟩) = ∑ i ∈ range (chn b.fst), 2 * (Wm s e b.fst k i * (KAx s e x ⟨b, k⟩ * x ⟨b, i⟩)) -/ scr
    --> ⊢ KAx s e x ⟨b, k⟩ * ∑ x_1 ∈ range (chn b.fst), (∑ l ∈ range (che b.fst), (REq s e b.fst k l + 2e-9 * dl k l) * KAq s e b.fst l x_1) * x ⟨b, x_1⟩ = ∑ j ∈ range (che b.fst), REq s e b.fst k j * (KAx s e x ⟨b, k⟩ * KAx s e x ⟨b, j⟩) + 2e-9 * ∑ j ∈ range (che b.fst), dl k j * (KAx s e x ⟨b, k⟩ * KAx s e x ⟨b, j⟩)
    · simp only [sum_mul]; rw [sum_comm]; simp only [mul_assoc, ← mul_sum, y]
      --> ⊢ KAx s e x ⟨b, k⟩ * ∑ x_1 ∈ range (che b.fst), (REq s e b.fst k x_1 + 2e-9 * dl k x_1) * KAx s e x ⟨b, x_1⟩ = …
      simp only [mul_sum, ← sum_add_distrib]; /-> ⊢ ∑ i ∈ range (che b.fst), KAx s e x ⟨b, k⟩ * ((REq s e b.fst k i + 2e-9 * dl k i) * KAx s e x ⟨b, i⟩) = ∑ x_1 ∈ range (che b.fst), (REq s e b.fst k x_1 * (KAx s e x ⟨b, k⟩ * KAx s e x ⟨b, x_1⟩) + 2e-9 * (dl k x_1 * (KAx s e x ⟨b, k⟩ * KAx s e x ⟨b, x_1⟩))) -/ exact sum_congr rfl fun _ _ => by ring
  unfold ZZe; /-> ⊢ … ≤ 2 * BF NN dl (Syn chn LP (KAx s e x)) (Syn chn (LW s e) x) - BF NN (KV 1) (Syn che (LX s e) (KAx s e x)) (Syn che (LX s e) (KAx s e x)) -/ linarith [a.1, b.2]
def KMu (s : ℕ) (i j : I2) : ℝ := TK (Rf 3 s) i j+TK (Rf 3 s) i.swap j.swap-2*TK (Rf 1 s) i j.swap-2*TK (Rf 1 s) i.swap j
lemma Ok.sw {B p q : ℕ} (hB : B < 29) (h : Ok B p q) : Ok B q p :=
  ⟨h.2.1, h.1, (Fa2.cgr B hB _ (ls_lt h.1) _ (ls_lt h.2.1)).1.symm.trans h.2.2⟩
lemma EE_sw {B M p q : ℕ} (hB : B < 29) (hM : M < ml B) (h : Ok B p q) : ∀ i ∈ NN, EE B M p q i.swap = sgB B*EE B M q p i := by
  intro i hi; have m := NN_mem.1 hi
  --> i : I2;  hi : i ∈ NN;  m : i.1 < NB ∧ i.2 < NB
  simp only [EE, Prod.swap, and_comm (a := sh i.2 = p)]; split_ifs with g; swap; /-> g : ¬(sh i.1 = q ∧ sh i.2 = p)  ⊢ 0 = sgB B * 0 -/ · simp
  --> g : sh i.1 = q ∧ sh i.2 = p
  --> ⊢ Cd B M (ls p) (ls q) (mm i.2) (mm i.1) = sgB B * Cd B M (ls q) (ls p) (mm i.1) (mm i.2)
  exact (Fa2.cgs B hB _ (ls_lt h.1) _ (ls_lt h.2.1)).resolve_left (not_not.2 h.2.2) M hM _ (g.2 ▸ mm_lt m.2) _ (g.1 ▸ mm_lt m.1)
lemma Dg_Mu {s : ℕ} (hs : s < 2) : Dg (fun i j => 6⁻¹*KMu s i j) chn LP LP (fun B i j => 6⁻¹*Mu s B (cp B i) (cq B i) (cp B j) (cq B j)) 1e-14 := by
  intro B hB M hM C hC N hN i hi j hj
  --> B : ℕ;  hB : B < 29;  M : ℕ;  hM : M < ml B;  C : ℕ;  hC : C < 29;  N : ℕ;  hN : N < ml C;  i : ℕ
  --> hi : i < chn B;  j : ℕ;  hj : j < chn C
  --> ⊢ |BF NN (fun i j => 6⁻¹ * KMu s i j) (Lv (LP B i) B M) (Lv (LP C j) C N) - if B = C ∧ M = N then … B i j else 0| ≤ 1e-14
  have o := ch_ok hB hi; have o' := ch_ok hC hj
  --> o : Ok B (cp B i) (cq B i);  o' : Ok C (cp C j) (cq C j)
  obtain ⟨p, q, -⟩ := Fa2.ch1 B hB i hi
  --> p : cp B i < SP;  q : cq B i < SP
  obtain ⟨r, t, -⟩ := Fa2.ch1 C hC j hj
  --> r : cp C j < SP;  t : cq C j < SP
  have a := Dg_M (f := 3) hs (by omega) hB hM hC hN o o' p q r t
  --> a : |BF NN (TK (Rf 3 s)) (EE B M (cp B i) (cq B i)) (EE C N (cp C j) (cq C j)) - if B = C ∧ M = N then nTB 3 s B (cp B i) (cq B i) (cp C j) (cq C j) else 0| ≤ 1e-14
  have b := Dg_M (f := 3) hs (by omega) hB hM hC hN (o.sw hB) (o'.sw hC) q p t r
  --> b : |BF NN (TK (Rf 3 s)) (EE B M (cq B i) (cp B i)) (EE C N (cq C j) (cp C j)) - if B = C ∧ M = N then nTB 3 s B (cq B i) (cp B i) (cq C j) (cp C j) else 0| ≤ 1e-14
  have c := Dg_M (f := 1) hs (by omega) hB hM hC hN o (o'.sw hC) p q t r
  --> c : |BF NN (TK (Rf 1 s)) (EE B M (cp B i) (cq B i)) (EE C N (cq C j) (cp C j)) - if B = C ∧ M = N then nTB 1 s B (cp B i) (cq B i) (cq C j) (cp C j) else 0| ≤ 1e-14
  have d := Dg_M (f := 1) hs (by omega) hB hM hC hN (o.sw hB) o' q p r t
  --> d : |BF NN (TK (Rf 1 s)) (EE B M (cq B i) (cp B i)) (EE C N (cp C j) (cq C j)) - if B = C ∧ M = N then nTB 1 s B (cq B i) (cp B i) (cp C j) (cq C j) else 0| ≤ 1e-14
  have s1 (K : I2 → I2 → ℝ) (y) : BF NN (fun i j => K i.swap j) (EE B M (cp B i) (cq B i)) y = sgB B*BF NN K (EE B M (cq B i) (cp B i)) y := by
    refine (sum_swp _ _).trans ?_; simp only [BF, mul_sum, Prod.swap_swap]
    --> ⊢ ∑ x ∈ range NB ×ˢ range NB, ∑ x_1 ∈ NN, K x x_1 * (EE B M (cp B i) (cq B i) x.swap * y x_1) = ∑ x ∈ NN, ∑ i_1 ∈ NN, sgB B * (K x i_1 * (EE B M (cq B i) (cp B i) x * y i_1))
    exact sum_congr rfl fun k hk => sum_congr rfl fun _ _ => by rw [EE_sw hB hM o k hk]; /-> k : ℕ × ℕ;  hk : k ∈ NN;  x✝¹ : I2;  x✝ : x✝¹ ∈ NN  ⊢ K k x✝¹ * (sgB B * EE B M (cq B i) (cp B i) k * y x✝¹) = sgB B * (K k x✝¹ * (EE B M (cq B i) (cp B i) k * y x✝¹)) -/ ring
  have s2 (K : I2 → I2 → ℝ) (y) : BF NN (fun i j => K i j.swap) y (EE C N (cp C j) (cq C j)) = sgB C*BF NN K y (EE C N (cq C j) (cp C j)) := by
    simp only [BF, mul_sum]
    --> ⊢ ∑ x ∈ NN, ∑ x_1 ∈ NN, K x (Prod.swap x_1) * (y x * EE C N (cp C j) (cq C j) x_1) = ∑ x ∈ NN, ∑ i ∈ NN, sgB C * (K x i * (y x * EE C N (cq C j) (cp C j) i))
    exact sum_congr rfl fun _ _ => (sum_swp _ _).trans (sum_congr rfl fun k hk => by rw [EE_sw hC hN o' k hk, Prod.swap_swap]; /-> x✝¹ : I2;  x✝ : x✝¹ ∈ NN;  k : ℕ × ℕ;  hk : k ∈ NN  ⊢ K x✝¹ k * (y x✝¹ * (sgB C * EE C N (cq C j) (cp C j) k)) = sgB C * (K x✝¹ k * (y x✝¹ * EE C N (cq C j) (cp C j) k)) -/ ring)
  change |BF NN _ (EE B M (cp B i) (cq B i)) (EE C N (cp C j) (cq C j))-_| ≤ _
  --> ⊢ |BF NN (fun i j => 6⁻¹ * KMu s i j) (EE B M (cp B i) (cq B i)) (EE C N (cp C j) (cq C j)) - …| ≤ 1e-14
  simp only [KMu]
  --> ⊢ |BF NN (fun i j => 6⁻¹ * (TK (Rf 3 s) i j + TK (Rf 3 s) (Prod.swap i) (Prod.swap j) - 2 * TK (Rf 1 s) i (Prod.swap j) - 2 * TK (Rf 1 s) (Prod.swap i) j)) (EE B M (cp B i) (cq B i)) (EE C N (cp C j) (cq C j)) - if B = C ∧ M = N then … else 0| ≤ 1e-14
  rw [BF_mul, BF_sub, BF_sub, BF_add, BF_mul, BF_mul, s1 (fun i j => TK (Rf 3 s) i j.swap), s1, s2, s2]
  --> ⊢ |6⁻¹ * (BF NN (TK (Rf 3 s)) (EE B M (cp B i) (cq B i)) (EE C N (cp C j) (cq C j)) + sgB B * (sgB C * BF NN (TK (Rf 3 s)) (EE B M (cq B i) (cp B i)) (EE C N (cq C j) (cp C j))) - 2 * (sgB C * BF NN (TK (Rf 1 s)) (EE B M (cp B i) (cq B i)) (EE C N (cq C j) (cp C j))) - 2 * (sgB B * BF NN (TK (Rf 1 s)) (EE B M (cq B i) (cp B i)) (EE C N (cp C j) (cq C j)))) - …| ≤ 1e-14
  have sg (B : ℕ) : sgB B = 1 ∨ sgB B = -1 := by rw [sgB]; /-> ⊢ 1 - 2 * ↑(B % 2) = 1 ∨ 1 - 2 * ↑(B % 2) = -1 -/ rcases Nat.mod_two_eq_zero_or_one B with h | h <;> rw [h] <;> norm_num
  rw [abs_le] at *
  --> a : (-1e-14 ≤ …) ∧ (BF NN (TK (Rf 3 s)) (EE B M (cp B i) (cq B i)) (EE C N (cp C j) (cq C j)) - if B = C ∧ M = N then nTB 3 s B (cp B i) (cq B i) (cp C j) (cq C j) else 0) ≤ 1e-14
  --> b : (-1e-14 ≤ …) ∧ (BF NN (TK (Rf 3 s)) (EE B M (cq B i) (cp B i)) (EE C N (cq C j) (cp C j)) - if B = C ∧ M = N then nTB 3 s B (cq B i) (cp B i) (cq C j) (cp C j) else 0) ≤ 1e-14
  --> c : (-1e-14 ≤ …) ∧ (BF NN (TK (Rf 1 s)) (EE B M (cp B i) (cq B i)) (EE C N (cq C j) (cp C j)) - if B = C ∧ M = N then nTB 1 s B (cp B i) (cq B i) (cq C j) (cp C j) else 0) ≤ 1e-14
  --> d : (-1e-14 ≤ …) ∧ (BF NN (TK (Rf 1 s)) (EE B M (cq B i) (cp B i)) (EE C N (cp C j) (cq C j)) - if B = C ∧ M = N then nTB 1 s B (cq B i) (cp B i) (cp C j) (cq C j) else 0) ≤ 1e-14
  --> ⊢ (long)
  by_cases g : B = C ∧ M = N
  --> g : B = C ∧ M = N  ⊢ (long)
  · obtain ⟨rfl, rfl⟩ := g
    --> hC : B < 29;  hj : j < chn B;  o' : Ok B (cp B j) (cq B j);  r : cp B j < SP;  t : cq B j < SP
    --> hN : M < ml B
    --> a : (-1e-14 ≤ BF NN (TK (Rf 3 s)) (EE B M (cp B i) (cq B i)) (EE B M (cp B j) (cq B j)) - if B = B ∧ M = M then nTB 3 s B (cp B i) (cq B i) (cp B j) (cq B j) else 0) ∧ (BF NN (TK (Rf 3 s)) (EE B M (cp B i) (cq B i)) (EE B M (cp B j) (cq B j)) - if B = B ∧ M = M then nTB 3 s B (cp B i) (cq B i) (cp B j) (cq B j) else 0) ≤ 1e-14
    --> b : (-1e-14 ≤ BF NN (TK (Rf 3 s)) (EE B M (cq B i) (cp B i)) (EE B M (cq B j) (cp B j)) - if B = B ∧ M = M then nTB 3 s B (cq B i) (cp B i) (cq B j) (cp B j) else 0) ∧ (BF NN (TK (Rf 3 s)) (EE B M (cq B i) (cp B i)) (EE B M (cq B j) (cp B j)) - if B = B ∧ M = M then nTB 3 s B (cq B i) (cp B i) (cq B j) (cp B j) else 0) ≤ 1e-14
    --> c : (-1e-14 ≤ BF NN (TK (Rf 1 s)) (EE B M (cp B i) (cq B i)) (EE B M (cq B j) (cp B j)) - if B = B ∧ M = M then nTB 1 s B (cp B i) (cq B i) (cq B j) (cp B j) else 0) ∧ (BF NN (TK (Rf 1 s)) (EE B M (cp B i) (cq B i)) (EE B M (cq B j) (cp B j)) - if B = B ∧ M = M then nTB 1 s B (cp B i) (cq B i) (cq B j) (cp B j) else 0) ≤ 1e-14
    --> d : (-1e-14 ≤ BF NN (TK (Rf 1 s)) (EE B M (cq B i) (cp B i)) (EE B M (cp B j) (cq B j)) - if B = B ∧ M = M then nTB 1 s B (cq B i) (cp B i) (cp B j) (cq B j) else 0) ∧ (BF NN (TK (Rf 1 s)) (EE B M (cq B i) (cp B i)) (EE B M (cp B j) (cq B j)) - if B = B ∧ M = M then nTB 1 s B (cq B i) (cp B i) (cp B j) (cq B j) else 0) ≤ 1e-14
    --> s2 : ∀ (K : I2 → I2 → ℝ) (y : I2 → ℝ), BF NN (fun i j => K i (Prod.swap j)) y (EE B M (cp B j) (cq B j)) = sgB B * BF NN K y (EE B M (cq B j) (cp B j))
    --> ⊢ (long)
    simp only [and_self, if_true, Mu] at a b c d ⊢
    --> a : -1e-14 ≤ … - … ∧ … - … ≤ 1e-14;  b : -1e-14 ≤ … - … ∧ … - … ≤ 1e-14
    --> c : -1e-14 ≤ … - … ∧ … - … ≤ 1e-14;  d : -1e-14 ≤ … - … ∧ … - … ≤ 1e-14  ⊢ (long)
    rcases sg B with h | h <;> rw [h] <;> constructor <;> linarith [a.1, a.2, b.1, b.2, c.1, c.2, d.1, d.2]
  --> g : ¬(B = C ∧ M = N)  ⊢ (long)
  · simp only [g, if_false] at a b c d ⊢
    --> a : -1e-14 ≤ … - 0 ∧ … - 0 ≤ 1e-14;  b : -1e-14 ≤ … - 0 ∧ … - 0 ≤ 1e-14
    --> c : -1e-14 ≤ … - 0 ∧ … - 0 ≤ 1e-14;  d : -1e-14 ≤ … - 0 ∧ … - 0 ≤ 1e-14
    --> ⊢ -1e-14 ≤ … - 0 ∧ 6⁻¹ * (BF NN (TK (Rf 3 s)) (EE B M (cp B i) (cq B i)) (EE C N (cp C j) (cq C j)) + sgB B * (sgB C * BF NN (TK (Rf 3 s)) (EE B M (cq B i) (cp B i)) (EE C N (cq C j) (cp C j))) - 2 * (sgB C * BF NN (TK (Rf 1 s)) (EE B M (cp B i) (cq B i)) (EE C N (cq C j) (cp C j))) - 2 * (sgB B * BF NN (TK (Rf 1 s)) (EE B M (cq B i) (cp B i)) (EE C N (cp C j) (cq C j)))) - 0 ≤ 1e-14
    rcases sg B with h | h <;> rcases sg C with k | k <;> rw [h, k] <;> constructor <;> linarith [a.1, a.2, b.1, b.2, c.1, c.2, d.1, d.2]
lemma cc0 {s : ℕ} (hs : s < 2) : 0 < cc s := by have := (Fa1.par s hs).1; rw [cc]; /-> this : 0 < lam s  ⊢ 0 < lam s * (1 + lam s) -/ positivity
lemma fin2 {s : ℕ} (hs : s < 2) (x : Jt → ℝ) : BF NN (KW (wt s 0)) (Syn cho (LA s 0) x) (Syn cho (LA s 0) x)+BF NN (KMu s) (Syn chn LP x) (Syn chn LP x) ≤
    ZZe s 0 x+cc s/eta s*ZZe s 1 x-(cc s+cc s/eta s)*BF NN (KV 0) (Syn chn (LW s 1) x) (Syn chn (LW s 1) x) := by
  have c0 := cc0 hs
  --> c0 : 0 < cc s
  have c1 := div_pos c0 (Fa1.par s hs).2.1
  --> c1 : 0 < cc s / eta s
  have a := ZZ_ge (e := 0) hs (by omega) x
  --> a : QB chn (BZ s 0) x x - 1e-9 * Nr chn x ≤ ZZe s 0 x
  have b := mul_le_mul_of_nonneg_left (ZZ_ge (e := 1) hs (by omega) x) c1.le
  --> b : cc s / eta s * (QB chn (BZ s 1) x x - 1e-9 * Nr chn x) ≤ cc s / eta s * ZZe s 1 x
  have c := mul_le_mul_of_nonneg_left (abs_le.1 ((Dg_V hs).quad chn_le x x)).2 (add_pos c0 c1).le
  --> c : (cc s + cc s / eta s) * (BF NN (KV 0) (Syn chn (LW s 1) x) (Syn chn (LW s 1) x) - QB chn (dVd s) x x) ≤ (cc s + cc s / eta s) * (1e-9 * (Nr chn x + Nr chn x) / 2)
  have d := (abs_le.1 ((Dg_Mu hs).quad chn_le x x)).2
  --> d : BF NN (fun i j => 6⁻¹ * KMu s i j) (Syn chn LP x) (Syn chn LP x) - QB chn (fun B i j => 6⁻¹ * Mu s B (cp B i) (cq B i) (cp B j) (cq B j)) x x ≤ 1e-9 * (Nr chn x + Nr chn x) / 2
  have e := (abs_le.1 ((Dg_A (u := 0) (m := 100000) (δ := 1e-14) hs (fun p hp q hq => by simpa using ((Fa2.txb p hp s hs).2.2.2 q hq).1) (by norm_num) (by norm_num)).quad cho_le x x)).2
  --> e : BF NN (KW (wt s 0)) (Syn cho (LA s 0) x) (Syn cho (LA s 0) x) - QB cho (AWt s 0) x x ≤ 1e-9 * (Nr cho x + Nr cho x) / 2
  have f : Nr cho x ≤ Nr chn x := by
    simp only [Nr, Ix_sum]; /-> ⊢ ∑ b ∈ BM, ∑ i ∈ range (cho b.fst), x ⟨b, i⟩ ^ 2 ≤ ∑ b ∈ BM, ∑ i ∈ range (chn b.fst), x ⟨b, i⟩ ^ 2 -/ exact sum_le_sum fun b hb => sum_le_sum_of_subset_of_nonneg (range_mono (cho_n (BM_mem.1 hb).1)) fun _ _ _ => sq_nonneg _
  rw [BF_mul] at d
  --> d : 6⁻¹ * BF NN (KMu s) (Syn chn LP x) (Syn chn LP x) - … ≤ 1e-9 * (Nr chn x + Nr chn x) / 2
  have g : 0 ≤ QB chn (BZ s 0) x x+cc s/eta s*QB chn (BZ s 1) x x-(cc s+cc s/eta s)*QB chn (dVd s) x x-QB cho (AWt s 0) x x-6*QB chn (fun B i j => 6⁻¹*Mu s B (cp B i) (cq B i) (cp B j) (cq B j)) x x-(10+cc s+2*(cc s/eta s))*1e-9*Nr chn x := by
    rw [← QB_dl]; simp only [QB, mul_sum, ← sum_add_distrib, ← sum_sub_distrib]
    refine sum_nonneg fun b hb => ?_
    --> b : Bt;  hb : b ∈ BM  ⊢ (long)
    have hB := (BM_mem.1 hb).1
    --> hB : b.fst < 29  ⊢ (long)
    rw [← BF_lt (cho_n hB)]; simp only [← BF_mul, ← BF_add, ← BF_sub]
    --> ⊢ 0 ≤ BF (range (chn b.fst)) (fun i j => (BZ s 0 b.fst i j + cc s / eta s * BZ s 1 b.fst i j - (cc s + cc s / eta s) * dVd s b.fst i j - if i < cho b.fst ∧ j < cho b.fst then AWt s 0 b.fst i j else 0) - 6 * (6⁻¹ * Mu s b.fst (cp b.fst i) (cq b.fst i) (cp b.fst j) (cq b.fst j)) - … * dl i j) (fun i => x ⟨b, i⟩) fun i => x ⟨b, i⟩
    refine (PSD.bf (Fa2.wps _ hB s hs) _).trans (BF_cg (fun i hi j hj => ?_) _ _).le
    --> i : ℕ;  hi : i < chn b.fst;  j : ℕ;  hj : j < chn b.fst  ⊢ WB (ro b.fst + i) s j = …
    simp only [WB, rB_eq hB (lt_che hi), Nat.add_sub_cancel_left, hi, hj, and_self, if_true, WBq, ndl_eq]
    --> ⊢ … - … - … = (BZ s 0 b.fst i j + cc s / eta s * BZ s 1 b.fst i j - (cc s + cc s / eta s) * dVd s b.fst i j - if i < cho b.fst ∧ j < cho b.fst then AWt s 0 b.fst i j else 0) - 6 * (6⁻¹ * Mu s b.fst (cp b.fst i) (cq b.fst i) (cp b.fst j) (cq b.fst j)) - (10 + cc s + 2 * (cc s / eta s)) * 1e-9 * dl i j
    norm_num; /-> ⊢ … = 6 * (1 / 6 * …) -/ try ring
  nlinarith [Nr0 chn x]
end Numerics
end

end
section
open MeasureTheory Filter Topology Finset
noncomputable section
lemma Sq_mem {M : ℕ} {i : ℕ × ℕ} : i ∈ Sq M ↔ i.1 < M ∧ i.2 < M := by simp
lemma Sq_sub {N M : ℕ} (h : N ≤ M) : Sq N ⊆ Sq M := fun i => by simp only [Sq_mem]; /-> ⊢ i.1 < N ∧ i.2 < N → i.1 < M ∧ i.2 < M -/ omega
lemma BF_ck {ι : Type} {s : Finset ι} {K L : ι → ι → ℝ} (h : ∀ i ∈ s, ∀ j ∈ s, K i j = L i j) (x y : ι → ℝ) : BF s K x y = BF s L x y :=
  sum_congr rfl fun i hi => sum_congr rfl fun j hj => by rw [h i hi j hj]
lemma BF_ss {ι : Type} {s t : Finset ι} (h : s ⊆ t) (K : ι → ι → ℝ) {x : ι → ℝ} (z : ∀ i ∈ t, i ∉ s → x i = 0) : BF s K x x = BF t K x x := by
  unfold BF
  --> ⊢ ∑ i ∈ s, ∑ j ∈ s, K i j * (x i * x j) = ∑ i ∈ t, ∑ j ∈ t, K i j * (x i * x j)
  rw [← sum_subset h fun i a b => by simp [z i a b]]
  --> ⊢ ∑ i ∈ s, ∑ j ∈ s, K i j * (x i * x j) = ∑ x_1 ∈ s, ∑ j ∈ t, K x_1 j * (x x_1 * x j)
  exact sum_congr rfl fun i _ => sum_subset h fun j a b => by simp [z j a b]
namespace Numerics
variable [Fa1] [Fa2]
def UU (s : ℕ) (u : I2 → ℝ) (i : I2) : ℝ := Ut s 1 (fun a => Ut s 1 (fun b => u (a,b)) i.2) i.1
def cutP (u : I2 → ℝ) (i : I2) : ℝ := if i.1 < NP ∧ i.2 < NP then u i else 0
lemma Sf_eq (s p q : ℕ) : Sf s p q = dl p q+Ds s p q := by
  rw [Sf, ndl_eq]; split_ifs with h; /-> h : p < SZ ∧ q < SZ  ⊢ dl p q + Ds s p q = dl p q + Ds s p q -/ rfl
  --> h : ¬(p < SZ ∧ q < SZ)  ⊢ dl p q + 0 = dl p q + Ds s p q
  by_cases g : Ds s p q = 0; rw [g]; /-> g : ¬Ds s p q = 0 -/ exact (h (Ds_ne g).2).elim
lemma Sf_ne {s p q : ℕ} (h : Sf s p q ≠ 0) (hq : q < SP) : ls p = ls q ∧ p < SP := by
  by_cases e : p = q; /-> e : p = q -/ simp [e, hq]
  --> e : ¬p = q
  have := Ds_ne (s := s) (p := p) (q := q) (by simpa [Sf_eq, dl, e] using h)
  --> this : ls p = ls q ∧ p < SZ ∧ q < SZ
  exact ⟨this.1, this.2.1.trans_le SZP⟩
lemma Ut_sh (s : ℕ) {p a : ℕ} (hp : p < SB) (ha : a < NB) (g : ℕ → ℝ) : Ut s 1 (fun b => dl (sh b) p*g (mm b)) a = Sf s (sh a) p*g (mm a) := by
  have : Du s (fun b => dl (sh b) p*g (mm b)) a = Ds s (sh a) p*g (mm a)*∑ b ∈ range N0, if sh b = p ∧ mm b = mm a then 1 else 0 := by
    rw [Du, mul_sum]; refine sum_congr rfl fun b hb => ?_
    --> b : ℕ;  hb : b ∈ range N0
    --> ⊢ Do s a b * (dl (sh b) p * g (mm b)) = Ds s (sh a) p * g (mm a) * if sh b = p ∧ mm b = mm a then 1 else 0
    rw [Do_eq s ha ((mem_range.1 hb).trans_le N0B), dl_comm]
    --> ⊢ Ds s (sh a) (sh b) * dl (mm b) (mm a) * (dl (sh b) p * g (mm b)) = …
    by_cases e : sh b = p <;> by_cases f : mm b = mm a <;> simp [dl, e, f]
  rw [Ut, this, Sf_eq]
  --> ⊢ dl (sh a) p * g (mm a) + 1 * (Ds s (sh a) p * g (mm a) * ∑ b ∈ range N0, if sh b = p ∧ mm b = mm a then 1 else 0) = (dl (sh a) p + Ds s (sh a) p) * g (mm a)
  by_cases z : Ds s (sh a) p = 0; /-> z : Ds s (sh a) p = 0 -/ simp [z]
  --> z : ¬Ds s (sh a) p = 0
  obtain ⟨e, -, l⟩ := Ds_ne z
  --> e : ls (sh a) = ls p;  l : p < SZ
  have m := mm_lt ha; rw [e] at m
  --> m : mm a < 2 * ls p + 1
  have o := off_NB hp m
  --> o : off p + mm a < NB
  rw [sum_congr rfl fun b hb => if_congr (sum_sh hp m ((mem_range.1 hb).trans_le N0B)) rfl rfl, sum_ite_eq', if_pos]; /-> ⊢ dl (sh a) p * g (mm a) + 1 * (Ds s (sh a) p * g (mm a) * 1) = (dl (sh a) p + Ds s (sh a) p) * g (mm a) -/ ring
  --> ⊢ off p + mm a ∈ range N0
  rw [mem_range, N0_iff o, ((sum_sh hp m o).2 rfl).1]; /-> ⊢ p < SZ -/ exact l
lemma UU_EE (s M : ℕ) {B j : ℕ} (hB : B < 29) (hj : j < chn B) {i : I2} (hi : i ∈ NN) :
    UU s (EE B M (cp B j) (cq B j)) i = ∑ k ∈ range (chn B), Sf s (cp B k) (cp B j)*Sf s (cq B k) (cq B j)*EE B M (cp B k) (cq B k) i := by
  obtain ⟨hp, hq, v, -⟩ := Fa2.ch1 B hB j hj
  --> hp : cp B j < SP;  hq : cq B j < SP;  v : vl B (ls (cp B j)) (ls (cq B j)) = 1
  generalize cp B j = p at *; generalize cq B j = q at *
  --> p : ℕ;  hp : p < SP;  q : ℕ;  hq : q < SP;  v : vl B (ls p) (ls q) = 1
  --> ⊢ UU s (EE B M p q) i = ∑ k ∈ range (chn B), Sf s (cp B k) p * Sf s (cq B k) q * EE B M (cp B k) (cq B k) i
  obtain ⟨ha, hb⟩ := NN_mem.1 hi
  --> ha : i.1 < NB;  hb : i.2 < NB
  have e (a b : ℕ) : EE B M p q (a,b) = dl (sh b) q*(dl (sh a) p*Cd B M (ls p) (ls q) (mm a) (mm b)) := by
    by_cases e : sh a = p <;> by_cases f : sh b = q <;> simp [EE, dl, e, f]
  have f (a : ℕ) := Ut_sh s (hq.trans_le SPB) hb fun m => dl (sh a) p*Cd B M (ls p) (ls q) (mm a) m
  --> f : ∀ (a : ℕ), Ut s 1 (fun b => dl (sh b) q * (dl (sh a) p * Cd B M (ls p) (ls q) (mm a) (mm b))) i.2 = Sf s (sh i.2) q * (dl (sh a) p * Cd B M (ls p) (ls q) (mm a) (mm i.2))
  simp only [UU, e, f, mul_left_comm (Sf s (sh i.2) q)]
  --> ⊢ Ut s 1 (fun a => dl (sh a) p * (Sf s (sh i.2) q * Cd B M (ls p) (ls q) (mm a) (mm i.2))) i.1 = …
  rw [Ut_sh s (hp.trans_le SPB) ha fun m => Sf s (sh i.2) q*Cd B M (ls p) (ls q) m (mm i.2), ← mul_assoc]
  --> ⊢ Sf s (sh i.1) p * Sf s (sh i.2) q * Cd B M (ls p) (ls q) (mm i.1) (mm i.2) = …
  by_cases z : Sf s (sh i.1) p*Sf s (sh i.2) q = 0
  --> z : Sf s (sh i.1) p * Sf s (sh i.2) q = 0
  · rw [z, zero_mul, sum_eq_zero]; intro k _; rw [EE]; split_ifs with h
    --> k : ℕ;  a✝ : k ∈ range (chn B);  h : sh i.1 = cp B k ∧ sh i.2 = cq B k
    --> ⊢ Sf s (cp B k) p * Sf s (cq B k) q * Cd B M (ls (cp B k)) (ls (cq B k)) (mm i.1) (mm i.2) = 0
    rw [← h.1, ← h.2, z, zero_mul]; /-> k : ℕ;  a✝ : k ∈ range (chn B);  h : ¬(sh i.1 = cp B k ∧ sh i.2 = cq B k)  ⊢ Sf s (cp B k) p * Sf s (cq B k) q * 0 = 0 -/ simp
  --> z : ¬Sf s (sh i.1) p * Sf s (sh i.2) q = 0
  obtain ⟨a1, a2⟩ := Sf_ne (left_ne_zero_of_mul z) hp
  --> a1 : ls (sh i.1) = ls p;  a2 : sh i.1 < SP
  obtain ⟨b1, b2⟩ := Sf_ne (right_ne_zero_of_mul z) hq
  --> b1 : ls (sh i.2) = ls q;  b2 : sh i.2 < SP
  obtain ⟨c1, c2, c3⟩ := (Fa2.ch2 B hB _ a2 _ b2).resolve_left (by rw [a1, b1]; /-> ⊢ ¬vl B (ls p) (ls q) ≠ 1 -/ simpa using v)
  --> c1 : cid B (sh i.1) (sh i.2) < chn B;  c2 : cp B (cid B (sh i.1) (sh i.2)) = sh i.1
  --> c3 : cq B (cid B (sh i.1) (sh i.2)) = sh i.2
  rw [sum_eq_single_of_mem _ (mem_range.2 c1)]; /-> ⊢ … = Sf s (cp B (cid B (sh i.1) (sh i.2))) p * Sf s (cq B (cid B (sh i.1) (sh i.2))) q * EE B M (cp B (cid B (sh i.1) (sh i.2))) (cq B (cid B (sh i.1) (sh i.2))) i -/ simp [c2, c3, EE, a1, b1]
  --> ⊢ ∀ b ∈ range (chn B), b ≠ cid B (sh i.1) (sh i.2) → Sf s (cp B b) p * Sf s (cq B b) q * EE B M (cp B b) (cq B b) i = 0
  intro k hk n; rw [EE, if_neg, mul_zero]; intro h
  --> k : ℕ;  hk : k ∈ range (chn B);  n : k ≠ cid B (sh i.1) (sh i.2)
  --> h : sh i.1 = cp B k ∧ sh i.2 = cq B k  ⊢ False
  rw [h.1, h.2, (Fa2.ch1 B hB k (mem_range.1 hk)).2.2.2.1] at n; /-> n : k ≠ k -/ exact n rfl
lemma Ut_sum {α : Type} (s : ℕ) (t : Finset α) (x : α → ℝ) (f : α → ℕ → ℝ) (a : ℕ) : Ut s 1 (fun b => ∑ k ∈ t, x k*f k b) a = ∑ k ∈ t, x k*Ut s 1 (f k) a := by
  simp only [Ut, Du, one_mul, mul_add, sum_add_distrib, mul_sum]; rw [sum_comm]; /-> ⊢ ∑ k ∈ t, x k * f k a + ∑ y ∈ t, ∑ x_1 ∈ range N0, Do s a x_1 * (x y * f y x_1) = ∑ k ∈ t, x k * f k a + ∑ x_1 ∈ t, ∑ i ∈ range N0, x x_1 * (Do s a i * f x_1 i) -/ simp only [mul_left_comm]
lemma Ut_cg (s : ℕ) {f g : ℕ → ℝ} {a : ℕ} (ha : a < NB) (h : ∀ a < NB, f a = g a) : Ut s 1 f a = Ut s 1 g a := by
  rw [Ut, Ut, Du, Du, h a ha, sum_congr rfl fun b hb => by rw [h b ((mem_range.1 hb).trans_le N0B)]]
lemma Syn_W (s : ℕ) {x : Jt → ℝ} {u : I2 → ℝ} (h : ∀ i ∈ NN, Syn chn LP x i = u i) {i : I2} (hi : i ∈ NN) :
    Syn chn (LW s 1) x i = UU s u i-u i ∧ Syn chn (LW s 0) x i = u i-lam s*(UU s u i-u i) := by
  have a : UU s u i = ∑ a ∈ Ix chn, x a*UU s (Fv LP a) i := by
    have : UU s u i = UU s (Syn chn LP x) i := Ut_cg s (NN_mem.1 hi).1 fun a ha => Ut_cg s (NN_mem.1 hi).2 fun b hb => (h _ (NN_mem.2 ⟨ha, hb⟩)).symm
    rw [this]; /-> ⊢ UU s (Syn chn LP x) i = ∑ a ∈ Ix chn, x a * UU s (Fv LP a) i -/ simp only [UU, Syn, Ut_sum]
  have b (a : Jt) (ha : a ∈ Ix chn) : Fv (LW s 1) a i = UU s (Fv LP a) i-Fv LP a i ∧ Fv (LW s 0) a i = Fv LP a i-lam s*(UU s (Fv LP a) i-Fv LP a i) := by
    obtain ⟨hB, -, hj⟩ := Ix_mem.1 ha
    --> hB : a.fst.fst < 29;  hj : a.snd < chn a.fst.fst
    have e : UU s (Fv LP a) i = _ := UU_EE s a.1.2 hB hj hi
    --> e : UU s (Fv LP a) i = ∑ k ∈ range (chn a.fst.fst), Sf s (cp a.fst.fst k) (cp a.fst.fst a.snd) * Sf s (cq a.fst.fst k) (cq a.fst.fst a.snd) * EE a.fst.fst a.fst.snd (cp a.fst.fst k) (cq a.fst.fst k) i
    have f : Fv LP a i = ∑ k ∈ range (chn a.1.1), ndl k a.2*EE a.1.1 a.1.2 (cp a.1.1 k) (cq a.1.1 k) i := by simp [ndl_eq, dl, hj, Fv, Lv, LP]
    rw [e, f]; simp only [Fv, Lv, LW, Wm, dm, mul_sum, ← sum_sub_distrib, if_true, one_ne_zero, if_false]
    constructor <;> exact sum_congr rfl fun _ _ => by ring
  rw [a, ← h i hi]; simp only [Syn, mul_sum, ← sum_sub_distrib]
  --> ⊢ ∑ a ∈ Ix chn, x a * Fv (LW s 1) a i = ∑ x_1 ∈ Ix chn, (x x_1 * UU s (Fv LP x_1) i - x x_1 * Fv LP x_1 i) ∧ ∑ a ∈ Ix chn, x a * Fv (LW s 0) a i = ∑ x_1 ∈ Ix chn, (x x_1 * Fv LP x_1 i - lam s * (x x_1 * UU s (Fv LP x_1) i - x x_1 * Fv LP x_1 i))
  exact ⟨sum_congr rfl fun a ha => by rw [(b a ha).1]; ring, sum_congr rfl fun a ha => by rw [(b a ha).2]; /-> a : Jt;  ha : a ∈ Ix chn  ⊢ x a * (Fv LP a i - lam s * (UU s (Fv LP a) i - Fv LP a i)) = x a * Fv LP a i - lam s * (x a * UU s (Fv LP a) i - x a * Fv LP a i) -/ ring⟩
lemma Syn_Pz (x : Jt → ℝ) {i : I2} (hi : i ∈ NN) (h : ¬(i.1 < NP ∧ i.2 < NP)) : Syn chn LP x i = 0 := sum_eq_zero fun a ha => by
  --> ⊢ x a * Fv LP a i = 0
  obtain ⟨hB, -, hj⟩ := Ix_mem.1 ha
  --> hB : a.fst.fst < 29;  hj : a.snd < chn a.fst.fst
  obtain ⟨hp, hq, -⟩ := Fa2.ch1 _ hB _ hj
  --> hp : cp a.fst.fst a.snd < SP;  hq : cq a.fst.fst a.snd < SP
  rw [NP_iff (NN_mem.1 hi).1, NP_iff (NN_mem.1 hi).2] at h
  --> h : ¬(sh i.1 < SP ∧ sh i.2 < SP)
  simp only [Fv, Lv, LP, EE]; /-> ⊢ (x a * if sh i.1 = cp a.fst.fst a.snd ∧ sh i.2 = cq a.fst.fst a.snd then Cd a.fst.fst a.fst.snd (ls (cp a.fst.fst a.snd)) (ls (cq a.fst.fst a.snd)) (mm i.1) (mm i.2) else 0) = 0 -/ rw [if_neg (by omega), mul_zero]
lemma Syn_Az (s e : ℕ) (x : Jt → ℝ) {i : I2} (h : sh i.1 < SZ ∨ sh i.2 < SZ ∨ (sh i.1 < SP ∧ sh i.2 < SP)) (hs : s < 2) (he : e < 2) : Syn cho (LA s e) x i = 0 := sum_eq_zero fun a ha => by
  --> ⊢ x a * Fv (LA s e) a i = 0
  obtain ⟨hB, -, hj⟩ := Ix_mem.1 ha
  --> hB : a.fst.fst < 29;  hj : a.snd < cho a.fst.fst
  simp only [Fv, Lv, LA, LA0]; refine mul_eq_zero_of_right _ (sum_eq_zero fun g _ => sum_eq_zero fun k _ => sum_eq_zero fun l _ => ?_)
  --> g : ℕ;  x✝² : g ∈ range (gnb a.fst.fst);  k : ℕ;  x✝¹ : k ∈ range (nb (gl1 a.fst.fst g));  l : ℕ
  --> x✝ : l ∈ range (nb (gl2 a.fst.fst g))
  --> ⊢ Aw (vid s e a.fst.fst a.snd) g k l * EE a.fst.fst a.fst.snd (sid (gl1 a.fst.fst g) k) (sid (gl2 a.fst.fst g) l) i = 0
  simp only [EE]; split_ifs with c; swap; /-> c : ¬(sh i.1 = sid (gl1 a.fst.fst g) k ∧ sh i.2 = sid (gl2 a.fst.fst g) l)  ⊢ Aw (vid s e a.fst.fst a.snd) g k l * 0 = 0 -/ simp
  --> c : sh i.1 = sid (gl1 a.fst.fst g) k ∧ sh i.2 = sid (gl2 a.fst.fst g) l
  --> ⊢ Aw (vid s e a.fst.fst a.snd) g k l * Cd a.fst.fst a.fst.snd (ls (sid (gl1 a.fst.fst g) k)) (ls (sid (gl2 a.fst.fst g) l)) (mm i.1) (mm i.2) = 0
  rw [Aw, ((Fa2.row _ hB).2.2.2 s hs e he _ hj).1, ← c.1, ← c.2, Ao, if_pos h, zero_mul]
lemma Syn_X (s e : ℕ) (x : Jt → ℝ) (i : I2) : Syn che (LX s e) (KAx s e x) i = Syn chn LP (KAx s e x) i+Syn cho (LA s e) x i := by
  simp only [Syn, Ix_sum, ← sum_add_distrib]; refine sum_congr rfl fun b hb => ?_
  --> b : Bt;  hb : b ∈ BM
  --> ⊢ ∑ i_1 ∈ range (che b.fst), KAx s e x ⟨b, i_1⟩ * Fv (LX s e) ⟨b, i_1⟩ i = ∑ i_1 ∈ range (chn b.fst), KAx s e x ⟨b, i_1⟩ * Fv LP ⟨b, i_1⟩ i + ∑ i_1 ∈ range (cho b.fst), x ⟨b, i_1⟩ * Fv (LA s e) ⟨b, i_1⟩ i
  obtain ⟨r1, r2, -⟩ := Fa2.row _ (BM_mem.1 hb).1
  --> r1 : cho b.fst ≤ ch0 b.fst;  r2 : ch0 b.fst ≤ chn b.fst
  rw [che, sum_range_add]; refine congrArg₂ _ (sum_congr rfl fun k hk => ?_) (sum_congr rfl fun k hk => ?_) <;> rw [mem_range] at hk
  --> k : ℕ;  hk : k < chn b.fst
  --> ⊢ KAx s e x ⟨b, k⟩ * Fv (LX s e) ⟨b, k⟩ i = KAx s e x ⟨b, k⟩ * Fv LP ⟨b, k⟩ i
  · simp only [Fv, LX, hk, if_true]
  --> k : ℕ;  hk : k < cho b.fst
  --> ⊢ KAx s e x ⟨b, chn b.fst + k⟩ * Fv (LX s e) ⟨b, chn b.fst + k⟩ i = x ⟨b, k⟩ * Fv (LA s e) ⟨b, k⟩ i
  refine congrArg₂ _ ?_ (by simp [Fv, LX])
  --> ⊢ KAx s e x ⟨b, chn b.fst + k⟩ = x ⟨b, k⟩
  have c : k < chc e b.1 := by rw [chc]; /-> ⊢ k < if e = 0 then chn b.fst else ch0 b.fst -/ split_ifs <;> omega
  rw [KAx, sum_eq_single_of_mem k (mem_range.2 (by dsimp only; omega))]; /-> ⊢ KAq s e ⟨b, chn b.fst + k⟩.fst.fst ⟨b, chn b.fst + k⟩.snd k * x ⟨⟨b, chn b.fst + k⟩.fst, k⟩ = x ⟨b, k⟩ -/ simp [KAq, c, ndl_eq, dl]
  --> ⊢ ∀ b_1 ∈ range (chn ⟨b, chn b.fst + k⟩.fst.fst), b_1 ≠ k → KAq s e ⟨b, chn b.fst + k⟩.fst.fst ⟨b, chn b.fst + k⟩.snd b_1 * x ⟨⟨b, chn b.fst + k⟩.fst, b_1⟩ = 0
  intro j _ n; /-> j : ℕ;  a✝ : j ∈ range (chn ⟨b, chn b.fst + k⟩.fst.fst);  n : j ≠ k  ⊢ KAq s e ⟨b, chn b.fst + k⟩.fst.fst ⟨b, chn b.fst + k⟩.snd j * x ⟨⟨b, chn b.fst + k⟩.fst, j⟩ = 0 -/ simp [KAq, ndl_eq, dl, n.symm]
def u2f (s : ℕ) (u : I2 → ℝ) (i : I2) : ℝ := DQ s u i+DQ s (fun j => u j.swap) i.swap
lemma UU_sp (s : ℕ) (u : I2 → ℝ) (i : I2) : UU s u i = u i+(UU s (cutP u) i-cutP u i)+u2f s u i := by
  have h (b : ℕ) (hb : b ∈ range N0) : b < NP := (mem_range.1 hb).trans_le N0P
  have a (a b : ℕ) : Du s (fun d => cutP u (a,d)) b = if a < NP then Du s (fun d => u (a,d)) b else 0 := by
    unfold Du; split_ifs with g
    --> g : a < NP
    --> ⊢ ∑ b_1 ∈ range N0, Do s b b_1 * (fun d => cutP u (a, d)) b_1 = ∑ b_1 ∈ range N0, Do s b b_1 * (fun d => u (a, d)) b_1
    exacts [sum_congr rfl fun d hd => by simp [cutP, g, h d hd], by simp [cutP, g]]
  have b : Du s (fun c => Ut s 1 (fun d => cutP u (c,d)) i.2) i.1 = Du s (fun c => Ut s 1 (fun d => u (c,d)) i.2) i.1-DQ s (fun j => u j.swap) i.swap := by
    rw [Du, Du, DQ]; simp only [Prod.fst_swap, Prod.snd_swap, Ut, a]; by_cases g : i.2 < NP
    --> g : i.2 < NP
    --> ⊢ ∑ x ∈ range N0, Do s i.1 x * (cutP u (x, i.2) + 1 * if x < NP then Du s (fun d => u (x, d)) i.2 else 0) = ∑ b ∈ range N0, Do s i.1 b * (u (b, i.2) + 1 * Du s (fun d => u (b, d)) i.2) - if i.2 < NP then 0 else ∑ x ∈ range N0, Do s i.1 x * u (i.2, x).swap
    · rw [if_pos g, sub_zero]; /-> ⊢ ∑ x ∈ range N0, Do s i.1 x * (cutP u (x, i.2) + 1 * if x < NP then Du s (fun d => u (x, d)) i.2 else 0) = ∑ b ∈ range N0, Do s i.1 b * (u (b, i.2) + 1 * Du s (fun d => u (b, d)) i.2) -/ exact sum_congr rfl fun d hd => by simp [cutP, g, h d hd]
    --> g : ¬i.2 < NP
    --> ⊢ ∑ x ∈ range N0, Do s i.1 x * (cutP u (x, i.2) + 1 * if x < NP then Du s (fun d => u (x, d)) i.2 else 0) = ∑ b ∈ range N0, Do s i.1 b * (u (b, i.2) + 1 * Du s (fun d => u (b, d)) i.2) - if i.2 < NP then 0 else ∑ x ∈ range N0, Do s i.1 x * u (i.2, x).swap
    · rw [if_neg g, ← sum_sub_distrib]; /-> ⊢ … = ∑ x ∈ range N0, (Do s i.1 x * (u (x, i.2) + 1 * Du s (fun d => u (x, d)) i.2) - Do s i.1 x * u (i.2, x).swap) -/ exact sum_congr rfl fun d hd => by simp [cutP, g, h d hd]; /-> d : ℕ;  hd : d ∈ range N0  ⊢ Do s i.1 d * Du s (fun d_1 => u (d, d_1)) i.2 = Do s i.1 d * (u (d, i.2) + Du s (fun d_1 => u (d, d_1)) i.2) - Do s i.1 d * u (d, i.2) -/ ring
  rw [UU, UU, Ut, Ut.eq_1 s 1 (fun a => Ut s 1 _ _), b, Ut, Ut, a, u2f, DQ.eq_1 s u]
  split_ifs; ring; rw [Du]; /-> h✝ : ¬i.1 < NP  ⊢ u (i.1, i.2) + 1 * ∑ b ∈ range N0, Do s i.2 b * u (i.1, b) + 1 * Du s (fun a => Ut s 1 (fun b => u (a, b)) i.2) i.1 = u i + (cutP u (i.1, i.2) + 1 * 0 + 1 * (Du s (fun a => Ut s 1 (fun b => u (a, b)) i.2) i.1 - DQ s (fun j => u (Prod.swap j)) (Prod.swap i)) - cutP u i) + (∑ b ∈ range N0, Do s i.2 b * u (i.1, b) + DQ s (fun j => u (Prod.swap j)) (Prod.swap i)) -/ ring
lemma UU_z (s : ℕ) (u : I2 → ℝ) {i : I2} (a : ¬i.1 < N0) (b : ¬i.2 < N0) : UU s u i = u i ∧ u2f s u i = 0 := by
  simp [UU, Ut, Du, u2f, DQ, Do_z s a, Do_z s b]
lemma UU_c (s : ℕ) (u : I2 → ℝ) {i : I2} (h : ¬(i.1 < NP ∧ i.2 < NP)) : UU s (cutP u) i-cutP u i = 0 := by
  have := N0P
  --> this : N0 ≤ NP
  rcases not_and_or.1 h with h | h <;> simp [UU, Ut, Du, cutP, h, Do_z s (fun g => h (g.trans_le this))]
lemma two_u {s M : ℕ} {φ : ℕ → Fn} (hs : s < 2) (hM : NB ≤ M) (ho : ON (range M) φ) (hB : ∀ a < NB, φ a = Bm 0 a) {x : Jt → ℝ} {u : I2 → ℝ} (h : ∀ i ∈ NQ, Syn chn LP x i = u i) :
    2*∑ i ∈ NN, Syn cho (LA s 0) x i*u i+BF NN (KW (wt s 0)) (Syn cho (LA s 0) x) (Syn cho (LA s 0) x)+BF NQ (KMu s) u u
    -2*(cc s*(1+eta s))*(BF (Sq M) (KEr cou φ) (DQ s u) (DQ s u)+BF (Sq M) (KEr cou φ) (DQ s fun j => u j.swap) (DQ s fun j => u j.swap))
    ≤ (1+lam s)*BF (Sq M) (KEr cou φ) u u-lam s*BF (Sq M) (KEr cou φ) (UU s u) (UU s u) := by
  have hc (i : I2) (hi : i ∈ NN) : Syn chn LP x i = cutP u i := by
    rw [cutP]; split_ifs with g; /-> g : i.1 < NP ∧ i.2 < NP  ⊢ Syn chn LP x i = u i -/ exacts [h i (NQ_mem.2 g), Syn_Pz x hi g]
  obtain ⟨d, hd⟩ : ∃ d : I2 → ℝ, ∀ i, d i = UU s (cutP u) i-cutP u i := ⟨_, fun _ => rfl⟩
  have k (e : ℕ) (y : I2 → ℝ) : BF NN (KEr (Fe e) φ) y y = BF NN (KV e) y y := BF_ck (fun i hi j hj => by
    --> e : ℕ;  y : I2 → ℝ;  i : I2;  hi : i ∈ NN;  j : I2;  hj : j ∈ NN  ⊢ KEr (Fe e) φ i j = KV e i j
    rw [KEr, KV, hB _ (NN_mem.1 hi).1, hB _ (NN_mem.1 hi).2, hB _ (NN_mem.1 hj).1, hB _ (NN_mem.1 hj).2]) _ _
  have Z (e : ℕ) (he : e < 2) (w y : I2 → ℝ) (a : ∀ i ∈ NN, i.1 < NP ∧ i.2 < NP → w i = Syn chn (LW s e) x i) (b : ∀ i : I2, ¬i.1 < N0 → ¬i.2 < N0 → w i = y i) :
      ZZe s e x+2*∑ i ∈ NN, Syn cho (LA s e) x i*y i ≤ BF (Sq M) (KEr cou φ) w w := by
    have v := V_ineq ho hM (fun a ha => hB a ha ▸ OrS_iff.1 (Bm_s 0 a)) (Syn che (LX s e) (KAx s e x)) w
    --> v : 2 * ∑ i ∈ Sq NB, Syn che (LX s e) (KAx s e x) i * w i - BF (Sq NB) (KEr rho φ) (Syn che (LX s e) (KAx s e x)) (Syn che (LX s e) (KAx s e x)) ≤ BF (Sq M) (KEr cou φ) w w
    have k1 : BF (Sq NB) (KEr rho φ) _ _ = _ := k 1 (Syn che (LX s e) (KAx s e x))
    --> k1 : BF (Sq NB) (KEr rho φ) (Syn che (LX s e) (KAx s e x)) (Syn che (LX s e) (KAx s e x)) = BF NN (KV 1) (Syn che (LX s e) (KAx s e x)) (Syn che (LX s e) (KAx s e x))
    have : ∑ i ∈ Sq NB, Syn che (LX s e) (KAx s e x) i*w i = BF NN dl (Syn chn LP (KAx s e x)) (Syn chn (LW s e) x)+∑ i ∈ NN, Syn cho (LA s e) x i*y i := by
      rw [BF, ← sum_add_distrib]; refine sum_congr rfl fun i (hi : i ∈ NN) => ?_
      --> i : ℕ × ℕ;  hi : i ∈ NN
      --> ⊢ … = ∑ j ∈ NN, dl i j * (Syn chn LP (KAx s e x) i * Syn chn (LW s e) x j) + Syn cho (LA s e) x i * y i
      simp only [dl, ite_mul, one_mul, zero_mul, sum_ite_eq, hi, if_true]
      --> ⊢ … = Syn chn LP (KAx s e x) i * Syn chn (LW s e) x i + Syn cho (LA s e) x i * y i
      rw [Syn_X, add_mul]; refine congrArg₂ _ ?_ ?_
      --> ⊢ Syn chn LP (KAx s e x) i * w i = Syn chn LP (KAx s e x) i * Syn chn (LW s e) x i
      · by_cases g : i.1 < NP ∧ i.2 < NP; rw [a i hi g]; /-> g : ¬(i.1 < NP ∧ i.2 < NP) -/ simp [Syn_Pz _ hi g]
      --> ⊢ Syn cho (LA s e) x i * w i = Syn cho (LA s e) x i * y i
      by_cases g : ¬i.1 < N0 ∧ ¬i.2 < N0; /-> g : ¬i.1 < N0 ∧ ¬i.2 < N0 -/ rw [b i g.1 g.2]
      --> g : ¬(¬i.1 < N0 ∧ ¬i.2 < N0)
      rw [N0_iff (NN_mem.1 hi).1, N0_iff (NN_mem.1 hi).2] at g
      --> g : ¬(¬sh i.1 < SZ ∧ ¬sh i.2 < SZ)
      rw [Syn_Az s e x (by omega) hs he]; /-> ⊢ 0 * w i = 0 * y i -/ simp
    rw [ZZe]; /-> ⊢ 2 * BF NN dl (Syn chn LP (KAx s e x)) (Syn chn (LW s e) x) - BF NN (KV 1) (Syn che (LX s e) (KAx s e x)) (Syn che (LX s e) (KAx s e x)) + … ≤ BF (Sq M) (KEr cou φ) w w -/ linarith
  have z0 := Z 0 (by omega) (fun i => u i-lam s*(d i+u2f s u i)) u (fun i hi g => by rw [(Syn_W s hc hi).2, ← hd]; simp [u2f, DQ, cutP, g]) (fun i a b => by simp [hd, UU_z s _ a b])
  --> z0 : ZZe s 0 x + 2 * ∑ i ∈ NN, Syn cho (LA s 0) x i * u i ≤ BF (Sq M) (KEr cou φ) (fun i => u i - lam s * (d i + u2f s u i)) fun i => u i - lam s * (d i + u2f s u i)
  have z1 := Z 1 (by omega) (fun i => d i-eta s*u2f s u i) 0 (fun i hi g => by rw [(Syn_W s hc hi).1, ← hd]; simp [u2f, DQ, g]) (fun i a b => by simp [hd, UU_z s _ a b])
  --> z1 : ZZe s 1 x + 2 * ∑ i ∈ NN, Syn cho (LA s 1) x i * 0 i ≤ BF (Sq M) (KEr cou φ) (fun i => d i - eta s * u2f s u i) fun i => d i - eta s * u2f s u i
  simp only [Pi.zero_apply, mul_zero, sum_const_zero, add_zero] at z1
  --> z1 : ZZe s 1 x ≤ BF (Sq M) (KEr cou φ) (fun i => d i - eta s * u2f s u i) fun i => d i - eta s * u2f s u i
  have f := fin2 hs x
  --> f : BF NN (KW (wt s 0)) (Syn cho (LA s 0) x) (Syn cho (LA s 0) x) + BF NN (KMu s) (Syn chn LP x) (Syn chn LP x) ≤ ZZe s 0 x + cc s / eta s * ZZe s 1 x - (cc s + cc s / eta s) * BF NN (KV 0) (Syn chn (LW s 1) x) (Syn chn (LW s 1) x)
  have e1 : BF NN (KV 0) (Syn chn (LW s 1) x) (Syn chn (LW s 1) x) = BF (Sq M) (KEr cou φ) d d := by
    have t (i : I2) (hi : i ∈ NN) := (Syn_W s hc hi).1.trans (hd i).symm
    --> t : ∀ i ∈ NN, Syn chn (LW s 1) x i = d i
    rw [BF_cv _ t t, ← k]
    --> ⊢ BF NN (KEr (Fe 0) φ) d d = BF (Sq M) (KEr cou φ) d d
    exact BF_ss (Sq_sub hM) _ fun i _ n => (hd i).trans (UU_c s u (by rw [Sq_mem] at n; have := NPB; /-> i : ℕ × ℕ;  x✝ : i ∈ Sq M;  n : ¬(i.1 < NB ∧ i.2 < NB);  this : NP ≤ NB  ⊢ ¬(i.1 < NP ∧ i.2 < NP) -/ omega))
  have e2 : BF NN (KMu s) (Syn chn LP x) (Syn chn LP x) = BF NQ (KMu s) u u := by
    rw [← BF_cv _ h h]; /-> ⊢ BF NN (KMu s) (Syn chn LP x) (Syn chn LP x) = BF NQ (KMu s) (Syn chn LP x) (Syn chn LP x) -/ exact (BF_ss (Sq_sub NPB) _ fun i hi n => Syn_Pz x hi (by rwa [Sq_mem] at n)).symm
  have et : 0 < eta s := (Fa1.par s hs).2.1
  have c0 := cc0 hs
  --> c0 : 0 < cc s
  have e3 : (1+lam s)*BF (Sq M) (KEr cou φ) u u-lam s*BF (Sq M) (KEr cou φ) (UU s u) (UU s u) = BF (Sq M) (KEr cou φ) (fun i => u i-lam s*(d i+u2f s u i)) (fun i => u i-lam s*(d i+u2f s u i))
      +cc s/eta s*BF (Sq M) (KEr cou φ) (fun i => d i-eta s*u2f s u i) (fun i => d i-eta s*u2f s u i)-(cc s+cc s/eta s)*BF (Sq M) (KEr cou φ) d d-cc s*(1+eta s)*BF (Sq M) (KEr cou φ) (u2f s u) (u2f s u) := by
    simp only [BF, mul_sum, ← sum_add_distrib, ← sum_sub_distrib]
    refine sum_congr rfl fun i _ => sum_congr rfl fun j _ => ?_
    --> i : ℕ × ℕ;  x✝¹ : i ∈ Sq M;  j : ℕ × ℕ;  x✝ : j ∈ Sq M
    --> ⊢ (1 + lam s) * (KEr cou φ i j * (u i * u j)) - lam s * (KEr cou φ i j * (UU s u i * UU s u j)) = KEr cou φ i j * ((u i - lam s * (d i + u2f s u i)) * (u j - lam s * (d j + u2f s u j))) + cc s / eta s * (KEr cou φ i j * ((d i - eta s * u2f s u i) * (d j - eta s * u2f s u j))) - (cc s + cc s / eta s) * (KEr cou φ i j * (d i * d j)) - cc s * (1 + eta s) * (KEr cou φ i j * (u2f s u i * u2f s u j))
    rw [UU_sp s u i, UU_sp s u j, ← hd, ← hd, cc]; field_simp; /-> ⊢ KEr cou φ i j * ((1 + lam s) * u i * u j - lam s * (u i + d i + u2f s u i) * (u j + d j + u2f s u j)) * eta s = KEr cou φ i j * ((u i - lam s * (d i + u2f s u i)) * (u j - lam s * (d j + u2f s u j)) * eta s + lam s * (1 + lam s) * (d i - u2f s u i * eta s) * (d j - u2f s u j * eta s) - lam s * (1 + lam s) * d i * d j * (eta s + 1) - lam s * (1 + lam s) * u2f s u i * u2f s u j * eta s * (1 + eta s)) -/ ring
  have e4 : BF (Sq M) (KEr cou φ) (u2f s u) (u2f s u) ≤ 2*(BF (Sq M) (KEr cou φ) (DQ s u) (DQ s u)+BF (Sq M) (KEr cou φ) (DQ s fun j => u j.swap) (DQ s fun j => u j.swap)) := by
    unfold u2f; generalize DQ s u = p; generalize (DQ s fun j => u j.swap) = q
    --> p q : I2 → ℝ
    --> ⊢ (BF (Sq M) (KEr cou φ) (fun i => p i + q (Prod.swap i)) fun i => p i + q (Prod.swap i)) ≤ 2 * (BF (Sq M) (KEr cou φ) p p + BF (Sq M) (KEr cou φ) q q)
    have : BF (Sq M) (KEr cou φ) q q = BF (Sq M) (KEr cou φ) (fun i => q i.swap) (fun i => q i.swap) := by
      rw [BF, sum_swp]; refine sum_congr rfl fun i _ => ?_
      --> i : ℕ × ℕ;  x✝ : i ∈ Sq M
      --> ⊢ ∑ j ∈ Sq M, KEr cou φ i.swap j * (q i.swap * q j) = ∑ j ∈ Sq M, KEr cou φ i j * ((fun i => q i.swap) i * (fun i => q i.swap) j)
      rw [sum_swp]; refine sum_congr rfl fun j _ => ?_
      --> j : ℕ × ℕ;  x✝ : j ∈ Sq M  ⊢ KEr cou φ i.swap j.swap * (q i.swap * q j.swap) = …
      exact congrArg₂ _ (Eri_swp (ho.1 _) (ho.1 _) (ho.1 _) (ho.1 _)) rfl
    rw [this, ← sub_nonneg]; refine (V_psd ho.1 (Sq M) fun i => p i-q i.swap).trans_eq ?_
    --> ⊢ (BF (Sq M) (KEr cou φ) (fun i => p i - q i.swap) fun i => p i - q i.swap) = 2 * (BF (Sq M) (KEr cou φ) p p + BF (Sq M) (KEr cou φ) (fun i => q i.swap) fun i => q i.swap) - BF (Sq M) (KEr cou φ) (fun i => p i + q (Prod.swap i)) fun i => p i + q (Prod.swap i)
    simp only [BF, mul_sum, ← sum_add_distrib, ← sum_sub_distrib]
    --> ⊢ ∑ x ∈ Sq M, ∑ x_1 ∈ Sq M, KEr cou φ x x_1 * ((p x - q x.swap) * (p x_1 - q x_1.swap)) = ∑ x ∈ Sq M, ∑ x_1 ∈ Sq M, (2 * (KEr cou φ x x_1 * (p x * p x_1) + KEr cou φ x x_1 * (q x.swap * q x_1.swap)) - KEr cou φ x x_1 * ((p x + q x.swap) * (p x_1 + q x_1.swap)))
    exact sum_congr rfl fun i _ => sum_congr rfl fun j _ => by ring
  rw [e1, e2] at f; rw [e3]
  --> f : … + BF NQ (KMu s) u u ≤ … - (cc s + cc s / eta s) * BF (Sq M) (KEr cou φ) d d
  --> ⊢ … ≤ ((BF (Sq M) (KEr cou φ) (fun i => u i - lam s * (d i + u2f s u i)) fun i => u i - lam s * (d i + u2f s u i)) + cc s / eta s * BF (Sq M) (KEr cou φ) (fun i => d i - eta s * u2f s u i) fun i => d i - eta s * u2f s u i) - (cc s + cc s / eta s) * BF (Sq M) (KEr cou φ) d d - cc s * (1 + eta s) * BF (Sq M) (KEr cou φ) (u2f s u) (u2f s u)
  have := mul_le_mul_of_nonneg_left z1 (div_pos c0 et).le
  --> this : cc s / eta s * ZZe s 1 x ≤ cc s / eta s * BF (Sq M) (KEr cou φ) (fun i => d i - eta s * u2f s u i) fun i => d i - eta s * u2f s u i
  have := mul_le_mul_of_nonneg_left e4 (by positivity : 0 ≤ cc s*(1+eta s))
  --> this : cc s * (1 + eta s) * BF (Sq M) (KEr cou φ) (u2f s u) (u2f s u) ≤ cc s * (1 + eta s) * (2 * (BF (Sq M) (KEr cou φ) (DQ s u) (DQ s u) + BF (Sq M) (KEr cou φ) (DQ s fun j => u (Prod.swap j)) (DQ s fun j => u (Prod.swap j))))
  linarith
end Numerics
end

end
section
open MeasureTheory Filter Topology Finset
noncomputable section
lemma BF_gram {ι α : Type} [Fintype α] (s : Finset ι) {G : ι → ι → ℝ} {v : α → ι → ℝ} (h : ∀ a b, G a b = ∑ k, v k a*v k b) (x : ι → ℝ) : BF s G x x = ∑ k, (∑ a ∈ s, x a*v k a)^2 := by
  simp only [sq, sum_mul_sum]; simp only [BF, h, sum_mul]
  --> ⊢ ∑ x_1 ∈ s, ∑ x_2 ∈ s, ∑ i, v i x_1 * v i x_2 * (x x_1 * x x_2) = ∑ x_1, ∑ i ∈ s, ∑ j ∈ s, x i * v x_1 i * (x j * v x_1 j)
  rw [sum_comm (s := univ)]; refine sum_congr rfl fun a _ => ?_
  --> a : ι;  x✝ : a ∈ s
  --> ⊢ ∑ x_1 ∈ s, ∑ i, v i a * v i x_1 * (x a * x x_1) = ∑ x_1, ∑ j ∈ s, x a * v x_1 a * (x j * v x_1 j)
  rw [sum_comm]; /-> ⊢ ∑ y, ∑ x_1 ∈ s, v y a * v y x_1 * (x a * x x_1) = ∑ x_1, ∑ j ∈ s, x a * v x_1 a * (x j * v x_1 j) -/ exact sum_congr rfl fun _ _ => sum_congr rfl fun _ _ => by ring
lemma dt_gram {ι α : Type} [Fintype α] (s : Finset ι) {G : ι → ι → ℝ} {v : α → ι → ℝ} (h : ∀ a b, G a b = ∑ k, v k a*v k b) (K : ι → ι → ℝ) : dt s K G = ∑ k, BF s K (v k) (v k) := by
  simp only [dt, BF, h, mul_sum]
  --> ⊢ ∑ x ∈ s, ∑ x_1 ∈ s, ∑ i, K x x_1 * (v i x * v i x_1) = ∑ k, ∑ i ∈ s, ∑ j ∈ s, K i j * (v k i * v k j)
  rw [sum_comm (s := univ)]; /-> ⊢ ∑ x ∈ s, ∑ x_1 ∈ s, ∑ i, K x x_1 * (v i x * v i x_1) = ∑ y ∈ s, ∑ x, ∑ j ∈ s, K y j * (v x y * v x j) -/ exact sum_congr rfl fun a _ => sum_comm
lemma RDM.t2s {M N : ℕ} {γ : ℕ → ℕ → ℝ} {Γ : ℕ × ℕ → ℕ × ℕ → ℝ} (R : RDM (range M) γ Γ) (hN : N ≤ M) (h5 : 5 ≤ M) {e w : ℕ → ℝ} (h : ∀ a < N, 0 < e a ∧ 0 < w a) (m : ℕ × ℕ → ℕ × ℕ → ℝ) :
    0 ≤ ∑ t ∈ range N, e t*γ t t+∑ i ∈ Sq N, e i.1*(2*∑ o ∈ Sq 5, m i o*Γ i o+BF (Sq 5) Γ (m i) (m i)+20*(∑ q ∈ range N, w q*γ q q)*((∑ o ∈ Sq 5, m i o^2)/w i.2)) := by
  rw [sum_product, ← sum_add_distrib]; refine sum_nonneg fun t ht => ?_
  --> t : ℕ;  ht : t ∈ range N
  --> ⊢ 0 ≤ e t * γ t t + ∑ y ∈ range N, e (t, y).1 * (2 * ∑ o ∈ Sq 5, m (t, y) o * Γ (t, y) o + BF (Sq 5) Γ (m (t, y)) (m (t, y)) + (20 * ∑ q ∈ range N, w q * γ q q) * ((∑ o ∈ Sq 5, m (t, y) o ^ 2) / w (t, y).2))
  have := R.T2 (range 5) (range_mono h5) (range N) (range_mono hN) t (fun q => m (t,q)) w fun q hq => (h q (mem_range.1 hq)).2
  --> this : 0 ≤ γ t t + ∑ q ∈ range N, (2 * ∑ o ∈ range 5 ×ˢ range 5, m (t, q) o * Γ (t, q) o + BF (range 5 ×ˢ range 5) Γ (m (t, q)) (m (t, q))) + (4 * ↑(#(range 5)) * ∑ q ∈ range N, (∑ o ∈ range 5 ×ˢ range 5, m (t, q) o ^ 2) / w q) * ∑ q ∈ range N, w q * γ q q
  dsimp only; rw [← mul_sum, ← mul_add, sum_add_distrib, ← mul_sum _ _ (20*_)]
  --> ⊢ 0 ≤ e t * (γ t t + (∑ x ∈ range N, (2 * ∑ o ∈ Sq 5, m (t, x) o * Γ (t, x) o + BF (Sq 5) Γ (m (t, x)) (m (t, x))) + (20 * ∑ q ∈ range N, w q * γ q q) * ∑ i ∈ range N, (∑ o ∈ Sq 5, m (t, i) o ^ 2) / w i))
  refine mul_nonneg (h t (mem_range.1 ht)).1.le (this.trans_eq ?_)
  --> ⊢ γ t t + ∑ q ∈ range N, (2 * ∑ o ∈ range 5 ×ˢ range 5, m (t, q) o * Γ (t, q) o + BF (range 5 ×ˢ range 5) Γ (m (t, q)) (m (t, q))) + (4 * ↑(#(range 5)) * ∑ q ∈ range N, (∑ o ∈ range 5 ×ˢ range 5, m (t, q) o ^ 2) / w q) * ∑ q ∈ range N, w q * γ q q = γ t t + …
  rw [card_range]; push_cast; /-> ⊢ … + (4 * 5 * …) * ∑ q ∈ range N, w q * γ q q = … -/ ring
namespace Numerics
variable [Fa1] [Fa2]
lemma Syn_sj (u : I2 → ℝ) : ∃ x : Jt → ℝ, ∀ b ∈ NQ, Syn chn LP x b = u b := by
  refine fin_surj (Ix chn) NQ (Fv LP) (by rw [Ix_card, Fa2.cnt.1]; simp [NQ]) (fun x h => ?_) u
  --> x : Jt → ℝ;  h : ∀ b ∈ NQ, ∑ a ∈ Ix chn, x a * Fv LP a b = 0  ⊢ ∀ a ∈ Ix chn, x a = 0
  have q := (abs_le.1 (Dg_I.quad chn_le x x)).1
  --> q : -(1e-9 * (Nr chn x + Nr chn x) / 2) ≤ BF NN dl (Syn chn LP x) (Syn chn LP x) - QB chn (fun x => dl) x x
  have z (i : I2) (hi : i ∈ NN) : Syn chn LP x i = 0 := by
    by_cases g : i.1 < NP ∧ i.2 < NP; /-> g : i.1 < NP ∧ i.2 < NP -/ exacts [h i (NQ_mem.2 g), Syn_Pz x hi g]
  rw [BF_cv _ z z, QB_dl] at q; simp only [BF, mul_zero, sum_const_zero] at q
  --> q : -(1e-9 * (Nr chn x + Nr chn x) / 2) ≤ 0 - Nr chn x
  have : Nr chn x = 0 := by linarith [Nr0 chn x]
  intro a ha; /-> a : Jt;  ha : a ∈ Ix chn -/ simpa using (sum_eq_zero_iff_of_nonneg fun a _ => sq_nonneg (x a)).1 this a ha
def xo1 (o : I2) : Jt → ℝ := (Syn_sj (dl o)).choose
lemma P5 : 5 ≤ NP := by have := N0P; have := Fa2.cnt.2.2.1; /-> this✝ : N0 ≤ NP;  this : N0 = 10 -/ omega
lemma Syn_lin (n : ℕ → ℕ) (f : Fam) (t : Finset I2) (u : I2 → ℝ) (i : I2) : Syn n f (fun a => ∑ o ∈ t, u o*xo1 o a) i = ∑ o ∈ t, u o*Syn n f (xo1 o) i := by
  simp only [Syn, sum_mul, mul_sum, mul_assoc]; /-> ⊢ ∑ x ∈ Ix n, ∑ x_1 ∈ t, u x_1 * (xo1 x_1 x * Fv f x i) = ∑ o ∈ t, ∑ i_1 ∈ Ix n, u o * (xo1 o i_1 * Fv f i_1 i) -/ exact sum_comm
lemma xo_sp (o : I2) {b : I2} (h : b ∈ NQ) : Syn chn LP (xo1 o) b = dl o b := (Syn_sj (dl o)).choose_spec b h
lemma Nr_le (x : Jt → ℝ) : Nr cho x ≤ 1.01*∑ b ∈ Sq 5, Syn chn LP x b^2 := by
  have q := (abs_le.1 (Dg.quad (n := cho) (fun B hB M hM C hC N hN i hi j hj => Dg_I B hB M hM C hC N hN i (hi.trans_le (cho_n hB)) j (hj.trans_le (cho_n hC))) cho_le x x)).1
  --> q : -(1e-9 * (Nr cho x + Nr cho x) / 2) ≤ BF NN dl (Syn cho LP x) (Syn cho LP x) - QB cho (fun x => dl) x x
  have z (i : I2) (hi : i ∈ NN) : Syn cho LP x i = if i ∈ Sq 5 then Syn chn LP x i else 0 := by
    have a := Fa2.cnt.2.2.2 _ (NN_mem.1 hi).1
    --> a : i.1 < 5 ∧ sh i.1 < 3 ∨ 5 ≤ i.1 ∧ 3 ≤ sh i.1
    have b := Fa2.cnt.2.2.2 _ (NN_mem.1 hi).2
    --> b : i.2 < 5 ∧ sh i.2 < 3 ∨ 5 ≤ i.2 ∧ 3 ≤ sh i.2
    simp only [Syn, Ix_sum, Sq_mem, Fv, Lv, LP]; split_ifs with g
    --> g : i.1 < 5 ∧ i.2 < 5
    --> ⊢ ∑ x_1 ∈ BM, ∑ x_2 ∈ range (cho x_1.fst), x ⟨x_1, x_2⟩ * EE x_1.fst x_1.snd (cp x_1.fst x_2) (cq x_1.fst x_2) i = ∑ x_1 ∈ BM, ∑ x_2 ∈ range (chn x_1.fst), x ⟨x_1, x_2⟩ * EE x_1.fst x_1.snd (cp x_1.fst x_2) (cq x_1.fst x_2) i
    · refine sum_congr rfl fun B hB => sum_subset (range_mono (cho_n (BM_mem.1 hB).1)) fun k hk n => ?_
      --> B : Bt;  hB : B ∈ BM;  k : ℕ;  hk : k ∈ range (chn B.fst);  n : k ∉ range (cho B.fst)
      --> ⊢ x ⟨B, k⟩ * EE B.fst B.snd (cp B.fst k) (cq B.fst k) i = 0
      rw [mem_range] at hk n; have := (Fa2.ch1 _ (BM_mem.1 hB).1 k hk).2.2.2.2
      --> hk : k < chn B.fst;  n : ¬k < cho B.fst
      --> this : k < cho B.fst ∧ cp B.fst k < 3 ∧ cq B.fst k < 3 ∨ cho B.fst ≤ k ∧ (3 ≤ cp B.fst k ∨ 3 ≤ cq B.fst k)
      rw [EE, if_neg (by omega), mul_zero]
    --> g : ¬(i.1 < 5 ∧ i.2 < 5)
    --> ⊢ ∑ x_1 ∈ BM, ∑ x_2 ∈ range (cho x_1.fst), x ⟨x_1, x_2⟩ * EE x_1.fst x_1.snd (cp x_1.fst x_2) (cq x_1.fst x_2) i = 0
    · refine sum_eq_zero fun B hB => sum_eq_zero fun k hk => ?_
      --> B : Bt;  hB : B ∈ BM;  k : ℕ;  hk : k ∈ range (cho B.fst)
      --> ⊢ x ⟨B, k⟩ * EE B.fst B.snd (cp B.fst k) (cq B.fst k) i = 0
      rw [mem_range] at hk; have := (Fa2.ch1 _ (BM_mem.1 hB).1 k (hk.trans_le (cho_n (BM_mem.1 hB).1))).2.2.2.2
      --> hk : k < cho B.fst
      --> this : k < cho B.fst ∧ cp B.fst k < 3 ∧ cq B.fst k < 3 ∨ cho B.fst ≤ k ∧ (3 ≤ cp B.fst k ∨ 3 ≤ cq B.fst k)
      rw [EE, if_neg (by omega), mul_zero]
  have : BF NN dl (Syn cho LP x) (Syn cho LP x) = ∑ b ∈ Sq 5, Syn chn LP x b^2 := by
    have S : Sq 5 ⊆ NN := Sq_sub (P5.trans NPB)
    rw [← BF_ss S _ fun i hi n => by rw [z i hi, if_neg n]]
    --> ⊢ BF (Sq 5) dl (Syn cho LP x) (Syn cho LP x) = ∑ b ∈ Sq 5, Syn chn LP x b ^ 2
    refine sum_congr rfl fun i hi => ?_
    --> i : ℕ × ℕ;  hi : i ∈ Sq 5
    --> ⊢ ∑ j ∈ Sq 5, dl i j * (Syn cho LP x i * Syn cho LP x j) = Syn chn LP x i ^ 2
    simp only [dl, ite_mul, one_mul, zero_mul, sum_ite_eq, hi, if_true, z i (S hi), sq]
  rw [this, QB_dl] at q; /-> q : -(1e-9 * (Nr cho x + Nr cho x) / 2) ≤ ∑ b ∈ Sq 5, Syn chn LP x b ^ 2 - Nr cho x -/ linarith [Nr0 cho x]
def AoK (s : ℕ) (i o : I2) : ℝ := Syn cho (LA s 0) (xo1 o) i
lemma ex_x (s : ℕ) (u : I2 → ℝ) : ∃ x : Jt → ℝ, (∀ i ∈ NQ, Syn chn LP x i = u i) ∧ Syn cho (LA s 0) x = fun i => ∑ o ∈ Sq 5, AoK s i o*u o := by
  have S : Sq 5 ⊆ NQ := Sq_sub P5
  refine ⟨fun a => ∑ o ∈ NQ, u o*xo1 o a, fun i hi => ?_, funext fun i => ?_⟩ <;> rw [Syn_lin]
  --> i : I2;  hi : i ∈ NQ  ⊢ ∑ o ∈ NQ, u o * Syn chn LP (xo1 o) i = u i
  · simp only [xo_sp _ hi, dl, mul_ite, mul_one, mul_zero, sum_ite_eq', hi, if_true]
  --> i : I2  ⊢ ∑ o ∈ NQ, u o * Syn cho (LA s 0) (xo1 o) i = ∑ o ∈ Sq 5, AoK s i o * u o
  rw [← sum_subset S]; /-> ⊢ ∑ x ∈ Sq 5, u x * Syn cho (LA s 0) (xo1 x) i = ∑ o ∈ Sq 5, AoK s i o * u o -/ exact sum_congr rfl fun _ _ => mul_comm _ _
  --> ⊢ ∀ x ∈ NQ, x ∉ Sq 5 → u x * Syn cho (LA s 0) (xo1 x) i = 0
  intro o _ n; have l := Nr_le (xo1 o)
  --> o : ℕ × ℕ;  a✝ : o ∈ NQ;  n : o ∉ Sq 5
  --> l : Nr cho (xo1 o) ≤ 1.01 * ∑ b ∈ Sq 5, Syn chn LP (xo1 o) b ^ 2
  --> ⊢ u o * Syn cho (LA s 0) (xo1 o) i = 0
  rw [sum_eq_zero fun b hb => by rw [xo_sp _ (S hb), dl, if_neg (by rintro rfl; exact n hb)]; simp] at l
  --> l : Nr cho (xo1 o) ≤ 1.01 * 0
  have : Nr cho (xo1 o) = 0 := by linarith [Nr0 cho (xo1 o)]
  refine mul_eq_zero_of_right _ (sum_eq_zero fun a ha => mul_eq_zero_of_left ?_ _)
  --> a : Jt;  ha : a ∈ Ix cho  ⊢ xo1 o a = 0
  simpa using (sum_eq_zero_iff_of_nonneg fun a _ => sq_nonneg (xo1 o a)).1 this a ha
lemma xo_le (z : Jt → ℝ) : ∑ o ∈ Sq 5, (∑ a ∈ Ix cho, xo1 o a*z a)^2 ≤ 1.01*Nr cho z := by
  obtain ⟨t, ht⟩ : ∃ t : I2 → ℝ, ∀ o, ∑ a ∈ Ix cho, xo1 o a*z a = t o := ⟨_, fun _ => rfl⟩
  have l := Nr_le fun a => ∑ o ∈ Sq 5, t o*xo1 o a
  --> l : (Nr cho fun a => ∑ o ∈ Sq 5, t o * xo1 o a) ≤ 1.01 * ∑ b ∈ Sq 5, Syn chn LP (fun a => ∑ o ∈ Sq 5, t o * xo1 o a) b ^ 2
  rw [sum_congr rfl (g := fun b => t b^2) fun b hb => by
    --> b : I2;  hb : b ∈ Sq 5  ⊢ Syn chn LP (fun a => ∑ o ∈ Sq 5, t o * xo1 o a) b ^ 2 = t b ^ 2
    rw [Syn_lin]; simp only [xo_sp _ (Sq_sub P5 hb), dl, mul_ite, mul_one, mul_zero, sum_ite_eq', hb, if_true]] at l
  --> l : (Nr cho fun a => ∑ o ∈ Sq 5, t o * xo1 o a) ≤ 1.01 * ∑ b ∈ Sq 5, t b ^ 2
  have c : _ ≤ Nr cho _*Nr cho z := sum_mul_sq_le_sq_mul_sq (Ix cho) (fun a => ∑ o ∈ Sq 5, t o*xo1 o a) z
  --> c : (∑ i ∈ Ix cho, (∑ o ∈ Sq 5, t o * xo1 o i) * z i) ^ 2 ≤ (Nr cho fun a => ∑ o ∈ Sq 5, t o * xo1 o a) * Nr cho z
  have e : ∑ a ∈ Ix cho, (∑ o ∈ Sq 5, t o*xo1 o a)*z a = ∑ o ∈ Sq 5, t o^2 := by
    simp only [sum_mul]; rw [sum_comm]; /-> ⊢ ∑ y ∈ Sq 5, ∑ x ∈ Ix cho, t y * xo1 y x * z x = ∑ o ∈ Sq 5, t o ^ 2 -/ simp only [mul_assoc, ← mul_sum, ht, sq]
  rw [e] at c; simp only [ht]
  --> c : (∑ o ∈ Sq 5, t o ^ 2) ^ 2 ≤ (Nr cho fun a => ∑ o ∈ Sq 5, t o * xo1 o a) * Nr cho z
  --> ⊢ ∑ x ∈ Sq 5, t x ^ 2 ≤ 1.01 * Nr cho z
  have n := Nr0 cho z
  --> n : 0 ≤ Nr cho z
  have := mul_le_mul_of_nonneg_right l n
  --> this : (Nr cho fun a => ∑ o ∈ Sq 5, t o * xo1 o a) * Nr cho z ≤ (1.01 * ∑ b ∈ Sq 5, t b ^ 2) * Nr cho z
  by_contra! h; /-> h : 1.01 * Nr cho z < ∑ x ∈ Sq 5, t x ^ 2  ⊢ False -/ nlinarith
lemma kap_ge {s : ℕ} (hs : s < 2) : ∑ i ∈ NN, wt s 1 (sh i.1) (sh i.2)*∑ o ∈ Sq 5, AoK s i o^2 ≤ kap s/10 := by
  have D := Dg_A (u := 1) (m := 10000000000) (δ := 1e-9) hs (fun p hp q hq => ((Fa2.txb p hp s hs).2.2.2 q hq).2) (by norm_num) (by norm_num)
  --> D : Dg (KW (wt s 1)) cho (LA s 0) (LA s 0) (AWt s 1) 1e-9
  calc _ ≤ ∑ i ∈ NN, wt s 1 (sh i.1) (sh i.2)*(1.01*Nr cho fun a => Fv (LA s 0) a i) := sum_le_sum fun i hi => mul_le_mul_of_nonneg_left (xo_le _) (by
        --> i : I2;  hi : i ∈ NN  ⊢ 0 ≤ wt s 1 (sh i.1) (sh i.2)
        obtain ⟨a, b, -⟩ := Fa2.txb _ (sh_lt (NN_mem.1 hi).1) s hs
        --> a : 0 < ee s (sh i.1);  b : 0 < ww s (sh i.1)
        obtain ⟨c, d, -⟩ := Fa2.txb _ (sh_lt (NN_mem.1 hi).2) s hs
        --> c : 0 < ee s (sh i.2);  d : 0 < ww s (sh i.2)
        rw [wt]; /-> ⊢ 0 ≤ if sh i.1 < SZ ∨ sh i.2 < SZ ∨ sh i.1 < SP ∧ sh i.2 < SP then 0 else if 1 = 0 then 1 / (ee s (sh i.1) + ee s (sh i.2)) else (ee s (sh i.1) / ww s (sh i.2) + ee s (sh i.2) / ww s (sh i.1)) / (ee s (sh i.1) + ee s (sh i.2)) ^ 2 -/ split_ifs <;> positivity)
    _ = 1.01*∑ a ∈ Ix cho, BF NN (KW (wt s 1)) (Fv (LA s 0) a) (Fv (LA s 0) a) := by
        simp only [Nr, mul_sum]; rw [sum_comm]; refine sum_congr rfl fun a _ => ?_
        --> a : Jt;  x✝ : a ∈ Ix cho
        --> ⊢ ∑ x ∈ NN, wt s 1 (sh x.1) (sh x.2) * (1.01 * Fv (LA s 0) a x ^ 2) = 1.01 * …
        rw [BF, mul_sum]; refine sum_congr rfl fun i hi => ?_
        --> i : I2;  hi : i ∈ NN
        --> ⊢ wt s 1 (sh i.1) (sh i.2) * (1.01 * Fv (LA s 0) a i ^ 2) = 1.01 * ∑ j ∈ NN, KW (wt s 1) i j * (Fv (LA s 0) a i * Fv (LA s 0) a j)
        simp only [KW, dl, ite_mul, one_mul, zero_mul, sum_ite_eq, hi, if_true]; /-> ⊢ … = 1.01 * (wt s 1 (sh i.1) (sh i.2) * (Fv (LA s 0) a i * Fv (LA s 0) a i)) -/ ring
    _ ≤ 1.01*∑ a ∈ Ix cho, (AWt s 1 a.1.1 a.2 a.2+1e-9) := mul_le_mul_of_nonneg_left (sum_le_sum fun a ha => by
        --> a : Jt;  ha : a ∈ Ix cho
        --> ⊢ BF NN (KW (wt s 1)) (Fv (LA s 0) a) (Fv (LA s 0) a) ≤ AWt s 1 a.fst.fst a.snd a.snd + 1e-9
        obtain ⟨b, m, j⟩ := Ix_mem.1 ha
        --> b : a.fst.fst < 29;  m : a.fst.snd < ml a.fst.fst;  j : a.snd < cho a.fst.fst
        have := (abs_le.1 (D _ b _ m _ b _ m _ j _ j)).2
        --> this : (BF NN (KW (wt s 1)) (Lv (LA s 0 a.fst.fst a.snd) a.fst.fst a.fst.snd) (Lv (LA s 0 a.fst.fst a.snd) a.fst.fst a.fst.snd) - if a.fst.fst = a.fst.fst ∧ a.fst.snd = a.fst.snd then AWt s 1 a.fst.fst a.snd a.snd else 0) ≤ 1e-9
        rw [if_pos ⟨rfl, rfl⟩] at this; unfold Fv; linarith) (by norm_num)
    _ = _ := by
        rw [Ix_sum, kap]; unfold BM; rw [sum_sigma]; simp only [sum_const, card_range, nsmul_eq_mul]; /-> ⊢ 1.01 * ∑ x ∈ range 29, ↑(ml x) * ∑ x_1 ∈ range (cho x), (AWt s 1 x x_1 x_1 + 1e-9) = (10.1 * ∑ B ∈ range 29, ↑(ml B) * ∑ j ∈ range (cho B), (AWt s 1 B j j + 1e-9)) / 10 -/ ring
lemma T2_all {s M : ℕ} {γ : ℕ → ℕ → ℝ} {Γ : I2 → I2 → ℝ} (hs : s < 2) (hM : NB ≤ M) (R : RDM (range M) γ Γ) :
    0 ≤ 2*∑ a ∈ range NB, tax s (sh a)*γ a a+∑ i ∈ NN, (2*∑ o ∈ Sq 5, AoK s i o*Γ i o+wt s 0 (sh i.1) (sh i.2)*BF (Sq 5) Γ (AoK s i) (AoK s i)) := by
  have X (a : ℕ) (ha : a < NB) := Fa2.txb _ (sh_lt ha) s hs
  --> X : ∀ a < NB, 0 < ee s (sh a) ∧ 0 < ww s (sh a) ∧ ee s (sh a) + kap s * ww s (sh a) ≤ tax s (sh a) ∧ ∀ q < SB, |wt s 0 (sh a) q| ≤ 100000 ∧ |wt s 1 (sh a) q| ≤ 10000000000
  have T := R.t2s hM (P5.trans (NPB.trans hM)) (e := fun a => ee s (sh a)) (w := fun a => ww s (sh a)) fun a ha => ⟨(X a ha).1, (X a ha).2.1⟩
  --> T : ∀ (m : ℕ × ℕ → ℕ × ℕ → ℝ), 0 ≤ ∑ t ∈ range NB, ee s (sh t) * γ t t + ∑ i ∈ Sq NB, ee s (sh i.1) * (2 * ∑ o ∈ Sq 5, m i o * Γ i o + BF (Sq 5) Γ (m i) (m i) + (20 * ∑ q ∈ range NB, ww s (sh q) * γ q q) * ((∑ o ∈ Sq 5, m i o ^ 2) / ww s (sh i.2)))
  have g0 (a : ℕ) : 0 ≤ γ a a := by obtain ⟨α, _, v, h⟩ := R.g1; rw [h]; /-> α : Type;  w✝ : Fintype α;  v : α → ℕ → ℝ;  h : ∀ (a b : ℕ), γ a b = ∑ k, v k a * v k b  ⊢ 0 ≤ ∑ k, v k a * v k a -/ exact sum_nonneg fun _ _ => mul_self_nonneg _
  have W0 : 0 ≤ ∑ q ∈ range NB, ww s (sh q)*γ q q := sum_nonneg fun a ha => mul_nonneg (X a (mem_range.1 ha)).2.1.le (g0 a)
  have W1 : ∑ q ∈ range NB, ee s (sh q)*γ q q+kap s*∑ q ∈ range NB, ww s (sh q)*γ q q ≤ ∑ a ∈ range NB, tax s (sh a)*γ a a := by
    rw [mul_sum, ← sum_add_distrib]; /-> ⊢ ∑ x ∈ range NB, (ee s (sh x) * γ x x + kap s * (ww s (sh x) * γ x x)) ≤ ∑ a ∈ range NB, tax s (sh a) * γ a a -/ exact sum_le_sum fun a ha => by linarith [mul_le_mul_of_nonneg_right (X a (mem_range.1 ha)).2.2.1 (g0 a)]
  generalize ∑ q ∈ range NB, ww s (sh q)*γ q q = W at *
  --> W : ℝ
  --> T : ∀ (m : ℕ × ℕ → ℕ × ℕ → ℝ), 0 ≤ ∑ t ∈ range NB, ee s (sh t) * γ t t + ∑ i ∈ Sq NB, ee s (sh i.1) * (… + 20 * W * …)
  --> W0 : 0 ≤ W
  --> W1 : ∑ q ∈ range NB, ee s (sh q) * γ q q + kap s * W ≤ ∑ a ∈ range NB, tax s (sh a) * γ a a
  obtain ⟨m, hm⟩ : ∃ m : I2 → I2 → ℝ, ∀ i, m i = fun o => wt s 0 (sh i.1) (sh i.2)*AoK s i o := ⟨_, fun _ => rfl⟩
  have a := T m
  --> a : 0 ≤ ∑ t ∈ range NB, ee s (sh t) * γ t t + ∑ i ∈ Sq NB, ee s (sh i.1) * (2 * ∑ o ∈ Sq 5, m i o * Γ i o + BF (Sq 5) Γ (m i) (m i) + 20 * W * ((∑ o ∈ Sq 5, m i o ^ 2) / ww s (sh i.2)))
  have b := T fun i o => m i.swap o.swap
  --> b : 0 ≤ ∑ t ∈ range NB, ee s (sh t) * γ t t + ∑ i ∈ Sq NB, ee s (sh i.1) * ((2 * ∑ o ∈ Sq 5, m i.swap o.swap * Γ i o + BF (Sq 5) Γ (fun o => m i.swap o.swap) fun o => m i.swap o.swap) + 20 * W * ((∑ o ∈ Sq 5, m i.swap o.swap ^ 2) / ww s (sh i.2)))
  rw [sum_swp (range NB)] at b
  --> b : 0 ≤ ∑ t ∈ range NB, ee s (sh t) * γ t t + ∑ i ∈ range NB ×ˢ range NB, ee s (sh i.swap.1) * ((2 * ∑ o ∈ Sq 5, m i.swap.swap o.swap * Γ i.swap o + BF (Sq 5) Γ (fun o => m i.swap.swap o.swap) fun o => m i.swap.swap o.swap) + 20 * W * ((∑ o ∈ Sq 5, m i.swap.swap o.swap ^ 2) / ww s (sh i.swap.2)))
  have e1 (i : I2) : ∑ o ∈ Sq 5, m i o.swap*Γ i.swap o = ∑ o ∈ Sq 5, m i o*Γ i o := by rw [sum_swp]; /-> ⊢ ∑ i_1 ∈ range 5 ×ˢ range 5, m i i_1.swap.swap * Γ (Prod.swap i) i_1.swap = ∑ o ∈ Sq 5, m i o * Γ i o -/ simp only [Prod.swap_swap, R.sw]
  have e2 (i : I2) : ∑ o ∈ Sq 5, m i o.swap^2 = ∑ o ∈ Sq 5, m i o^2 := by rw [sum_swp]; /-> ⊢ ∑ i_1 ∈ range 5 ×ˢ range 5, m i i_1.swap.swap ^ 2 = ∑ o ∈ Sq 5, m i o ^ 2 -/ simp only [Prod.swap_swap]
  have e3 (i : I2) : BF (Sq 5) Γ (fun o => m i o.swap) (fun o => m i o.swap) = BF (Sq 5) Γ (m i) (m i) := by
    rw [BF, sum_swp]; refine sum_congr rfl fun _ _ => ?_; rw [sum_swp]; /-> x✝¹ : ℕ × ℕ;  x✝ : x✝¹ ∈ Sq 5  ⊢ ∑ i_1 ∈ range 5 ×ˢ range 5, Γ x✝¹.swap i_1.swap * (m i x✝¹.swap.swap * m i i_1.swap.swap) = ∑ j ∈ Sq 5, Γ x✝¹ j * (m i x✝¹ * m i j) -/ simp only [Prod.swap_swap, R.sw]
  simp only [Prod.swap_swap, e1, e2, e3, Prod.fst_swap, Prod.snd_swap] at b
  --> b : 0 ≤ ∑ t ∈ range NB, ee s (sh t) * γ t t + ∑ x ∈ range NB ×ˢ range NB, ee s (sh x.2) * (2 * ∑ o ∈ Sq 5, m x o * Γ x o + BF (Sq 5) Γ (m x) (m x) + 20 * W * ((∑ o ∈ Sq 5, m x o ^ 2) / ww s (sh x.1)))
  have c := add_nonneg a b
  --> c : 0 ≤ ∑ t ∈ range NB, ee s (sh t) * γ t t + ∑ i ∈ Sq NB, ee s (sh i.1) * (2 * ∑ o ∈ Sq 5, m i o * Γ i o + BF (Sq 5) Γ (m i) (m i) + 20 * W * ((∑ o ∈ Sq 5, m i o ^ 2) / ww s (sh i.2))) + (∑ t ∈ range NB, ee s (sh t) * γ t t + ∑ x ∈ range NB ×ˢ range NB, ee s (sh x.2) * (2 * ∑ o ∈ Sq 5, m x o * Γ x o + BF (Sq 5) Γ (m x) (m x) + 20 * W * ((∑ o ∈ Sq 5, m x o ^ 2) / ww s (sh x.1))))
  rw [add_add_add_comm, ← sum_add_distrib (s := Sq NB), sum_congr (s₁ := Sq NB) (s₂ := NN) rfl (g := fun i => (2*∑ o ∈ Sq 5, AoK s i o*Γ i o+wt s 0 (sh i.1) (sh i.2)*BF (Sq 5) Γ (AoK s i) (AoK s i))+20*W*(wt s 1 (sh i.1) (sh i.2)*∑ o ∈ Sq 5, AoK s i o^2)), sum_add_distrib, ← mul_sum _ _ (20*W)] at c
  --> c : 0 ≤ ∑ t ∈ range NB, ee s (sh t) * γ t t + ∑ t ∈ range NB, ee s (sh t) * γ t t + (∑ x ∈ NN, (2 * ∑ o ∈ Sq 5, AoK s x o * Γ x o + wt s 0 (sh x.1) (sh x.2) * BF (Sq 5) Γ (AoK s x) (AoK s x)) + 20 * W * ∑ i ∈ NN, wt s 1 (sh i.1) (sh i.2) * ∑ o ∈ Sq 5, AoK s i o ^ 2)
  · linarith [mul_le_mul_of_nonneg_left (kap_ge hs) W0]
  --> c : 0 ≤ ∑ t ∈ range NB, ee s (sh t) * γ t t + ∑ t ∈ range NB, ee s (sh t) * γ t t + ∑ x ∈ Sq NB, (ee s (sh x.1) * (… + 20 * W * ((∑ o ∈ Sq 5, m x o ^ 2) / ww s (sh x.2))) + ee s (sh x.2) * (2 * ∑ o ∈ Sq 5, m x o * Γ x o + BF (Sq 5) Γ (m x) (m x) + …))
  --> ⊢ (long)
  intro i hi; rw [hm, BF_sc]; simp only [mul_pow, mul_assoc (wt _ _ _ _), ← mul_sum]
  --> i : ℕ × ℕ;  hi : i ∈ NN  ⊢ (long)
  by_cases g : sh i.1 < SZ ∨ sh i.2 < SZ ∨ (sh i.1 < SP ∧ sh i.2 < SP)
  --> g : sh i.1 < SZ ∨ sh i.2 < SZ ∨ sh i.1 < SP ∧ sh i.2 < SP  ⊢ (long)
  · simp only [wt, if_pos g, AoK, Syn_Az s 0 _ g hs (by omega)]; /-> ⊢ ee s (sh i.1) * (2 * (0 * ∑ x ∈ Sq 5, 0 * Γ i x) + 0 * (0 * BF (Sq 5) Γ (AoK s i) (AoK s i)) + 20 * W * ((0 ^ 2 * ∑ x ∈ Sq 5, 0 ^ 2) / ww s (sh i.2))) + ee s (sh i.2) * (2 * (0 * ∑ x ∈ Sq 5, 0 * Γ i x) + 0 * (0 * BF (Sq 5) Γ (AoK s i) (AoK s i)) + 20 * W * ((0 ^ 2 * ∑ x ∈ Sq 5, 0 ^ 2) / ww s (sh i.1))) = 2 * ∑ x ∈ Sq 5, 0 * Γ i x + 0 * BF (Sq 5) Γ (AoK s i) (AoK s i) + 20 * W * (0 * ∑ x ∈ Sq 5, 0 ^ 2) -/ simp
  --> g : ¬(sh i.1 < SZ ∨ sh i.2 < SZ ∨ sh i.1 < SP ∧ sh i.2 < SP)  ⊢ (long)
  obtain ⟨_, _, -⟩ := X _ (NN_mem.1 hi).1
  --> left✝¹ : 0 < ee s (sh i.1);  left✝ : 0 < ww s (sh i.1)  ⊢ (long)
  obtain ⟨_, _, -⟩ := X _ (NN_mem.1 hi).2
  --> left✝¹ : 0 < ee s (sh i.2);  left✝ : 0 < ww s (sh i.2)  ⊢ (long)
  simp only [wt, if_neg g, if_true, one_ne_zero, if_false]; field_simp; ring
lemma two_all {s M : ℕ} {φ : ℕ → Fn} {γ : ℕ → ℕ → ℝ} {Γ : I2 → I2 → ℝ} (hs : s < 2) (hM : NB ≤ M) (ho : ON (range M) φ) (hB : ∀ a < NB, φ a = Bm 0 a) (R : RDM (range M) γ Γ)
    {α β : Type} [Fintype α] [Fintype β] {v : α → I2 → ℝ} {g : β → ℕ → ℝ} (hg : ∀ a b, γ a b = ∑ k, g k a*g k b) (hv : ∀ a b, Γ a b = ∑ k, v k a*v k b) :
    dt (range NP) (Yd s) γ+dt NQ (KMu s) Γ/2-10*mu s ≤
    (1+lam s)*(∑ l, hhV s s (LC (range M) (g l) φ) (LC (range M) (g l) φ)+(∑ k, BF (Sq M) (KEr cou φ) (v k) (v k))/2)
    -lam s*(∑ l, hhV s (1-s) (LC (range M) (Ut s 1 (g l)) φ) (LC (range M) (Ut s 1 (g l)) φ)+(∑ k, BF (Sq M) (KEr cou φ) (UU s (v k)) (UU s (v k)))/2) := by
  have o := sum_le_sum (s := univ) fun l _ => oneb hs hM ho hB (g l)
  --> o : ∑ i, (BF (range NP) (Yd s) (g i) (g i) + ∑ a ∈ range NB, tax s (sh a) * (g i a * g i a) + Zt s * SF 0 pS (LC (range M) (Qu (g i)) φ) (LC (range M) (Qu (g i)) φ)) ≤ ∑ i, ((1 + lam s) * hhV s (↑s) (LC (range M) (g i) φ) (LC (range M) (g i) φ) - lam s * hhV s (1 - ↑s) (LC (range M) (Ut s 1 (g i)) φ) (LC (range M) (Ut s 1 (g i)) φ) + mu s * ∑ a ∈ range M, g i a * g i a)
  choose x x1 x2 using fun k => ex_x s (v k)
  --> x : α → Jt → ℝ;  x1 : ∀ (k : α), ∀ i ∈ NQ, Syn chn LP (x k) i = v k i
  --> x2 : ∀ (k : α), Syn cho (LA s 0) (x k) = fun i => ∑ o ∈ Sq 5, AoK s i o * v k o
  have t := sum_le_sum (s := univ) fun k _ => two_u hs hM ho hB (x1 k)
  simp only [sum_add_distrib, sum_sub_distrib, ← mul_sum, ← dt_gram _ hg, ← dt_gram _ hv, Sp_S] at o t
  --> o : dt (range NP) (Yd s) γ + ∑ x, ∑ a ∈ range NB, tax s (sh a) * (g x a * g x a) + Zt s * ∑ i, Loc (cou 0) (LC (range M) (Qu (g i)) φ) (LC (range M) (Qu (g i)) φ) ≤ (1 + lam s) * ∑ i, … - lam s * ∑ i, … + mu s * ∑ i, ∑ a ∈ range M, g i a * g i a
  rw [sum_comm, sum_comm (t := range M)] at o; simp only [← mul_sum, ← hg, R.tr] at o
  --> o : dt (range NP) (Yd s) γ + ∑ x ∈ range NB, tax s (sh x) * γ x x + … ≤ … + mu s * 10
  have P (v : α → I2 → ℝ) (hv : ∀ a b, Γ a b = ∑ k, v k a*v k b) := V_u2 s ho.1 hM hB v g fun x w => by
    --> hv✝ : ∀ (a b : I2), Γ a b = ∑ k, v✝ k a * v✝ k b
    --> x1 : ∀ (k : α), ∀ i ∈ NQ, Syn chn LP (x✝ k) i = v✝ k i
    --> x2 : ∀ (k : α), Syn cho (LA s 0) (x✝ k) = fun i => ∑ o ∈ Sq 5, AoK s i o * v✝ k o;  x w : ℕ → ℝ
    --> ⊢ ∑ k, (∑ a ∈ range N0, x a * ∑ b ∈ range M, w b * v k (b, a)) ^ 2 ≤ (2 * ∑ a ∈ range N0, x a ^ 2) * ∑ l, (∑ b ∈ range M, w b * g l b) ^ 2
    have := R.P2 (range N0) (range_mono (N0B.trans hM)) (range M) x w
    --> this : BF (range N0) (fun a c => BF (range M) (fun b d => Γ (b, a) (d, c)) w w) x x ≤ (2 * ∑ a ∈ range N0, x a ^ 2) * BF (range M) γ w w
    rwa [BF_gram _ hg, BF_gram (v := fun k a => ∑ b ∈ range M, w b*v k (b,a))] at this
    --> this : … ≤ (2 * ∑ a ∈ range N0, x a ^ 2) * ∑ k, (∑ a ∈ range M, w a * g k a) ^ 2
    --> ⊢ ∀ (a b : ℕ), BF (range M) (fun b_1 d => Γ (b_1, a) (d, b)) w w = ∑ k, (∑ b ∈ range M, w b * v k (b, a)) * ∑ b_1 ∈ range M, w b_1 * v k (b_1, b)
    intro a c; simp only [sum_mul_sum]; simp only [BF, hv, sum_mul]
    --> a c : ℕ
    --> ⊢ ∑ x ∈ range M, ∑ x_1 ∈ range M, ∑ i, v i (x, a) * v i (x_1, c) * (w x * w x_1) = ∑ x, ∑ i ∈ range M, ∑ j ∈ range M, w i * v x (i, a) * (w j * v x (j, c))
    rw [sum_comm (s := univ)]; refine sum_congr rfl fun a _ => ?_
    --> x1 : ∀ (k : α), ∀ i ∈ NQ, Syn chn LP (x✝¹ k) i = v✝ k i
    --> x2 : ∀ (k : α), Syn cho (LA s 0) (x✝¹ k) = fun i => ∑ o ∈ Sq 5, AoK s i o * v✝ k o;  x✝ : a ∈ range M
    --> ⊢ ∑ x ∈ range M, ∑ i, v i (a, a✝) * v i (x, c) * (w a * w x) = ∑ x, ∑ j ∈ range M, w a * v x (a, a✝) * (w j * v x (j, c))
    rw [sum_comm]; /-> ⊢ ∑ y, ∑ x ∈ range M, v y (a, a✝) * v y (x, c) * (w a * w x) = … -/ exact sum_congr rfl fun _ _ => sum_congr rfl fun _ _ => by ring
  --> P : ∀ (v : α → I2 → ℝ), (∀ (a b : I2), Γ a b = ∑ k, v k a * v k b) → ∑ k, BF (Sq M) (KEr cou φ) (DQ s (v k)) (DQ s (v k)) ≤ (2 * ∑ b ∈ range N0, ∑ a ∈ range N0, Do s a b * Do s a b) * ∑ l, Loc (cou 0) (LC (range M) (Qu (g l)) φ) (LC (range M) (Qu (g l)) φ)
  have p := add_le_add (P v hv) (P (fun k j => v k j.swap) fun a b => by rw [← hv, R.sw])
  --> p : ∑ k, BF (Sq M) (KEr cou φ) (DQ s (v k)) (DQ s (v k)) + ∑ k, BF (Sq M) (KEr cou φ) (DQ s fun j => v k (Prod.swap j)) (DQ s fun j => v k (Prod.swap j)) ≤ (2 * ∑ b ∈ range N0, ∑ a ∈ range N0, Do s a b * Do s a b) * ∑ l, Loc (cou 0) (LC (range M) (Qu (g l)) φ) (LC (range M) (Qu (g l)) φ) + (2 * ∑ b ∈ range N0, ∑ a ∈ range N0, Do s a b * Do s a b) * ∑ l, Loc (cou 0) (LC (range M) (Qu (g l)) φ) (LC (range M) (Qu (g l)) φ)
  have et : 0 < eta s := (Fa1.par s hs).2.1
  have c0 := cc0 hs
  --> c0 : 0 < cc s
  have p := mul_le_mul_of_nonneg_left p (by positivity : 0 ≤ cc s*(1+eta s))
  --> p : cc s * (1 + eta s) * (… + …) ≤ cc s * (1 + eta s) * (… + …)
  have z := mul_le_mul_of_nonneg_right (Fa2.ztb s hs) (sum_nonneg (s := univ) (f := fun l => Loc (cou 0) (LC (range M) (Qu (g l)) φ) (LC (range M) (Qu (g l)) φ)) fun l _ =>
    integral_nonneg fun x => mul_nonneg (inv_nonneg.2 (norm_nonneg _)) (mul_self_nonneg _))
  --> z : (4 * cc s * (1 + eta s) * ∑ b ∈ range N0, ∑ a ∈ range N0, Do s a b * Do s a b) * ∑ i, Loc (cou 0) (LC (range M) (Qu (g i)) φ) (LC (range M) (Qu (g i)) φ) ≤ Zt s * ∑ i, Loc (cou 0) (LC (range M) (Qu (g i)) φ) (LC (range M) (Qu (g i)) φ)
  have T := T2_all hs hM R
  --> T : 0 ≤ 2 * ∑ a ∈ range NB, tax s (sh a) * γ a a + ∑ i ∈ NN, (2 * ∑ o ∈ Sq 5, AoK s i o * Γ i o + wt s 0 (sh i.1) (sh i.2) * BF (Sq 5) Γ (AoK s i) (AoK s i))
  rw [sum_add_distrib, ← mul_sum] at T
  --> T : 0 ≤ … + (2 * ∑ i ∈ NN, ∑ o ∈ Sq 5, AoK s i o * Γ i o + ∑ x ∈ NN, wt s 0 (sh x.1) (sh x.2) * BF (Sq 5) Γ (AoK s x) (AoK s x))
  have e1 : ∑ k, ∑ i ∈ NN, Syn cho (LA s 0) (x k) i*v k i = ∑ i ∈ NN, ∑ o ∈ Sq 5, AoK s i o*Γ i o := by
    rw [sum_comm]; refine sum_congr rfl fun i _ => ?_
    --> i : I2;  x✝ : i ∈ NN  ⊢ ∑ x_1, Syn cho (LA s 0) (x x_1) i * v x_1 i = ∑ o ∈ Sq 5, AoK s i o * Γ i o
    simp only [x2, hv, mul_sum, sum_mul]; rw [sum_comm]; /-> ⊢ ∑ y ∈ Sq 5, ∑ x, AoK s i y * v x y * v x i = ∑ x ∈ Sq 5, ∑ i_1, AoK s i x * (v i_1 i * v i_1 x) -/ exact sum_congr rfl fun _ _ => sum_congr rfl fun _ _ => by ring
  have e2 : ∑ k, BF NN (KW (wt s 0)) (Syn cho (LA s 0) (x k)) (Syn cho (LA s 0) (x k)) = ∑ i ∈ NN, wt s 0 (sh i.1) (sh i.2)*BF (Sq 5) Γ (AoK s i) (AoK s i) := by
    simp only [BF_gram _ hv]; unfold BF; rw [sum_comm]; refine sum_congr rfl fun i hi => ?_
    --> i : I2;  hi : i ∈ NN
    --> ⊢ ∑ x_1, ∑ j ∈ NN, KW (wt s 0) i j * (Syn cho (LA s 0) (x x_1) i * Syn cho (LA s 0) (x x_1) j) = wt s 0 (sh i.1) (sh i.2) * ∑ k, (∑ a ∈ Sq 5, AoK s i a * v k a) ^ 2
    simp only [KW, dl, ite_mul, one_mul, zero_mul, sum_ite_eq, hi, if_true, x2, sq, ← mul_sum]
  rw [e1, e2] at t; rw [← dt_gram _ hv]; linarith
end Numerics
end

end
section
open MeasureTheory Filter Topology Finset
noncomputable section
section
variable {ι : Type} (s : Finset ι) (K L G : ι → ι → ℝ) (c : ℝ)
lemma dt_ar : dt s K (fun i j => L i j+G i j) = dt s K L+dt s K G := by simp only [dt, mul_add, sum_add_distrib]
lemma dt_sr : dt s K (fun i j => L i j-G i j) = dt s K L-dt s K G := by simp only [dt, mul_sub, sum_sub_distrib]
lemma dt_mr : dt s K (fun i j => c*G i j) = c*dt s K G := by simp only [dt, mul_sum, mul_left_comm]
lemma dt_al : dt s (fun i j => K i j+L i j) G = dt s K G+dt s L G := by simp only [dt, add_mul, sum_add_distrib]
lemma dt_sl : dt s (fun i j => K i j-L i j) G = dt s K G-dt s L G := by simp only [dt, sub_mul, sum_sub_distrib]
lemma dt_ml : dt s (fun i j => c*K i j) G = c*dt s K G := by simp only [dt, mul_sum, mul_assoc]
variable {s K L G}
lemma dt_cg (G : ι → ι → ℝ) (h : ∀ i ∈ s, ∀ j ∈ s, K i j = L i j) : dt s K G = dt s L G := sum_congr rfl fun i hi => sum_congr rfl fun j hj => by rw [h i hi j hj]
lemma dt_nn (hK : ∀ x, 0 ≤ BF s K x x) (hG : ∀ x, 0 ≤ BF s G x x) (sy : ∀ i j, G i j = G j i) : 0 ≤ dt s K G := by
  classical
  have X (K : ι → ι → ℝ) (hK : ∀ x, 0 ≤ BF s K x x) (x : s → ℝ) : 0 ≤ ∑ i : s, ∑ j : s, K i j*(x i*x j) := by
    have := hK fun i => if h : i ∈ s then x ⟨i,h⟩ else 0
    --> this : 0 ≤ BF s K (fun i => if h : i ∈ s then x ⟨i, h⟩ else 0) fun i => if h : i ∈ s then x ⟨i, h⟩ else 0
    simp only [BF, ← sum_coe_sort s, Finset.coe_mem, dif_pos] at this; /-> this : 0 ≤ ∑ x_1, ∑ x_2, K ↑x_1 ↑x_2 * (x ⟨↑x_1, ⋯⟩ * x ⟨↑x_2, ⋯⟩) -/ exact this
  have P : (Matrix.of fun i j : s => G i j).PosSemidef := by
    refine Matrix.PosSemidef.of_dotProduct_mulVec_nonneg (by ext i j; simp [sy i j]) fun x => (X G hG x).trans_eq ?_
    --> x : ↥s → ℝ  ⊢ ∑ i, ∑ j, G ↑i ↑j * (x i * x j) = star x ⬝ᵥ (Matrix.of fun i j => G ↑i ↑j).mulVec x
    simp only [dotProduct, Matrix.mulVec, mul_sum, star_trivial, Matrix.of_apply]; /-> ⊢ ∑ i, ∑ j, G ↑i ↑j * (x i * x j) = ∑ i, ∑ i_1, x i * (G ↑i ↑i_1 * x i_1) -/ scr
  obtain ⟨m, v, h⟩ := Matrix.posSemidef_iff_eq_sum_vecMulVec.1 P
  --> m : ℕ;  v : Fin m → ↥s → ℝ
  --> h : (Matrix.of fun i j => G ↑i ↑j) = ∑ i, Matrix.vecMulVec (v i) (star (v i))
  have h (i j : s) : G i j = ∑ k, v k i*v k j := by simpa [Matrix.sum_apply, Matrix.vecMulVec_apply] using congrFun₂ h i j
  have : dt s K G = dt univ (fun i j : s => K i j) (fun i j => G i j) := by simp only [dt, ← sum_coe_sort s]
  rw [this, dt_gram _ h]; /-> ⊢ 0 ≤ ∑ k, BF univ (fun i j => K ↑i ↑j) (v k) (v k) -/ exact sum_nonneg fun k _ => X K hK _
end
section
variable (N : ℕ) (K G : ℕ×ℕ → ℕ×ℕ → ℝ) (g : ℕ → ℕ → ℝ)
lemma dt_dr : dt (range N) g dl = ∑ a ∈ range N, g a a := sum_congr rfl fun a ha => by simp [dl, mem_range.1 ha]
lemma dt_dl : dt (range N) dl g = ∑ a ∈ range N, g a a := sum_congr rfl fun a ha => by simp [dl, mem_range.1 ha]
lemma dt_w1 : dt (Sq N) K G = dt (Sq N) (fun i j => K i.swap j) (fun i j => G i.swap j) := sum_swp _ _
lemma dt_w2 : dt (Sq N) K G = dt (Sq N) (fun i j => K i j.swap) (fun i j => G i j.swap) := sum_congr rfl fun _ _ => sum_swp _ _
lemma dt_22 : dt (Sq N) K (fun i j => dl i.2 j.2*g i.1 j.1) = dt (range N) (fun a c => ∑ b ∈ range N, K (a,b) (c,b)) g := by
  simp only [dt, sum_product, sum_mul]; refine sum_congr rfl fun a _ => ?_
  --> a : ℕ;  x✝ : a ∈ range N
  --> ⊢ ∑ x ∈ range N, ∑ x_1 ∈ range N, ∑ x_2 ∈ range N, K (a, x) (x_1, x_2) * (dl x x_2 * g a x_1) = ∑ x ∈ range N, ∑ i ∈ range N, K (a, i) (x, i) * g a x
  rw [sum_comm]; /-> ⊢ ∑ y ∈ range N, ∑ x ∈ range N, ∑ x_1 ∈ range N, K (a, x) (y, x_1) * (dl x x_1 * g a y) = … -/ exact sum_congr rfl fun c _ => sum_congr rfl fun b hb => by simp [dl, mem_range.1 hb]
lemma dt_21 : dt (Sq N) K (fun i j => dl i.2 j.1*g i.1 j.2) = dt (range N) (fun a c => ∑ b ∈ range N, K (a,b) (b,c)) g := (dt_w2 ..).trans (dt_22 N _ g)
lemma dt_12 : dt (Sq N) K (fun i j => dl i.1 j.2*g i.2 j.1) = dt (range N) (fun a c => ∑ b ∈ range N, K (b,a) (c,b)) g := (dt_w1 ..).trans (dt_22 N _ g)
lemma dt_11 : dt (Sq N) K (fun i j => dl i.1 j.1*g i.2 j.2) = dt (range N) (fun a c => ∑ b ∈ range N, K (b,a) (b,c)) g := (dt_w1 ..).trans (dt_21 N _ g)
variable {N K}
lemma dt_ph {α : Type} {Z : Finset α} {A : α → ℕ×ℕ → ℝ} (h : ∀ i ∈ Sq N, ∀ j ∈ Sq N, K i j = ∑ z ∈ Z, A z (j.1,i.1)*A z (i.2,j.2)) :
    ∑ z ∈ Z, BF (range N ×ˢ range N) G (A z) (A z) = dt (Sq N) K fun i j => G (j.1,i.1) (i.2,j.2) := by
  rw [dt_cg _ h]; simp only [dt, BF, sum_mul]; simp only [← sum_product']
  --> ⊢ ∑ x ∈ Z ×ˢ (range N ×ˢ range N) ×ˢ range N ×ˢ range N, G x.2.1 x.2.2 * (A x.1 x.2.1 * A x.1 x.2.2) = ∑ x ∈ Sq N ×ˢ Sq N ×ˢ Z, A x.2.2 (x.2.1.1, x.1.1) * A x.2.2 (x.1.2, x.2.1.2) * G (x.2.1.1, x.1.1) (x.1.2, x.2.1.2)
  refine sum_nbij' (fun (z,(c,a),(b,d)) => ((a,b),(c,d),z)) (fun ((a,b),(c,d),z) => (z,(c,a),(b,d))) (by simp +contextual) (by simp +contextual) (by simp) (by simp) fun _ _ => by dsimp only; /-> x✝¹ : α × (ℕ × ℕ) × ℕ × ℕ;  x✝ : x✝¹ ∈ Z ×ˢ (range N ×ˢ range N) ×ˢ range N ×ˢ range N  ⊢ G x✝¹.2.1 x✝¹.2.2 * (A x✝¹.1 x✝¹.2.1 * A x✝¹.1 x✝¹.2.2) = A x✝¹.1 (x✝¹.2.1.1, x✝¹.2.1.2) * A x✝¹.1 (x✝¹.2.2.1, x✝¹.2.2.2) * G (x✝¹.2.1.1, x✝¹.2.1.2) (x✝¹.2.2.1, x✝¹.2.2.2) -/ ring
end
namespace Numerics
variable [Fa1] [Fa2]
def ZZ (s f : ℕ) : Finset (Σ _ : ℕ, I2) := (range 58).sigma fun k => range (mrk s f k) ×ˢ range (ml k)
def AZ (s f : ℕ) (z : Σ _ : ℕ, I2) (i : I2) : ℝ := if vg z.1 (ls (sh i.1)) (ls (sh i.2)) = 1 then
  GF s f z.1 (mid z.1 (sh i.1) (sh i.2)) z.2.1*Gw (ls (sh i.1)*ls (sh i.1)+mm i.1) (ls (sh i.2)*ls (sh i.2)+mm i.2) (z.1/2*(z.1/2)+z.2.2) else 0
lemma PB' {a : ℕ} (h : a ∈ range NP) : a < NB := (mem_range.1 h).trans_le NPB
lemma MG_eq (i s f k j : ℕ) : MG i s f k j = ∑ r ∈ range (mrk s f k), GF s f k i r*GF s f k j r := by
  unfold MG; split_ifs with h; /-> h : i < mdn k ∧ j < mdn k  ⊢ ∑ r ∈ range (mrk s f k), GF s f k i r * GF s f k j r = ∑ r ∈ range (mrk s f k), GF s f k i r * GF s f k j r -/ rfl
  --> h : ¬(i < mdn k ∧ j < mdn k)  ⊢ 0 = ∑ r ∈ range (mrk s f k), GF s f k i r * GF s f k j r
  rcases not_and_or.1 h with h | h <;> simp only [GF, if_neg h] <;> simp
lemma TK_G (s : ℕ) {f : ℕ} (hf : f < 2) : ∀ i ∈ Sq NP, ∀ j ∈ Sq NP, TK (Rf f s) i j = ∑ z ∈ ZZ s f, AZ s f z (j.1,i.1)*AZ s f z (i.2,j.2) := by
  intro i hi j hj
  --> i : ℕ × ℕ;  hi : i ∈ Sq NP;  j : ℕ × ℕ;  hj : j ∈ Sq NP
  have a := PB' (mem_product.1 hi).1; have b := PB' (mem_product.1 hi).2; have c := PB' (mem_product.1 hj).1; have d := PB' (mem_product.1 hj).2
  --> a : i.1 < NB;  b : i.2 < NB;  c : j.1 < NB;  d : j.2 < NB
  simp only [TK, TK0, ZZ, sum_sigma, sum_product, Rv, AZ]; refine sum_congr rfl fun k hk => ?_
  --> k : ℕ;  hk : k ∈ range 58  ⊢ (long)
  by_cases v : vg k (ls (sh j.1)) (ls (sh i.1)) = 1 ∧ vg k (ls (sh i.2)) (ls (sh j.2)) = 1
  --> v : vg k (ls (sh j.1)) (ls (sh i.1)) = 1 ∧ vg k (ls (sh i.2)) (ls (sh j.2)) = 1  ⊢ (long)
  · rw [if_pos v, kr_eq (mem_range.1 hk) (ls_lt (sh_lt a)) (ls_lt (sh_lt b)) (ls_lt (sh_lt c)) (ls_lt (sh_lt d)) (mm_lt a) (mm_lt b) (mm_lt c) (mm_lt d) v, Rf, if_pos hf, RG, MG_eq, sum_mul_sum]
    exact sum_congr rfl fun _ _ => sum_congr rfl fun _ _ => by rw [if_pos v.1, if_pos v.2]; /-> x✝² : x✝³ ∈ range (mrk s f k);  x✝ : x✝¹ ∈ range (ml k)  ⊢ (long) -/ ring
  --> v : ¬(vg k (ls (sh j.1)) (ls (sh i.1)) = 1 ∧ vg k (ls (sh i.2)) (ls (sh j.2)) = 1)  ⊢ (long)
  · rw [if_neg v]; rcases not_and_or.1 v with h | h <;> simp only [if_neg h] <;> simp
lemma sum_ZZ (s : ℕ) (F : (Σ _ : ℕ, I2) → ℝ) : ∑ z ∈ ZZ s 0, (if z.1 = 0 then gcs s 0 z.2.1 else 0)*F z = ∑ r ∈ range (mrk s 0 0), gcs s 0 r*F ⟨0,r,0⟩ := by
  rw [ZZ, sum_sigma, sum_eq_single_of_mem 0 (by simp) fun b _ h => by simp [h], sum_product]; /-> ⊢ ∑ x ∈ range (mrk s 0 0), ∑ y ∈ range (ml 0), (if ⟨0, (x, y)⟩.fst = 0 then gcs s 0 ⟨0, (x, y)⟩.snd.1 else 0) * F ⟨0, (x, y)⟩ = … -/ simp [ml]
lemma same_Sa (a c : ℕ) : same a c = Sa a c := by
  unfold same Sa dl; /-> ⊢ (if ls (sh a) = ls (sh c) ∧ mm a = mm c then 1.0 else 0) = (if ls (sh a) = ls (sh c) then 1 else 0) * if mm a = mm c then 1 else 0 -/ by_cases h : ls (sh a) = ls (sh c) <;> by_cases k : mm a = mm c <;> norm_num [h, k]
variable {s M : ℕ} {γ : ℕ → ℕ → ℝ} {Γ : I2 → I2 → ℝ}
lemma YG_dt (f : ℕ) : dt (Sq NP) (TK (Rf f s)) (fun i j => dl j.1 i.2*γ i.1 j.2) = dt (range NP) (YG f s) γ := by
  refine Eq.trans (congrArg _ ?_) ((dt_21 NP _ γ).trans (dt_cg _ fun a ha c hc => ?_))
  --> ⊢ (fun i j => dl j.1 i.2 * γ i.1 j.2) = fun i j => dl i.2 j.1 * γ i.1 j.2
  · ext i j; /-> i j : ℕ × ℕ  ⊢ dl j.1 i.2 * γ i.1 j.2 = dl i.2 j.1 * γ i.1 j.2 -/ rw [dl_comm]
  --> a : ℕ;  ha : a ∈ range NP;  c : ℕ;  hc : c ∈ range NP
  --> ⊢ ∑ b ∈ range NP, TK (Rf f s) (a, b) (b, c) = YG f s a c
  · rw [YG]; /-> ⊢ ∑ b ∈ range NP, TK (Rf f s) (a, b) (b, c) = ∑ b ∈ range NP, nTK f s a b b c -/ exact sum_congr rfl fun b hb => (nTK_eq f s (PB' ha) (PB' hb) (PB' hb) (PB' hc)).symm
lemma mul_G0 (hM : NP ≤ M) (R : RDM (range M) γ Γ) : 0 ≤ dt (range NP) (YG 0 s) γ+dt (Sq NP) (TK (Rf 0 s)) Γ-2*dt (range NP) (YL s) γ+∑ r ∈ range (mrk s 0 0), gcs s 0 r^2 := by
  have := sum_nonneg (s := ZZ s 0) fun z _ => R.G0 _ (range_mono hM) (AZ s 0 z) (if z.1 = 0 then gcs s 0 z.2.1 else 0)
  --> this : 0 ≤ ∑ i ∈ ZZ s 0, (BF (range NP ×ˢ range NP) (fun i j => dl i.1 j.1 * γ i.2 j.2 + Γ (i.2, j.1) (i.1, j.2)) (AZ s 0 i) (AZ s 0 i) - (2 * if i.fst = 0 then gcs s 0 i.snd.1 else 0) * ∑ i_1 ∈ range NP ×ˢ range NP, AZ s 0 i i_1 * γ i_1.1 i_1.2 + (if i.fst = 0 then gcs s 0 i.snd.1 else 0) ^ 2)
  simp only [sum_add_distrib, sum_sub_distrib, mul_assoc, ← mul_sum, sq, sum_ZZ, dt_ph _ (TK_G s two_pos), dt_ar, YG_dt, if_true] at this
  --> this : 0 ≤ (dt (range NP) (YG 0 s) γ + dt (Sq NP) (TK (Rf 0 s)) fun i j => Γ (i.1, i.2) (j.1, j.2)) - 2 * ∑ r ∈ range (mrk s 0 0), gcs s 0 r * ∑ i ∈ range NP ×ˢ range NP, AZ s 0 ⟨0, (r, 0)⟩ i * γ i.1 i.2 + ∑ x ∈ range (mrk s 0 0), gcs s 0 x * gcs s 0 x
  simp only [sq]; refine this.trans_eq (congrArg₂ (·+·) (congrArg₂ (fun y x : ℝ => y-2*x) rfl ?_) rfl)
  --> ⊢ ∑ r ∈ range (mrk s 0 0), gcs s 0 r * ∑ i ∈ range NP ×ˢ range NP, AZ s 0 ⟨0, (r, 0)⟩ i * γ i.1 i.2 = dt (range NP) (YL s) γ
  simp only [mul_sum]; rw [sum_comm, sum_product]; refine sum_congr rfl fun a ha => sum_congr rfl fun c hc => ?_
  --> a : ℕ;  ha : a ∈ range NP;  c : ℕ;  hc : c ∈ range NP
  --> ⊢ ∑ x ∈ range (mrk s 0 0), gcs s 0 x * (AZ s 0 ⟨0, (x, 0)⟩ (a, c) * γ (a, c).1 (a, c).2) = YL s a c * γ a c
  rw [YL, mul_sum, sum_mul]; refine sum_congr rfl fun r _ => ?_
  --> r : ℕ;  x✝ : r ∈ range (mrk s 0 0)
  --> ⊢ gcs s 0 r * (AZ s 0 ⟨0, (r, 0)⟩ (a, c) * γ (a, c).1 (a, c).2) = same a c * (gcs s 0 r * GF s 0 0 (mid 0 (sh a) (sh c)) r) * γ a c
  simp only [AZ, vg0, same_Sa, Sa]; split_ifs with h
  --> h : ls (sh a) = ls (sh c)
  --> ⊢ gcs s 0 r * (GF s 0 0 (mid 0 (sh a) (sh c)) r * Gw (ls (sh a) * ls (sh a) + mm a) (ls (sh c) * ls (sh c) + mm c) (0 / 2 * (0 / 2) + 0) * γ a c) = dl (ls (sh a)) (ls (sh c)) * dl (mm a) (mm c) * … * γ a c
  · have k := mm_lt (PB' ha); rw [h] at k ⊢
    --> k : mm a < 2 * ls (sh c) + 1
    --> ⊢ gcs s 0 r * (GF s 0 0 (mid 0 (sh a) (sh c)) r * Gw (ls (sh c) * ls (sh c) + mm a) (ls (sh c) * ls (sh c) + mm c) (0 / 2 * (0 / 2) + 0) * γ a c) = dl (ls (sh c)) (ls (sh c)) * dl (mm a) (mm c) * … * γ a c
    rw [show 0/2*(0/2)+0 = 0 from rfl, Gw0 (ls_lt (sh_lt (PB' hc))) k (mm_lt (PB' hc))]; simp only [dl, if_true]; /-> ⊢ gcs s 0 r * ((GF s 0 0 (mid 0 (sh a) (sh c)) r * if mm a = mm c then 1 else 0) * γ a c) = (1 * if mm a = mm c then 1 else 0) * … * γ a c -/ ring
  --> h : ¬ls (sh a) = ls (sh c)
  --> ⊢ gcs s 0 r * (0 * γ a c) = dl (ls (sh a)) (ls (sh c)) * dl (mm a) (mm c) * … * γ a c
  · simp [dl, h]
lemma mul_G1 (hM : NP ≤ M) (R : RDM (range M) γ Γ) : 0 ≤ 3*dt (range NP) (YG 1 s) γ-2*dt (Sq NP) (fun i j => TK (Rf 1 s) i j.swap) Γ-dt (Sq NP) (TK (Rf 1 s)) Γ := by
  have := sum_nonneg (s := ZZ s 1) fun z _ => R.G1 _ (range_mono hM) (AZ s 1 z)
  --> this : 0 ≤ ∑ i ∈ ZZ s 1, BF (range NP ×ˢ range NP) (fun i j => 3 * (dl i.1 j.1 * γ i.2 j.2) - 2 * Γ (i.2, j.1) (j.2, i.1) - Γ (i.2, j.1) (i.1, j.2)) (AZ s 1 i) (AZ s 1 i)
  rw [dt_ph _ (TK_G s one_lt_two)] at this; simp only [dt_sr, dt_mr, YG_dt] at this
  --> this : 0 ≤ (3 * dt (range NP) (YG 1 s) γ - 2 * dt (Sq NP) (TK (Rf 1 s)) fun i j => Γ (i.1, i.2) (j.2, j.1)) - dt (Sq NP) (TK (Rf 1 s)) fun i j => Γ (i.1, i.2) (j.1, j.2)
  rw [dt_w2]; /-> ⊢ 0 ≤ (3 * dt (range NP) (YG 1 s) γ - 2 * dt (Sq NP) (fun i j => TK (Rf 1 s) i j.swap.swap) fun i j => Γ i j.swap) - dt (Sq NP) (TK (Rf 1 s)) Γ -/ exact this
lemma TK2_psd (hs : s < 2) (u : I2 → ℝ) : 0 ≤ BF (Sq NP) (TK (Rf 2 s)) u u := by
  obtain ⟨x, h⟩ := Syn_sj u
  --> x : Jt → ℝ;  h : ∀ b ∈ NQ, Syn chn LP x b = u b
  have D : Dg (TK (Rf 2 s)) chn LP LP (fun B i j => nTB 2 s B (cp B i) (cq B i) (cp B j) (cq B j)) 1e-14 := fun B hB M hM C hC N hN i hi j hj =>
    by
      --> B : ℕ;  hB : B < 29;  M : ℕ;  hM : M < ml B;  C : ℕ;  hC : C < 29;  N : ℕ;  hN : N < ml C;  i : ℕ
      --> hi : i < chn B;  j : ℕ;  hj : j < chn C
      --> ⊢ |BF NN (TK (Rf 2 s)) (Lv (LP B i) B M) (Lv (LP C j) C N) - if B = C ∧ M = N then (fun B i j => nTB 2 s B (cp B i) (cq B i) (cp B j) (cq B j)) B i j else 0| ≤ 1e-14
      have := Dg_M (f := 2) hs (by norm_num) hB hM hC hN (ch_ok hB hi) (ch_ok hC hj) (Fa2.ch1 B hB i hi).1 (Fa2.ch1 B hB i hi).2.1 (Fa2.ch1 C hC j hj).1 (Fa2.ch1 C hC j hj).2.1
      --> this : |BF NN (TK (Rf 2 s)) (EE B M (cp B i) (cq B i)) (EE C N (cp C j) (cq C j)) - if B = C ∧ M = N then nTB 2 s B (cp B i) (cq B i) (cp C j) (cq C j) else 0| ≤ 1e-14
      by_cases e : B = C
      --> e : B = C
      · subst e; /-> hC : B < 29;  hN : N < ml B;  hj : j < chn B;  this : |BF NN (TK (Rf 2 s)) (EE B M (cp B i) (cq B i)) (EE B N (cp B j) (cq B j)) - if B = B ∧ M = N then nTB 2 s B (cp B i) (cq B i) (cp B j) (cq B j) else 0| ≤ 1e-14  ⊢ |BF NN (TK (Rf 2 s)) (Lv (LP B i) B M) (Lv (LP B j) B N) - if B = B ∧ M = N then … else 0| ≤ 1e-14 -/ exact this
      --> e : ¬B = C
      · simp only [e, false_and, if_false] at this ⊢; /-> this : |BF NN (TK (Rf 2 s)) (EE B M (cp B i) (cq B i)) (EE C N (cp C j) (cq C j)) - 0| ≤ 1e-14  ⊢ |BF NN (TK (Rf 2 s)) (Lv (LP B i) B M) (Lv (LP C j) C N) - 0| ≤ 1e-14 -/ exact this
  have a := (abs_le.1 (D.quad chn_le x x)).1
  --> a : -(1e-9 * (Nr chn x + Nr chn x) / 2) ≤ BF NN (TK (Rf 2 s)) (Syn chn LP x) (Syn chn LP x) - QB chn (fun B i j => nTB 2 s B (cp B i) (cq B i) (cp B j) (cq B j)) x x
  have b : 0 ≤ QB chn (fun B i j => nTB 2 s B (cp B i) (cq B i) (cp B j) (cq B j)) x x-0.000000001*QB chn (fun _ => dl) x x := by
    simp only [QB, mul_sum, ← sum_sub_distrib]; refine sum_nonneg fun b hb => ?_
    --> b : Bt;  hb : b ∈ BM
    --> ⊢ 0 ≤ (BF (range (chn b.fst)) (fun i j => nTB 2 s b.fst (cp b.fst i) (cq b.fst i) (cp b.fst j) (cq b.fst j)) (fun i => x ⟨b, i⟩) fun i => x ⟨b, i⟩) - 1e-9 * BF (range (chn b.fst)) dl (fun i => x ⟨b, i⟩) fun i => x ⟨b, i⟩
    have := PSD.bf (Fa2.qps _ (BM_mem.1 hb).1 s hs) fun i => x ⟨b,i⟩
    --> this : 0 ≤ BF (range (chn b.fst)) (fun i j => nTB 2 s b.fst (cp b.fst i) (cq b.fst i) (cp b.fst j) (cq b.fst j) - 1e-9 * ndl i j) (fun i => x ⟨b, i⟩) fun i => x ⟨b, i⟩
    rwa [BF_sub, BF_mul, show ndl = dl from funext₂ ndl_eq] at this
  --> b : 0 ≤ QB chn (fun B i j => nTB 2 s B (cp B i) (cq B i) (cp B j) (cq B j)) x x - 1e-9 * QB chn (fun x => dl) x x
  rw [QB_dl] at b
  --> b : 0 ≤ QB chn (fun B i j => nTB 2 s B (cp B i) (cq B i) (cp B j) (cq B j)) x x - 1e-9 * Nr chn x
  have c : BF NN (TK (Rf 2 s)) (Syn chn LP x) (Syn chn LP x) = BF (Sq NP) (TK (Rf 2 s)) u u :=
    (BF_ss (Sq_sub NPB) _ fun i hi k => Syn_Pz x hi (mt Sq_mem.2 k)).symm.trans (BF_cv _ h h)
  linarith
lemma RDM_sy (R : RDM (range M) γ Γ) : (∀ a b, γ a b = γ b a) ∧ ∀ a b, Γ a b = Γ b a := by
  obtain ⟨_, _, g, hg⟩ := R.g1; obtain ⟨_, _, v, hv⟩ := R.g2
  --> w✝³ : Type;  w✝² : Fintype w✝³;  g : w✝³ → ℕ → ℝ;  hg : ∀ (a b : ℕ), γ a b = ∑ k, g k a * g k b
  --> w✝¹ : Type;  w✝ : Fintype w✝¹;  v : w✝¹ → ℕ × ℕ → ℝ;  hv : ∀ (a b : ℕ × ℕ), Γ a b = ∑ k, v k a * v k b
  simp [hg, hv, mul_comm]
lemma mul_Q (hs : s < 2) (hM : NP ≤ M) (R : RDM (range M) γ Γ) : ∑ a ∈ range NP, YQ a s a ≤ dt (Sq NP) (TK (Rf 2 s)) Γ+dt (range NP) (fun a c => YQ a s c) γ := by
  obtain ⟨y, z⟩ := RDM_sy R
  --> y : ∀ (a b : ℕ), γ a b = γ b a;  z : ∀ (a b : I2), Γ a b = Γ b a
  have := dt_nn (TK2_psd hs) (R.Q _ (range_mono hM)) fun i j => by
    --> i j : I2
    --> ⊢ dl i.1 j.1 * (2 * dl i.2 j.2 - 2 * γ i.2 j.2) + dl i.2 j.2 * (2 * dl i.1 j.1 - 2 * γ i.1 j.1) - dl i.1 j.2 * (dl i.2 j.1 - γ i.2 j.1) - dl i.2 j.1 * (dl i.1 j.2 - γ i.1 j.2) + Γ i j = dl j.1 i.1 * (2 * dl j.2 i.2 - 2 * γ j.2 i.2) + dl j.2 i.2 * (2 * dl j.1 i.1 - 2 * γ j.1 i.1) - dl j.1 i.2 * (dl j.2 i.1 - γ j.2 i.1) - dl j.2 i.1 * (dl j.1 i.2 - γ j.1 i.2) + Γ j i
    simp only [dl_comm j.1, dl_comm j.2, y j.1, y j.2, z j]; /-> ⊢ … = dl i.1 j.1 * (2 * dl i.2 j.2 - 2 * γ i.2 j.2) + dl i.2 j.2 * (2 * dl i.1 j.1 - 2 * γ i.1 j.1) - dl i.2 j.1 * (dl i.1 j.2 - γ i.1 j.2) - dl i.1 j.2 * (dl i.2 j.1 - γ i.2 j.1) + Γ i j -/ ring
  --> this : 0 ≤ dt (Sq NP) (TK (Rf 2 s)) fun i j => dl i.1 j.1 * (2 * dl i.2 j.2 - 2 * γ i.2 j.2) + dl i.2 j.2 * (2 * dl i.1 j.1 - 2 * γ i.1 j.1) - dl i.1 j.2 * (dl i.2 j.1 - γ i.2 j.1) - dl i.2 j.1 * (dl i.1 j.2 - γ i.1 j.2) + Γ i j
  simp only [dt_ar, dt_sr] at this
  --> this : 0 ≤ ((((dt (Sq NP) (TK (Rf 2 s)) fun i j => …) + dt (Sq NP) (TK (Rf 2 s)) fun i j => …) - dt (Sq NP) (TK (Rf 2 s)) fun i j => …) - dt (Sq NP) (TK (Rf 2 s)) fun i j => …) + dt (Sq NP) (TK (Rf 2 s)) Γ
  rw [dt_11 _ _ fun a c => 2*dl a c-2*γ a c, dt_22 _ _ fun a c => 2*dl a c-2*γ a c, dt_12 _ _ fun a c => dl a c-γ a c, dt_21 _ _ fun a c => dl a c-γ a c] at this
  simp only [dt_sr, dt_mr] at this
  have e (G) := dt_cg (s := range NP) (K := fun a c => YQ a s c) (L := fun a c => ∑ b ∈ range NP, (TK (Rf 2 s) (b,a) (c,b)+TK (Rf 2 s) (a,b) (b,c)-2*TK (Rf 2 s) (b,a) (b,c)-2*TK (Rf 2 s) (a,b) (c,b))) G fun a ha c hc => by
    --> G : ℕ → ℕ → ℝ;  a : ℕ;  ha : a ∈ range NP;  c : ℕ;  hc : c ∈ range NP
    --> ⊢ YQ a s c = ∑ b ∈ range NP, (TK (Rf 2 s) (b, a) (c, b) + TK (Rf 2 s) (a, b) (b, c) - 2 * TK (Rf 2 s) (b, a) (b, c) - 2 * TK (Rf 2 s) (a, b) (c, b))
    rw [YQ]; /-> ⊢ ∑ b ∈ range NP, (nTK 2 s b a c b + nTK 2 s a b b c - 2 * nTK 2 s b a b c - 2 * nTK 2 s a b c b) = … -/ exact sum_congr rfl fun b hb => by simp only [nTK_eq, PB' ha, PB' hb, PB' hc]
  --> e : ∀ (G : ℕ → ℕ → ℝ), dt (range NP) (fun a c => YQ a s c) G = dt (range NP) (fun a c => ∑ b ∈ range NP, (TK (Rf 2 s) (b, a) (c, b) + TK (Rf 2 s) (a, b) (b, c) - 2 * TK (Rf 2 s) (b, a) (b, c) - 2 * TK (Rf 2 s) (a, b) (c, b))) G
  rw [← dt_dr NP fun a c => YQ a s c, e, e]
  --> ⊢ dt (range NP) (fun a c => ∑ b ∈ range NP, (TK (Rf 2 s) (b, a) (c, b) + TK (Rf 2 s) (a, b) (b, c) - 2 * TK (Rf 2 s) (b, a) (b, c) - 2 * TK (Rf 2 s) (a, b) (c, b))) dl ≤ dt (Sq NP) (TK (Rf 2 s)) Γ + dt (range NP) (fun a c => ∑ b ∈ range NP, (TK (Rf 2 s) (b, a) (c, b) + TK (Rf 2 s) (a, b) (b, c) - 2 * TK (Rf 2 s) (b, a) (b, c) - 2 * TK (Rf 2 s) (a, b) (c, b))) γ
  simp only [sum_add_distrib, sum_sub_distrib, ← mul_sum, dt_al, dt_sl, dt_ml]; linarith
lemma mul_k0 (hs : s < 2) (hM : NP ≤ M) (R : RDM (range M) γ Γ) :
    0 ≤ dt (Sq NP) (fun i j => dl i.2 j.2*(MS s*dl i.1 j.1-MCo s i.1 j.1)) Γ+9*dt (range NP) (MCo s) γ-18*MS s*dt (range NP) dl γ+90*MS s := by
  obtain ⟨_, _, v, hv⟩ := R.g2
  --> w✝¹ : Type;  w✝ : Fintype w✝¹;  v : w✝¹ → ℕ × ℕ → ℝ;  hv : ∀ (a b : ℕ × ℕ), Γ a b = ∑ k, v k a * v k b
  have cm {ι : Type} (s : Finset ι) (K G : ι → ι → ℝ) : dt s K G = dt s G K := by simp only [dt, mul_comm]
  rw [cm, dt_22 _ _ fun a c => MS s*dl a c-MCo s a c, cm, dt_sl, dt_ml, dt_dl, dt_dl]
  --> ⊢ 0 ≤ (MS s * ∑ a ∈ range NP, ∑ b ∈ range NP, Γ (a, b) (a, b) - dt (range NP) (MCo s) fun a c => ∑ b ∈ range NP, Γ (a, b) (c, b)) + 9 * dt (range NP) (MCo s) γ - 18 * MS s * ∑ a ∈ range NP, γ a a + 90 * MS s
  have S (t : Finset ℕ) : dt (range NP) (MCo s) (fun a c => ∑ b ∈ t, Γ (a,b) (c,b)) = ∑ b ∈ t, dt (range NP) (MCo s) fun a c => Γ (a,b) (c,b) := by
    simp only [dt, mul_sum]; rw [sum_comm (s := t)]; /-> ⊢ ∑ x ∈ range NP, ∑ x_1 ∈ range NP, ∑ i ∈ t, MCo s x x_1 * Γ (x, i) (x_1, i) = ∑ y ∈ range NP, ∑ x ∈ t, ∑ x_1 ∈ range NP, MCo s y x_1 * Γ (y, x) (x_1, x) -/ exact sum_congr rfl fun _ _ => sum_comm
  have a : dt (range NP) (MCo s) (fun a c => ∑ b ∈ range NP, Γ (a,b) (c,b)) ≤ 9*dt (range NP) (MCo s) γ := by
    rw [← dt_mr]; simp only [← R.con, S]; refine sum_le_sum_of_subset_of_nonneg (range_mono hM) fun b _ _ => ?_
    --> b : ℕ;  x✝¹ : b ∈ range M;  x✝ : b ∉ range NP  ⊢ 0 ≤ dt (range NP) (MCo s) fun a c => Γ (a, b) (c, b)
    rw [dt_gram (v := fun k a => v k (a,b)) _ fun _ _ => hv _ _]; /-> ⊢ 0 ≤ ∑ k, BF (range NP) (MCo s) (fun a => v k (a, b)) fun a => v k (a, b) -/ exact sum_nonneg fun _ _ => PSD.bf (Fa2.mcp s hs) _
  have b : 0 ≤ ∑ a ∈ range M \ range NP, ∑ b ∈ range M \ range NP, Γ (a,b) (a,b) := sum_nonneg fun _ _ => sum_nonneg fun _ _ => by rw [hv]; /-> x✝² : x✝³ ∈ range M \ range NP;  x✝ : x✝¹ ∈ range M \ range NP  ⊢ 0 ≤ ∑ k, v k (x✝³, x✝¹) * v k (x✝³, x✝¹) -/ exact sum_nonneg fun _ _ => mul_self_nonneg _
  have c : ∑ a ∈ range M, ∑ b ∈ range NP, Γ (a,b) (a,b) = 9*∑ a ∈ range NP, γ a a := by
    rw [sum_comm, mul_sum]; simp only [← R.con]; /-> ⊢ ∑ y ∈ range NP, ∑ x ∈ range M, Γ (x, y) (x, y) = ∑ x ∈ range NP, ∑ b ∈ range M, Γ (x, b) (x, b) -/ exact sum_congr rfl fun a _ => sum_congr rfl fun b _ => R.sw (a,b) (a,b)
  simp only [sum_sdiff_eq_sub (range_subset_range.2 hM), sum_sub_distrib, R.con, ← mul_sum, R.tr, c] at b
  --> b : 0 ≤ 9 * 10 - 9 * ∑ i ∈ range NP, γ i i - (9 * ∑ i ∈ range NP, γ i i - ∑ x ∈ range NP, ∑ b ∈ range NP, Γ (x, b) (x, b))
  linarith [mul_nonneg (Fa2.fin s hs).2 b]
lemma mul_all (hs : s < 2) (hM : NP ≤ M) (R : RDM (range M) γ Γ) : Elow s ≤ dt (range NP) (Yd s) γ+dt NQ (KMu s) Γ/2-10*mu s := by
  have y := (RDM_sy R).1
  --> y : ∀ (a b : ℕ), γ a b = γ b a
  obtain ⟨_, _, g, hg⟩ := R.g1
  --> w✝¹ : Type;  w✝ : Fintype w✝¹;  g : w✝¹ → ℕ → ℝ;  hg : ∀ (a b : ℕ), γ a b = ∑ k, g k a * g k b
  have a : 0 ≤ dt (range NP) (fun a c => Yd s a c-Y1 a s c+MX s a c) γ := by rw [dt_gram _ hg]; /-> ⊢ 0 ≤ ∑ k, BF (range NP) (fun a c => Yd s a c - Y1 a s c + MX s a c) (g k) (g k) -/ exact sum_nonneg fun _ _ => PSD.bf (Fa2.y1p s hs) _
  have b : 0 ≤ dt (range NP) (MX s) fun a c => 2*dl a c-γ a c := dt_nn (PSD.bf (Fa2.mxp s hs)) (fun x => by
    --> x : ℕ → ℝ  ⊢ 0 ≤ BF (range NP) (fun a c => 2 * dl a c - γ a c) x x
    have := R.P1 _ (range_mono hM) x
    --> this : BF (range NP) γ x x ≤ 2 * ∑ a ∈ range NP, x a ^ 2
    rw [BF_sub, BF_mul, show BF (range NP) dl x x = _ from dt_dl NP fun a b => x a*x b]; simp only [sq] at this; linarith) fun a c => by rw [dl_comm, y]
  rw [dt_sr, dt_mr, dt_dr] at b
  --> b : 0 ≤ 2 * ∑ a ∈ range NP, MX s a a - dt (range NP) (MX s) γ
  simp only [Y1, dt_al, dt_sl, dt_ml, ndl_eq] at a
  --> a : 0 ≤ dt (range NP) (Yd s) γ - (dt (range NP) (YG 0 s) γ - 2 * dt (range NP) (YL s) γ + 3 * dt (range NP) (YG 1 s) γ + dt (range NP) (fun i => YQ i s) γ + 9 * dt (range NP) (MCo s) γ - 18 * MS s * dt (range NP) dl γ) + dt (range NP) (MX s) γ
  have w (K : I2 → I2 → ℝ) : dt (Sq NP) K Γ = dt (Sq NP) (fun i j => K i.swap j.swap) Γ := by rw [dt_w1, dt_w2]; /-> ⊢ (dt (Sq NP) (fun i j => K i.swap j.swap) fun i j => Γ i.swap j.swap) = … -/ simp only [R.sw]
  have e := dt_cg (s := Sq NP) (K := TK (Rf 3 s)) (L := fun i j => TK (Rf 0 s) i j-TK (Rf 1 s) i j+TK (Rf 2 s) i j+dl i.2 j.2*(MS s*dl i.1 j.1-MCo s i.1 j.1)) Γ fun i hi j hj => by
    --> i : ℕ × ℕ;  hi : i ∈ Sq NP;  j : ℕ × ℕ;  hj : j ∈ Sq NP
    --> ⊢ TK (Rf 3 s) i j = TK (Rf 0 s) i j - TK (Rf 1 s) i j + TK (Rf 2 s) i j + dl i.2 j.2 * (MS s * dl i.1 j.1 - MCo s i.1 j.1)
    have a := PB' (mem_product.1 hi).1; have b := PB' (mem_product.1 hi).2; have c := PB' (mem_product.1 hj).1; have d := PB' (mem_product.1 hj).2
    --> a : i.1 < NB;  b : i.2 < NB;  c : j.1 < NB;  d : j.2 < NB
    have : dl i.2 j.2*(MS s*dl i.1 j.1-MCo s i.1 j.1) = _ := Eq.trans (by rw [← Sa_dl b d, ← Sa_dl a c, MCo, same_Sa]; ring) (TK_k0 (fun p q r t => (MS s*dl p r-MC s p r)*dl q t) a b c d).symm
    --> this : dl i.2 j.2 * (MS s * dl i.1 j.1 - MCo s i.1 j.1) = TK (fun k p q r t => if k = 0 then (MS s * dl p r - MC s p r) * dl q t else 0) (i.1, i.2) (j.1, j.2)
    rw [this]; simp only [TK, TK0, ← sum_sub_distrib, ← sum_add_distrib]; refine sum_congr rfl fun k _ => ?_
    --> k : ℕ;  x✝ : k ∈ range 58  ⊢ (long)
    simp only [Rv, Rf, RD, ndl_eq, Nat.reduceLT, Nat.reduceEqDiff, if_true, if_false]; split_ifs <;> ring
  --> e : dt (Sq NP) (TK (Rf 3 s)) Γ = dt (Sq NP) (fun i j => TK (Rf 0 s) i j - TK (Rf 1 s) i j + TK (Rf 2 s) i j + dl i.2 j.2 * (MS s * dl i.1 j.1 - MCo s i.1 j.1)) Γ
  rw [dt_al, dt_al, dt_sl] at e
  --> e : dt (Sq NP) (TK (Rf 3 s)) Γ = dt (Sq NP) (TK (Rf 0 s)) Γ - dt (Sq NP) (TK (Rf 1 s)) Γ + dt (Sq NP) (TK (Rf 2 s)) Γ + dt (Sq NP) (fun i j => …) Γ
  have w1 := w (TK (Rf 3 s)); have w2 := w fun i j => TK (Rf 1 s) i j.swap
  --> w1 : dt (Sq NP) (TK (Rf 3 s)) Γ = dt (Sq NP) (fun i j => TK (Rf 3 s) i.swap j.swap) Γ
  --> w2 : dt (Sq NP) (fun i j => TK (Rf 1 s) i (Prod.swap j)) Γ = dt (Sq NP) (fun i j => TK (Rf 1 s) i.swap j.swap.swap) Γ
  simp only [Prod.swap_swap] at w2
  --> w2 : dt (Sq NP) (fun i j => TK (Rf 1 s) i (Prod.swap j)) Γ = dt (Sq NP) (fun i j => TK (Rf 1 s) i.swap j) Γ
  rw [Elow, show NQ = Sq NP from rfl]; unfold KMu; simp only [dt_al, dt_sl, dt_ml]
  --> ⊢ ∑ a ∈ range NP, YQ a s a - 2 * ∑ a ∈ range NP, MX s a a - ∑ r ∈ range (mrk s 0 0), gcs s 0 r ^ 2 - 90 * MS s - 10 * mu s ≤ dt (range NP) (Yd s) γ + (dt (Sq NP) (TK (Rf 3 s)) Γ + dt (Sq NP) (fun i j => TK (Rf 3 s) (Prod.swap i) (Prod.swap j)) Γ - 2 * dt (Sq NP) (fun i j => TK (Rf 1 s) i (Prod.swap j)) Γ - 2 * dt (Sq NP) (fun i => TK (Rf 1 s) (Prod.swap i)) Γ) / 2 - 10 * mu s
  linarith [mul_G0 (s := s) hM R, mul_G1 (s := s) hM R, mul_Q hs hM R, mul_k0 hs hM R]
end Numerics
end

end
section
open MeasureTheory Filter Topology Finset
noncomputable section
def FFc {κ : Type} [Fintype κ] [DecidableEq κ] (c : (Fin 10 → κ) → ℝ) (h : κ → κ → ℝ) (V : κ → κ → κ → κ → ℝ) := ∑ i, D1 c h i + ∑ i, ∑ j ∈ Iio i, D2 c V i j
lemma FFc_lin {κ : Type} [Fintype κ] [DecidableEq κ] (c : (Fin 10 → κ) → ℝ) (h k : κ → κ → ℝ) (V W : κ → κ → κ → κ → ℝ) (x y : ℝ) :
    FFc c (fun a b => x*h a b+y*k a b) (fun a b c d => x*V a b c d+y*W a b c d) = x*FFc c h V+y*FFc c k W := by
  have a (i : Fin 10) : D1 c (fun a b => x*h a b+y*k a b) i = x*D1 c h i+y*D1 c k i := by
    simp only [D1, mul_sum, ← sum_add_distrib]; sc; sc; /-> x✝³ : Fin 10 → κ;  x✝² : x✝³ ∈ univ;  x✝¹ : Fin 10 → κ;  x✝ : x✝¹ ∈ univ  ⊢ c x✝³ * c x✝¹ * ((x * h (x✝³ i) (x✝¹ i) + y * k (x✝³ i) (x✝¹ i)) * if ∀ (k : Fin 10), k ≠ i → x✝³ k = x✝¹ k then 1 else 0) = x * (c x✝³ * c x✝¹ * (h (x✝³ i) (x✝¹ i) * if ∀ (k : Fin 10), k ≠ i → x✝³ k = x✝¹ k then 1 else 0)) + y * (c x✝³ * c x✝¹ * (k (x✝³ i) (x✝¹ i) * if ∀ (k : Fin 10), k ≠ i → x✝³ k = x✝¹ k then 1 else 0)) -/ ring
  have b (i j : Fin 10) : D2 c (fun a b c d => x*V a b c d+y*W a b c d) i j = x*D2 c V i j+y*D2 c W i j := by
    simp only [D2, mul_sum, ← sum_add_distrib]; sc; sc; ring
  simp only [FFc, a, b, sum_add_distrib, ← mul_sum]; /-> ⊢ x * ∑ i, D1 c h i + y * ∑ i, D1 c k i + (x * ∑ i, ∑ i_1 < i, D2 c V i i_1 + y * ∑ i, ∑ i_1 < i, D2 c W i i_1) = x * (∑ i, D1 c h i + ∑ i, ∑ j < i, D2 c V i j) + y * (∑ i, D1 c k i + ∑ i, ∑ j < i, D2 c W i j) -/ ring
def Lwr (M : ℕ) (E : ℝ) (h : ℕ → ℕ → ℝ) (V : ℕ×ℕ → ℕ×ℕ → ℝ) := ∀ c : (Fin 10 → range M) → ℝ, PauliC c → E*∑ I, c I ^ 2 ≤ FFc c (fun a b => h a b) (fun a b c d => V (a,b) (c,d))
lemma Lwr.lin {M E F G h k l V W X} (a : Lwr M E h V) (b : Lwr M F k W) {x y : ℝ} (hx : 0 ≤ x) (hy : 0 ≤ y) (e0 : G = x*E+y*F)
    (e1 : ∀ a b, l a b = x*h a b+y*k a b) (e2 : ∀ a b, X a b = x*V a b+y*W a b) : Lwr M G l X := by
  intro c hc
  --> c : (Fin 10 → ↥(range M)) → ℝ;  hc : PauliC c
  --> ⊢ G * ∑ I, c I ^ 2 ≤ FFc c (fun a b => l ↑a ↑b) fun a b c d => X (↑a, ↑b) (↑c, ↑d)
  simp only [e0, e1, e2]; rw [FFc_lin]
  --> ⊢ (x * E + y * F) * ∑ I, c I ^ 2 ≤ (x * FFc c (fun a b => h ↑a ↑b) fun a b c d => V (↑a, ↑b) (↑c, ↑d)) + y * FFc c (fun a b => k ↑a ↑b) fun a b c d => W (↑a, ↑b) (↑c, ↑d)
  linarith [mul_le_mul_of_nonneg_left (a c hc) hx, mul_le_mul_of_nonneg_left (b c hc) hy]
lemma Lwr.of {M nu E} {φ : ℕ → Fn} (o : ON (range M) φ) (L : LBs fun x => coulomb nu x - E) : Lwr M E (fun a b => Ham nu (φ a) (φ b)) (KEr cou φ) := fun c hc =>
  LBs.enc (φ := fun a : range M => φ a) (fun a => o.1 _) (fun a b => by rw [o.2 _ a.2 _ b.2]; simp only [Subtype.ext_iff]) c L hc
lemma Lwr.rdm {M E h V} (hM : 0 < M) (hV : ∀ a b c d, V (a,b) (c,d) = V (b,a) (d,c))
    (L : ∀ γ Γ, RDM (range M) γ Γ → E ≤ dt (range M) h γ+dt (range M ×ˢ range M) V Γ/2) : Lwr M E h V := by
  intro c hc
  --> c : (Fin 10 → ↥(range M)) → ℝ;  hc : PauliC c
  --> ⊢ E * ∑ I, c I ^ 2 ≤ FFc c (fun a b => h ↑a ↑b) fun a b c d => V (↑a, ↑b) (↑c, ↑d)
  refine hc.lift _ (fun _ _ _ _ => hV _ _ _ _) fun C a n => ?_
  --> C : Fk (↥(range M)) (8 + 2);  a : Alt C;  n : (ip C) C = 1
  --> ⊢ E ≤ EF (fun a b => h ↑a ↑b) (fun x x_1 x_2 x_3 => V (↑x, ↑x_1) (↑x_2, ↑x_3)) C
  let r (a : ℕ) : range M := if h : a ∈ range M then ⟨a, h⟩ else ⟨0, mem_range.2 hM⟩
  have e (a : range M) : r a = a := dif_pos a.2
  have R := Alt.rdm (n := 7) a rfl n (r := r) (s := range M) (fun a ha b hb => by simp only [r, dif_pos ha, dif_pos hb, dl, Subtype.ext_iff])
    (fun f => by rw [← sum_coe_sort]; /-> f : ↥(range M) → ℝ  ⊢ ∑ i, f (r ↑i) = ∑ a, f a -/ simp only [e])
  --> R : RDM (range M) (fun a b => ga1 C (r a) (r b)) fun i j => ga2 C (r i.1) (r i.2) (r j.1) (r j.2)
  refine (L _ _ R).trans_eq ?_
  --> ⊢ (dt (range M) h fun a b => ga1 C (r a) (r b)) + (dt (range M ×ˢ range M) V fun i j => ga2 C (r i.1) (r i.2) (r j.1) (r j.2)) / 2 = …
  simp only [dt, EF, sum_product, ← sum_coe_sort (range M), e]
  --> ⊢ ∑ x, ∑ x_1, h ↑x ↑x_1 * ga1 C x x_1 + (∑ x, ∑ x_1, ∑ x_2, ∑ x_3, V (↑x, ↑x_1) (↑x_2, ↑x_3) * ga2 C x x_1 x_2 x_3) / 2 = ∑ x, ∑ x_1, h ↑x ↑x_1 * ga1 C x x_1 + (∑ x, ∑ x_1, ∑ x_2, ∑ x_3, V (↑x, ↑x_2) (↑x_1, ↑x_3) * ga2 C x x_2 x_1 x_3) / 2
  congr 2; sc; /-> x✝¹ : ↥(range M);  x✝ : x✝¹ ∈ univ  ⊢ ∑ x, ∑ x_1, ∑ x_2, V (↑x✝¹, ↑x) (↑x_1, ↑x_2) * ga2 C x✝¹ x x_1 x_2 = ∑ x, ∑ x_1, ∑ x_2, V (↑x✝¹, ↑x_1) (↑x, ↑x_2) * ga2 C x✝¹ x_1 x x_2 -/ exact sum_comm
lemma Wf2_lc (M : ℕ) (φ : ℕ → Fn) (v z) : Wf2 (range M ×ˢ range M) φ v z = LC (range M) (fun a => LC (range M) (fun b => v (a,b)) φ z.2) φ z.1 := by
  simp only [Wf2, LC_ap, sum_product, sum_mul]; sc; sc; /-> x✝² : x✝³ ∈ range M;  x✝ : x✝¹ ∈ range M  ⊢ v (x✝³, x✝¹) * (φ x✝³ z.1 * φ x✝¹ z.2) = v (x✝³, x✝¹) * φ x✝¹ z.2 * φ x✝³ z.1 -/ ring
lemma Bi.dt {B} (h : Bi Orb B) {φ : ℕ → Fn} (o : ∀ a, φ a ∈ Orb) (s : Finset ℕ) {β : Type} [Fintype β] {g : β → ℕ → ℝ} {γ : ℕ → ℕ → ℝ} (hg : ∀ a b, γ a b = ∑ k, g k a*g k b) :
    dt s (fun a b => B (φ a) (φ b)) γ = ∑ k, B (LC s (g k) φ) (LC s (g k) φ) := by
  rw [dt_gram s hg]; sc; /-> x✝¹ : β;  x✝ : x✝¹ ∈ univ  ⊢ BF s (fun a b => B (φ a) (φ b)) (g x✝¹) (g x✝¹) = B (LC s (g x✝¹) φ) (LC s (g x✝¹) φ) -/ rw [h.bf o o]
namespace Numerics
variable [Fa1] [Fa2] {s M : ℕ}
lemma N0' : N0 = 10 := Fa2.cnt.2.2.1
lemma Lwr_LB {nu E} (L : ∀ M φ, NB ≤ M → ON (range M) φ → (∀ a < NB, φ a = Bm 0 a) → Lwr M E (fun a b => Ham nu (φ a) (φ b)) (KEr cou φ)) : LBs fun x => coulomb nu x - E :=
  LBs_orb (S := fun n => range (NB+n)) (fun n => ⟨NB+n, by simp, range_add_one⟩) (B := Bm 0) Bm_on
    fun n φ o h c hc => L (NB+n) φ (Nat.le_add_right _ _) o (fun a ha => h a (mem_range.2 ha)) c hc
lemma Ut_dl (a b : ℕ) : Ut s 1 (dl a) b = dl a b+Do s b a := by
  simp only [Ut, Du, dl, one_mul, mul_ite, mul_one, mul_zero, sum_ite_eq, mem_range]
  --> ⊢ ((if a = b then 1 else 0) + if a < N0 then Do s b a else 0) = (if a = b then 1 else 0) + Do s b a
  by_cases h : a < N0
  --> h : a < N0
  · rw [if_pos h]
  --> h : ¬a < N0
  · simp [Do, h]
lemma Do_z' {a : ℕ} (h : ¬ a < N0) (b) : Do s b a = 0 := by simp [Do, h]
def Uph (s M : ℕ) (φ : ℕ → Fn) (a : ℕ) : Fn := LC (range M) (Ut s 1 (dl a)) φ
lemma Uph_lc (hM : N0 ≤ M) (φ x) : LC (range M) x (Uph s M φ) = LC (range M) (Ut s 1 x) φ := by
  ext z; simp only [Uph, LC_ap, mul_sum]; rw [sum_comm]; refine sum_congr rfl fun b hb => ?_
  --> z : Space;  b : ℕ;  hb : b ∈ range M
  --> ⊢ ∑ x_1 ∈ range M, x x_1 * (Ut s 1 (dl x_1) b * φ b z) = Ut s 1 x b * φ b z
  simp only [← mul_assoc, ← sum_mul, Ut_dl]; refine congrArg (·*φ b z) ?_
  --> ⊢ ∑ i ∈ range M, x i * (dl i b + Do s b i) = Ut s 1 x b
  simp only [mul_add, sum_add_distrib, Ut, Du, one_mul]
  --> ⊢ ∑ x_1 ∈ range M, x x_1 * dl x_1 b + ∑ x_1 ∈ range M, x x_1 * Do s b x_1 = x b + ∑ b_1 ∈ range N0, Do s b b_1 * x b_1
  refine congrArg₂ _ (by simp only [dl, mul_ite, mul_one, mul_zero, sum_ite_eq', if_pos hb]) ?_
  --> ⊢ ∑ x_1 ∈ range M, x x_1 * Do s b x_1 = ∑ b_1 ∈ range N0, Do s b b_1 * x b_1
  rw [sum_z hM fun a _ h => by rw [Do_z' h, mul_zero]]; sc; /-> x✝ : x✝¹ ∈ range N0  ⊢ x x✝¹ * Do s b x✝¹ = Do s b x✝¹ * x x✝¹ -/ ring
lemma Uph_on (hs : s < 2) (hM : N0 ≤ M) {φ : ℕ → Fn} (o : ON (range M) φ) : ON (range M) (Uph s M φ) := by
  refine ⟨fun a => LC_mem o.1 _ _, fun a ha b hb => ?_⟩
  --> a : ℕ;  ha : a ∈ range M;  b : ℕ;  hb : b ∈ range M
  --> ⊢ ∫ (x : Space), Uph s M φ a x * Uph s M φ b x = if a = b then 1 else 0
  rw [← Sp_T, Uph, Uph, (Bi_sp 0 pT).bf o.1 o.1, BF_ck (L := dl) (fun i hi j hj => by rw [Sp_T]; /-> i : ℕ;  hi : i ∈ range M;  j : ℕ;  hj : j ∈ range M  ⊢ ∫ (x : Space), φ i x * φ j x = dl i j -/ exact o.2 i hi j hj)]
  --> ⊢ BF (range M) dl (Ut s 1 (dl a)) (Ut s 1 (dl b)) = if a = b then 1 else 0
  have u (q : ℕ) : Un s q ≠ 0 := by
    unfold Un; split_ifs with h
    --> h : ls q < 2  ⊢ Ud s (ls q) ≠ 0
    exacts [(Fa1.udp s hs _ h).ne', one_ne_zero]
  have k : ∑ c ∈ range M, Do s c a*Do s c b+Do s a b+Do s b a = 0 := by
    by_cases h : a < N0; swap; /-> h : ¬a < N0 -/ simp [Do_z' h, Do_z s h]
    --> h : a < N0
    by_cases g : b < N0; swap; /-> g : ¬b < N0 -/ simp [Do_z' g, Do_z s g]
    --> g : b < N0
    rw [sum_z hM fun c _ h => by rw [Do_z s h, zero_mul], sum_congr rfl (g := fun c => Dj s c a*Dj s c b/(Un s (sh a)*Un s (sh b))) fun c hc => by
      --> c : ℕ;  hc : c ∈ range N0  ⊢ Do s c a * Do s c b = Dj s c a * Dj s c b / (Un s (sh a) * Un s (sh b))
      simp only [Do, mem_range.1 hc, h, g, and_self, if_true]; ring, ← sum_div]
    --> ⊢ (∑ i ∈ range N0, Dj s i a * Dj s i b) / (Un s (sh a) * Un s (sh b)) + Do s a b + Do s b a = 0
    simp only [Do, h, g, and_self, if_true]
    --> ⊢ … + Dj s a b / Un s (sh b) + Dj s b a / Un s (sh a) = 0
    have := u (sh a); have := u (sh b)
    --> this✝ : Un s (sh a) ≠ 0;  this : Un s (sh b) ≠ 0
    field_simp; /-> ⊢ ∑ x ∈ range N0, Dj s x a * Dj s x b + Un s (sh a) * Dj s a b + Un s (sh b) * Dj s b a = Un s (sh a) * Un s (sh b) * 0 -/ linarith [Fa1.uor s hs a h b g]
  have e (x y : ℕ → ℝ) : BF (range M) dl x y = ∑ i ∈ range M, x i*y i := sum_congr rfl fun i hi => by
    --> x y : ℕ → ℝ;  i : ℕ;  hi : i ∈ range M  ⊢ ∑ j ∈ range M, dl i j * (x i * y j) = x i * y i
    simp only [dl, ite_mul, one_mul, zero_mul, sum_ite_eq, if_pos hi]
  rw [e]; simp only [Ut_dl, mul_add, add_mul, sum_add_distrib]
  --> ⊢ ∑ x ∈ range M, dl a x * dl b x + ∑ x ∈ range M, Do s x a * dl b x + (∑ x ∈ range M, dl a x * Do s x b + ∑ x ∈ range M, Do s x a * Do s x b) = if a = b then 1 else 0
  simp only [dl, ite_mul, mul_ite, one_mul, zero_mul, mul_one, mul_zero, sum_ite_eq, if_pos ha, if_pos hb]
  --> ⊢ (if a = b then 1 else 0) + Do s b a + (Do s a b + ∑ x ∈ range M, Do s x a * Do s x b) = if a = b then 1 else 0
  linarith
lemma Uph_V (hM : N0 ≤ M) {φ : ℕ → Fn} (o : ∀ a, φ a ∈ Orb) (v) : BF (Sq M) (KEr cou (Uph s M φ)) v v = BF (Sq M) (KEr cou φ) (UU s v) (UU s v) := by
  have e (z : Space×Space) : Wf2 (Sq M) (Uph s M φ) v z = Wf2 (Sq M) φ (UU s v) z := by
    simp only [Wf2_lc, Uph_lc hM, UU]
    --> ⊢ LC (range M) (Ut s 1 fun a => LC (range M) (Ut s 1 fun b => v (a, b)) φ z.2) φ z.1 = LC (range M) (fun a => LC (range M) (fun b => Ut s 1 (fun a => Ut s 1 (fun b => v (a, b)) b) a) φ z.2) φ z.1
    refine congrArg (fun x => LC (range M) x φ z.1) (funext fun a => ?_)
    --> a : ℕ  ⊢ Ut s 1 (fun a => …) a = …
    simp only [LC_ap, mul_comm _ (φ _ _)]; /-> ⊢ Ut s 1 (fun a => ∑ x ∈ range M, φ x z.2 * Ut s 1 (fun b => v (a, b)) x) a = ∑ x ∈ range M, φ x z.2 * Ut s 1 (fun a => Ut s 1 (fun b => v (a, b)) x) a -/ exact Ut_sum _ _ _ _ _
  rw [← (HI_V o _ _).2, ← (HI_V (φ := Uph s M φ) (fun a => LC_mem o _ _) _ _).2]; /-> ⊢ ∫ (x : Space × Space), (fun z => cou z.1 z.2 * (Wf2 (Sq M) (Uph s M φ) v z * Wf2 (Sq M) (Uph s M φ) v z)) x = ∫ (x : Space × Space), (fun z => cou z.1 z.2 * (Wf2 (Sq M) φ (UU s v) z * Wf2 (Sq M) φ (UU s v) z)) x -/ simp only [e]
lemma Bi_hh (s t) : Bi Orb (hhV s t) where
  sy f g := by simp only [hhV, ddV, h0, (Bi_sp _ _).sy f g, Bi_dV.sy (f ∘ _)]
  add {f g h} hf hg hh := by
    --> ⊢ hhV s t (f + g) h = hhV s t f h + hhV s t g h
    simp only [hhV, ddV, h0, (Bi_sp _ _).add hf hg hh, Pi.add_comp, Bi_dV.add (fl_orb _ hf) (fl_orb _ hg) (fl_orb _ hh), sum_add_distrib]; /-> ⊢ SF 1 (pC (-12) * pS) f h + SF 1 (pC (-12) * pS) g h + (1 - t) * ((∑ x ∈ range (ng s), dV (f ∘ ⇑(fl x)) (h ∘ ⇑(fl x)) + ∑ x ∈ range (ng s), dV (g ∘ ⇑(fl x)) (h ∘ ⇑(fl x))) / ↑(ng s)) = SF 1 (pC (-12) * pS) f h + (1 - t) * ((∑ x ∈ range (ng s), dV (f ∘ ⇑(fl x)) (h ∘ ⇑(fl x))) / ↑(ng s)) + (SF 1 (pC (-12) * pS) g h + (1 - t) * ((∑ x ∈ range (ng s), dV (g ∘ ⇑(fl x)) (h ∘ ⇑(fl x))) / ↑(ng s))) -/ ring
  sm := by
    --> ⊢ ∀ {f h : Fn} (c : ℝ), f ∈ Orb → hhV s t (c • f) h = c * hhV s t f h
    intros; rename_i hf
    --> f✝ h✝ : Fn;  hf : f✝ ∈ Orb  ⊢ hhV s t (c✝ • f✝) h✝ = c✝ * hhV s t f✝ h✝
    simp only [hhV, ddV, h0, (Bi_sp _ _).sm _ hf, Pi.smul_comp, Bi_dV.sm _ (fl_orb _ hf), ← mul_sum]; /-> ⊢ c✝ * SF 1 (pC (-12) * pS) f✝ h✝ + (1 - t) * ((c✝ * ∑ i ∈ range (ng s), dV (f✝ ∘ ⇑(fl i)) (h✝ ∘ ⇑(fl i))) / ↑(ng s)) = c✝ * (SF 1 (pC (-12) * pS) f✝ h✝ + (1 - t) * ((∑ i ∈ range (ng s), dV (f✝ ∘ ⇑(fl i)) (h✝ ∘ ⇑(fl i))) / ↑(ng s))) -/ ring
lemma M_pos (hM : NB ≤ M) : 0 < M := by have := N0B; have := N0'; /-> this✝ : N0 ≤ NB;  this : N0 = 10 -/ omega
lemma Lwr_main (hs : s < 2) (hM : NB ≤ M) {φ : ℕ → Fn} (o : ON (range M) φ) (hB : ∀ a < NB, φ a = Bm 0 a) {E : ℝ}
    (L : ∀ ψ : ℕ → Fn, ON (range M) ψ → Lwr M E (fun a b => hhV s (1-s) (ψ a) (ψ b)) (KEr cou ψ)) :
    Lwr M ((Elow s+lam s*E)/(1+lam s)) (fun a b => hhV s s (φ a) (φ b)) (KEr cou φ) := by
  have m := N0B.trans hM
  --> m : N0 ≤ M
  have u := Uph_on hs m o
  --> u : ON (range M) (Uph s M φ)
  have l := (Fa1.par s hs).1
  --> l : 0 < lam s
  have k : Lwr M (Elow s) (fun a b => (1+lam s)*hhV s s (φ a) (φ b)-lam s*hhV s (1-s) (Uph s M φ a) (Uph s M φ b))
      (fun a b => (1+lam s)*KEr cou φ a b-lam s*KEr cou (Uph s M φ) a b) := by
    refine Lwr.rdm (M_pos hM) (fun a b c d => ?_) fun γ Γ R => ?_
    --> a b c d : ℕ
    --> ⊢ (1 + lam s) * KEr cou φ (a, b) (c, d) - lam s * KEr cou (Uph s M φ) (a, b) (c, d) = (1 + lam s) * KEr cou φ (b, a) (d, c) - lam s * KEr cou (Uph s M φ) (b, a) (d, c)
    · simp only [KEr]; /-> ⊢ (1 + lam s) * Eri cou (φ a) (φ b) (φ c) (φ d) - lam s * Eri cou (Uph s M φ a) (Uph s M φ b) (Uph s M φ c) (Uph s M φ d) = (1 + lam s) * Eri cou (φ b) (φ a) (φ d) (φ c) - lam s * Eri cou (Uph s M φ b) (Uph s M φ a) (Uph s M φ d) (Uph s M φ c) -/ rw [Eri_swp (o.1 a) (o.1 b) (o.1 c) (o.1 d), Eri_swp (u.1 a) (u.1 b) (u.1 c) (u.1 d)]
    --> γ : ℕ → ℕ → ℝ;  Γ : ℕ × ℕ → ℕ × ℕ → ℝ;  R : RDM (range M) γ Γ
    --> ⊢ Elow s ≤ dt (range M) … γ + dt (range M ×ˢ range M) (fun a b => …) Γ / 2
    obtain ⟨_, _, g, hg⟩ := R.g1
    --> w✝¹ : Type;  w✝ : Fintype w✝¹;  g : w✝¹ → ℕ → ℝ;  hg : ∀ (a b : ℕ), γ a b = ∑ k, g k a * g k b
    obtain ⟨_, _, v, hv⟩ := R.g2
    --> w✝² : Fintype w✝³;  g : w✝³ → ℕ → ℝ;  v : w✝¹ → ℕ × ℕ → ℝ
    --> hv : ∀ (a b : ℕ × ℕ), Γ a b = ∑ k, v k a * v k b
    refine ((mul_all hs (NPB.trans hM) R).trans (two_all hs hM o hB R hg hv)).trans_eq ?_
    --> ⊢ (1 + lam s) * (∑ l, hhV s (↑s) (LC (range M) (g l) φ) (LC (range M) (g l) φ) + (∑ k, BF (Sq M) (KEr cou φ) (v k) (v k)) / 2) - lam s * (∑ l, hhV s (1 - ↑s) (LC (range M) (Ut s 1 (g l)) φ) (LC (range M) (Ut s 1 (g l)) φ) + (∑ k, BF (Sq M) (KEr cou φ) (UU s (v k)) (UU s (v k))) / 2) = …
    rw [dt_sl, dt_sl, dt_ml, dt_ml, dt_ml, dt_ml, (Bi_hh _ _).dt o.1 _ hg, (Bi_hh _ _).dt u.1 _ hg, dt_gram _ hv, dt_gram _ hv]
    --> ⊢ … = (1 + lam s) * ∑ k, hhV s (↑s) (LC (range M) (g k) φ) (LC (range M) (g k) φ) - lam s * ∑ k, hhV s (1 - ↑s) (LC (range M) (g k) (Uph s M φ)) (LC (range M) (g k) (Uph s M φ)) + ((1 + lam s) * ∑ k, BF (range M ×ˢ range M) (KEr cou φ) (v k) (v k) - lam s * ∑ k, BF (range M ×ˢ range M) (KEr cou (Uph s M φ)) (v k) (v k)) / 2
    simp only [Uph_lc m, Uph_V m o.1]; /-> ⊢ … = (1 + lam s) * ∑ l, hhV s (↑s) (LC (range M) (g l) φ) (LC (range M) (g l) φ) - lam s * ∑ l, hhV s (1 - ↑s) (LC (range M) (Ut s 1 (g l)) φ) (LC (range M) (Ut s 1 (g l)) φ) + (… - lam s * ∑ k, BF (Sq M) (KEr cou φ) (UU s (v k)) (UU s (v k))) / 2 -/ ring
  exact k.lin (L _ u) (x := 1/(1+lam s)) (y := lam s/(1+lam s)) (by positivity) (by positivity) (by ring)
    (fun _ _ => by field_simp; ring) (fun _ _ => by field_simp; /-> x✝¹ x✝ : ℕ × ℕ  ⊢ KEr cou φ x✝¹ x✝ * (1 + lam s) = KEr cou φ x✝¹ x✝ * (1 + lam s) - lam s * KEr cou (Uph s M φ) x✝¹ x✝ + lam s * KEr cou (Uph s M φ) x✝¹ x✝ -/ ring)
lemma hh_un (s) {f g : Fn} (hf : f ∈ Orb) (hg : g ∈ Orb) : hhV s 1 f g = Ham united f g := by simp [hhV, (Ham_eq hf hg).1]
lemma side0 {E} (L : LBs fun x => coulomb united x - E) : LBs fun x => coulomb nuclei x - (Elow 0+lam 0*E)/(1+lam 0) := by
  refine Lwr_LB fun M φ hM o hB => ?_
  --> M : ℕ;  φ : ℕ → Space → ℝ;  hM : NB ≤ M;  o : ON (range M) φ;  hB : ∀ a < NB, φ a = Bm 0 a
  --> ⊢ Lwr M ((Elow 0 + lam 0 * E) / (1 + lam 0)) (fun a b => Ham nuclei (φ a) (φ b)) (KEr cou φ)
  have := Lwr_main (s := 0) (by norm_num) hM o hB (E := E) fun ψ u => by
    --> ψ : ℕ → Fn;  u : ON (range M) ψ  ⊢ Lwr M E (fun a b => hhV 0 (1 - ↑0) (ψ a) (ψ b)) (KEr cou ψ)
    simpa only [Nat.cast_zero, sub_zero, hh_un _ (u.1 _) (u.1 _)] using Lwr.of u L
  --> this : Lwr M ((Elow 0 + lam 0 * E) / (1 + lam 0)) (fun a b => hhV 0 (↑0) (φ a) (φ b)) (KEr cou φ)
  have f0 (f : Fn) : f ∘ fl 0 = f := by
    ext x; refine congrArg f ?_; ext i; /-> x : Space;  i : Fin 3  ⊢ ((fl 0) x).ofLp i = x.ofLp i -/ simp [fl_ap, sgk]
  have e (a b : ℕ) : hhV 0 (0:ℕ) (φ a) (φ b) = Ham nuclei (φ a) (φ b) := by
    simp [hhV, (Ham_eq (o.1 a) (o.1 b)).2, ddV, ng, f0]
  simpa only [e] using this
lemma side1 {E} (L : LBs fun x => coulomb nuclei x - E) : LBs fun x => coulomb united x - (Elow 1+lam 1*E)/(1+lam 1) := by
  refine Lwr_LB fun M φ hM o hB => ?_
  --> M : ℕ;  φ : ℕ → Space → ℝ;  hM : NB ≤ M;  o : ON (range M) φ;  hB : ∀ a < NB, φ a = Bm 0 a
  --> ⊢ Lwr M ((Elow 1 + lam 1 * E) / (1 + lam 1)) (fun a b => Ham united (φ a) (φ b)) (KEr cou φ)
  have := Lwr_main (s := 1) (by norm_num) hM o hB (E := E) fun ψ u => by
    --> ψ : ℕ → Fn;  u : ON (range M) ψ  ⊢ Lwr M E (fun a b => hhV 1 (1 - ↑1) (ψ a) (ψ b)) (KEr cou ψ)
    have k (e : ℕ) : Lwr M E (fun a b => h0 (ψ a) (ψ b)+dV (ψ a ∘ fl e) (ψ b ∘ fl e)) (KEr cou ψ) := by
      have w : ON (range M) fun a => ψ a ∘ fl e := ⟨fun a => fl_orb e (u.1 a), fun a ha b hb => (fl_int e fun x => ψ a x*ψ b x).trans (u.2 a ha b hb)⟩
      have := Lwr.of w L
      --> this : Lwr M E (fun a b => Ham nuclei (ψ a ∘ ⇑(fl e)) (ψ b ∘ ⇑(fl e))) (KEr cou fun a => ψ a ∘ ⇑(fl e))
      refine this.lin this zero_le_one le_rfl (by ring) (fun a b => ?_) fun a b => ?_
      --> a b : ℕ
      --> ⊢ … = 1 * Ham nuclei (ψ a ∘ ⇑(fl e)) (ψ b ∘ ⇑(fl e)) + 0 * Ham nuclei (ψ a ∘ ⇑(fl e)) (ψ b ∘ ⇑(fl e))
      · rw [(Ham_eq (w.1 a) (w.1 b)).2]; simp only [h0, fl_sp]; /-> ⊢ SF 1 (pC (-12) * pS) (ψ a) (ψ b) + dV (ψ a ∘ ⇑(fl e)) (ψ b ∘ ⇑(fl e)) = 1 * (SF 1 (pC (-12) * pS) (ψ a) (ψ b) + dV (ψ a ∘ ⇑(fl e)) (ψ b ∘ ⇑(fl e))) + 0 * (SF 1 (pC (-12) * pS) (ψ a) (ψ b) + dV (ψ a ∘ ⇑(fl e)) (ψ b ∘ ⇑(fl e))) -/ ring
      --> a b : ℕ × ℕ
      --> ⊢ KEr cou ψ a b = 1 * KEr cou (fun a => ψ a ∘ ⇑(fl e)) a b + 0 * KEr cou (fun a => ψ a ∘ ⇑(fl e)) a b
      · simp only [KEr, fl_eri]; /-> ⊢ Eri cou (ψ a.1) (ψ a.2) (ψ b.1) (ψ b.2) = 1 * Eri cou (ψ a.1) (ψ a.2) (ψ b.1) (ψ b.2) + 0 * Eri cou (ψ a.1) (ψ a.2) (ψ b.1) (ψ b.2) -/ ring
    have q (n : ℕ) : Lwr M (n*E) (fun a b => n*h0 (ψ a) (ψ b)+∑ e ∈ range n, dV (ψ a ∘ fl e) (ψ b ∘ fl e)) (fun a b => n*KEr cou ψ a b) := by
      induction n with
      --> ⊢ Lwr M (↑0 * E) (fun a b => ↑0 * h0 (ψ a) (ψ b) + ∑ e ∈ range 0, dV (ψ a ∘ ⇑(fl e)) (ψ b ∘ ⇑(fl e))) fun a b => ↑0 * KEr cou ψ a b
      | zero => exact (k 0).lin (k 0) le_rfl le_rfl (by simp) (by simp) (by simp)
      --> h : Lwr M (↑n * E) (fun a b => ↑n * h0 (ψ a) (ψ b) + ∑ e ∈ range n, dV (ψ a ∘ ⇑(fl e)) (ψ b ∘ ⇑(fl e))) fun a b => ↑n * KEr cou ψ a b
      --> ⊢ Lwr M (↑(n + 1) * E) (fun a b => ↑(n + 1) * h0 (ψ a) (ψ b) + ∑ e ∈ range (n + 1), dV (ψ a ∘ ⇑(fl e)) (ψ b ∘ ⇑(fl e))) fun a b => ↑(n + 1) * KEr cou ψ a b
      | succ n h => exact h.lin (k n) zero_le_one zero_le_one (by push_cast; ring) (fun _ _ => by rw [sum_range_succ]; push_cast; ring) (fun _ _ => by push_cast; /-> x✝¹ x✝ : ℕ × ℕ  ⊢ (↑n + 1) * KEr cou ψ x✝¹ x✝ = 1 * (↑n * KEr cou ψ x✝¹ x✝) + 1 * KEr cou ψ x✝¹ x✝ -/ ring)
    have p := ng0 1
    --> p : 0 < ↑(ng 1)
    exact (q (ng 1)).lin (k 0) (x := 1/ng 1) (by positivity) le_rfl (by field_simp; /-> ⊢ E = E * (1 + 0) -/ ring)
      (fun _ _ => by simp only [hhV, ddV, Nat.cast_one]; field_simp; ring) (fun _ _ => by field_simp; /-> x✝¹ x✝ : ℕ × ℕ  ⊢ KEr cou ψ x✝¹ x✝ = KEr cou ψ x✝¹ x✝ * (1 + 0) -/ ring)
  --> this : Lwr M ((Elow 1 + lam 1 * E) / (1 + lam 1)) (fun a b => hhV 1 (↑1) (φ a) (φ b)) (KEr cou φ)
  simpa only [Nat.cast_one, hh_un _ (o.1 _) (o.1 _)] using this
lemma crude : LBs fun x => coulomb united x - (-720) := by
  refine Lwr_LB fun M φ hM o _ => Lwr.rdm (M_pos hM) (fun a b c d => Eri_swp (o.1 a) (o.1 b) (o.1 c) (o.1 d)) fun γ Γ R => ?_
  --> M : ℕ;  φ : ℕ → Space → ℝ;  hM : NB ≤ M;  o : ON (range M) φ;  x✝ : ∀ a < NB, φ a = Bm 0 a
  --> γ : ℕ → ℕ → ℝ;  Γ : ℕ × ℕ → ℕ × ℕ → ℝ;  R : RDM (range M) γ Γ
  --> ⊢ -720 ≤ dt (range M) (fun a b => Ham united (φ a) (φ b)) γ + dt (range M ×ˢ range M) (KEr cou φ) Γ / 2
  obtain ⟨_, _, g, hg⟩ := R.g1
  --> w✝¹ : Type;  w✝ : Fintype w✝¹;  g : w✝¹ → ℕ → ℝ;  hg : ∀ (a b : ℕ), γ a b = ∑ k, g k a * g k b
  obtain ⟨_, _, v, hv⟩ := R.g2
  --> w✝² : Fintype w✝³;  g : w✝³ → ℕ → ℝ;  v : w✝¹ → ℕ × ℕ → ℝ
  --> hv : ∀ (a b : ℕ × ℕ), Γ a b = ∑ k, v k a * v k b
  have a : 0 ≤ dt (range M ×ˢ range M) (KEr cou φ) Γ := by rw [dt_gram _ hv]; /-> ⊢ 0 ≤ ∑ k, BF (range M ×ˢ range M) (KEr cou φ) (v k) (v k) -/ exact sum_nonneg fun _ _ => V_psd o.1 _ _
  have k {f : Fn} (hf : f ∈ Orb) : -72*SF 0 pT f f ≤ hhV 0 1 f f := by
    obtain ⟨D, h, p⟩ := kato (κ := 0) (ε := 1/12) le_rfl (by norm_num) 0 hf
    --> D : Space → ℝ;  h : HI D (1 / 12 * Kin f f)
    --> p : ∀ (x : Space), x ≠ 0 → x ≠ 0 → (sk 0 x ^ 2 * cou 0 x - sk 0 x ^ 4 / (2 * (1 / 12)) - 0 * sk 0 x ^ 3) * (f x * f x) ≤ D x
    have i : HI (fun x => f x*f x) (SF 0 pT f f) := ⟨Orb_int hf hf, (Sp_T _ _).symm⟩
    have := ((h.sub ((Pot_cou 0).hi hf hf)).add (i.mul 6)).pos3 0 fun x h _ => by
      --> x : Space;  h x✝ : x ≠ 0  ⊢ 0 ≤ D x - cou 0 x * (f x * f x) + 6 * (f x * f x)
      have := p x h h; simp only [sk] at this; norm_num at this; /-> this : (cou 0 x - 6) * (f x * f x) ≤ D x -/ linarith
    --> this : 0 ≤ 1 / 12 * Kin f f - Loc (cou 0) f f + 6 * SF 0 pT f f
    simp only [hhV, h0_eq hf hf]; /-> ⊢ -72 * SF 0 pT f f ≤ Kin f f - 12 * Loc (cou 0) f f + (1 - 1) * ddV 0 f f -/ linarith
  have t : ∑ l, SF 0 pT (LC (range M) (g l) φ) (LC (range M) (g l) φ) = 10 := by
    rw [← (Bi_sp 0 pT).dt o.1 _ hg, dt_cg (L := dl) _ (fun i hi j hj => by rw [Sp_T]; exact o.2 i hi j hj), dt_dl, R.tr]
  simp only [← hh_un 0 (o.1 _) (o.1 _)]; rw [(Bi_hh _ _).dt o.1 _ hg]
  --> ⊢ -720 ≤ ∑ k, hhV 0 1 (LC (range M) (g k) φ) (LC (range M) (g k) φ) + dt (range M ×ˢ range M) (KEr cou φ) Γ / 2
  have := sum_le_sum (s := univ) fun l _ => k (LC_mem o.1 (range M) (g l))
  --> this : ∑ i, -72 * SF 0 pT (LC (range M) (g i) φ) (LC (range M) (g i) φ) ≤ ∑ i, hhV 0 1 (LC (range M) (g i) φ) (LC (range M) (g i) φ)
  rw [← mul_sum, t] at this; /-> this : -72 * 10 ≤ ∑ i, hhV 0 1 (LC (range M) (g i) φ) (LC (range M) (g i) φ) -/ linarith
end Numerics
end

end
section
open MeasureTheory Filter Topology Finset
noncomputable section
section
variable {κ : Type} [Fintype κ] [DecidableEq κ] {n : ℕ}
def Wgt (w : κ → Bool → ℤ) (n : ℕ) (m : ℤ) : Submodule ℝ (Fk κ n) where
  carrier := {C | ∀ I S, ∑ i, w (I i) (S i) ≠ m → C I S = 0}
  add_mem' a b I S h := by simp [a I S h, b I S h]
  zero_mem' _ _ _ := rfl
  smul_mem' c _ a I S h := by simp [a I S h]
lemma Wgt_an {w m} {C : Fk κ (n+1)} (h : C ∈ Wgt w _ m) (p σ) : an p σ C ∈ Wgt w _ (m - w p σ) := fun I S e =>
  h _ _ (by simp only [Fin.sum_univ_succ, Fin.cons_zero, Fin.cons_succ]; /-> ⊢ w p σ + ∑ x, w (I x) (S x) ≠ m -/ omega)
lemma Wgt_of {w m} {C : Fk κ (n+1)} (h : ∀ p σ, an p σ C ∈ Wgt w _ (m - w p σ)) : C ∈ Wgt w _ m := fun I S e => by
  --> ⊢ C I S = 0
  have : C (Fin.cons (I 0) (Fin.tail I)) (Fin.cons (S 0) (Fin.tail S)) = 0 := h (I 0) (S 0) (Fin.tail I) (Fin.tail S) (by rw [Fin.sum_univ_succ] at e; simp only [Fin.tail]; /-> e : w (I 0) (S 0) + ∑ i, w (I i.succ) (S i.succ) ≠ m  ⊢ ∑ i, w (I i.succ) (S i.succ) ≠ m - w (I 0) (S 0) -/ omega)
  simpa using this
lemma Wgt_dl {w m} {C : Fk κ n} (h : C ∈ Wgt w _ m) (p q σ τ) : (dl q p*dl τ σ) • C ∈ Wgt w _ (m+w p σ-w q τ) := by
  by_cases a : q = p <;> by_cases b : τ = σ <;> simp [dl, a, b, h]
lemma Wgt_cr {w m} {C : Fk κ n} (h : C ∈ Wgt w _ m) (p σ) : cr p σ C ∈ Wgt w _ (m + w p σ) := by
  induction n generalizing m with
  --> C : Fk κ 0;  h : C ∈ Wgt w 0 m  ⊢ (cr p σ) C ∈ Wgt w (0 + 1) (m + w p σ)
  | zero => exact Wgt_of fun q τ => by rw [an_cr0]; /-> q : κ;  τ : Bool  ⊢ (dl q p * dl τ σ) • C ∈ Wgt w 0 (m + w p σ - w q τ) -/ exact Wgt_dl h _ _ _ _
  | succ n ih =>
    --> ih : ∀ {m : ℤ} {C : Fk κ n}, C ∈ Wgt w n m → (cr p σ) C ∈ Wgt w (n + 1) (m + w p σ);  C : Fk κ (n + 1)
    --> h : C ∈ Wgt w (n + 1) m  ⊢ (cr p σ) C ∈ Wgt w (n + 1 + 1) (m + w p σ)
    refine Wgt_of fun q τ => ?_
    --> q : κ;  τ : Bool  ⊢ (an q τ) ((cr p σ) C) ∈ Wgt w (n + 1) (m + w p σ - w q τ)
    rw [an_cr]; refine sub_mem (Wgt_dl h _ _ _ _) ?_
    --> ⊢ (cr p σ) ((an q τ) C) ∈ Wgt w (n + 1) (m + w p σ - w q τ)
    rw [add_sub_right_comm]; /-> ⊢ (cr p σ) ((an q τ) C) ∈ Wgt w (n + 1) (m - w q τ + w p σ) -/ exact ih (Wgt_an h _ _)
lemma fill0 (n) (s : Finset (κ×Bool)) (h : s.card = n) : ∃ C : Fk κ n, Alt C ∧ ip C C = 1 ∧ ∀ w, C ∈ Wgt w _ (∑ p ∈ s, w p.1 p.2) := by
  induction n generalizing s with
  | zero =>
    --> h : #s = 0  ⊢ ∃ C, Alt C ∧ (ip C) C = 1 ∧ ∀ (w : κ → Bool → ℤ), C ∈ Wgt w 0 (∑ p ∈ s, w p.1 p.2)
    obtain rfl := card_eq_zero.1 h
    --> h : #∅ = 0  ⊢ ∃ C, Alt C ∧ (ip C) C = 1 ∧ ∀ (w : κ → Bool → ℤ), C ∈ Wgt w 0 (∑ p ∈ ∅, w p.1 p.2)
    exact ⟨fun _ _ => 1, fun i => i.elim0, by simp [ip_eq], fun w I S e => by simp at e⟩
  | succ n ih =>
    --> ih : ∀ (s : Finset (κ × Bool)), #s = n → ∃ C, Alt C ∧ (ip C) C = 1 ∧ ∀ (w : κ → Bool → ℤ), C ∈ Wgt w n (∑ p ∈ s, w p.1 p.2)
    --> h : #s = n + 1
    --> ⊢ ∃ C, Alt C ∧ (ip C) C = 1 ∧ ∀ (w : κ → Bool → ℤ), C ∈ Wgt w (n + 1) (∑ p ∈ s, w p.1 p.2)
    obtain ⟨p, t, hp, rfl, ht⟩ := card_eq_succ.1 h
    --> p : κ × Bool;  t : Finset (κ × Bool);  hp : p ∉ t;  ht : #t = n;  h : #(insert p t) = n + 1
    --> ⊢ ∃ C, Alt C ∧ (ip C) C = 1 ∧ ∀ (w : κ → Bool → ℤ), C ∈ Wgt w (n + 1) (∑ p ∈ insert p t, w p.1 p.2)
    obtain ⟨C, a, b, c⟩ := ih t ht
    --> C : Fk κ n;  a : Alt C;  b : (ip C) C = 1;  c : ∀ (w : κ → Bool → ℤ), C ∈ Wgt w n (∑ p ∈ t, w p.1 p.2)
    refine ⟨cr p.1 p.2 C, a.cre _ _, ?_, fun w => by rw [sum_insert hp, add_comm (w _ _)]; /-> w : κ → Bool → ℤ  ⊢ (cr p.1 p.2) C ∈ Wgt w (n + 1) (∑ x ∈ t, w x.1 x.2 + w p.1 p.2) -/ exact Wgt_cr (c w) _ _⟩
    --> ⊢ (ip ((cr p.1 p.2) C)) ((cr p.1 p.2) C) = 1
    rw [(a.cre _ _).adj]
    --> ⊢ (ip C) ((an p.1 p.2) ((cr p.1 p.2) C)) = 1
    cases n with
    --> ih : ∀ (s : Finset (κ × Bool)), #s = 0 → ∃ C, Alt C ∧ (ip C) C = 1 ∧ ∀ (w : κ → Bool → ℤ), C ∈ Wgt w 0 (∑ p ∈ s, w p.1 p.2)
    --> ht : #t = 0;  h : #(insert p t) = 0 + 1;  C : Fk κ 0
    --> c : ∀ (w : κ → Bool → ℤ), C ∈ Wgt w 0 (∑ p ∈ t, w p.1 p.2)
    | zero => simp [an_cr0, dl, b]
    | succ n =>
      --> ih : ∀ (s : Finset (κ × Bool)), #s = n + 1 → ∃ C, Alt C ∧ (ip C) C = 1 ∧ ∀ (w : κ → Bool → ℤ), C ∈ Wgt w (n + 1) (∑ p ∈ s, w p.1 p.2)
      --> ht : #t = n + 1;  h : #(insert p t) = n + 1 + 1;  C : Fk κ (n + 1)
      --> c : ∀ (w : κ → Bool → ℤ), C ∈ Wgt w (n + 1) (∑ p ∈ t, w p.1 p.2)
      have : an p.1 p.2 C = 0 := by
        ext I S; refine Wgt_an (c fun q τ => if (q,τ) = p then 1 else 0) _ _ I S ?_
        --> I : Fin n → κ;  S : Fin n → Bool
        --> ⊢ (∑ i, if (I i, S i) = p then 1 else 0) ≠ (∑ p_1 ∈ t, if (p_1.1, p_1.2) = p then 1 else 0) - if (p.1, p.2) = p then 1 else 0
        simp [hp]
      simp [an_cr, dl, b, this]
lemma fill1 (n) (s : Finset (κ×Bool)) (h : s.card = n+1) : ∃ C : Fk κ (n+1), Alt C ∧ ip C C = 1 ∧ (∀ w, C ∈ Wgt w _ (∑ p ∈ s, w p.1 p.2)) ∧
    (∀ p ∉ s, an p.1 p.2 C = 0) ∧ ∀ p ∈ s, cr p.1 p.2 C = 0 := by
  obtain ⟨C, a, b, c⟩ := fill0 _ s h
  --> C : Fk κ (n + 1);  a : Alt C;  b : (ip C) C = 1
  --> c : ∀ (w : κ → Bool → ℤ), C ∈ Wgt w (n + 1) (∑ p ∈ s, w p.1 p.2)
  refine ⟨C, a, b, c, fun p hp => ?_, fun p hp => ?_⟩
  --> p : κ × Bool;  hp : p ∉ s  ⊢ (an p.1 p.2) C = 0
  · ext I S; refine Wgt_an (c fun q τ => if (q,τ) = p then 1 else 0) _ _ I S ?_
    --> I : Fin n → κ;  S : Fin n → Bool
    --> ⊢ (∑ i, if (I i, S i) = p then 1 else 0) ≠ (∑ p_1 ∈ s, if (p_1.1, p_1.2) = p then 1 else 0) - if (p.1, p.2) = p then 1 else 0
    simp [hp]
  --> p : κ × Bool;  hp : p ∈ s
  · ext I S; by_contra e
    --> I : Fin (n + 1 + 1) → κ;  S : Fin (n + 1 + 1) → Bool;  e : ¬(cr p.1 p.2) C I S = 0 I S  ⊢ False
    have := not_not.1 (mt (Wgt_cr (c fun q τ => if (q,τ) = p then 1 else 0) p.1 p.2 I S) e)
    --> this : (∑ i, if (I i, S i) = p then 1 else 0) = (∑ p_1 ∈ s, if (p_1.1, p_1.2) = p then 1 else 0) + if (p.1, p.2) = p then 1 else 0
    rw [show ∑ q ∈ s, (if (q.1,q.2) = p then (1:ℤ) else 0) = 1 by simp [hp], if_pos rfl, sum_boole] at this
    --> this : ↑(#{x | (I x, S x) = p}) = 1 + 1
    obtain ⟨i, hi, j, hj, ij⟩ := (one_lt_card (s := univ.filter fun i => (I i, S i) = p)).1 (by omega)
    --> i : Fin (n + 1 + 1);  hi : i ∈ {i | (I i, S i) = p};  j : Fin (n + 1 + 1)
    --> hj : j ∈ {i | (I i, S i) = p};  ij : i ≠ j
    have k := Prod.mk.inj ((mem_filter.1 hi).2.trans (mem_filter.1 hj).2.symm)
    --> k : I i = I j ∧ S i = S j
    have u := a.cre p.1 p.2 i j ij I S
    --> u : (cr p.1 p.2) C (I ∘ ⇑(Equiv.swap i j)) (S ∘ ⇑(Equiv.swap i j)) = -(cr p.1 p.2) C I S
    rw [show I ∘ Equiv.swap i j = I from funext (Equiv.apply_swap_eq_self k.1), show S ∘ Equiv.swap i j = S from funext (Equiv.apply_swap_eq_self k.2)] at u
    --> u : (cr p.1 p.2) C I S = -(cr p.1 p.2) C I S
    exact e (by simp only [Pi.zero_apply]; /-> ⊢ (cr p.1 p.2) C I S = 0 -/ linarith)
def wsp (_ : κ) (σ : Bool) : ℤ := if σ then 1 else 0
lemma var_fock {nu E} (L : LBs fun x => coulomb nu x - E) {φ : κ → Fn} (hφ : ∀ a, φ a ∈ Orb) (ho : ∀ a b, ∫ x, φ a x*φ b x = if a = b then 1 else 0)
    {C : Fk κ 10} (a : Alt C) (w : C ∈ Wgt wsp _ 5) : E*ip C C ≤ EF (fun a b => Ham nu (φ a) (φ b)) (fun a b c d => Eri cou (φ a) (φ b) (φ c) (φ d)) C := by
  refine le_of_mul_le_mul_left ?_ (show (0:ℝ) < (8+2).factorial by positivity)
  --> ⊢ ↑(8 + 2).factorial * (E * (ip C) C) ≤ ↑(8 + 2).factorial * …
  rw [← a.en, mul_left_comm, ← BF_dl, mul_sum]
  --> ⊢ (∑ i, E * BF univ dl (fun x => C x i) fun x => C x i) ≤ BK C (kH (fun a b => Ham nu (φ a) (φ b)) fun a b c d => Eri cou (φ a) (φ b) (φ c) (φ d))
  refine sum_le_sum fun S _ => ?_
  --> S : Fin (8 + 2) → Bool;  x✝ : S ∈ univ
  --> ⊢ (E * BF univ dl (fun x => C x S) fun x => C x S) ≤ BF univ … (fun x => C x S) fun x => C x S
  by_cases h : ∑ i, (if S i then 1 else 0 : ℤ) = 5
  --> h : (∑ i, if S i = true then 1 else 0) = 5
  · have h1 : Fintype.card {i // S i = true} = 5 := by rw [Fintype.card_subtype]; rw [sum_boole] at h; /-> h : ↑(#{x | S x = true}) = 5  ⊢ #{x | S x = true} = 5 -/ exact_mod_cast h
    have h2 (c) : Fintype.card {i // S0 i = c} = Fintype.card {i // S i = c} := by
      cases c
      --> ⊢ Fintype.card { i // S0 i = false } = Fintype.card { i // S i = false }
      · have := Fintype.card_subtype_compl fun i => S i = true
        --> this : Fintype.card { x // ¬S x = true } = Fintype.card (Fin (8 + 2)) - Fintype.card { x // S x = true }
        rw [h1] at this; simp only [Bool.not_eq_true] at this; rw [this]; /-> this : Fintype.card { x // S x = false } = Fintype.card (Fin (8 + 2)) - 5  ⊢ Fintype.card { i // S0 i = false } = Fintype.card (Fin (8 + 2)) - 5 -/ rfl
      --> ⊢ Fintype.card { i // S0 i = true } = Fintype.card { i // S i = true }
      · rw [h1]; /-> ⊢ Fintype.card { i // S0 i = true } = 5 -/ rfl
    obtain ⟨p, hp⟩ : ∃ p : Equiv.Perm (Fin 10), S ∘ p = S0 := ⟨_, funext (Equiv.ofFiberEquiv_map fun c => Fintype.equivOfCardEq (h2 c))⟩
    have e1 := a.bf p dl S
    --> e1 : (BF univ dl (fun x => C x (S ∘ ⇑p)) fun x => C x (S ∘ ⇑p)) = BF univ (fun I J => dl (I ∘ ⇑p) (J ∘ ⇑p)) (fun x => C x S) fun x => C x S
    have e2 (h V) := a.bf p (kH h V) S
    --> e2 : ∀ (h : κ → κ → ℝ) (V : κ → κ → κ → κ → ℝ), (BF univ (kH h V) (fun x => C x (S ∘ ⇑p)) fun x => C x (S ∘ ⇑p)) = BF univ (fun I J => kH h V (I ∘ ⇑p) (J ∘ ⇑p)) (fun x => C x S) fun x => C x S
    have e3 (I J : Fin 10 → κ) : dl (I ∘ p) (J ∘ p) = dl I J := by simp only [dl, p.surjective.injective_comp_right.eq_iff]
    simp only [kH_p, e3, hp] at e1 e2
    --> e1 : (BF univ dl (fun x => C x S0) fun x => C x S0) = BF univ (fun I J => dl I J) (fun x => C x S) fun x => C x S
    --> e2 : ∀ (h : κ → κ → ℝ) (V : κ → κ → κ → κ → ℝ), (BF univ (kH h V) (fun x => C x S0) fun x => C x S0) = BF univ (fun I J => kH h V I J) (fun x => C x S) fun x => C x S
    rw [← e1, ← e2, kH_eq _ _ fun a b c d => Eri_swp (hφ a) (hφ b) (hφ c) (hφ d)]
    --> ⊢ (E * BF univ dl (fun x => C x S0) fun x => C x S0) ≤ ∑ i, D1 (fun x => C x S0) (fun a b => Ham nu (φ a) (φ b)) i + ∑ i, ∑ j < i, D2 (fun x => C x S0) (fun a b c d => Eri cou (φ a) (φ b) (φ c) (φ d)) i j
    refine le_trans (le_of_eq ?_) (LBs.enc hφ ho (C · S0) L fun i j e f I => ?_)
    --> ⊢ (E * BF univ dl (fun x => C x S0) fun x => C x S0) = E * ∑ I, C I S0 ^ 2
    · simp [BF, dl, sq]
    --> i j : Fin 10;  e : i ≠ j;  f : ↑i < 5 ↔ ↑j < 5;  I : Fin 10 → κ
    --> ⊢ (fun x => C x S0) (I ∘ ⇑(Equiv.swap i j)) = -(fun x => C x S0) I
    · have := a i j e I S0
      --> this : C (I ∘ ⇑(Equiv.swap i j)) (S0 ∘ ⇑(Equiv.swap i j)) = -C I S0
      rwa [show S0 ∘ Equiv.swap i j = S0 from funext (Equiv.apply_swap_eq_self (by simp only [S0, f]))] at this
  --> h : ¬(∑ i, if S i = true then 1 else 0) = 5
  · simp [BF, fun I => w I S h]
end
section
variable {ν : Type} [Fintype ν] [DecidableEq ν]
open Sum
structure Filled (Φ : Fk (Fin 5 ⊕ ν) 10) : Prop where
  alt : Alt Φ
  one : ip Φ Φ = 1
  sp : Φ ∈ Wgt wsp _ 5
  v : ∀ a σ, an (inr a) σ Φ = 0
  o : ∀ i σ, cr (inl i) σ Φ = 0
lemma filled (ν) [Fintype ν] [DecidableEq ν] : ∃ Φ : Fk (Fin 5 ⊕ ν) 10, Filled Φ := by
  obtain ⟨C, a, b, c, d, e⟩ := fill1 (κ := Fin 5 ⊕ ν) 9 (univ.map .inl ×ˢ univ) (by simp)
  --> C : Fk (Fin 5 ⊕ ν) (9 + 1);  a : Alt C;  b : (ip C) C = 1
  --> c : ∀ (w : Fin 5 ⊕ ν → Bool → ℤ), C ∈ Wgt w (9 + 1) (∑ p ∈ Finset.map Function.Embedding.inl univ ×ˢ univ, w p.1 p.2)
  --> d : ∀ p ∉ Finset.map Function.Embedding.inl univ ×ˢ univ, (an p.1 p.2) C = 0
  --> e : ∀ p ∈ Finset.map Function.Embedding.inl univ ×ˢ univ, (cr p.1 p.2) C = 0
  refine ⟨C, a, b, ?_, fun a σ => d (_, σ) (by simp), fun a σ => e (_, σ) (by simp)⟩
  --> ⊢ C ∈ Wgt wsp 10 5
  have := c wsp; rw [sum_product] at this; /-> this : C ∈ Wgt wsp (9 + 1) (∑ x ∈ Finset.map Function.Embedding.inl univ, ∑ y, wsp (x, y).1 (x, y).2) -/ simpa [wsp] using this
@[simp] lemma dl_ll (i j : Fin 5) : dl (inl i : Fin 5 ⊕ ν) (inl j) = dl i j := by simp [dl]
@[simp] lemma dl_rr (i j : ν) : dl (inr i : Fin 5 ⊕ ν) (inr j) = dl i j := by simp [dl]
@[simp] lemma dl_lr (i j) : dl (inl i : Fin 5 ⊕ ν) (inr j) = 0 := by simp [dl]
@[simp] lemma dl_rl (i j) : dl (inr i : Fin 5 ⊕ ν) (inl j) = 0 := by simp [dl]
namespace Filled
variable {Φ : Fk (Fin 5 ⊕ ν) 10} (F : Filled Φ)
include F
omit F in
lemma cr_an {n} (p q : Fin 5 ⊕ ν) (σ τ) (C : Fk _ (n+1)) : cr p σ (an q τ C) = (dl q p*dl τ σ) • C - an q τ (cr p σ C) := by rw [an_cr]; /-> ⊢ (cr p σ) ((an q τ) C) = (dl q p * dl τ σ) • C - ((dl q p * dl τ σ) • C - (cr p σ) ((an q τ) C)) -/ abel
lemma v2 (a σ p τ) : an (inr a) σ (an p τ Φ) = 0 := by rw [F.alt.ac, F.v]; /-> ⊢ -(an p τ) 0 = 0 -/ simp
lemma c1 (i σ k τ) : cr (inl k) τ (an (inl i) σ Φ) = (dl i k*dl σ τ) • Φ := by rw [cr_an, F.o]; /-> ⊢ (dl (inl i) (inl k) * dl σ τ) • Φ - (an (inl i) σ) 0 = (dl i k * dl σ τ) • Φ -/ simp
lemma c2 (i σ j ρ k τ) : cr (inl k) τ (an (inl j) ρ (an (inl i) σ Φ)) = (dl j k*dl ρ τ) • an (inl i) σ Φ - (dl i k*dl σ τ) • an (inl j) ρ Φ := by rw [cr_an, F.c1]; /-> ⊢ (dl (inl j) (inl k) * dl ρ τ) • (an (inl i) σ) Φ - (an (inl j) ρ) ((dl i k * dl σ τ) • Φ) = … -/ simp
lemma i1 (i σ k τ) : ip (an (inl i) σ Φ) (an (inl k) τ Φ) = dl i k*dl σ τ := by rw [← F.alt.adj, F.c1]; /-> ⊢ (ip ((dl i k * dl σ τ) • Φ)) Φ = dl i k * dl σ τ -/ simp [F.one]
lemma i2 (i σ j ρ k τ l μ) : ip (an (inl j) ρ (an (inl i) σ Φ)) (an (inl l) μ (an (inl k) τ Φ)) = dl j l*dl ρ μ*(dl i k*dl σ τ) - dl i l*dl σ μ*(dl j k*dl ρ τ) := by
  rw [← (F.alt.ann _ _).adj, F.c2]; /-> ⊢ (ip ((dl j l * dl ρ μ) • (an (inl i) σ) Φ - (dl i l * dl σ μ) • (an (inl j) ρ) Φ)) ((an (inl k) τ) Φ) = … -/ simp [F.i1]
lemma en (h V) : EF h V Φ = 2*∑ i, h (inl i) (inl i) + ∑ i, ∑ j, (2*V (inl i) (inl j) (inl i) (inl j) - V (inl i) (inl j) (inl j) (inl i)) := by
  have a (i j) : ga1 Φ (inl i) (inl j) = 2*dl i j := by simp only [ga1, F.i1]; generalize dl i j = x; /-> x : ℝ  ⊢ ∑ x_1, x * dl x_1 x_1 = 2 * x -/ simp [dl]
  have b (i j k l) : ga2 Φ (inl i) (inl j) (inl k) (inl l) = 4*dl j l*dl i k-2*dl i l*dl j k := by
    simp only [ga2, F.i2]; generalize dl j l = x, dl i k = y, dl i l = z, dl j k = u; simp [dl]; /-> x y z u : ℝ  ⊢ 2 * (2 * (x * y)) - 2 * (z * u) = 4 * x * y - 2 * z * u -/ ring
  simp only [EF, Fintype.sum_sum_type, a, b]
  simp [ga1, ga2, F.v, F.v2, dl, mul_sub, ← sum_mul, ← mul_sum]; /-> ⊢ (∑ i, h (inl i) (inl i)) * 2 + ((∑ i, ∑ i_1, V (inl i) (inl i_1) (inl i) (inl i_1)) * 4 - (∑ i, ∑ i_1, V (inl i) (inl i_1) (inl i_1) (inl i)) * 2) / 2 = 2 * ∑ i, h (inl i) (inl i) + (2 * ∑ i, ∑ i_1, V (inl i) (inl i_1) (inl i) (inl i_1) - ∑ x, ∑ x_1, V (inl x) (inl x_1) (inl x_1) (inl x)) -/ ring
end Filled
end
lemma Eri_lc {φ : ℕ → Fn} (h : ∀ a, φ a ∈ Orb) (M) (x y z w : ℕ → ℝ) : Eri cou (LC (range M) x φ) (LC (range M) y φ) (LC (range M) z φ) (LC (range M) w φ) =
    ∑ a ∈ range M, ∑ b ∈ range M, ∑ c ∈ range M, ∑ d ∈ range M, Eri cou (φ a) (φ b) (φ c) (φ d)*(x a*y b*(z c*w d)) := by
  have m (x) := LC_mem h (range M) x
  --> m : ∀ (x : ℕ → ℝ), LC (range M) x φ ∈ Orb
  have := (HI_W2 (F := cou) (φ := φ) (range M ×ˢ range M) (range M ×ˢ range M) (fun i => x i.1*y i.2) (fun i => z i.1*w i.2) fun _ _ _ _ => pair_int (h _) (h _) (h _) (h _)).2
  --> this : ∫ (x_1 : Space × Space), (fun z_1 => cou z_1.1 z_1.2 * (Wf2 (range M ×ˢ range M) φ (fun i => x i.1 * y i.2) z_1 * Wf2 (range M ×ˢ range M) φ (fun i => z i.1 * w i.2) z_1)) x_1 = ∑ i ∈ range M ×ˢ range M, ∑ j ∈ range M ×ˢ range M, KEr cou φ i j * (x i.1 * y i.2 * (z j.1 * w j.2))
  have e (x y : ℕ → ℝ) (z) : Wf2 (range M ×ˢ range M) φ (fun i => x i.1*y i.2) z = LC (range M) x φ z.1*LC (range M) y φ z.2 := by
    simp only [Wf2, LC_ap, sum_product]; rw [sum_mul_sum]; sc; sc; /-> this : ∫ (x : Space × Space), (fun z => cou z.1 z.2 * (Wf2 (range M ×ˢ range M) φ (fun i => x✝⁴ i.1 * y✝ i.2) z * …)) x = ∑ i ∈ range M ×ˢ range M, ∑ j ∈ range M ×ˢ range M, KEr cou φ i j * (x✝⁴ i.1 * y✝ i.2 * (z✝ j.1 * w j.2));  x✝² : x✝³ ∈ range M;  x✝ : x✝¹ ∈ range M  ⊢ x x✝³ * y x✝¹ * (φ x✝³ z.1 * φ x✝¹ z.2) = x x✝³ * φ x✝³ z.1 * (y x✝¹ * φ x✝¹ z.2) -/ ring
  simp only [e, sum_product, KEr] at this
  --> this : ∫ (x_1 : Space × Space), cou x_1.1 x_1.2 * (LC (range M) x φ x_1.1 * LC (range M) y φ x_1.2 * (LC (range M) z φ x_1.1 * LC (range M) w φ x_1.2)) = ∑ x_1 ∈ range M, ∑ x_2 ∈ range M, ∑ x_3 ∈ range M, ∑ x_4 ∈ range M, Eri cou (φ x_1) (φ x_2) (φ x_3) (φ x_4) * (x x_1 * y x_2 * (z x_3 * w x_4))
  rw [← this, ← (HI_eri (pair_int (m x) (m y) (m z) (m w))).2]
  --> ⊢ ∫ (x_1 : Space × Space), (fun z_1 => LC (range M) x φ z_1.1 * LC (range M) z φ z_1.1 * (cou z_1.1 z_1.2 * (LC (range M) y φ z_1.2 * LC (range M) w φ z_1.2))) x_1 = ∫ (x_1 : Space × Space), cou x_1.1 x_1.2 * (LC (range M) x φ x_1.1 * LC (range M) y φ x_1.2 * (LC (range M) z φ x_1.1 * LC (range M) w φ x_1.2))
  refine congrArg _ (funext fun _ => by ring)
namespace Numerics
variable [Fa1] [Fa2]
lemma hh_on (n s) {i j} (hi : i < 10) : ∑ a ∈ range 10, hh n s i a*hh n s j a = dl i j := by
  induction n with
  | zero =>
    --> ⊢ ∑ a ∈ range 10, hh 0 s i a * hh 0 s j a = dl i j
    have z (i a : ℕ) : hh 0 s i a = dl i a := by rw [hh, if_pos rfl, ndl_eq]
    simp only [z]; rw [sum_eq_single_of_mem i (mem_range.2 hi) fun b _ h => by simp [dl, h.symm]]; /-> ⊢ dl i i * dl j i = dl i j -/ simp [dl, eq_comm]
  | succ n ih =>
    --> ih : ∑ a ∈ range 10, hh n s i a * hh n s j a = dl i j
    --> ⊢ ∑ a ∈ range 10, hh (n + 1) s i a * hh (n + 1) s j a = dl i j
    obtain ⟨A, hA⟩ : ∃ A : ℕ → ℝ, ∀ i, ∑ b ∈ range 10, hv s n b*hh n s i b = A i := ⟨_, fun _ => rfl⟩
    obtain ⟨B, hB⟩ : ∃ B, ∑ b ∈ range 10, hv s n b*hv s n b = B := ⟨_, rfl⟩
    have e (i a) : hh (n+1) s i a = hh n s i a-2*A i/B*hv s n a := by rw [hh, if_neg (by omega), Nat.add_sub_cancel, hA, hB]
    have f (a) : hh (n+1) s i a*hh (n+1) s j a = hh n s i a*hh n s j a-2*A i/B*(hv s n a*hh n s j a)-2*A j/B*(hv s n a*hh n s i a)+4*A i*A j/B/B*(hv s n a*hv s n a) := by rw [e, e]; /-> ⊢ (hh n s i a - 2 * A i / B * hv s n a) * (hh n s j a - 2 * A j / B * hv s n a) = … -/ ring
    simp only [f, sum_add_distrib, sum_sub_distrib, ← mul_sum, hA, hB, ih]
    --> ⊢ dl i j - 2 * A i / B * A j - 2 * A j / B * A i + 4 * A i * A j / B / B * B = dl i j
    by_cases z : B = 0
    --> z : B = 0
    · simp [z]
    --> z : ¬B = 0
    · field_simp; /-> ⊢ dl i j * B - 2 * A i * A j - 2 * A i * A j + A i * A j * 4 = dl i j * B -/ ring
def nuS (s : ℕ) := if s = 0 then nuclei else united
def LB0 (M : ℕ) (x : ℕ → ℝ) : Fn := LC (range M) x (Bm 0)
lemma LB0_orb (M x) : LB0 M x ∈ Orb := LC_mem (Bm_orb 0) _ _
lemma LB0_ip {M} (h : M ≤ NB) (x y) : ∫ r, LB0 M x r*LB0 M y r = ∑ a ∈ range M, x a*y a := by
  rw [← Sp_T, LB0, LB0, (Bi_sp _ _).bf (Bm_orb 0) (Bm_orb 0), BF_ck (L := fun a b => if a = b then 1 else 0) fun a ha b hb => by rw [Sp_T]; /-> a : ℕ;  ha : a ∈ range M;  b : ℕ;  hb : b ∈ range M  ⊢ ∫ (x : Space), Bm 0 a x * Bm 0 b x = if a = b then 1 else 0 -/ exact Bm_on.2 a (range_mono h ha) b (range_mono h hb)]
  --> ⊢ BF (range M) (fun a b => if a = b then 1 else 0) x y = ∑ a ∈ range M, x a * y a
  exact sum_congr rfl fun a ha => by simp [mem_range.1 ha]
lemma LB0_ham {M s} (h : M ≤ NP) (hs : s < 2) (x y) : Ham (nuS s) (LB0 M x) (LB0 M y) = BF (range M) (fun a b => H0M 0 a b+(1-(s:ℝ))*DVM a b) x y := by
  have l {a} (ha : a ∈ range M) : a < NP := (mem_range.1 ha).trans_le h
  have k := NPB
  --> k : NP ≤ NB
  have a : h0 (LB0 M x) (LB0 M y) = BF (range M) (H0M 0) x y := ((Bi_sp _ _).bf (Bm_orb 0) (Bm_orb 0) _ _ _).trans (BF_ck (fun a ha b hb => (H0M0 (by have := l ha; omega) (by have := l hb; omega)).symm) _ _)
  have b : dV (LB0 M x) (LB0 M y) = BF (range M) DVM x y := (Bi_dV.bf (Bm_orb 0) (Bm_orb 0) _ _ _).trans (BF_ck (fun a ha b hb => (DVM_eq (by have := l ha; omega) (by have := l hb; omega)).symm) _ _)
  have c := Ham_eq (LB0_orb M x) (LB0_orb M y)
  --> c : Ham united (LB0 M x) (LB0 M y) = h0 (LB0 M x) (LB0 M y) ∧ Ham nuclei (LB0 M x) (LB0 M y) = h0 (LB0 M x) (LB0 M y) + dV (LB0 M x) (LB0 M y)
  interval_cases s <;> simp [nuS, c.1, c.2, a, b, BF, add_mul, sum_add_distrib]
lemma LB0_eri {M} (h : M ≤ NB) (x y z w) : Eri cou (LB0 M x) (LB0 M y) (LB0 M z) (LB0 M w) = ∑ a ∈ range M, ∑ b ∈ range M, ∑ c ∈ range M, ∑ d ∈ range M, nTK 4 0 a b c d*(x a*y b*(z c*w d)) := by
  have l {a} (ha : a ∈ range M) : a < NB := (mem_range.1 ha).trans_le h
  refine (Eri_lc (Bm_orb 0) ..).trans ?_
  --> ⊢ ∑ a ∈ range M, ∑ b ∈ range M, ∑ c ∈ range M, ∑ d ∈ range M, Eri cou (Bm 0 a) (Bm 0 b) (Bm 0 c) (Bm 0 d) * (x a * y b * (z c * w d)) = …
  sci a ha; sci b hb; sci c hc; sci d hd
  --> a : ℕ;  ha : a ∈ range M;  b : ℕ;  hb : b ∈ range M;  c : ℕ;  hc : c ∈ range M;  d : ℕ
  --> hd : d ∈ range M
  --> ⊢ Eri cou (Bm 0 a) (Bm 0 b) (Bm 0 c) (Bm 0 d) * (x a * y b * (z c * w d)) = nTK 4 0 a b c d * (x a * y b * (z c * w d))
  rw [nTK_eq _ _ (l ha) (l hb) (l hc) (l hd), Rf4, ← KV_eq _ (l ha) (l hb) (l hc) (l hd)]; /-> ⊢ … = KV 0 (a, b) (c, d) * (x a * y b * (z c * w d)) -/ rfl
lemma final {u0 u1 lo hi : ℝ} (U0 : ∀ E, (LBs fun x => coulomb nuclei x - E) → E ≤ u0) (U1 : ∀ E, (LBs fun x => coulomb united x - E) → E ≤ u1)
    (f0 : lo*lam 0 < Elow 0-u0) (f1 : -hi*lam 1 < Elow 1-u1) : Claim lo ∧ ¬Claim hi := by
  have A := E0_iff (b := u0+1) (side0 crude) fun h => by linarith [U0 _ h]
  --> A : ∀ (E : ℝ), (LBs fun x => coulomb nuclei x - E) ↔ E ≤ E0 nuclei
  have B := E0_iff (b := u1+1) crude fun h => by linarith [U1 _ h]
  --> B : ∀ (E : ℝ), (LBs fun x => coulomb united x - E) ↔ E ≤ E0 united
  have a := (A _).2 le_rfl; have b := (B _).2 le_rfl
  --> a : LBs fun x => coulomb nuclei x - E0 nuclei;  b : LBs fun x => coulomb united x - E0 united
  have l0 := (Fa1.par 0 (by omega)).1; have l1 := (Fa1.par 1 (by omega)).1
  --> l0 : 0 < lam 0;  l1 : 0 < lam 1
  have c := (A _).1 (side0 b); have d := (B _).1 (side1 a)
  --> c : (Elow 0 + lam 0 * E0 united) / (1 + lam 0) ≤ E0 nuclei
  --> d : (Elow 1 + lam 1 * E0 nuclei) / (1 + lam 1) ≤ E0 united
  rw [div_le_iff₀ (by linarith)] at c d
  --> c : Elow 0 + lam 0 * E0 united ≤ E0 nuclei * (1 + lam 0)
  --> d : Elow 1 + lam 1 * E0 nuclei ≤ E0 united * (1 + lam 1)
  have q : quantity = E0 nuclei-E0 united := by
    have : nuclearRepulsion united = 0 := by simp [nuclearRepulsion, united]
    rw [E0, E0, this, quantity, sub_zero]
  have := U0 _ a; have := U1 _ b
  --> this✝ : E0 nuclei ≤ u0;  this : E0 united ≤ u1
  simp only [Claim, q, not_le]
  --> ⊢ lo ≤ E0 nuclei - E0 united ∧ E0 nuclei - E0 united < hi
  exact ⟨le_of_mul_le_mul_right (by linarith) l0, lt_of_mul_lt_mul_right (by linarith) l1.le⟩
end Numerics
end

end
section
open MeasureTheory Filter Topology Finset
noncomputable section
namespace CID
open Sum
section
variable {κ : Type} [Fintype κ] [DecidableEq κ] {n : ℕ}
lemma altS {ι} (s : Finset ι) {C : ι → Fk κ n} (h : ∀ i, Alt (C i)) : Alt (∑ i ∈ s, C i) := fun i j e I S => by simp [fun k => h k i j e]
lemma altM {C : Fk κ n} (h : Alt C) (x : ℝ) : Alt (x • C) := fun i j e I S => by simp [h i j e]
lemma altA {C D : Fk κ n} (h : Alt C) (g : Alt D) : Alt (C+D) := fun i j e I S => by simp [h i j e, g i j e, add_comm]
def hq (C : Fk κ n) (k i : κ) : ℝ := ∑ σ, ip (cr k σ C) (cr i σ C)
def hr (C : Fk κ n) (i j k l : κ) : ℝ := ∑ σ, ∑ τ, ip (cr k σ (cr l τ C)) (cr i σ (cr j τ C))
lemma aa {C D : Fk κ (n+1)} (g : Alt C) (h : Alt D) (p q σ τ) : ip (an p σ C) (an q τ D) = dl p q*dl σ τ*ip C D-ip (cr q τ C) (cr p σ D) := by
  rw [Alt.cc g h, dl_comm p q, dl_comm σ τ]; /-> ⊢ (ip ((an p σ) C)) ((an q τ) D) = dl q p * dl τ σ * (ip C) D - (dl q p * dl τ σ * (ip C) D - (ip ((an p σ) C)) ((an q τ) D)) -/ ring
lemma dlb : dl true true = 1 ∧ dl false false = 1 ∧ dl true false = 0 ∧ dl false true = 0 := by simp [dl]
lemma g1h {C : Fk κ (n+1)} (h : Alt C) (i k) : ga1 C i k = 2*dl i k*ip C C-hq C k i := by
  simp only [ga1, hq, aa h h, Fintype.sum_bool, dlb]; /-> ⊢ dl i k * 1 * (ip C) C - (ip ((cr k true) C)) ((cr i true) C) + (dl i k * 1 * (ip C) C - (ip ((cr k false) C)) ((cr i false) C)) = 2 * dl i k * (ip C) C - ((ip ((cr k true) C)) ((cr i true) C) + (ip ((cr k false) C)) ((cr i false) C)) -/ ring
lemma g2h {C : Fk κ (n+2)} (h : Alt C) (i j k l) : ga2 C i j k l = (4*dl i k*dl j l-2*dl i l*dl j k)*ip C C-2*dl j l*hq C k i-2*dl i k*hq C l j+dl j k*hq C l i+dl i l*hq C k j+hr C i j k l := by
  have c (p q σ τ) : cr p σ (an q τ C) = (dl q p*dl τ σ) • C-an q τ (cr p σ C) := by rw [an_cr]; abel
  have e (σ τ) : ip (an j τ (an i σ C)) (an l τ (an k σ C)) = dl j l*dl τ τ*(dl i k*dl σ σ*ip C C-ip (cr k σ C) (cr i σ C))-(dl i l*dl σ τ*dl j k*dl σ τ*ip C C-dl i l*dl σ τ*ip (cr k σ C) (cr j τ C)-dl j k*dl σ τ*ip (cr l τ C) (cr i σ C)+dl i k*dl σ σ*ip (cr l τ C) (cr j τ C)-ip (cr k σ (cr l τ C)) (cr i σ (cr j τ C))) := by
    rw [aa (h.ann _ _) (h.ann _ _), aa h h, c, c]
    --> ⊢ … - (ip ((dl i l * dl σ τ) • C - (an i σ) ((cr l τ) C))) ((dl k j * dl σ τ) • C - (an k σ) ((cr j τ) C)) = dl j l * dl τ τ * (dl i k * dl σ σ * (ip C) C - (ip ((cr k σ) C)) ((cr i σ) C)) - …
    simp only [map_sub, map_smul, LinearMap.sub_apply, LinearMap.smul_apply, smul_eq_mul]
    --> ⊢ … - (dl k j * dl σ τ * (dl i l * dl σ τ * (ip C) C - (ip ((an i σ) ((cr l τ) C))) C) - (dl i l * dl σ τ * (ip C) ((an k σ) ((cr j τ) C)) - (ip ((an i σ) ((cr l τ) C))) ((an k σ) ((cr j τ) C)))) = …
    rw [aa (h.cre _ _) (h.cre _ _), ← (h.cre j τ).adj k σ, ← (h.cre l τ).adj' i σ, dl_comm k j]; ring
  simp only [ga2, e, hq, hr, Fintype.sum_bool, dlb]; ring
lemma g2a {C : Fk κ (n+2)} (h : Alt C) (a b c d) : ga2 C a b c d = ga2 C b a d c := by
  unfold ga2; rw [sum_comm]; sc; sc; rw [h.ac b a, h.ac d c]; /-> x✝³ : Bool;  x✝² : x✝³ ∈ univ;  x✝¹ : Bool;  x✝ : x✝¹ ∈ univ  ⊢ (ip (-(an a x✝¹) ((an b x✝³) C))) (-(an c x✝¹) ((an d x✝³) C)) = (ip ((an a x✝¹) ((an b x✝³) C))) ((an c x✝¹) ((an d x✝³) C)) -/ simp
lemma g2b (C : Fk κ (n+2)) (a b c d) : ga2 C a b c d = ga2 C c d a b := by
  unfold ga2; sc; sc; /-> x✝³ : Bool;  x✝² : x✝³ ∈ univ;  x✝¹ : Bool;  x✝ : x✝¹ ∈ univ  ⊢ (ip ((an b x✝¹) ((an a x✝³) C))) ((an d x✝¹) ((an c x✝³) C)) = (ip ((an d x✝¹) ((an c x✝³) C))) ((an b x✝¹) ((an a x✝³) C)) -/ apply ip_comm
end
variable {ν : Type} [Fintype ν] [DecidableEq ν] {n : ℕ}
structure VF (C : Fk (Fin 5 ⊕ ν) (n+1)) : Prop where
  a : Alt C
  v : ∀ a σ, an (inr a) σ C = 0
lemma VF.ann {C : Fk (Fin 5 ⊕ ν) (n+2)} (h : VF C) (p σ) : VF (an p σ C) := ⟨h.a.ann _ _, fun a τ => by rw [h.a.ac, h.v]; /-> ⊢ -(an p σ) 0 = 0 -/ simp⟩
def Q1 (Y : ν → Bool → Fk (Fin 5 ⊕ ν) n) : Fk (Fin 5 ⊕ ν) (n+1) := ∑ a, ∑ σ, cr (inr a) σ (Y a σ)
def Q2 (X : ν → Bool → ν → Bool → Fk (Fin 5 ⊕ ν) n) : Fk (Fin 5 ⊕ ν) (n+2) := (1/2:ℝ) • Q1 fun a σ => Q1 (X a σ)
lemma Q1alt {Y : ν → Bool → Fk (Fin 5 ⊕ ν) n} (h : ∀ a σ, Alt (Y a σ)) : Alt (Q1 Y) := altS _ fun _ => altS _ fun _ => (h _ _).cre _ _
lemma Q1neg (Y : ν → Bool → Fk (Fin 5 ⊕ ν) n) : Q1 (fun a σ => -Y a σ) = -Q1 Y := by simp only [Q1, map_neg, sum_neg_distrib]
lemma Q1o (Y : ν → Bool → Fk (Fin 5 ⊕ ν) (n+1)) (i ρ) : an (inl i) ρ (Q1 Y) = -Q1 fun a σ => an (inl i) ρ (Y a σ) := by
  simp only [Q1, map_sum, an_cr, dl_lr, zero_mul, zero_smul, zero_sub, sum_neg_distrib]
lemma Q1v (Y : ν → Bool → Fk (Fin 5 ⊕ ν) (n+1)) (c ρ) : an (inr c) ρ (Q1 Y) = Y c ρ-Q1 fun a σ => an (inr c) ρ (Y a σ) := by
  simp only [Q1, map_sum, an_cr, sum_sub_distrib]; congr 1; /-> ⊢ ∑ x, ∑ x_1, (dl (inr c) (inr x) * dl ρ x_1) • Y x x_1 = Y c ρ -/ simp [dl, ite_smul, -Fintype.univ_bool]
lemma Q1f {Y : ν → Bool → Fk (Fin 5 ⊕ ν) (n+1)} (h : ∀ a σ, VF (Y a σ)) (c ρ) : an (inr c) ρ (Q1 Y) = Y c ρ := by
  rw [Q1v]; /-> ⊢ (Y c ρ - Q1 fun a σ => (an (inr c) ρ) (Y a σ)) = Y c ρ -/ simp [fun a σ => (h a σ).v, Q1]
lemma Q2o (X : ν → Bool → ν → Bool → Fk (Fin 5 ⊕ ν) (n+1)) (i ρ) : an (inl i) ρ (Q2 X) = Q2 fun a σ b τ => an (inl i) ρ (X a σ b τ) := by
  simp only [Q2, map_smul, Q1o, Q1neg, neg_neg]
structure Gd (X : ν → Bool → ν → Bool → Fk (Fin 5 ⊕ ν) (n+1)) : Prop where
  f : ∀ a σ b τ, VF (X a σ b τ)
  s : ∀ a σ b τ, X b τ a σ = -X a σ b τ
lemma Gd.ann {X : ν → Bool → ν → Bool → Fk (Fin 5 ⊕ ν) (n+2)} (h : Gd X) (p ρ) : Gd fun a σ b τ => an p ρ (X a σ b τ) :=
  ⟨fun _ _ _ _ => (h.f _ _ _ _).ann _ _, fun a σ b τ => by rw [h.s a σ, map_neg]⟩
section
variable {X X' : ν → Bool → ν → Bool → Fk (Fin 5 ⊕ ν) (n+1)}
lemma Gd.alt (h : Gd X) : Alt (Q2 X) := altM (Q1alt fun _ _ => Q1alt fun _ _ => (h.f _ _ _ _).a) _
lemma Gd.v (h : Gd X) (c ρ) : an (inr c) ρ (Q2 X) = Q1 (X c ρ) := by
  rw [Q2, map_smul, Q1v]; simp only [fun a σ => Q1f (h.f a σ)]
  --> ⊢ (1 / 2) • (Q1 (X c ρ) - Q1 fun a σ => X a σ c ρ) = Q1 (X c ρ)
  rw [show (fun a σ => X a σ c ρ) = fun a σ => -X c ρ a σ from funext₂ fun _ _ => h.s _ _ _ _, Q1neg]; /-> ⊢ (1 / 2) • (Q1 (X c ρ) - -Q1 (X c ρ)) = Q1 (X c ρ) -/ module
lemma ip1 {D : Fk (Fin 5 ⊕ ν) (n+1)} (h : Alt D) (Y) : ip (Q1 Y) D = ∑ a, ∑ σ, ip (Y a σ) (an (inr a) σ D) := by
  simp only [Q1, map_sum, LinearMap.sum_apply, h.adj]
lemma ip10 {D : Fk (Fin 5 ⊕ ν) (n+1)} (h : VF D) (Y) : ip (Q1 Y) D = 0 := by simp [ip1 h.a, h.v]
lemma ip20 {D : Fk (Fin 5 ⊕ ν) (n+2)} (h : VF D) (X) : ip (Q2 X) D = 0 := by simp [Q2, ip10 h]
lemma ip11 {Z : ν → Bool → Fk (Fin 5 ⊕ ν) (n+1)} (h : ∀ a σ, VF (Z a σ)) (Y) : ip (Q1 Y) (Q1 Z) = ∑ a, ∑ σ, ip (Y a σ) (Z a σ) := by
  simp only [ip1 (Q1alt fun a σ => (h a σ).a), Q1f h]
lemma ip21 {Z : ν → Bool → Fk (Fin 5 ⊕ ν) (n+1)} (h : ∀ a σ, VF (Z a σ)) {C} (g : VF C) (X) : ip (C+Q2 X) (Q1 Z) = 0 := by
  rw [map_add, LinearMap.add_apply, ip_comm C, ip10 g]
  --> ⊢ 0 + (ip (Q2 X)) (Q1 Z) = 0
  simp [Q2, ip1 (Q1alt fun a σ => (h a σ).a), Q1f h, fun a σ => ip10 (h a σ)]
lemma ip22 (h : Gd X') {C D} (c : VF C) (d : VF D) : ip (C+Q2 X) (D+Q2 X') = ip C D+(1/2)*∑ a, ∑ b, ∑ σ, ∑ τ, ip (X a σ b τ) (X' a σ b τ) := by
  simp only [map_add, LinearMap.add_apply]; rw [ip_comm C (Q2 _), ip20 c, ip20 d, add_zero, zero_add, Q2, map_smul, LinearMap.smul_apply, ip1 h.alt]
  --> ⊢ (ip C) D + (1 / 2) • ∑ a, ∑ σ, (ip (Q1 (X a σ))) ((an (inr a) σ) (Q2 X')) = …
  simp only [h.v, fun a σ => ip11 (h.f a σ), smul_eq_mul]; congr 2; sc; /-> x✝¹ : ν;  x✝ : x✝¹ ∈ univ  ⊢ ∑ x, ∑ a, ∑ σ, (ip (X x✝¹ x a σ)) (X' x✝¹ x a σ) = ∑ b, ∑ σ, ∑ τ, (ip (X x✝¹ σ b τ)) (X' x✝¹ σ b τ) -/ exact sum_comm
end
variable (Φ : Fk (Fin 5 ⊕ ν) 10)
def Hs (t : Fin 5 → Fin 5 → ℝ) (σ τ : Bool) : Fk (Fin 5 ⊕ ν) 8 := ∑ i, ∑ j, t i j • an (inl j) τ (an (inl i) σ Φ)
def Hu (u : Fin 5 → ℝ) (σ : Bool) : Fk (Fin 5 ⊕ ν) 9 := ∑ i, u i • an (inl i) σ Φ
variable (T : ν → ν → Fin 5 → Fin 5 → ℝ)
def Psi : Fk (Fin 5 ⊕ ν) 10 := Φ+Q2 fun a σ b τ => Hs Φ (T a b) σ τ
def tW (a b i j) := 2*T a b i j-T a b j i
def tD (a c) := ∑ b, ∑ i, ∑ j, tW T a b i j*T c b i j
def tN := 1+∑ a, tD T a a
def tS (a l c j) := ∑ b, ∑ i, tW T a b l i*tW T c b j i
def tR (a l c j) := ∑ b, ∑ i, (tW T a b l i*tW T c b j i+3*(T a b i l*T c b i j))
def tO (k i) := (∑ a, tR T a k a i)/4
def tG (i j k l : Fin 5) := (4*dl i k*dl j l-2*dl i l*dl j k)*tN T-4*dl j l*tO T k i-4*dl i k*tO T l j+2*dl j k*tO T l i+2*dl i l*tO T k j+∑ a, ∑ b, (tW T a b k l*T a b i j+tW T a b l k*T a b j i)
variable {Φ} (F : Filled Φ)
include F
lemma vf0 : VF Φ := ⟨F.alt, F.v⟩
lemma vfH (t σ τ) : VF (Hs Φ t σ τ) := ⟨altS _ fun _ => altS _ fun _ => altM ((F.alt.ann _ _).ann _ _) _, fun a ρ => by
  --> ⊢ (an (inr a) ρ) (Hs Φ t σ τ) = 0
  simp only [Hs, map_sum, map_smul, fun p σ q τ => (((vf0 F).ann p σ).ann q τ).v, smul_zero, sum_const_zero]⟩
lemma cH (t σ τ k ρ) : cr (inl k) ρ (Hs Φ t σ τ) = dl τ ρ • Hu Φ (fun i => t i k) σ-dl σ ρ • Hu Φ (t k) τ := by
  simp only [Hs, Hu, map_sum, map_smul, F.c2, smul_sub, sum_sub_distrib]
  --> ⊢ ∑ x, ∑ x_1, t x x_1 • (dl x_1 k * dl τ ρ) • (an (inl x) σ) Φ - ∑ x, ∑ x_1, t x x_1 • (dl x k * dl σ ρ) • (an (inl x_1) τ) Φ = dl τ ρ • ∑ x, t x k • (an (inl x) σ) Φ - dl σ ρ • ∑ i, t k i • (an (inl i) τ) Φ
  congr 1
  --> ⊢ ∑ x, ∑ x_1, t x x_1 • (dl x_1 k * dl τ ρ) • (an (inl x) σ) Φ = dl τ ρ • ∑ x, t x k • (an (inl x) σ) Φ
  · by_cases h : τ = ρ <;> simp [dl, h, ite_smul]
  --> ⊢ ∑ x, ∑ x_1, t x x_1 • (dl x k * dl σ ρ) • (an (inl x_1) τ) Φ = dl σ ρ • ∑ i, t k i • (an (inl i) τ) Φ
  · by_cases h : σ = ρ <;> simp [dl, h, ite_smul]
lemma cU (u σ k ρ) : cr (inl k) ρ (Hu Φ u σ) = (dl σ ρ*u k) • Φ := by
  simp only [Hu, map_sum, map_smul, F.c1]; /-> ⊢ ∑ x, u x • (dl x k * dl σ ρ) • Φ = (dl σ ρ * u k) • Φ -/ by_cases h : σ = ρ <;> simp [dl, h, ite_smul]
lemma iU (u v σ τ) : ip (Hu Φ u σ) (Hu Φ v τ) = dl σ τ*∑ i, u i*v i := by
  simp only [Hu, map_sum, map_smul, LinearMap.sum_apply, LinearMap.smul_apply, F.i1]; /-> ⊢ ∑ x, v x • ∑ x_1, u x_1 • (dl x_1 x * dl σ τ) = dl σ τ * ∑ i, u i * v i -/ by_cases h : σ = τ <;> simp [dl, h, mul_comm]
lemma iH (t σ τ i j) : ip (an (inl j) τ (an (inl i) σ Φ)) (Hs Φ t σ τ) = t i j-dl σ τ*t j i := by
  simp only [Hs, map_sum, map_smul, F.i2, smul_sub, sum_sub_distrib]; /-> ⊢ ∑ x, ∑ x_1, t x x_1 • (dl j x_1 * dl τ τ * (dl i x * dl σ σ)) - ∑ x, ∑ x_1, t x x_1 • (dl i x_1 * dl σ τ * (dl j x * dl τ σ)) = t i j - dl σ τ * t j i -/ cases σ <;> cases τ <;> simp [dl]
lemma kA (a b c d) : ∑ σ, ∑ τ, ip (Hs Φ (T a b) σ τ) (Hs Φ (T c d) σ τ) = 2*∑ i, ∑ j, tW T a b i j*T c d i j := by
  have e (t u σ τ) : ip (Hs Φ u σ τ) (Hs Φ t σ τ) = ∑ i, ∑ j, u i j*(t i j-dl σ τ*t j i) := by
    rw [Hs]; /-> ⊢ (ip (∑ i, ∑ j, u i j • (an (inl j) τ) ((an (inl i) σ) Φ))) (Hs Φ t σ τ) = … -/ simp only [map_sum, map_smul, LinearMap.sum_apply, LinearMap.smul_apply, iH F, smul_eq_mul]
  simp only [e, Fintype.sum_bool, dlb, Fin.sum_univ_five, tW]; ring
lemma kB (a b c l j) : ∑ σ, ∑ τ, ∑ ρ, ip (cr (inl l) ρ (Hs Φ (T a b) σ τ)) (cr (inl j) ρ (Hs Φ (T c b) σ τ)) = ∑ i, (tW T a b l i*tW T c b j i+3*(T a b i l*T c b i j)) := by
  simp only [cH F, map_sub, map_smul, LinearMap.sub_apply, LinearMap.smul_apply, iU F, smul_eq_mul]
  --> ⊢ ∑ x, ∑ x_1, ∑ x_2, (dl x_1 x_2 * (dl x_1 x_2 * (dl x x * ∑ i, T a b i l * T c b i j) - dl x x_2 * (dl x_1 x * ∑ i, T a b l i * T c b i j)) - dl x x_2 * (dl x_1 x_2 * (dl x x_1 * ∑ i, T a b i l * T c b j i) - dl x x_2 * (dl x_1 x_1 * ∑ i, T a b l i * T c b j i))) = …
  simp only [Fintype.sum_bool, dlb, Fin.sum_univ_five, tW]; ring
lemma kC (a b c l j) : ∑ σ, ∑ τ, ∑ ρ, ip (cr (inl l) σ (Hs Φ (T a b) σ τ)) (cr (inl j) ρ (Hs Φ (T c b) ρ τ)) = 2*∑ i, tW T a b l i*tW T c b j i := by
  simp only [cH F, map_sub, map_smul, LinearMap.sub_apply, LinearMap.smul_apply, iU F, smul_eq_mul]
  --> ⊢ ∑ x, ∑ x_1, ∑ x_2, (dl x_1 x_2 * (dl x_1 x * (dl x x_2 * ∑ i, T a b i l * T c b i j) - dl x x * (dl x_1 x_2 * ∑ i, T a b l i * T c b i j)) - dl x_2 x_2 * (dl x_1 x * (dl x x_1 * ∑ i, T a b i l * T c b j i) - dl x x * (dl x_1 x_1 * ∑ i, T a b l i * T c b j i))) = …
  simp only [Fintype.sum_bool, dlb, Fin.sum_univ_five, tW]; ring
lemma kD (a b i j k l) : ∑ σ, ∑ τ, hr (Hs Φ (T a b) σ τ) (inl i) (inl j) (inl k) (inl l) = 2*(tW T a b k l*T a b i j+tW T a b l k*T a b j i) := by
  simp only [hr, cH F, map_sub, map_smul, cU F, LinearMap.sub_apply, LinearMap.smul_apply, F.one, smul_eq_mul]
  --> ⊢ ∑ x, ∑ τ, ∑ x_1, ∑ x_2, (dl τ x_2 * (dl x x_1 * T a b i j * (dl τ x_2 * (dl x x_1 * T a b k l * 1) - dl x x_2 * (dl τ x_1 * T a b l k * 1))) - dl x x_2 * (dl τ x_1 * T a b j i * (dl τ x_2 * (dl x x_1 * T a b k l * 1) - dl x x_2 * (dl τ x_1 * T a b l k * 1)))) = …
  simp only [Fintype.sum_bool, dlb, tW]; ring
lemma kN : ∑ a, ∑ b, ∑ σ, ∑ τ, ip (Hs Φ (T a b) σ τ) (Hs Φ (T a b) σ τ) = 2*(tN T-1) := by
  simp only [kA T F, ← mul_sum, tN, tD]; /-> ⊢ 2 * ∑ i, ∑ i_1, ∑ i_2, ∑ j, tW T i i_1 i_2 j * T i i_1 i_2 j = 2 * (1 + ∑ a, ∑ b, ∑ i, ∑ j, tW T a b i j * T a b i j - 1) -/ ring
lemma kO (k i) : ∑ a, ∑ b, ∑ σ, ∑ τ, hq (Hs Φ (T a b) σ τ) (inl k) (inl i) = 4*tO T k i := by
  simp only [hq, kB T F, tO, tR]; /-> ⊢ ∑ x, ∑ b, ∑ i_1, (tW T x b k i_1 * tW T x b i i_1 + 3 * (T x b i_1 k * T x b i_1 i)) = 4 * ((∑ a, ∑ b, ∑ i_1, (tW T a b k i_1 * tW T a b i i_1 + 3 * (T a b i_1 k * T a b i_1 i))) / 4) -/ ring
lemma wgt : Psi Φ T ∈ Wgt wsp _ 5 := by
  simp only [Psi, Q2, Q1, Hs, map_sum, map_smul]
  --> ⊢ Φ + (1 / 2) • ∑ x, ∑ x_1, ∑ x_2, ∑ x_3, ∑ x_4, ∑ x_5, T x x_2 x_4 x_5 • (cr (inr x) x_1) ((cr (inr x_2) x_3) ((an (inl x_5) x_3) ((an (inl x_4) x_1) Φ))) ∈ Wgt wsp 10 5
  refine add_mem F.sp (Submodule.smul_mem _ _ <| sum_mem fun a _ => sum_mem fun σ _ => sum_mem fun b _ => sum_mem fun τ _ => sum_mem fun i _ => sum_mem fun j _ => Submodule.smul_mem _ _ ?_)
  --> a : ν;  x✝⁵ : a ∈ univ;  σ : Bool;  x✝⁴ : σ ∈ univ;  b : ν;  x✝³ : b ∈ univ;  τ : Bool
  --> x✝² : τ ∈ univ;  i : Fin 5;  x✝¹ : i ∈ univ;  j : Fin 5;  x✝ : j ∈ univ
  --> ⊢ (cr (inr a) σ) ((cr (inr b) τ) ((an (inl j) τ) ((an (inl i) σ) Φ))) ∈ Wgt wsp 10 5
  have := Wgt_cr (Wgt_cr (Wgt_an (Wgt_an F.sp (inl i) σ) (inl j) τ) (inr b) τ) (inr a) σ
  --> this : (cr (inr a) σ) ((cr (inr b) τ) ((an (inl j) τ) ((an (inl i) σ) Φ))) ∈ Wgt wsp (8 + 1 + 1) (5 - wsp (inl i) σ - wsp (inl j) τ + wsp (inr b) τ + wsp (inr a) σ)
  have e : 5-wsp (inl i : Fin 5 ⊕ ν) σ-wsp (inl j : Fin 5 ⊕ ν) τ+wsp (inr b : Fin 5 ⊕ ν) τ+wsp (inr a : Fin 5 ⊕ ν) σ = 5 := by unfold wsp; /-> ⊢ ((((5 - if σ = true then 1 else 0) - if τ = true then 1 else 0) + if τ = true then 1 else 0) + if σ = true then 1 else 0) = 5 -/ ring
  rw [e] at this
  --> this : (cr (inr a) σ) ((cr (inr b) τ) ((an (inl j) τ) ((an (inl i) σ) Φ))) ∈ Wgt wsp (8 + 1 + 1) 5
  set_option maxRecDepth 10000 in exact this
variable {T} (hT : ∀ a b i j, T a b i j = T b a j i)
include hT
lemma gd : Gd fun a σ b τ => Hs Φ (T a b) σ τ := ⟨fun _ _ _ _ => vfH F _ _ _, fun a σ b τ => by
  --> ⊢ Hs Φ (T b a) τ σ = -Hs Φ (T a b) σ τ
  simp only [Hs, ← sum_neg_distrib]; rw [sum_comm]; sc; sc; /-> x✝³ : Fin 5;  x✝² : x✝³ ∈ univ;  x✝¹ : Fin 5;  x✝ : x✝¹ ∈ univ  ⊢ T b a x✝¹ x✝³ • (an (inl x✝³) σ) ((an (inl x✝¹) τ) Φ) = -(T a b x✝³ x✝¹ • (an (inl x✝¹) τ) ((an (inl x✝³) σ) Φ)) -/ rw [F.alt.ac, hT b a, smul_neg]⟩
lemma palt : Alt (Psi Φ T) := altA F.alt (gd F hT).alt
lemma pN : ip (Psi Φ T) (Psi Φ T) = tN T := by
  rw [Psi, ip22 (gd F hT) (vf0 F) (vf0 F), kN T F, F.one]; /-> ⊢ 1 + 1 / 2 * (2 * (tN T - 1)) = tN T -/ ring
omit F hT in
lemma po (i ρ) : an (inl i) ρ (Psi Φ T) = an (inl i) ρ Φ+Q2 fun a σ b τ => an (inl i) ρ (Hs Φ (T a b) σ τ) := by rw [Psi, map_add, Q2o]
omit F hT in
lemma poo (i ρ j μ) : an (inl j) μ (an (inl i) ρ (Psi Φ T)) = an (inl j) μ (an (inl i) ρ Φ)+Q2 fun a σ b τ => an (inl j) μ (an (inl i) ρ (Hs Φ (T a b) σ τ)) := by rw [po, map_add, Q2o]
lemma pv (a σ) : an (inr a) σ (Psi Φ T) = Q1 fun b τ => Hs Φ (T a b) σ τ := by rw [Psi, map_add, F.v, (gd F hT).v, zero_add]
lemma pvv (a σ b τ) : an (inr b) τ (an (inr a) σ (Psi Φ T)) = Hs Φ (T a b) σ τ := by rw [pv F hT, Q1f fun _ _ => vfH F _ _ _]
lemma pvo (a σ j ρ) : an (inl j) ρ (an (inr a) σ (Psi Φ T)) = -Q1 fun b τ => an (inl j) ρ (Hs Φ (T a b) σ τ) := by rw [pv F hT, Q1o]
lemma pov (a σ j ρ) : an (inr a) σ (an (inl j) ρ (Psi Φ T)) = Q1 fun b τ => an (inl j) ρ (Hs Φ (T a b) σ τ) := by rw [(palt F hT).ac, pvo F hT, neg_neg]
lemma g_oo (i k) : ga1 (Psi Φ T) (inl i) (inl k) = 2*dl i k*tN T-2*tO T k i := by
  have : ga1 (Psi Φ T) (inl i) (inl k) = ga1 Φ (inl i) (inl k)+1/2*∑ a, ∑ b, ∑ σ, ∑ τ, ga1 (Hs Φ (T a b) σ τ) (inl i) (inl k) := by
    simp only [ga1, po, fun p q σ X => ip22 (X := X) ((gd F hT).ann p σ) ((vf0 F).ann q σ) ((vf0 F).ann p σ)]
    --> ⊢ ∑ x, ((ip ((an (inl i) x) Φ)) ((an (inl k) x) Φ) + 1 / 2 * ∑ a, ∑ b, ∑ σ, ∑ τ, (ip ((an (inl i) x) (Hs Φ (T a b) σ τ))) ((an (inl k) x) (Hs Φ (T a b) σ τ))) = ∑ σ, (ip ((an (inl i) σ) Φ)) ((an (inl k) σ) Φ) + 1 / 2 * ∑ a, ∑ b, ∑ σ, ∑ τ, ∑ σ_1, (ip ((an (inl i) σ_1) (Hs Φ (T a b) σ τ))) ((an (inl k) σ_1) (Hs Φ (T a b) σ τ))
    simp only [Fintype.sum_bool, sum_add_distrib]; ring
  rw [this, g1h F.alt, hq]; simp only [fun t σ τ => g1h (vfH F t σ τ).a, sum_sub_distrib, ← mul_sum, kN T F, kO T F, F.one, F.o, map_zero, sum_const_zero, dl_ll]; /-> ⊢ 2 * dl i k * 1 - 0 + 1 / 2 * (2 * dl i k * (2 * (tN T - 1)) - 4 * tO T k i) = 2 * dl i k * tN T - 2 * tO T k i -/ ring
lemma g_oooo (i j k l) : ga2 (Psi Φ T) (inl i) (inl j) (inl k) (inl l) = tG T i j k l := by
  have : ga2 (Psi Φ T) (inl i) (inl j) (inl k) (inl l) = ga2 Φ (inl i) (inl j) (inl k) (inl l)+1/2*∑ a, ∑ b, ∑ σ, ∑ τ, ga2 (Hs Φ (T a b) σ τ) (inl i) (inl j) (inl k) (inl l) := by
    simp only [ga2, poo, fun p q σ p' q' τ X => ip22 (X := X) (((gd F hT).ann p σ).ann p' τ) (((vf0 F).ann q σ).ann q' τ) (((vf0 F).ann p σ).ann p' τ)]
    simp only [Fintype.sum_bool, sum_add_distrib]; ring
  rw [this, g2h F.alt, hr]
  have z (k i) : hq Φ (inl k) (inl i) = 0 := by simp [hq, F.o]
  simp only [fun t σ τ => g2h (vfH F t σ τ).a, sum_sub_distrib, sum_add_distrib, ← mul_sum, kN T F, kO T F, kD T F, F.one, F.o, map_zero, sum_const_zero, z, tG, dl_ll]; ring
lemma g_ov (i a) : ga1 (Psi Φ T) (inl i) (inr a) = 0 := sum_eq_zero fun _ _ => by
  --> ⊢ (ip ((an (inl i) x✝¹) (Psi Φ T))) ((an (inr a) x✝¹) (Psi Φ T)) = 0
  rw [po, pv F hT, ip21 (fun _ _ => vfH F _ _ _) ((vf0 F).ann _ _)]
lemma g_vo (i a) : ga1 (Psi Φ T) (inr a) (inl i) = 0 := sum_eq_zero fun _ _ => by
  --> ⊢ (ip ((an (inr a) x✝¹) (Psi Φ T))) ((an (inl i) x✝¹) (Psi Φ T)) = 0
  rw [ip_comm, po, pv F hT, ip21 (fun _ _ => vfH F _ _ _) ((vf0 F).ann _ _)]
lemma g_vv (a c) : ga1 (Psi Φ T) (inr a) (inr c) = 2*tD T a c := by
  simp only [ga1, pv F hT, fun σ => ip11 fun b τ => vfH F (T c b) σ τ]; rw [sum_comm]; /-> ⊢ ∑ y, ∑ x, ∑ σ, (ip (Hs Φ (T a y) x σ)) (Hs Φ (T c y) x σ) = 2 * tD T a c -/ simp only [kA T F, ← mul_sum, tD]
lemma g_ooov (i j k a) : ga2 (Psi Φ T) (inl i) (inl j) (inl k) (inr a) = 0 := sum_eq_zero fun _ _ => sum_eq_zero fun _ _ => by
  --> ⊢ (ip ((an (inl j) x✝¹) ((an (inl i) x✝³) (Psi Φ T)))) ((an (inr a) x✝¹) ((an (inl k) x✝³) (Psi Φ T))) = 0
  rw [poo, pov F hT, ip21 (fun _ _ => (vfH F _ _ _).ann _ _) (((vf0 F).ann _ _).ann _ _)]
lemma g_ovvv (i a b c) : ga2 (Psi Φ T) (inl i) (inr a) (inr b) (inr c) = 0 := sum_eq_zero fun _ _ => sum_eq_zero fun _ _ => by
  --> ⊢ (ip ((an (inr a) x✝¹) ((an (inl i) x✝³) (Psi Φ T)))) ((an (inr c) x✝¹) ((an (inr b) x✝³) (Psi Φ T))) = 0
  rw [pvv F hT, pov F hT, ip10 (vfH F _ _ _)]
lemma g_vvvv (a b c d) : ga2 (Psi Φ T) (inr a) (inr b) (inr c) (inr d) = 2*∑ i, ∑ j, tW T a b i j*T c d i j := by
  simp only [ga2, pvv F hT, kA T F]
lemma g_oovv (i j a b) : ga2 (Psi Φ T) (inl i) (inl j) (inr a) (inr b) = 2*tW T a b i j := by
  simp only [ga2, pvv F hT, poo, map_add, LinearMap.add_apply, fun t σ τ => ip20 (vfH F t σ τ), iH F, Fintype.sum_bool, dlb, tW]; /-> ⊢ T a b i j - 1 * T a b j i + 0 + (T a b i j - 0 * T a b j i + 0) + (T a b i j - 0 * T a b j i + 0 + (T a b i j - 1 * T a b j i + 0)) = 2 * (2 * T a b i j - T a b j i) -/ ring
lemma g_vovo (a j c l) : ga2 (Psi Φ T) (inr a) (inl j) (inr c) (inl l) = 4*dl j l*tD T a c-tR T a l c j := by
  simp only [ga2, pvo F hT, map_neg, LinearMap.neg_apply, neg_neg, fun σ p ρ => ip11 fun b τ => (vfH F (T c b) σ τ).ann p ρ, sum_comm (s := (univ : Finset Bool)) (t := (univ : Finset ν))]
  --> ⊢ ∑ y, ∑ x, ∑ x_1, ∑ σ, (ip ((an (inl j) x_1) (Hs Φ (T a y) x σ))) ((an (inl l) x_1) (Hs Φ (T c y) x σ)) = …
  rw [tD, tR, mul_sum, ← sum_sub_distrib]; sci b hb
  --> b : ν;  hb : b ∈ univ
  --> ⊢ ∑ x, ∑ x_1, ∑ σ, (ip ((an (inl j) x_1) (Hs Φ (T a b) x σ))) ((an (inl l) x_1) (Hs Φ (T c b) x σ)) = 4 * dl j l * ∑ i, ∑ j, tW T a b i j * T c b i j - ∑ i, (tW T a b l i * tW T c b j i + 3 * (T a b i l * T c b i j))
  have x := kA T F a b c b; have y := kB T F a b c l j
  --> x : ∑ σ, ∑ τ, (ip (Hs Φ (T a b) σ τ)) (Hs Φ (T c b) σ τ) = 2 * ∑ i, ∑ j, tW T a b i j * T c b i j
  --> y : ∑ σ, ∑ τ, ∑ ρ, (ip ((cr (inl l) ρ) (Hs Φ (T a b) σ τ))) ((cr (inl j) ρ) (Hs Φ (T c b) σ τ)) = ∑ i, (tW T a b l i * tW T c b j i + 3 * (T a b i l * T c b i j))
  simp only [fun t σ τ t' σ' => aa (vfH F t σ τ).a (vfH F t' σ' τ).a, Fintype.sum_bool, dlb, dl_ll] at x y ⊢
  --> x : (ip (Hs Φ (T a b) true true)) (Hs Φ (T c b) true true) + (ip (Hs Φ (T a b) true false)) (Hs Φ (T c b) true false) + ((ip (Hs Φ (T a b) false true)) (Hs Φ (T c b) false true) + (ip (Hs Φ (T a b) false false)) (Hs Φ (T c b) false false)) = …
  --> ⊢ (long)
  linear_combination 2*dl j l*x-y
lemma g_voov (a j c l) : ga2 (Psi Φ T) (inr a) (inl j) (inl l) (inr c) = 2*tS T a l c j-2*dl j l*tD T a c := by
  simp only [ga2, pvo F hT, pov F hT, map_neg, LinearMap.neg_apply, fun σ p ρ => ip11 fun b τ => (vfH F (T c b) σ τ).ann p ρ, ← sum_neg_distrib, sum_comm (s := (univ : Finset Bool)) (t := (univ : Finset ν))]
  --> ⊢ ∑ y, ∑ x, ∑ x_1, ∑ x_2, -(ip ((an (inl j) x_1) (Hs Φ (T a y) x x_2))) ((an (inl l) x) (Hs Φ (T c y) x_1 x_2)) = …
  rw [tD, tS, mul_sum, mul_sum, ← sum_sub_distrib]; sci b hb
  --> b : ν;  hb : b ∈ univ
  --> ⊢ ∑ x, ∑ x_1, ∑ x_2, -(ip ((an (inl j) x_1) (Hs Φ (T a b) x x_2))) ((an (inl l) x) (Hs Φ (T c b) x_1 x_2)) = 2 * ∑ i, tW T a b l i * tW T c b j i - 2 * dl j l * ∑ i, ∑ j, tW T a b i j * T c b i j
  have x := kA T F a b c b; have y := kC T F a b c l j
  --> x : ∑ σ, ∑ τ, (ip (Hs Φ (T a b) σ τ)) (Hs Φ (T c b) σ τ) = 2 * ∑ i, ∑ j, tW T a b i j * T c b i j
  --> y : ∑ σ, ∑ τ, ∑ ρ, (ip ((cr (inl l) σ) (Hs Φ (T a b) σ τ))) ((cr (inl j) ρ) (Hs Φ (T c b) ρ τ)) = 2 * ∑ i, tW T a b l i * tW T c b j i
  simp only [fun t σ τ t' σ' => aa (vfH F t σ τ).a (vfH F t' σ' τ).a, Fintype.sum_bool, dlb, dl_ll] at x y ⊢
  --> x : (ip (Hs Φ (T a b) true true)) (Hs Φ (T c b) true true) + (ip (Hs Φ (T a b) true false)) (Hs Φ (T c b) true false) + ((ip (Hs Φ (T a b) false true)) (Hs Φ (T c b) false true) + (ip (Hs Φ (T a b) false false)) (Hs Φ (T c b) false false)) = …
  --> ⊢ (long)
  linear_combination y-dl j l*x
omit F hT in
lemma blocks {α β : Type} [Fintype α] [Fintype β] (f : α ⊕ β → α ⊕ β → α ⊕ β → α ⊕ β → ℝ) (s : ∀ a b c d, f a b c d = f b a d c) (t : ∀ a b c d, f a b c d = f c d a b)
    (y : ∀ a b c d, f (inl a) (inl b) (inl c) (inr d) = 0) (z : ∀ a b c d, f (inl a) (inr b) (inr c) (inr d) = 0) :
    (∑ a, ∑ c, ∑ b, ∑ d, f a b c d)/2 = (∑ a, ∑ c, ∑ b, ∑ d, f (inl a) (inl b) (inl c) (inl d))/2+∑ a, ∑ c, ∑ b, ∑ d, f (inl a) (inl b) (inr c) (inr d)+∑ a, ∑ c, ∑ b, ∑ d, f (inr a) (inl b) (inr c) (inl d)+∑ a, ∑ c, ∑ b, ∑ d, f (inr a) (inl b) (inl c) (inr d)+(∑ a, ∑ c, ∑ b, ∑ d, f (inr a) (inr b) (inr c) (inr d))/2 := by
  have S {A B C D : Type} [Fintype A] [Fintype B] [Fintype C] [Fintype D] (p : A → _) (q : B → _) (r : C → _) (u : D → _) : ∑ a, ∑ c, ∑ b, ∑ d, f (p a) (q b) (r c) (u d) = ∑ a, ∑ c, ∑ b, ∑ d, f (q a) (p b) (u c) (r d) := by
    simp only [sum_comm (s := (univ : Finset C)) (t := (univ : Finset B)), sum_comm (s := (univ : Finset C)) (t := (univ : Finset D)), sum_comm (s := (univ : Finset A)) (t := (univ : Finset B)), sum_comm (s := (univ : Finset A)) (t := (univ : Finset D))]
    --> ⊢ ∑ x, ∑ y, ∑ x_1, ∑ x_2, f (p x_1) (q x) (r x_2) (u y) = ∑ a, ∑ c, ∑ b, ∑ d, f (q a) (p b) (u c) (r d)
    sc; sc; sc; sc; /-> x✝⁷ : B;  x✝⁶ : x✝⁷ ∈ univ;  x✝⁵ : D;  x✝⁴ : x✝⁵ ∈ univ;  x✝³ : A;  x✝² : x✝³ ∈ univ;  x✝¹ : C;  x✝ : x✝¹ ∈ univ  ⊢ f (p x✝³) (q x✝⁷) (r x✝¹) (u x✝⁵) = f (q x✝⁷) (p x✝³) (u x✝⁵) (r x✝¹) -/ apply s
  have U {A B C D : Type} [Fintype A] [Fintype B] [Fintype C] [Fintype D] (p : A → _) (q : B → _) (r : C → _) (u : D → _) : ∑ a, ∑ c, ∑ b, ∑ d, f (p a) (q b) (r c) (u d) = ∑ a, ∑ c, ∑ b, ∑ d, f (r a) (u b) (p c) (q d) := by
    rw [sum_comm]; sc; sc; rw [sum_comm]; sc; sc; /-> x✝⁷ : C;  x✝⁶ : x✝⁷ ∈ univ;  x✝⁵ : A;  x✝⁴ : x✝⁵ ∈ univ;  x✝³ : D;  x✝² : x✝³ ∈ univ;  x✝¹ : B;  x✝ : x✝¹ ∈ univ  ⊢ f (p x✝⁵) (q x✝¹) (r x✝⁷) (u x✝³) = f (r x✝⁷) (u x✝³) (p x✝⁵) (q x✝¹) -/ apply t
  have y1 := fun a b c d => (s ..).trans (y a b c d); have y2 := fun a b c d => (t ..).trans (y a b c d); have y3 := fun a b c d => (t ..).trans (y1 a b c d)
  --> y1 : ∀ (a b c : α) (d : β), f (inl b) (inl a) (inr d) (inl c) = 0
  --> y2 : ∀ (a b c : α) (d : β), f (inl c) (inr d) (inl a) (inl b) = 0
  --> y3 : ∀ (a b c : α) (d : β), f (inr d) (inl c) (inl b) (inl a) = 0
  have z1 := fun a b c d => (s ..).trans (z a b c d); have z2 := fun a b c d => (t ..).trans (z a b c d); have z3 := fun a b c d => (t ..).trans (z1 a b c d)
  --> z1 : ∀ (a : α) (b c d : β), f (inr b) (inl a) (inr d) (inr c) = 0
  --> z2 : ∀ (a : α) (b c d : β), f (inr c) (inr d) (inl a) (inr b) = 0
  --> z3 : ∀ (a : α) (b c d : β), f (inr d) (inr c) (inr b) (inl a) = 0
  simp only [Fintype.sum_sum_type, sum_add_distrib, y, y1, y2, y3, z, z1, z2, z3, sum_const_zero]
  rw [U inr inr inl inl, S inl inr inl inr, S inl inr inr inl]; ring
lemma energy (h : Fin 5 ⊕ ν → Fin 5 ⊕ ν → ℝ) (V : Fin 5 ⊕ ν → Fin 5 ⊕ ν → Fin 5 ⊕ ν → Fin 5 ⊕ ν → ℝ) (s : ∀ a b c d, V a b c d = V b a d c) (t : ∀ a b c d, V a b c d = V c d a b) :
    EF h V (Psi Φ T) = ∑ i, ∑ k, h (inl i) (inl k)*(2*dl i k*tN T-2*tO T k i)+∑ a, ∑ c, h (inr a) (inr c)*(2*tD T a c)
      +(∑ i, ∑ k, ∑ j, ∑ l, V (inl i) (inl j) (inl k) (inl l)*tG T i j k l)/2+∑ i, ∑ a, ∑ j, ∑ b, V (inl i) (inl j) (inr a) (inr b)*(2*tW T a b i j)
      +∑ a, ∑ c, ∑ j, ∑ l, V (inr a) (inl j) (inr c) (inl l)*(4*dl j l*tD T a c-tR T a l c j)+∑ a, ∑ l, ∑ j, ∑ c, V (inr a) (inl j) (inl l) (inr c)*(2*tS T a l c j-2*dl j l*tD T a c)
      +∑ i, ∑ j, ∑ a, ∑ b, tW T a b i j*∑ c, ∑ d, T c d i j*V (inr a) (inr b) (inr c) (inr d) := by
  rw [EF, blocks (fun a b c d => V a b c d*ga2 (Psi Φ T) a b c d) (fun a b c d => by rw [s, g2a (palt F hT)]) (fun a b c d => by rw [t, g2b]) (by simp [g_ooov F hT]) (by simp [g_ovvv F hT])]
  simp only [Fintype.sum_sum_type, sum_add_distrib, g_oo F hT, g_ov F hT, g_vo F hT, g_vv F hT, g_oooo F hT, g_oovv F hT, g_vovo F hT, g_voov F hT, g_vvvv F hT, mul_zero, sum_const_zero, add_zero, zero_add, ← add_assoc]
  refine congrArg _ ?_
  --> ⊢ (∑ x, ∑ x_1, ∑ x_2, ∑ x_3, V (inr x) (inr x_2) (inr x_1) (inr x_3) * (2 * ∑ i, ∑ j, tW T x x_2 i j * T x_1 x_3 i j)) / 2 = …
  simp only [mul_sum, sum_div, sum_comm (s := (univ : Finset ν)) (t := (univ : Finset (Fin 5)))]
  --> ⊢ ∑ x, ∑ x_1, ∑ x_2, ∑ x_3, ∑ x_4, ∑ i, V (inr x_2) (inr x_4) (inr x_3) (inr i) * (2 * (tW T x_2 x_4 x x_1 * T x_3 i x x_1)) / 2 = ∑ x, ∑ x_1, ∑ x_2, ∑ x_3, ∑ x_4, ∑ i, tW T x_2 x_3 x x_1 * (T x_4 i x x_1 * V (inr x_2) (inr x_3) (inr x_4) (inr i))
  sc; sc; sc; rw [sum_comm]; sc; sc; sc; /-> x✝¹¹ : Fin 5;  x✝¹⁰ : x✝¹¹ ∈ univ;  x✝⁹ : Fin 5;  x✝⁸ : x✝⁹ ∈ univ;  x✝⁷ : ν;  x✝⁶ : x✝⁷ ∈ univ;  x✝⁵ : ν;  x✝⁴ : x✝⁵ ∈ univ;  x✝³ : ν;  x✝² : x✝³ ∈ univ;  x✝¹ : ν;  x✝ : x✝¹ ∈ univ  ⊢ V (inr x✝⁷) (inr x✝⁵) (inr x✝³) (inr x✝¹) * (2 * (tW T x✝⁷ x✝⁵ x✝¹¹ x✝⁹ * T x✝³ x✝¹ x✝¹¹ x✝⁹)) / 2 = tW T x✝⁷ x✝⁵ x✝¹¹ x✝⁹ * (T x✝³ x✝¹ x✝¹¹ x✝⁹ * V (inr x✝⁷) (inr x✝⁵) (inr x✝³) (inr x✝¹)) -/ ring
end CID
end

end
section
class Fa3 : Prop where
  rng : (((238 : ℕ) ≤ Numerics.«NP») ∧ (∀ «w» : ℕ, «w» < (4 : ℕ) → (∀ «s» : ℕ, «s» < (2 : ℕ) → (∀ «p» : ℕ, «p» < (238 : ℕ) → (∀ «q» : ℕ, «q» < (25 : ℕ) → (∀ «u» : ℕ, «u» < (Numerics.«cin» «w» «s» «p» «q») → ((Numerics.«cix» «w» «s» «p» «q» «u») < (if ((«w» = (1 : ℕ)) ∨ («w» = … (the rest restates the numerics in Lean)
end
section
open MeasureTheory Filter Topology Finset
noncomputable section
namespace Numerics
variable [Fa1] [Fa2] [Fa3]
lemma ciH_on (n s) {i j} (hi : i < 238) : ∑ a ∈ range 238, ciH n s i a*ciH n s j a = dl i j := by
  induction n with
  | zero =>
    --> ⊢ ∑ a ∈ range 238, ciH 0 s i a * ciH 0 s j a = dl i j
    have z (i a : ℕ) : ciH 0 s i a = dl i a := by rw [ciH, if_pos rfl, ndl_eq]
    simp only [z]; rw [sum_eq_single_of_mem i (mem_range.2 hi) fun b _ h => by simp [dl, h.symm]]; simp [dl, eq_comm]
  | succ n ih =>
    --> ih : ∑ a ∈ range 238, ciH n s i a * ciH n s j a = dl i j
    --> ⊢ ∑ a ∈ range 238, ciH (n + 1) s i a * ciH (n + 1) s j a = dl i j
    obtain ⟨A, hA⟩ : ∃ A : ℕ → ℝ, ∀ i, ∑ b ∈ range 238, civ s n b*ciH n s i b = A i := ⟨_, fun _ => rfl⟩
    obtain ⟨B, hB⟩ : ∃ B, ∑ b ∈ range 238, civ s n b*civ s n b = B := ⟨_, rfl⟩
    have e (i a) : ciH (n+1) s i a = ciH n s i a-2*A i/B*civ s n a := by rw [ciH, if_neg (by omega), Nat.add_sub_cancel, hA, ciB, hB]
    have f (a) : ciH (n+1) s i a*ciH (n+1) s j a = ciH n s i a*ciH n s j a-2*A i/B*(civ s n a*ciH n s j a)-2*A j/B*(civ s n a*ciH n s i a)+4*A i*A j/B/B*(civ s n a*civ s n a) := by rw [e, e]; /-> ⊢ (ciH n s i a - 2 * A i / B * civ s n a) * (ciH n s j a - 2 * A j / B * civ s n a) = … -/ ring
    simp only [f, sum_add_distrib, sum_sub_distrib, ← mul_sum, hA, hB, ih]
    --> ⊢ dl i j - 2 * A i / B * A j - 2 * A j / B * A i + 4 * A i * A j / B / B * B = dl i j
    by_cases z : B = 0
    --> z : B = 0
    · simp [z]
    --> z : ¬B = 0
    · field_simp; ring
lemma cisp {w s p q n} (hw : w < 4) (hs : s < 2) (hp : p < 238) (hq : q < 25) (hn : (if w = 1 ∨ w = 2 then 233 else 238) = n) (f : ℕ → ℝ)
    (h : ∀ a < n, ciC w s p q a = 1 ∨ f a = 0) : ∑ u ∈ range (cin w s p q), f (cix w s p q u) = ∑ a ∈ range n, f a := by
  have r := Fa3.rng.2 w hw s hs p hp q hq
  --> r : ∀ u < cin w s p q, cix w s p q u < if w = 1 ∨ w = 2 then 233 else 238
  rw [hn] at r
  --> r : ∀ u < cin w s p q, cix w s p q u < n
  trans ∑ a ∈ range n, (ciC w s p q a : ℝ)*f a
  --> ⊢ ∑ u ∈ range (cin w s p q), f (cix w s p q u) = ∑ a ∈ range n, ↑(ciC w s p q a) * f a
  · simp only [ciC, Nat.cast_sum, sum_mul]; rw [sum_comm]
    --> ⊢ … = ∑ y ∈ range (cin w s p q), ∑ x ∈ range n, ↑(if cix w s p q y = x then 1 else 0) * f x
    refine sum_congr rfl fun u hu => ?_
    --> u : ℕ;  hu : u ∈ range (cin w s p q)
    --> ⊢ f (cix w s p q u) = ∑ x ∈ range n, ↑(if cix w s p q u = x then 1 else 0) * f x
    simp [r u (mem_range.1 hu)]
  --> ⊢ ∑ a ∈ range n, ↑(ciC w s p q a) * f a = ∑ a ∈ range n, f a
  · refine sum_congr rfl fun u hu => ?_
    --> u : ℕ;  hu : u ∈ range n  ⊢ ↑(ciC w s p q u) * f u = f u
    rcases h u (mem_range.1 hu) with h | h <;> simp [h]
section
variable {s : ℕ} (hs : s < 2)
include hs
lemma cisp0 {p} (hp : p < 238) (f : ℕ → ℝ) : ∑ u ∈ range (cin 0 s p 0), ciH 5 s p (cix 0 s p 0 u)*f (cix 0 s p 0 u) = ∑ a ∈ range 238, ciH 5 s p a*f a :=
  cisp (by omega) hs hp (by omega) (by simp) (fun a => ciH 5 s p a*f a) fun a ha => ((Fa3.spu s hs p hp).1 a ha).imp_right fun h => by rw [abs_nonpos_iff.1 h, zero_mul]
lemma cisp1 {p} (hp : p < 238) (f : ℕ → ℝ) : ∑ u ∈ range (cin 1 s p 0), ciH 5 s (5+cix 1 s p 0 u) p*f (cix 1 s p 0 u) = ∑ a ∈ range 233, ciH 5 s (5+a) p*f a :=
  cisp (by omega) hs hp (by omega) (by simp) (fun a => ciH 5 s (5+a) p*f a) fun a ha => ((Fa3.spu s hs p hp).2 a ha).imp_right fun h => by rw [abs_nonpos_iff.1 h, zero_mul]
lemma cisp2 {a l} (ha : a < 233) (hl : l < 5) (f : ℕ → ℝ) (h : ∀ b, (∀ i < 5, ciT s a b i l = 0 ∧ ciT s a b l i = 0) → f b = 0) : ∑ u ∈ range (cin 2 s a l), f (cix 2 s a l u) = ∑ b ∈ range 233, f b :=
  cisp (by omega) hs (by omega) (by omega) (by simp) f fun b hb => (Fa3.spt s hs a ha b hb l hl).2.imp_right (h b)
lemma ciQ_eq (i j) {x y} (hx : x < 238) (hy : y < 238) : ciQ s i j x y = ∑ a ∈ range 233, ∑ b ∈ range 233, ciT s a b i j*(ciH 5 s (5+a) x*ciH 5 s (5+b) y) := by
  rw [ciQ, cisp1 hs hx fun a => ciP s i j a y]
  --> ⊢ ∑ a ∈ range 233, ciH 5 s (5 + a) x * ciP s i j a y = …
  refine sum_congr rfl fun a _ => ?_
  --> a : ℕ;  x✝ : a ∈ range 233
  --> ⊢ ciH 5 s (5 + a) x * ciP s i j a y = ∑ b ∈ range 233, ciT s a b i j * (ciH 5 s (5 + a) x * ciH 5 s (5 + b) y)
  rw [ciP, cisp1 hs hy fun b => ciT s a b i j, mul_sum]
  --> ⊢ ∑ i_1 ∈ range 233, ciH 5 s (5 + a) x * (ciH 5 s (5 + i_1) y * ciT s a i_1 i j) = …
  exact sum_congr rfl fun _ _ => by ring
def ciOrb (s p : ℕ) := LB0 238 (ciH 5 s p)
def ciVV (s p q r t : ℕ) := Eri cou (ciOrb s p) (ciOrb s q) (ciOrb s r) (ciOrb s t)
omit hs in
lemma ciVV_eq (p q r t) : ciVV s p q r t = ∑ a ∈ range 238, ∑ b ∈ range 238, ∑ c ∈ range 238, ∑ d ∈ range 238, nTK 4 0 a b c d*(ciH 5 s p a*ciH 5 s q b*(ciH 5 s r c*ciH 5 s t d)) :=
  LB0_eri (Fa3.rng.1.trans NPB) _ _ _ _
omit hs in
lemma ciVV_s (p q r t) : ciVV s p q r t = ciVV s q p t r := Eri_swp (LB0_orb _ _) (LB0_orb _ _) (LB0_orb _ _) (LB0_orb _ _)
omit hs in
lemma ciVV_t (p q r t) : ciVV s p q r t = ciVV s r q p t := by unfold ciVV Eri; /-> ⊢ ∫ (x : Space), ciOrb s p x * ciOrb s r x * Loc (cou x) (ciOrb s q) (ciOrb s t) = ∫ (x : Space), ciOrb s r x * ciOrb s p x * Loc (cou x) (ciOrb s q) (ciOrb s t) -/ simp only [mul_comm (ciOrb s p _)]
lemma ciJ_eq (w) {i k p r} (hi : i < 238) (hk : k < 238) (hp : p < 238) (hr : r < 238) : ciJ w s i k p r =
    ∑ b ∈ range 238, ciH 5 s p b*∑ d ∈ range 238, ciH 5 s r d*∑ x ∈ range 238, ciH 5 s i x*∑ z ∈ range 238, ciH 5 s k z*(if w = 0 then nTK 4 0 x b z d else nTK 4 0 x z b d) := by
  rw [ciJ, cisp0 hs hp fun b => ciI w s i k b r]
  --> ⊢ ∑ a ∈ range 238, ciH 5 s p a * ciI w s i k a r = …
  refine sum_congr rfl fun b _ => congrArg _ ?_
  --> b : ℕ;  x✝ : b ∈ range 238  ⊢ ciI w s i k b r = …
  rw [ciI, cisp0 hs hr fun d => ciA w s i k b d]
  --> ⊢ ∑ a ∈ range 238, ciH 5 s r a * ciA w s i k b a = …
  refine sum_congr rfl fun d _ => congrArg _ ?_
  --> d : ℕ;  x✝ : d ∈ range 238  ⊢ ciA w s i k b d = …
  rw [ciA, ← cisp0 hs hi]
  --> ⊢ (∑ u ∈ range (cin 0 s i 0), ciH 5 s i (cix 0 s i 0 u) * ∑ v ∈ range (cin 0 s k 0), ciH 5 s k (cix 0 s k 0 v) * if w = 0 then nTK 4 0 (cix 0 s i 0 u) b (cix 0 s k 0 v) d else nTK 4 0 (cix 0 s i 0 u) (cix 0 s k 0 v) b d) = ∑ u ∈ range (cin 0 s i 0), ciH 5 s i (cix 0 s i 0 u) * ∑ z ∈ range 238, ciH 5 s k z * if w = 0 then nTK 4 0 (cix 0 s i 0 u) b z d else nTK 4 0 (cix 0 s i 0 u) z b d
  refine sum_congr rfl fun x _ => congrArg _ ?_
  --> x : ℕ;  x✝ : x ∈ range (cin 0 s i 0)
  --> ⊢ (∑ v ∈ range (cin 0 s k 0), ciH 5 s k (cix 0 s k 0 v) * if w = 0 then nTK 4 0 (cix 0 s i 0 x) b (cix 0 s k 0 v) d else nTK 4 0 (cix 0 s i 0 x) (cix 0 s k 0 v) b d) = ∑ z ∈ range 238, ciH 5 s k z * if w = 0 then nTK 4 0 (cix 0 s i 0 x) b z d else nTK 4 0 (cix 0 s i 0 x) z b d
  rw [← cisp0 hs hk]
lemma ciJ_0 {i k p r} (hi : i < 238) (hk : k < 238) (hp : p < 238) (hr : r < 238) : ciJ 0 s i k p r = ciVV s i p k r := by
  rw [ciJ_eq hs 0 hi hk hp hr, ciVV_eq]; generalize range 238 = S; generalize nTK 4 0 = K; generalize ciH 5 s = U
  --> S : Finset ℕ;  K : ℕ → ℕ → ℕ → ℕ → ℝ;  U : ℕ → ℕ → ℝ
  --> ⊢ (∑ b ∈ S, U p b * ∑ d ∈ S, U r d * ∑ x ∈ S, U i x * ∑ z ∈ S, U k z * if 0 = 0 then K x b z d else K x z b d) = ∑ a ∈ S, ∑ b ∈ S, ∑ c ∈ S, ∑ d ∈ S, K a b c d * (U i a * U p b * (U k c * U r d))
  simp only [mul_sum, if_true]; simp only [← sum_product']
  --> ⊢ ∑ x ∈ S ×ˢ S ×ˢ S ×ˢ S, U p x.1 * (U r x.2.1 * (U i x.2.2.1 * (U k x.2.2.2 * K x.2.2.1 x.1 x.2.2.2 x.2.1))) = ∑ x ∈ S ×ˢ S ×ˢ S ×ˢ S, K x.1 x.2.1 x.2.2.1 x.2.2.2 * (U i x.1 * U p x.2.1 * (U k x.2.2.1 * U r x.2.2.2))
  refine sum_nbij' (fun x => (x.2.2.1, x.1, x.2.2.2, x.2.1)) (fun x => (x.2.1, x.2.2.2, x.1, x.2.2.1)) (by simp +contextual) (by simp +contextual) (by simp) (by simp) fun _ _ => by ring
lemma ciJ_1 {i k p r} (hi : i < 238) (hk : k < 238) (hp : p < 238) (hr : r < 238) : ciJ 1 s i k p r = ciVV s i k p r := …  -- left out, as it's much like another proof
lemma ciF_eq {p r} (hp : p < 238) (hr : r < 238) : ciF s p r = Ham (nuS s) (ciOrb s p) (ciOrb s r) := by
  rw [ciOrb, ciOrb, LB0_ham Fa3.rng.1 hs, BF]
  --> ⊢ ciF s p r = ∑ i ∈ range 238, ∑ j ∈ range 238, (H0M 0 i j + (1 - ↑s) * DVM i j) * (ciH 5 s p i * ciH 5 s r j)
  trans ∑ a ∈ range 238, ciH 5 s p a*∑ b ∈ range 238, ciH 5 s r b*cih s a b
  --> ⊢ ciF s p r = ∑ a ∈ range 238, ciH 5 s p a * ∑ b ∈ range 238, ciH 5 s r b * cih s a b
  · rw [ciF, ← cisp0 hs hp]
    --> ⊢ ∑ u ∈ range (cin 0 s p 0), ciH 5 s p (cix 0 s p 0 u) * ∑ v ∈ range (cin 0 s r 0), ciH 5 s r (cix 0 s r 0 v) * cih s (cix 0 s p 0 u) (cix 0 s r 0 v) = ∑ u ∈ range (cin 0 s p 0), ciH 5 s p (cix 0 s p 0 u) * ∑ b ∈ range 238, ciH 5 s r b * cih s (cix 0 s p 0 u) b
    refine sum_congr rfl fun x _ => congrArg _ ?_
    --> x : ℕ;  x✝ : x ∈ range (cin 0 s p 0)
    --> ⊢ ∑ v ∈ range (cin 0 s r 0), ciH 5 s r (cix 0 s r 0 v) * cih s (cix 0 s p 0 x) (cix 0 s r 0 v) = ∑ b ∈ range 238, ciH 5 s r b * cih s (cix 0 s p 0 x) b
    rw [← cisp0 hs hr]
  --> ⊢ ∑ a ∈ range 238, ciH 5 s p a * ∑ b ∈ range 238, ciH 5 s r b * cih s a b = …
  have e : ndl s 0 = 1-(s : ℝ) := by rw [ndl_eq]; /-> ⊢ dl s 0 = 1 - ↑s -/ interval_cases s <;> simp [dl]
  simp only [mul_sum, cih, e]; sc; sc; /-> x✝² : x✝³ ∈ range 238;  x✝ : x✝¹ ∈ range 238  ⊢ ciH 5 s p x✝³ * (ciH 5 s r x✝¹ * (H0M 0 x✝³ x✝¹ + (1 - ↑s) * DVM x✝³ x✝¹)) = (H0M 0 x✝³ x✝¹ + (1 - ↑s) * DVM x✝³ x✝¹) * (ciH 5 s p x✝³ * ciH 5 s r x✝¹) -/ ring
def ciLL (s i j : ℕ) := ∑ a ∈ range 233, ∑ b ∈ range 233, ciW s a b i j*∑ c ∈ range 233, ∑ d ∈ range 233, ciT s c d i j*ciVV s (5+a) (5+b) (5+c) (5+d)
lemma ciT_s {a b i j} (ha : a < 233) (hb : b < 233) (hi : i < 5) (hj : j < 5) : ciT s a b i j = ciT s b a j i := (Fa3.spt s hs a ha b hb j hj).1 i hi
lemma ciLL_s {i j} (hi : i < 5) (hj : j < 5) : ciLL s i j = ciLL s j i := by
  unfold ciLL; rw [sum_comm]
  --> ⊢ ∑ y ∈ range 233, ∑ x ∈ range 233, ciW s x y i j * ∑ c ∈ range 233, ∑ d ∈ range 233, ciT s c d i j * ciVV s (5 + x) (5 + y) (5 + c) (5 + d) = ∑ a ∈ range 233, ∑ b ∈ range 233, ciW s a b j i * ∑ c ∈ range 233, ∑ d ∈ range 233, ciT s c d j i * ciVV s (5 + a) (5 + b) (5 + c) (5 + d)
  refine sum_congr rfl fun a ha => sum_congr rfl fun b hb => congrArg₂ _ ?_ ?_
  --> a : ℕ;  ha : a ∈ range 233;  b : ℕ;  hb : b ∈ range 233  ⊢ ciW s b a i j = ciW s a b j i
  · rw [mem_range] at ha hb; /-> ha : a < 233;  hb : b < 233 -/ rw [ciW, ciW, ciT_s hs hb ha hi hj, ciT_s hs hb ha hj hi]
  --> a : ℕ;  ha : a ∈ range 233;  b : ℕ;  hb : b ∈ range 233
  --> ⊢ ∑ c ∈ range 233, ∑ d ∈ range 233, ciT s c d i j * ciVV s (5 + b) (5 + a) (5 + c) (5 + d) = …
  rw [sum_comm]
  --> ⊢ ∑ y ∈ range 233, ∑ x ∈ range 233, ciT s x y i j * ciVV s (5 + b) (5 + a) (5 + x) (5 + y) = …
  refine sum_congr rfl fun c hc => sum_congr rfl fun d hd => congrArg₂ _ (ciT_s hs (mem_range.1 hd) (mem_range.1 hc) hi hj) (ciVV_s ..)
omit hs in
lemma cilad {α β} (A : Finset α) (X : Finset β) (W T : α → ℝ) (K : β → β → ℝ) (u : α → β → ℝ) :
    ∑ a ∈ A, W a*∑ c ∈ A, T c*∑ x ∈ X, ∑ z ∈ X, K x z*(u a x*u c z) = ∑ x ∈ X, (∑ a ∈ A, W a*u a x)*∑ z ∈ X, K x z*∑ c ∈ A, T c*u c z := by
  simp only [sum_mul]; simp only [mul_sum]; simp only [sum_comm (s := A) (t := X)]; sc; sc; sc; sc; /-> x✝⁷ : β;  x✝⁶ : x✝⁷ ∈ X;  x✝⁵ : β;  x✝⁴ : x✝⁵ ∈ X;  x✝³ : α;  x✝² : x✝³ ∈ A;  x✝¹ : α;  x✝ : x✝¹ ∈ A  ⊢ W x✝³ * (T x✝¹ * (K x✝⁷ x✝⁵ * (u x✝³ x✝⁷ * u x✝¹ x✝⁵))) = W x✝³ * u x✝³ x✝⁷ * (K x✝⁷ x✝⁵ * (T x✝¹ * u x✝¹ x✝⁵)) -/ ring
lemma ciL_eq {i j} (hi : i < 5) (hj : j ≤ i) : ciL s i j = ciLL s i j := by
  have := cilad (range 233 ×ˢ range 233) (range 238 ×ˢ range 238) (fun a => ciW s a.1 a.2 i j) (fun a => ciT s a.1 a.2 i j) (fun x z => nTK 4 0 x.1 x.2 z.1 z.2) fun a x => ciH 5 s (5+a.1) x.1*ciH 5 s (5+a.2) x.2
  simp only [sum_product] at this
  simp only [ciLL, ciVV_eq]; rw [this, ciL]; clear this
  --> ⊢ ∑ a ∈ range 238, ∑ b ∈ range 238, (2 * ciQ s i j a b - ciQ s j i a b) * ciZ s i j a b = ∑ x ∈ range 238, ∑ x_1 ∈ range 238, (∑ x_2 ∈ range 233, ∑ x_3 ∈ range 233, ciW s x_2 x_3 i j * (ciH 5 s (5 + x_2) x * ciH 5 s (5 + x_3) x_1)) * ∑ x_2 ∈ range 238, ∑ x_3 ∈ range 238, nTK 4 0 x x_1 x_2 x_3 * ∑ x ∈ range 233, ∑ x_4 ∈ range 233, ciT s x x_4 i j * (ciH 5 s (5 + x) x_2 * ciH 5 s (5 + x_4) x_3)
  have sp := Fa3.spq s hs i hi j (by omega)
  --> sp : ∀ x < 238, ∀ y < 238, ciC 3 s x (5 * i + j) y = 1 ∨ |ciQ s i j x y| ≤ 0 ∧ |ciQ s j i x y| ≤ 0
  simp only [abs_nonpos_iff] at sp
  --> sp : ∀ x < 238, ∀ y < 238, ciC 3 s x (5 * i + j) y = 1 ∨ ciQ s i j x y = 0 ∧ ciQ s j i x y = 0
  refine sum_congr rfl fun x hx => sum_congr rfl fun y hy => ?_
  --> x : ℕ;  hx : x ∈ range 238;  y : ℕ;  hy : y ∈ range 238
  --> ⊢ (2 * ciQ s i j x y - ciQ s j i x y) * ciZ s i j x y = (∑ x_1 ∈ range 233, ∑ x_2 ∈ range 233, ciW s x_1 x_2 i j * (ciH 5 s (5 + x_1) x * ciH 5 s (5 + x_2) y)) * ∑ x_1 ∈ range 238, ∑ x_2 ∈ range 238, nTK 4 0 x y x_1 x_2 * ∑ x ∈ range 233, ∑ x_3 ∈ range 233, ciT s x x_3 i j * (ciH 5 s (5 + x) x_1 * ciH 5 s (5 + x_3) x_2)
  rw [mem_range] at hx hy
  --> hx : x < 238;  hy : y < 238
  have e : ∑ a ∈ range 233, ∑ b ∈ range 233, ciW s a b i j*(ciH 5 s (5+a) x*ciH 5 s (5+b) y) = 2*ciQ s i j x y-ciQ s j i x y := by
    simp only [ciQ_eq hs _ _ hx hy, ciW, sub_mul, sum_sub_distrib, mul_assoc, mul_sum]
  rw [e]
  --> ⊢ … = (2 * ciQ s i j x y - ciQ s j i x y) * …
  rcases (sp x hx y hy).symm with h | h
  --> h : ciQ s i j x y = 0 ∧ ciQ s j i x y = 0
  · simp only [h.1, h.2, mul_zero, sub_self, zero_mul]
  --> h : ciC 3 s x (5 * i + j) y = 1
  refine congrArg _ ?_
  --> ⊢ ciZ s i j x y = …
  rw [ciZ, if_pos ⟨hj, h⟩]
  --> ⊢ (∑ c ∈ range 238, ∑ u ∈ range (cin 3 s c (5 * i + j)), if kz (mm x) (mm y) (mm c) (mm (cix 3 s c (5 * i + j) u)) ≠ 0 then nTK 4 0 x y c (cix 3 s c (5 * i + j) u) * ciQ s i j c (cix 3 s c (5 * i + j) u) else 0) = …
  refine sum_congr rfl fun c hc => ?_
  --> c : ℕ;  hc : c ∈ range 238
  --> ⊢ (∑ u ∈ range (cin 3 s c (5 * i + j)), …) = ∑ x_1 ∈ range 238, nTK 4 0 x y c x_1 * ∑ x ∈ range 233, ∑ x_2 ∈ range 233, ciT s x x_2 i j * (ciH 5 s (5 + x) c * ciH 5 s (5 + x_2) x_1)
  rw [mem_range] at hc
  --> hc : c < 238
  have z (d) (t : ℝ) : (if kz (mm x) (mm y) (mm c) (mm d) ≠ 0 then nTK 4 0 x y c d*t else 0) = nTK 4 0 x y c d*t := by
    refine ite_eq_left_iff.2 fun k => (mul_eq_zero_of_left ?_ _).symm
    --> k : ¬kz (mm x) (mm y) (mm c) (mm d) ≠ 0  ⊢ nTK 4 0 x y c d = 0
    rw [not_not] at k
    --> k : kz (mm x) (mm y) (mm c) (mm d) = 0
    rw [nTK, TKq]; refine sum_eq_zero fun n _ => ?_
    --> n : ℕ;  x✝ : n ∈ range (knd 1 (ls (sh x)) (ls (sh y)) (ls (sh c)) (ls (sh d)))
    --> ⊢ Rf 4 0 (kld 1 (ls (sh x)) (ls (sh y)) (ls (sh c)) (ls (sh d)) n) (sh x) (sh y) (sh c) (sh d) * kr (kld 1 (ls (sh x)) (ls (sh y)) (ls (sh c)) (ls (sh d)) n) (ls (sh x)) (ls (sh y)) (ls (sh c)) (ls (sh d)) (mm x) (mm y) (mm c) (mm d) = 0
    have g (kb a b c' d' l1 l2 l3 l4) : Rf 4 0 kb a b c' d'*kr kb l1 l2 l3 l4 (mm x) (mm y) (mm c) (mm d) = 0 := by
      by_cases o : kb%2 = 0
      --> o : kb % 2 = 0
      · rw [kr, if_pos ⟨o, k⟩, mul_zero]
      --> o : ¬kb % 2 = 0
      · refine mul_eq_zero_of_left ?_ _; /-> ⊢ Rf 4 0 kb a b c' d' = 0 -/ simp [Rf, RC, o, -Nat.mod_two_not_eq_zero]
    apply g
  simp only [z]
  --> ⊢ ∑ x_1 ∈ range (cin 3 s c (5 * i + j)), nTK 4 0 x y c (cix 3 s c (5 * i + j) x_1) * ciQ s i j c (cix 3 s c (5 * i + j) x_1) = …
  rw [cisp (w := 3) (n := 238) (by omega) hs hc (by omega) (by simp) (fun d => nTK 4 0 x y c d*ciQ s i j c d) fun d hd => (sp c hc d hd).imp_right fun h => by rw [h.1, mul_zero]]
  --> ⊢ ∑ a ∈ range 238, nTK 4 0 x y c a * ciQ s i j c a = …
  exact sum_congr rfl fun d hd => congrArg _ (ciQ_eq hs _ _ hc (mem_range.1 hd))
def ciTT (s : ℕ) (a b : Fin 233) (i j : Fin 5) := ciT s a b i j
omit hs in
lemma ciW_eq (a b i j) : CID.tW (ciTT s) a b i j = ciW s a b i j := by simp only [CID.tW, ciTT, ciW]
lemma ciD_eq (a c) : CID.tD (ciTT s) a c = ciD s a c := by
  rw [CID.tD, sum_comm, ciD, Finset.sum_range]
  --> ⊢ ∑ y, ∑ x, ∑ j, CID.tW (ciTT s) a x y j * ciTT s c x y j = ∑ i, ∑ u ∈ range (cin 2 s ↑a ↑i), ∑ j ∈ range 5, ciW s (↑a) (cix 2 s (↑a) (↑i) u) (↑i) j * ciT s (↑c) (cix 2 s (↑a) (↑i) u) (↑i) j
  refine sum_congr rfl fun i _ => ?_
  --> i : Fin 5;  x✝ : i ∈ univ  ⊢ ∑ x, ∑ j, CID.tW (ciTT s) a x i j * ciTT s c x i j = …
  rw [cisp2 hs a.2 i.2 (fun b => ∑ j ∈ range 5, ciW s a b i j*ciT s c b i j) fun b h => sum_eq_zero fun j hj => by simp [ciW, h j (mem_range.1 hj)]]
  --> ⊢ … = ∑ b ∈ range 233, ∑ j ∈ range 5, ciW s (↑a) b (↑i) j * ciT s (↑c) b (↑i) j
  simp only [Finset.sum_range, ciW_eq, ciTT]
lemma ciS_eq (a l c j) : CID.tS (ciTT s) a l c j = ciS s a l c j := by
  rw [CID.tS, ciS, cisp2 hs a.2 l.2 (fun b => ∑ i ∈ range 5, ciW s a b l i*ciW s c b j i) fun b h => sum_eq_zero fun j hj => by simp [ciW, h j (mem_range.1 hj)]]
  --> ⊢ ∑ b, ∑ i, CID.tW (ciTT s) a b l i * CID.tW (ciTT s) c b j i = ∑ b ∈ range 233, ∑ i ∈ range 5, ciW s (↑a) b (↑l) i * ciW s (↑c) b (↑j) i
  simp only [Finset.sum_range, ciW_eq]
lemma ciR_eq (a l c j) : CID.tR (ciTT s) a l c j = ciR s a l c j := by
  rw [CID.tR, ciR, ← ciS_eq hs, CID.tS, cisp2 hs a.2 l.2 (fun b => ∑ i ∈ range 5, ciT s a b i l*ciT s c b i j) fun b h => sum_eq_zero fun j hj => by simp [h j (mem_range.1 hj)]]
  --> ⊢ ∑ b, ∑ i, (CID.tW (ciTT s) a b l i * CID.tW (ciTT s) c b j i + 3 * (ciTT s a b i l * ciTT s c b i j)) = ∑ b, ∑ i, CID.tW (ciTT s) a b l i * CID.tW (ciTT s) c b j i + 3 * ∑ b ∈ range 233, ∑ i ∈ range 5, ciT s (↑a) b i ↑l * ciT s (↑c) b i ↑j
  simp only [Finset.sum_range, sum_add_distrib, mul_sum, ciTT]
lemma ciN_eq : CID.tN (ciTT s) = ciN s := by simp only [CID.tN, ciN, ciD_eq hs, Finset.sum_range]
lemma ciO_eq (k i) : CID.tO (ciTT s) k i = ciO s k i := by simp only [CID.tO, ciO, ciR_eq hs, Finset.sum_range]
omit hs in
lemma cidl (i j : Fin 5) : dl i j = ndl i j := by simp [ndl_eq, dl, Fin.val_inj]
lemma ciG_eq (i j k l) : CID.tG (ciTT s) i j k l = ciG s i j k l := by simp only [CID.tG, ciG, ciO_eq hs, ciN_eq hs, ciW_eq, cidl, ciTT, Finset.sum_range]
lemma upCI (E) (L : LBs fun x => coulomb (nuS s) x - E) : E ≤ ciE s/ciN s := by
  obtain ⟨Φ, F⟩ := filled (Fin 233)
  --> Φ : Fk (Fin 5 ⊕ Fin 233) 10;  F : Filled Φ
  have hT (a b i j) : ciTT s a b i j = ciTT s b a j i := ciT_s hs a.2 b.2 i.2 j.2
  have := var_fock L (φ := fun a : Fin 5 ⊕ Fin 233 => ciOrb s (a.elim Fin.val fun a => 5+a.1)) (fun _ => LB0_orb _ _) (by
    --> ⊢ ∀ (a b : Fin 5 ⊕ Fin 233), ∫ (x : Space), ciOrb s (Sum.elim Fin.val (fun a => 5 + ↑a) a) x * ciOrb s (Sum.elim Fin.val (fun a => 5 + ↑a) b) x = if a = b then 1 else 0
    intro a b; unfold ciOrb
    --> a b : Fin 5 ⊕ Fin 233
    --> ⊢ ∫ (x : Space), LB0 238 (ciH 5 s …) x * LB0 238 (ciH 5 s …) x = if a = b then 1 else 0
    rw [LB0_ip (Fa3.rng.1.trans NPB), ciH_on _ _ (by rcases a with a | a <;> simp <;> omega), dl]
    --> ⊢ (if Sum.elim Fin.val (fun a => 5 + ↑a) a = Sum.elim Fin.val (fun a => 5 + ↑a) b then 1 else 0) = if a = b then 1 else 0
    refine if_congr ?_ rfl rfl
    --> ⊢ Sum.elim Fin.val (fun a => 5 + ↑a) a = Sum.elim Fin.val (fun a => 5 + ↑a) b ↔ a = b
    rcases a with a | a <;> rcases b with b | b <;> simp [Fin.val_inj] <;> omega) (CID.palt F hT) (CID.wgt _ F)
  --> this : E * (ip (CID.Psi Φ (ciTT s))) (CID.Psi Φ (ciTT s)) ≤ EF (fun a b => Ham (nuS s) (ciOrb s (Sum.elim Fin.val (fun a => 5 + ↑a) a)) (ciOrb s (Sum.elim Fin.val (fun a => 5 + ↑a) b))) (fun a b c d => Eri cou (ciOrb s (Sum.elim Fin.val (fun a => 5 + ↑a) a)) (ciOrb s (Sum.elim Fin.val (fun a => 5 + ↑a) b)) (ciOrb s (Sum.elim Fin.val (fun a => 5 + ↑a) c)) (ciOrb s (Sum.elim Fin.val (fun a => 5 + ↑a) d))) (CID.Psi Φ (ciTT s))
  rw [CID.pN F hT, CID.energy F hT _ _ (by intros; exact ciVV_s ..) (by intros; exact Eri_sy ..), ciN_eq hs] at this
  rw [le_div_iff₀ (Fa3.fin s hs).1]
  --> ⊢ E * ciN s ≤ ciE s
  refine this.trans (le_of_eq ?_); clear this
  have v (p q r t) : Eri cou (ciOrb s p) (ciOrb s q) (ciOrb s r) (ciOrb s t) = ciVV s p q r t := rfl
  simp only [v, Sum.elim_inl, Sum.elim_inr, ciE, Finset.sum_range, ciO_eq hs, ciG_eq hs, ciD_eq hs, ciS_eq hs, ciR_eq hs, ciW_eq, cidl]
  refine congrArg₂ _ (congrArg₂ _ (congrArg₂ _ (congrArg₂ _ (congrArg₂ _ (congrArg₂ _ ?_ ?_) (congrArg₂ _ ?_ rfl)) ?_) ?_) ?_) ?_
  --> ⊢ ∑ x, ∑ k, Ham (nuS s) (ciOrb s ↑x) (ciOrb s ↑k) * (2 * ndl ↑x ↑k * ciN s - 2 * ciO s ↑k ↑x) = ∑ i, ∑ i_1, ciF s ↑i ↑i_1 * (2 * ndl ↑i ↑i_1 * ciN s - 2 * ciO s ↑i_1 ↑i)
  · sc; sc; /-> x✝³ : Fin 5;  x✝² : x✝³ ∈ univ;  x✝¹ : Fin 5;  x✝ : x✝¹ ∈ univ  ⊢ Ham (nuS s) (ciOrb s ↑x✝³) (ciOrb s ↑x✝¹) * (2 * ndl ↑x✝³ ↑x✝¹ * ciN s - 2 * ciO s ↑x✝¹ ↑x✝³) = ciF s ↑x✝³ ↑x✝¹ * (2 * ndl ↑x✝³ ↑x✝¹ * ciN s - 2 * ciO s ↑x✝¹ ↑x✝³) -/ rw [ciF_eq hs (by omega) (by omega)]
  --> ⊢ ∑ x, ∑ c, Ham (nuS s) (ciOrb s (5 + ↑x)) (ciOrb s (5 + ↑c)) * (2 * ciD s ↑x ↑c) = ∑ i, ∑ i_1, ciF s (5 + ↑i) (5 + ↑i_1) * (2 * ciD s ↑i ↑i_1)
  · sc; sc; /-> x✝³ : Fin 233;  x✝² : x✝³ ∈ univ;  x✝¹ : Fin 233;  x✝ : x✝¹ ∈ univ  ⊢ Ham (nuS s) (ciOrb s (5 + ↑x✝³)) (ciOrb s (5 + ↑x✝¹)) * (2 * ciD s ↑x✝³ ↑x✝¹) = ciF s (5 + ↑x✝³) (5 + ↑x✝¹) * (2 * ciD s ↑x✝³ ↑x✝¹) -/ rw [ciF_eq hs (by omega) (by omega)]
  --> ⊢ ∑ x, ∑ x_1, ∑ x_2, ∑ x_3, ciVV s ↑x ↑x_2 ↑x_1 ↑x_3 * ciG s ↑x ↑x_2 ↑x_1 ↑x_3 = ∑ i, ∑ i_1, ∑ i_2, ∑ i_3, ciJ 1 s ↑i ↑i_2 ↑i_1 ↑i_3 * ciG s ↑i ↑i_2 ↑i_1 ↑i_3
  · sc; sc; sc; sc; /-> x✝⁷ : Fin 5;  x✝⁶ : x✝⁷ ∈ univ;  x✝⁵ : Fin 5;  x✝⁴ : x✝⁵ ∈ univ;  x✝³ : Fin 5;  x✝² : x✝³ ∈ univ;  x✝¹ : Fin 5;  x✝ : x✝¹ ∈ univ  ⊢ ciVV s ↑x✝⁷ ↑x✝³ ↑x✝⁵ ↑x✝¹ * ciG s ↑x✝⁷ ↑x✝³ ↑x✝⁵ ↑x✝¹ = ciJ 1 s ↑x✝⁷ ↑x✝³ ↑x✝⁵ ↑x✝¹ * ciG s ↑x✝⁷ ↑x✝³ ↑x✝⁵ ↑x✝¹ -/ rw [ciJ_1 hs] <;> omega
  --> ⊢ ∑ x, ∑ x_1, ∑ x_2, ∑ x_3, ciVV s (↑x) (↑x_2) (5 + ↑x_1) (5 + ↑x_3) * (2 * ciW s ↑x_1 ↑x_3 ↑x ↑x_2) = ∑ i, ∑ i_1, ∑ i_2, ∑ i_3, ciJ 1 s (↑i) (↑i_2) (5 + ↑i_1) (5 + ↑i_3) * (2 * ciW s ↑i_1 ↑i_3 ↑i ↑i_2)
  · sc; sc; sc; sc; /-> x✝⁷ : Fin 5;  x✝⁶ : x✝⁷ ∈ univ;  x✝⁵ : Fin 233;  x✝⁴ : x✝⁵ ∈ univ;  x✝³ : Fin 5;  x✝² : x✝³ ∈ univ;  x✝¹ : Fin 233;  x✝ : x✝¹ ∈ univ  ⊢ ciVV s (↑x✝⁷) (↑x✝³) (5 + ↑x✝⁵) (5 + ↑x✝¹) * (2 * ciW s ↑x✝⁵ ↑x✝¹ ↑x✝⁷ ↑x✝³) = ciJ 1 s (↑x✝⁷) (↑x✝³) (5 + ↑x✝⁵) (5 + ↑x✝¹) * (2 * ciW s ↑x✝⁵ ↑x✝¹ ↑x✝⁷ ↑x✝³) -/ rw [ciJ_1 hs] <;> omega
  --> ⊢ ∑ x, ∑ x_1, ∑ x_2, ∑ x_3, ciVV s (5 + ↑x) (↑x_2) (5 + ↑x_1) ↑x_3 * (4 * ndl ↑x_2 ↑x_3 * ciD s ↑x ↑x_1 - ciR s ↑x ↑x_3 ↑x_1 ↑x_2) = ∑ i, ∑ i_1, ∑ i_2, ∑ i_3, ciJ 0 s (↑i_2) (↑i_3) (5 + ↑i) (5 + ↑i_1) * (4 * ndl ↑i_2 ↑i_3 * ciD s ↑i ↑i_1 - ciR s ↑i ↑i_3 ↑i_1 ↑i_2)
  · sc; sc; sc; sc; /-> x✝⁷ : Fin 233;  x✝⁶ : x✝⁷ ∈ univ;  x✝⁵ : Fin 233;  x✝⁴ : x✝⁵ ∈ univ;  x✝³ : Fin 5;  x✝² : x✝³ ∈ univ;  x✝¹ : Fin 5;  x✝ : x✝¹ ∈ univ  ⊢ ciVV s (5 + ↑x✝⁷) (↑x✝³) (5 + ↑x✝⁵) ↑x✝¹ * (4 * ndl ↑x✝³ ↑x✝¹ * ciD s ↑x✝⁷ ↑x✝⁵ - ciR s ↑x✝⁷ ↑x✝¹ ↑x✝⁵ ↑x✝³) = ciJ 0 s (↑x✝³) (↑x✝¹) (5 + ↑x✝⁷) (5 + ↑x✝⁵) * (4 * ndl ↑x✝³ ↑x✝¹ * ciD s ↑x✝⁷ ↑x✝⁵ - ciR s ↑x✝⁷ ↑x✝¹ ↑x✝⁵ ↑x✝³) -/ rw [ciVV_s, ciJ_0 hs] <;> omega
  --> ⊢ ∑ x, ∑ x_1, ∑ x_2, ∑ x_3, ciVV s (5 + ↑x) (↑x_2) (↑x_1) (5 + ↑x_3) * (2 * ciS s ↑x ↑x_1 ↑x_3 ↑x_2 - 2 * ndl ↑x_2 ↑x_1 * ciD s ↑x ↑x_3) = ∑ i, ∑ i_1, ∑ i_2, ∑ i_3, ciJ 1 s (↑i_1) (↑i_2) (5 + ↑i) (5 + ↑i_3) * (2 * ciS s ↑i ↑i_1 ↑i_3 ↑i_2 - 2 * ndl ↑i_2 ↑i_1 * ciD s ↑i ↑i_3)
  · sc; sc; sc; sc; /-> x✝⁷ : Fin 233;  x✝⁶ : x✝⁷ ∈ univ;  x✝⁵ : Fin 5;  x✝⁴ : x✝⁵ ∈ univ;  x✝³ : Fin 5;  x✝² : x✝³ ∈ univ;  x✝¹ : Fin 233;  x✝ : x✝¹ ∈ univ  ⊢ ciVV s (5 + ↑x✝⁷) (↑x✝³) (↑x✝⁵) (5 + ↑x✝¹) * (2 * ciS s ↑x✝⁷ ↑x✝⁵ ↑x✝¹ ↑x✝³ - 2 * ndl ↑x✝³ ↑x✝⁵ * ciD s ↑x✝⁷ ↑x✝¹) = ciJ 1 s (↑x✝⁵) (↑x✝³) (5 + ↑x✝⁷) (5 + ↑x✝¹) * (2 * ciS s ↑x✝⁷ ↑x✝⁵ ↑x✝¹ ↑x✝³ - 2 * ndl ↑x✝³ ↑x✝⁵ * ciD s ↑x✝⁷ ↑x✝¹) -/ rw [ciVV_t, ciJ_1 hs] <;> omega
  --> ⊢ ∑ x, ∑ x_1, ∑ x_2, ∑ x_3, ciW s ↑x_2 ↑x_3 ↑x ↑x_1 * ∑ x_4, ∑ x_5, ciTT s x_4 x_5 x x_1 * ciVV s (5 + ↑x_2) (5 + ↑x_3) (5 + ↑x_4) (5 + ↑x_5) = ∑ i, ∑ i_1, if ↑i_1 ≤ ↑i then ciL s ↑i ↑i_1 else ciL s ↑i_1 ↑i
  refine sum_congr rfl fun i _ => sum_congr rfl fun j _ => ?_
  --> i : Fin 5;  x✝¹ : i ∈ univ;  j : Fin 5;  x✝ : j ∈ univ
  --> ⊢ ∑ x, ∑ x_1, ciW s ↑x ↑x_1 ↑i ↑j * ∑ x_2, ∑ x_3, ciTT s x_2 x_3 i j * ciVV s (5 + ↑x) (5 + ↑x_1) (5 + ↑x_2) (5 + ↑x_3) = if ↑j ≤ ↑i then ciL s ↑i ↑j else ciL s ↑j ↑i
  trans ciLL s i j
  --> ⊢ … = ciLL s ↑i ↑j
  · simp only [ciLL, Finset.sum_range, ciTT]
  --> ⊢ ciLL s ↑i ↑j = if ↑j ≤ ↑i then ciL s ↑i ↑j else ciL s ↑j ↑i
  split_ifs with h
  --> h : ↑j ≤ ↑i  ⊢ ciLL s ↑i ↑j = ciL s ↑i ↑j
  · rw [ciL_eq hs i.2 h]
  --> h : ¬↑j ≤ ↑i  ⊢ ciLL s ↑i ↑j = ciL s ↑j ↑i
  · rw [ciL_eq hs j.2 (by omega), ciLL_s hs i.2 j.2]
end
lemma mainC : Claim 9.8064 ∧ ¬Claim 10.86725 := by
  have a := (Fa3.fin 0 (by omega)).2; have b := (Fa3.fin 1 (by omega)).2
  --> a : (if 0 = 0 then 9.8064 else -10.86725) * lam 0 < Elow 0 - ciE 0 / ciN 0
  --> b : (if 1 = 0 then 9.8064 else -10.86725) * lam 1 < Elow 1 - ciE 1 / ciN 1
  rw [if_pos rfl] at a; rw [if_neg (by omega)] at b
  --> a : 9.8064 * lam 0 < Elow 0 - ciE 0 / ciN 0;  b : -10.86725 * lam 1 < Elow 1 - ciE 1 / ciN 1
  exact final (upCI (s := 0) (by omega)) (upCI (s := 1) (by omega)) (by linarith) (by linarith)
end Numerics
end

end

theorem main : Facts → Claim (9.8064) ∧ ¬Claim (10.86725) :=
  by
  rintro ⟨h1_0, h1_1, h1_2, h1_3, h1_4, h1_5, h1_6, h1_7, h1_8, h1_9, h1_10, h1_11, h1_12, h1_13, h1_14, h2_0, h2_1, h2_2, h2_3, h2_4, h2_5, h2_6, h2_7, h2_8, h2_9, h2_10, h2_11, h2_12, h2_13, h2_14, h2_15, h2_16, h2_17, h2_18, h2_19, h2_20, h2_21, h2_22, h2_23, h2_24, h2_25, h2_26, h3_0, h3_1, h3_2, h3_3, h3_4, -⟩
  --> h1_0 : Numerics.off Numerics.SZ = Numerics.N0 ∧ Numerics.off Numerics.SP = Numerics.NP ∧ Numerics.off Numerics.SB = Numerics.NB ∧ Numerics.SZ ≤ Numerics.SP ∧ Numerics.SP ≤ Numerics.SB ∧ Numerics.N0 ≤ Numerics.NP ∧ Numerics.NP ≤ Numerics.NB
  --> h1_1 : ∀ p < Numerics.SB, ∀ m < 2 * Numerics.ls p + 1, Numerics.sh (Numerics.off p + m) = p ∧ Numerics.mm (Numerics.off p + m) = m
  --> h1_2 : ∀ a < Numerics.NB, Numerics.sh a < Numerics.SB ∧ Numerics.mm a < 2 * Numerics.ls (Numerics.sh a) + 1 ∧ Numerics.off (Numerics.sh a) + Numerics.mm a = a ∧ (a < Numerics.NP ∧ Numerics.sh a < Numerics.SP ∨ Numerics.NP ≤ a ∧ Numerics.SP ≤ Numerics.sh a) ∧ (a < Numerics.N0 ∧ Numerics.sh a < Numerics.SZ ∨ Numerics.N0 ≤ a ∧ Numerics.SZ ≤ Numerics.sh a)
  --> h1_3 : ∀ p < Numerics.SB, Numerics.ls p < 15 ∧ Numerics.ix p < Numerics.nb (Numerics.ls p)
  --> h1_4 : ∀ p < Numerics.SB, ∀ q < Numerics.SB, p = q ∨ Numerics.ls p ≠ Numerics.ls q ∨ Numerics.ix p ≠ Numerics.ix q
  --> h1_5 : ∀ l < 15, ∀ i < Numerics.nb l, 0 < Numerics.Chd l i
  --> h1_6 : ∀ k < 320, ∀ y < 139, 0 < |Numerics.nqt 320 k - Numerics.nqt 139 y|
  --> h1_7 : ∀ s < 2, 0 < Numerics.lam s ∧ 0 < Numerics.eta s ∧ 0 < Numerics.mu s ∧ 0 < Numerics.par s 3 ∧ 0 < Numerics.par s 4 ∧ 0 < Numerics.Zt s ∧ 0 < Numerics.aa s ∧ 0 < Numerics.par s 6 ∧ Numerics.par s 6 < 1 ∧ 0 < Numerics.par s 7 ∧ Numerics.par s 7 ≤ Numerics.aa s * 10008
  --> h1_8 : ∀ i < 200000, 1 ≤ (1 + 9 * Numerics.gd i) ^ 4 * (0.8 * (1 - Numerics.gd (i + 1)) ^ 32 + 0.165 * (1 - Numerics.gd (i + 1)) ^ 16 + 423e-4 * (1 - Numerics.gd (i + 1)) ^ 6 + 453e-6)
  --> h1_9 : ∀ s < 2, ∀ i < 200000, Numerics.nWT s (Numerics.gd (i + 1)) (1 - Numerics.gd i) + Numerics.aa s * Numerics.gd (i + 1) * (1 - Numerics.gd i) ^ 2 ≤ Numerics.mu s * Numerics.gd i + (Numerics.par s 7 + 2 * Numerics.aa s) * (1 - Numerics.gd (i + 1)) ^ 3 ∧ Numerics.gd (i + 1) * Numerics.nWT s (Numerics.gd (i + 1)) (1 - Numerics.gd i) ≤ Numerics.mu s * Numerics.gd i ^ 2 + 119 * Numerics.aa s * (1 - Numerics.gd (i + 1)) ^ 2
  --> h1_10 : ∀ l < 15, ∀ s < 2, Numerics.psd 100 fun i j => Numerics.ndl i j - ∑ k ∈ Finset.range 320, Numerics.tqw 0 k * (Numerics.nG l s k * (Numerics.zv l s i k * Numerics.zv l s j k))
  --> h1_11 : ∀ l < 15, ∀ s < 2, ∀ j < 2, Numerics.psd (139 + Numerics.SB) fun a b => if a < 139 then if b < 139 then Numerics.TA l s j a b else Numerics.TB l s j (b - 139) a else if b < 139 then Numerics.TB l s j (a - 139) b else Numerics.TD l s j (a - 139) (b - 139)
  --> h1_12 : ∀ s < 2, ∀ l < 2, 0 < Numerics.Ud s l
  --> h1_13 : ∀ s < 2, ∀ a < Numerics.N0, ∀ b < Numerics.N0, ∑ c ∈ Finset.range Numerics.N0, Numerics.Dj s c a * Numerics.Dj s c b + Numerics.Dj s a b * Numerics.Un s (Numerics.sh a) + Numerics.Dj s b a * Numerics.Un s (Numerics.sh b) = 0
  --> h1_14 : ∀ s < 2, Numerics.psd Numerics.NB fun a b => Numerics.HM s a b
  --> h2_0 : ∀ B < 29, ∀ l < 15, ∀ k < 15, Numerics.vl B l k = Numerics.vl B k l ∧ ∀ M < Numerics.ml B, ∀ t < Numerics.cn B M l k, Numerics.cad (Numerics.co B M l k + t) < 2 * l + 1 ∧ Numerics.cbd (Numerics.co B M l k + t) < 2 * k + 1
  --> h2_1 : ∀ B < 29, ∀ l < 15, ∀ k < 15, Numerics.vl B l k ≠ 1 ∨ ∀ M < Numerics.ml B, ∀ a < 2 * l + 1, ∀ b < 2 * k + 1, Numerics.Cd B M l k a b = Numerics.sgB B * Numerics.Cd B M k l b a
  --> h2_2 : ∀ l < 29, ∀ a < 2 * l + 1, Numerics.sqd (l * l + a) = l
  --> h2_3 : ∀ l1 < 15, ∀ l2 < 15, ∀ l3 < 15, ∀ l4 < 15, ∀ u < 2, (∀ j < Numerics.knd u l1 l2 l3 l4, Numerics.kld u l1 l2 l3 l4 j < 58) ∧ ∀ kb < 58, (∑ j ∈ Finset.range (Numerics.knd u l1 l2 l3 l4), if Numerics.kld u l1 l2 l3 l4 j = kb then 1 else 0) = if (Numerics.vg kb l3 l1 = 1 ∧ Numerics.vg kb l2 l4 = 1) ∧ kb % 2 ≤ u then 1 else 0
  --> h2_4 : ∀ B < 29, ∀ i < Numerics.chn B, Numerics.cp B i < Numerics.SP ∧ Numerics.cq B i < Numerics.SP ∧ Numerics.vl B (Numerics.ls (Numerics.cp B i)) (Numerics.ls (Numerics.cq B i)) = 1 ∧ Numerics.cid B (Numerics.cp B i) (Numerics.cq B i) = i ∧ (i < Numerics.cho B ∧ Numerics.cp B i < 3 ∧ Numerics.cq B i < 3 ∨ Numerics.cho B ≤ i ∧ (3 ≤ Numerics.cp B i ∨ 3 ≤ Numerics.cq B i))
  --> h2_5 : ∀ B < 29, ∀ p < Numerics.SP, ∀ q < Numerics.SP, Numerics.vl B (Numerics.ls p) (Numerics.ls q) ≠ 1 ∨ Numerics.cid B p q < Numerics.chn B ∧ Numerics.cp B (Numerics.cid B p q) = p ∧ Numerics.cq B (Numerics.cid B p q) = q
  --> h2_6 : ∑ B ∈ Finset.range 29, Numerics.ml B * Numerics.chn B = Numerics.NP * Numerics.NP ∧ ∑ B ∈ Finset.range 29, Numerics.ml B * (Numerics.chn B + Numerics.cho B) ≤ 100000 ∧ Numerics.N0 = 10 ∧ ∀ a < Numerics.NB, a < 5 ∧ Numerics.sh a < 3 ∨ 5 ≤ a ∧ 3 ≤ Numerics.sh a
  --> h2_7 : ∀ B < 29, Numerics.cho B ≤ Numerics.ch0 B ∧ Numerics.ch0 B ≤ Numerics.chn B ∧ (∀ k < Numerics.chn B + Numerics.cho B, Numerics.rB (Numerics.ro B + k) = B) ∧ ∀ s < 2, ∀ e < 2, ∀ j < Numerics.cho B, Numerics.vB (Numerics.vid s e B j) = B ∧ Numerics.vid s e B j < 44
  --> h2_8 : ∀ l < 15, ∀ i < Numerics.nb l, Numerics.sid l i < Numerics.SB ∧ Numerics.ls (Numerics.sid l i) = l ∧ Numerics.ix (Numerics.sid l i) = i
  --> h2_9 : ∀ B < 29, ∀ g < Numerics.gnb B, Numerics.gl1 B g < 15 ∧ Numerics.gl2 B g < 15 ∧ Numerics.gp B (Numerics.gl1 B g) (Numerics.gl2 B g) = g ∧ Numerics.vl B (Numerics.gl1 B g) (Numerics.gl2 B g) = 1
  --> h2_11 : ∀ l < 15, ∀ k < 15, ∀ a < 2 * l + 1, ∀ b < 2 * k + 1, ∀ n < 29, ∀ m < 2 * n + 1, Numerics.azd a b m = 1 ∨ Numerics.Gw (l * l + a) (k * k + b) (n * n + m) = 0 ∨ (l + k + n) % 2 = 1
  --> h2_12 : ∀ p < Numerics.SB, ∀ x < 159, |Numerics.tv p x| ≤ Numerics.tm x
  --> h2_13 : ∀ n < 29, ∀ e < 2, ∑ x ∈ Finset.range 159, ∑ y ∈ Finset.range 159, Numerics.tm x * Numerics.tm x * (|Numerics.gK x y e n| * (Numerics.tm y * Numerics.tm y)) ≤ 100000
  --> h2_14 : ∀ p < Numerics.SP, ∀ r < Numerics.SP, ∀ kb < 58, Numerics.vg kb (Numerics.ls r) (Numerics.ls p) ≠ 1 ∨ ∀ q < Numerics.SP, ∀ t < Numerics.SP, Numerics.vg kb (Numerics.ls q) (Numerics.ls t) ≠ 1 ∨ ∀ s < 2, ∀ f < 4, |Numerics.Rf f s kb p q r t| ≤ 1000000000
  --> h2_15 : ∀ s < 2, (if s = 0 then 9.6753 else -11.0034) * Numerics.lam s < Numerics.Elow s - Numerics.Eup s ∧ 0 ≤ Numerics.MS s
  --> h2_16 : ∀ s < 2, Numerics.psd Numerics.NP fun a c => Numerics.MCo s a c
  --> h2_17 : ∀ s < 2, Numerics.psd Numerics.NP fun a c => Numerics.MX s a c
  --> h2_18 : ∀ s < 2, Numerics.psd Numerics.NP fun a c => Numerics.Yd s a c - Numerics.Y1 a s c + Numerics.MX s a c
  --> h2_19 : ∀ s < 2, 4 * Numerics.cc s * (1 + Numerics.eta s) * ∑ b ∈ Finset.range Numerics.N0, ∑ a ∈ Finset.range Numerics.N0, Numerics.Do s a b * Numerics.Do s a b ≤ Numerics.Zt s
  --> h2_20 : ∀ v < 44, ∑ g ∈ Finset.range (Numerics.gnb (Numerics.vB v)), ∑ i ∈ Finset.range (Numerics.nb (Numerics.gl1 (Numerics.vB v) g)), ∑ j ∈ Finset.range (Numerics.nb (Numerics.gl2 (Numerics.vB v) g)), |Numerics.Aw v g i j| ≤ 100
  --> h2_21 : ∀ p < Numerics.SB, ∀ s < 2, 0 < Numerics.ee s p ∧ 0 < Numerics.ww s p ∧ Numerics.ee s p + Numerics.kap s * Numerics.ww s p ≤ Numerics.tax s p ∧ ∀ q < Numerics.SB, |Numerics.wt s 0 p q| ≤ 100000 ∧ |Numerics.wt s 1 p q| ≤ 10000000000
  --> h2_22 : ∀ B < 29, ∀ s < 2, ∀ j < Numerics.chn B, (∀ e < 2, ∑ k ∈ Finset.range (Numerics.chn B), |Numerics.Wm s e B k j| ≤ 100) ∧ (j < Numerics.ch0 B ∨ ∀ k < Numerics.chn B, Numerics.dm s B k j = 0)
  --> h2_23 : ∀ B < 29, ∀ s < 2, Numerics.psd (Numerics.chn B) fun i j => Numerics.nTB 2 s B (Numerics.cp B i) (Numerics.cq B i) (Numerics.cp B j) (Numerics.cq B j) - 1e-9 * Numerics.ndl i j
  --> h2_24 : ∀ B < 29, ∀ s < 2, Numerics.psd (Numerics.chn B) fun i j => Numerics.WB (Numerics.ro B + i) s j
  --> h2_25 : ∀ l4 < 15, ∀ l3 < 15, ∀ l1 < 15, ∀ l2 < 15, Numerics.gid l1 l2 = 99 ∨ Numerics.gid l3 l4 = 99 ∨ ∀ kb < 58, Numerics.vg kb l3 l1 ≠ 1 ∨ Numerics.vg kb l2 l4 ≠ 1 ∨ kb % 2 = 1 ∧ (8 ≤ l1 ∨ 8 ≤ l2 ∨ 8 ≤ l3 ∨ 8 ≤ l4) ∨ (if 8 ≤ l1 ∨ 8 ≤ l2 then Numerics.Ra2 kb l1 l2 l3 l4 else if 8 ≤ l3 ∨ 8 ≤ l4 then Numerics.Ra1 kb l1 l2 l3 l4 else Numerics.Ra0 kb l1 l2 l3 l4) = 1
  --> h2_26 : (∀ B < 29, ∀ l < 15, ∀ k < 15, Numerics.vl B l k ≠ 1 ∨ Numerics.gid l k ≠ 99) ∧ ∀ p < Numerics.SP, Numerics.ls p < 8
  --> h3_0 : 238 ≤ Numerics.NP ∧ ∀ w < 4, ∀ s < 2, ∀ p < 238, ∀ q < 25, ∀ u < Numerics.cin w s p q, Numerics.cix w s p q u < if w = 1 ∨ w = 2 then 233 else 238
  --> h3_1 : ∀ s < 2, ∀ p < 238, (∀ a < 238, Numerics.ciC 0 s p 0 a = 1 ∨ |Numerics.ciH 5 s p a| ≤ 0) ∧ ∀ a < 233, Numerics.ciC 1 s p 0 a = 1 ∨ |Numerics.ciH 5 s (5 + a) p| ≤ 0
  --> h3_2 : ∀ s < 2, ∀ a < 233, ∀ b < 233, ∀ l < 5, (∀ i < 5, Numerics.ciT s a b i l = Numerics.ciT s b a l i) ∧ (Numerics.ciC 2 s a l b = 1 ∨ ∀ i < 5, Numerics.ciT s a b i l = 0 ∧ Numerics.ciT s a b l i = 0)
  --> h3_3 : ∀ s < 2, ∀ i < 5, ∀ j < 5, ∀ x < 238, ∀ y < 238, Numerics.ciC 3 s x (5 * i + j) y = 1 ∨ |Numerics.ciQ s i j x y| ≤ 0 ∧ |Numerics.ciQ s j i x y| ≤ 0
  --> h3_4 : ∀ s < 2, 0 < Numerics.ciN s ∧ (if s = 0 then 9.8064 else -10.86725) * Numerics.lam s < Numerics.Elow s - Numerics.ciE s / Numerics.ciN s
  have : Fa1 := ⟨h1_0, h1_1, h1_2, h1_3, h1_4, h1_5, h1_6, h1_7, h1_8, h1_9, h1_10, h1_11, h1_12, h1_13, h1_14⟩
  have : Fa2 := ⟨h2_0, h2_1, h2_2, h2_3, h2_4, h2_5, h2_6, h2_7, h2_8, h2_9, h2_10, h2_11, h2_12, h2_13, h2_14, h2_15, h2_16, h2_17, h2_18, h2_19, h2_20, h2_21, h2_22, h2_23, h2_24, h2_25, h2_26⟩
  have : Fa3 := ⟨h3_0, h3_1, h3_2, h3_3, h3_4⟩
  exact Numerics.mainC
```
